# Area of the stable region of a kicked oscillator: bounds proved in Lean

## Problem

An area-preserving map of the plane first changes the momentum p to p − (2/5)(x − x²), and then adds the new momentum to the position x. Orbits near the origin circle it, and most orbits far from it escape to infinity. The number is the area of the set of points (x, p) whose forward orbit is bounded.

## Result

The exact value is between 0.749391121057 and 0.749391305706. The gap is 2.5e-7 of its size. This result is probabilistic: some of the numerical facts use random numbers, and the proof shows that the chance of a false bound passing is at most 10⁻⁹.

## The claim in Lean 4

```lean
import Mathlib

namespace Problem

noncomputable section

def kick (z : ℝ × ℝ) : ℝ × ℝ :=
  let p := z.2 - 2 / 5 * (z.1 - z.1 ^ 2)
  (z.1 + p, p)

/-- This set has finite area. -/
def trapped : Set (ℝ × ℝ) := {z | ∃ R : ℝ, ∀ n : ℕ, ‖kick^[n] z‖ ≤ R}

end

end Problem

noncomputable def value : ℝ :=
  (MeasureTheory.volume Problem.trapped).toReal

def Lower (b : ℝ) : Prop := b ≤ value

def Upper (b : ℝ) : Prop := value ≤ b
```

## Numerical facts for the lower bound

The proof assumes some finite numerical facts, as the proposition `Facts`, with their definitions in the namespace `Numerics`. They were checked in ball arithmetic by a generated program, which isn't shown.

Some assertions are random. `Passes d` says that those hold for a draw `d` of independent uniform numbers, whose law is `Chance.law`. Of them, `Facts` says only that they hold with probability above 10⁻⁹.

## Proof for the lower bound

Comments that start with `-->` or `/->` are Lean's own output: what is new in the first goal and its hypotheses before the next tactic, apart from very long entries. In them, … is a subterm that hasn't changed since that goal or hypothesis was last shown.

```lean
section -- C.Base

noncomputable section
abbrev M.sif {α : Sort _} (c : Prop) [Decidable c] (a b : α) : α := Bool.rec b a (decide c)
abbrev M.fold {α : Type} (n : ℕ) (f : ℕ → α → α) (a : α) : α := Nat.rec a f n
abbrev M.tst (p : Prop) [Decidable p] : Prop := (if p then (1 : ℕ) else (0 : ℕ)) = (1 : ℕ)
set_option allowUnsafeReducibility true
attribute [semireducible] M.sif M.fold
@[simp] theorem M.sif_eq {α : Sort _} (c : Prop) [Decidable c] (a b : α) : M.sif c a b = if c then a else b := by
  by_cases h : c <;> simp [M.sif, h]
@[simp] theorem M.fold_zero {α : Type} (f : ℕ → α → α) (a : α) : M.fold 0 f a = a := rfl
theorem M.fold_succ {α : Type} (n) (f : ℕ → α → α) (a : α) : M.fold (n + 1) f a = f n (M.fold n f a) := rfl
theorem M.ite_one {p : Prop} {_ : Decidable p} {a : ℕ} : (if p then a else 0) = 1 ↔ p ∧ a = 1 := by
  by_cases h : p <;> simp [h]
theorem M.un {p : Prop} {_ : Decidable p} (h : (if p then 1 else 0) = 1) : p := (M.ite_one.1 h).1


open Lean Meta Elab Tactic
/-- Like `exact`, but leaves the comparison of the two types to the kernel. -/
elab "kexact " t:term : tactic => withMainContext do
  let e ← elabTerm t none
  (← getMainGoal).assign (← mkExpectedTypeHint e (← getMainTarget))
  replaceMainGoal []
/-- Unfolds a constant in the goal, and nothing else. -/
elab "kunfold " c:ident : tactic => withMainContext do
  let n ← realizeGlobalConstNoOverloadWithInfo c
  liftMetaTactic1 fun g => do g.replaceTargetDefEq (← deltaExpand (← instantiateMVars (← g.getType)) (· == n))

end
end

section -- C.VmDef

-- Generated from dsl/vm.py.
noncomputable section
set_option allowUnsafeReducibility true
structure M.Tab where
  («off» : (ℕ → ℕ → ℕ)) («deg» : (ℕ → ℕ → ℕ)) («cut» : (ℕ → ℕ → ℕ → ℕ)) («ta» : (ℕ → ℕ)) («tb» : (ℕ → ℕ)) («rc» : (ℕ → ℕ → ℕ)) («ex» : (ℕ → ℕ)) («lg» : (ℕ → ℕ)) («ladd» : (ℕ → ℕ → ℕ)) («hot» : (ℕ → ℕ → (ℕ → ℕ) → ℕ))
structure M.Poly where
  («top» : ℕ) («d» : ℕ) («n0» : ℕ) («n1» : ℕ) («n2» : ℕ)
structure M.Ins where
  («kind» : ℕ) («w» : ℕ) («b» : ℕ) («B» : ℕ) («mu» : ℕ) («nt» : ℕ) («row» : ℕ) («base» : ℕ) («G» : ℕ) («wG» : ℕ)
structure M.VM where
  («at_» : (ℕ → ℕ)) («poly» : (ℕ → M.Poly)) («ins» : (ℕ → M.Ins))

-- Left out here: 80 repetitive declarations (before, raw, dig, …, Isle).
structure M.World where
  («isle» : (ℕ → M.Isle)) («own» : (ℕ → ℕ → ℕ)) («span» : (ℕ → ℕ → ℕ → ℕ → ℕ))

-- Left out here: 21 repetitive declarations (coef, ulps, rest, …, C2).
namespace M
def box (X Y : ℝ) : Set C2 := {z | ‖z.1‖ ≤ X ∧ ‖z.2‖ ≤ Y}
def dd (v : C2) (f : C2 → ℂ) (z : C2) := fderiv ℂ f z v
scoped notation "dx" => dd (1, 0)
scoped notation "dy" => dd (0, 1)
def wr (f g : C2 → ℂ) (z : C2) := dx f z * dy g z - dy f z * dx g z
def hen {K : Type} [Field K] (z : K × K) : K × K := (z.2, z.2 ^ 2 + z.2 + 21 / 100 - z.1)
@[fun_prop] theorem ent_hen : Ent (hen (K := ℂ)) := by unfold hen; /-> ⊢ Ent fun z => (z.2, z.2 ^ 2 + z.2 + 21 / 100 - z.1) -/ fun_prop
variable {f g : C2 → ℂ} {F : C2 → C2} {φ : ℂ → ℂ} {v z z' : C2} {X Y A B r : ℝ} {x y α β : ℂ}
theorem norm_of (h : ‖x‖ ≤ r) (e : y = x := by ring) : ‖y‖ ≤ r := e ▸ h
theorem norm_by (h : ‖x‖ ≤ r) (e : y = x := by ring) (l : r ≤ A := by first | linarith | (ring_nf; linarith)) : ‖y‖ ≤ A := e ▸ h.trans l
scoped infixl:65 " +! " => norm_add_le_of_le
scoped infixl:65 " -! " => norm_sub_le_of_le
scoped infixl:70 " *! " => norm_mul_le_of_le
theorem box_eq : box X Y = Metric.closedBall 0 X ×ˢ Metric.closedBall 0 Y := by ext; /-> x✝ : C2  ⊢ x✝ ∈ box X Y ↔ x✝ ∈ Metric.closedBall 0 X ×ˢ Metric.closedBall 0 Y -/ simp [box]
theorem box_le (h : z ∈ box X Y) (a : X ≤ A := by linarith) (b : Y ≤ B := by linarith) : z ∈ box A B := ⟨h.1.trans a, h.2.trans b⟩
theorem dd_lin (v) : dd v f z = dx f z * v.1 + dy f z * v.2 := by
  simp only [dd, mul_comm (fderiv ℂ f z _)]; simp only [← smul_eq_mul, ← map_smul, ← map_add]; /-> ⊢ (fderiv ℂ f z) v = (fderiv ℂ f z) (v.1 • (1, 0) + v.2 • (0, 1)) -/ simp
theorem dd_add (a : Ent f) (b : Ent g) : dd v (fun z => f z + g z) z = dd v f z + dd v g z := by simp [dd, fderiv_fun_add (a z) (b z)]
theorem dd_sub (a : Ent f) (b : Ent g) : dd v (fun z => f z - g z) z = dd v f z - dd v g z := by simp [dd, fderiv_fun_sub (a z) (b z)]
theorem dd_mul (a : Ent f) (b : Ent g) : dd v (fun z => f z * g z) z = f z * dd v g z + g z * dd v f z := by simp [dd, fderiv_fun_mul (a z) (b z)]
theorem dd_pow (a : Ent f) (n : ℕ) : dd v (fun z => f z ^ n) z = n * f z ^ (n - 1) * dd v f z := by simp [dd, fderiv_fun_pow n (a z)]
@[simp] theorem dd_neg : dd v (fun z => -f z) z = -dd v f z := by simp [dd]
@[simp] theorem dd_const : dd v (fun _ => x) z = 0 := by simp [dd]
@[simp] theorem dd_fst : dd v (fun z => z.1) z = v.1 := by simp [dd, fderiv_fst]
@[simp] theorem dd_snd : dd v (fun z => z.2) z = v.2 := by simp [dd, fderiv_snd]
theorem dd_app (a : Ent φ) (b : Ent f) : dd v (fun z => φ (f z)) z = deriv φ (f z) * dd v f z :=
  congr($(((a _).hasDerivAt.comp_hasFDerivAt z (b z).hasFDerivAt).fderiv) v)
theorem dd_comp (a : Ent f) (b : Ent F) : dd v (fun z => f (F z)) z = dx f (F z) * dd v (F · |>.1) z + dy f (F z) * dd v (F · |>.2) z := by
  rw [dd, fderiv_fun_comp _ (a _) (b _)]
  --> ⊢ (fderiv ℂ f (F z) ∘SL fderiv ℂ F z) v = …
  refine (dd_lin _).trans ?_
  --> ⊢ dx f (F z) * (↑(fderiv ℂ F z) v).1 + dy f (F z) * (↑(fderiv ℂ F z) v).2 = …
  simp [dd, fderiv.fst (b z), fderiv.snd (b z)]
open Lean.Parser.Tactic in
scoped macro "diff" "[" a:simpLemma,* "]" l:(location)? : tactic => `(tactic| simp (disch := fun_prop) only [dd_add, dd_sub, dd_mul, dd_pow, dd_neg, dd_const, dd_fst, dd_snd, mul_zero, mul_one, add_zero, sub_zero, $[$a:simpLemma],*] $(l)?)
theorem line (a : Ent f) (z v : C2) (t : ℂ) : HasDerivAt (fun t : ℂ => f (z + t • v)) (dd v f (z + t • v)) t :=
  (a _).hasFDerivAt.comp_hasDerivAt t (by simpa using (hasDerivAt_id t).smul_const v)
theorem cauchy (a : Ent f) (hr : 0 < r) (h : ∀ t : ℂ, ‖t‖ ≤ r → ‖f (z + t • v)‖ ≤ A) : ‖dd v f z‖ ≤ A / r := by
  simpa [(line a z v 0).deriv] using Complex.norm_deriv_le_of_forall_mem_sphere_norm_le (c := 0) hr
    (Differentiable.diffContOnCl (by fun_prop)) fun t ht => h t (by simpa using ht.le)
theorem cauchy_x (h : ∀ z ∈ box X Y, ‖f z‖ ≤ A) (hz : z ∈ box (X - r) Y) (hr : 0 < r := by positivity) (a : Ent f := by fun_prop) : ‖dx f z‖ ≤ A / r :=
  cauchy a hr fun t ht => h _ ⟨by simpa using hz.1 +! ht, by simpa using hz.2⟩
theorem cauchy_y (h : ∀ z ∈ box X Y, ‖f z‖ ≤ A) (hz : z ∈ box X (Y - r)) (hr : 0 < r := by positivity) (a : Ent f := by fun_prop) : ‖dy f z‖ ≤ A / r :=
  cauchy a hr fun t ht => h _ ⟨by simpa using hz.1, by simpa using hz.2 +! ht⟩
def Lip (f : C2 → ℂ) (X Y A B : ℝ) := Ent f ∧ ∀ z ∈ box X Y, ‖dx f z‖ ≤ A ∧ ‖dy f z‖ ≤ B
theorem Lip.mvt (h : Lip f X Y A B) (hz' : z' ∈ box X Y) (hz : z ∈ box X Y) {p q} (hp : ‖z'.1 - z.1‖ ≤ p) (hq : ‖z'.2 - z.2‖ ≤ q) : ‖f z' - f z‖ ≤ A * p + B * q := by
  have c : Convex ℝ (box X Y) := box_eq ▸ (convex_closedBall ..).prod (convex_closedBall ..)
  simpa using norm_image_sub_le_of_norm_deriv_le_segment_01' (fun t _ => (line h.1 z (z' - z) t).comp_ofReal.hasDerivWithinAt) fun t ht =>
    have := h.2 _ (c.add_smul_sub_mem hz hz' ⟨ht.1, ht.2.le⟩)
    norm_of (this.1 *! hp +! this.2 *! hq) (dd_lin _)
theorem midpoint (a : Ent f) (h : ∀ t : ℂ, ‖t‖ ≤ 2 → ‖dx f (x + t, y)‖ ≤ A) : ‖f (x + 1 / 2, y) - f (x - 1 / 2, y) - dx f (x, y)‖ ≤ A / 36 := by
  have d (t : ℂ) : HasDerivAt (fun t => f (x + t, y)) (dx f (x + t, y)) t := by simpa using line a (x, y) (1, 0) t
  have e : Ent fun t => f (x + t, y) := by fun_prop
  have s (t : ℂ) (ht : ‖t‖ = 1 / 2) := ((hasSum_nat_add_iff' 3).2 (Complex.hasSum_taylorSeries_of_entire e 0 t)).norm_le_of_bounded
    ((hasSum_geometric_of_lt_one (r := 1 / 2 / 2) (by norm_num) (by norm_num)).mul_left (A / 96)) fun n => by
    --> t : ℂ;  ht : ‖t‖ = 1 / 2;  n : ℕ
    --> ⊢ ‖(↑(n + 3).factorial)⁻¹ • (t - 0) ^ (n + 3) • iteratedDeriv (n + 3) (fun t => f (x + t, y)) 0‖ ≤ A / 96 * (1 / 2 / 2) ^ n
    have p : 0 ≤ A := (norm_nonneg _).trans (h 0 (by simp))
    simp only [norm_smul, norm_inv, norm_pow, sub_zero, ht, Complex.norm_natCast]
    --> ⊢ (↑(n + 3).factorial)⁻¹ * ((1 / 2) ^ (n + 3) * ‖…‖) ≤ A / 96 * (1 / 2 / 2) ^ n
    grw [iteratedDeriv_succ', Complex.norm_iteratedDeriv_le_of_forall_mem_sphere_norm_le _ two_pos e.deriv.diffContOnCl fun t ht => (d t).deriv ▸ h t (by simpa using ht.le),
      ← show 3 * (n + 2).factorial ≤ (n + 3).factorial from Nat.mul_le_mul_right _ (by omega)]
    --> ⊢ (↑(3 * (n + 2).factorial))⁻¹ * ((1 / 2) ^ (n + 3) * (↑(n + 2).factorial * A / 2 ^ (n + 2))) ≤ A / 96 * (1 / 2 / 2) ^ n
    apply le_of_eq; push_cast; simp only [div_pow]; field_simp; /-> ⊢ 1 ^ (n + 3) * A * 96 * (2 ^ n) ^ 2 = 3 * 2 ^ (n + 3) * A * 2 ^ (n + 2) * 1 ^ n -/ ring
  --> s : ∀ (t : ℂ), ‖t‖ = 1 / 2 → ‖f (x + t, y) - ∑ i ∈ Finset.range 3, (↑i.factorial)⁻¹ • (t - 0) ^ i • iteratedDeriv i (fun t => f (x + t, y)) 0‖ ≤ A / 96 * (1 - 1 / 2 / 2)⁻¹
  refine norm_by (s (1 / 2) (by simp) -! s (-(1 / 2)) (by simp)) ?_ (by norm_num; /-> ⊢ A / 96 * (4 / 3) + A / 96 * (4 / 3) ≤ A / 36 -/ linarith)
  --> ⊢ … = f (x + 1 / 2, y) - ∑ i ∈ Finset.range 3, (↑i.factorial)⁻¹ • (1 / 2 - 0) ^ i • iteratedDeriv i (fun t => f (x + t, y)) 0 - (f (x + -(1 / 2), y) - ∑ i ∈ Finset.range 3, (↑i.factorial)⁻¹ • (-(1 / 2) - 0) ^ i • iteratedDeriv i (fun t => f (x + t, y)) 0)
  simp [Finset.sum_range_succ, (d _).deriv, ← sub_eq_add_neg]; /-> ⊢ f (x + 2⁻¹, y) - f (x - 2⁻¹, y) - dx f (x, y) = f (x + 2⁻¹, y) - (f (x, y) + 2⁻¹ * dx f (x, y) + 2⁻¹ * ((2 ^ 2)⁻¹ * iteratedDeriv 2 (fun t => f (x + t, y)) 0)) - (f (x - 2⁻¹, y) - (f (x, y) - 2⁻¹ * dx f (x, y) + 2⁻¹ * ((2 ^ 2)⁻¹ * iteratedDeriv 2 (fun t => f (x + t, y)) 0))) -/ ring

open Filter Topology in
theorem onto {R J e : ℝ} (hf : Lip f 1 1 X Y) (hg : Lip g 1 1 X Y) (hJ : 0 < J) (hX : 0 ≤ X) (hY : 0 ≤ Y) (hR : R ≤ 1) (hW : ∀ z ∈ box R R, 0.6 * J ≤ ‖wr f g z‖)
    (he : ‖α - f z‖ + ‖β - g z‖ ≤ e) (hz : z ∈ box (R - 2 * Y / J * e) (R - 2 * X / J * e)) : ∃ v ∈ box (2 * Y / J * e) (2 * X / J * e), α = f (z + v) ∧ β = g (z + v) := by
  let ρ (v) := ‖α - f (z + v)‖ + ‖β - g (z + v)‖
  have := hf.1.continuous; have := hg.1.continuous
  --> this✝ : Continuous f;  this : Continuous g
  let S := {v : C2 | ‖v.1‖ + 2 * Y / J * ρ v ≤ 2 * Y / J * e} ∩ {v | ‖v.2‖ + 2 * X / J * ρ v ≤ 2 * X / J * e}
  have sub : S ⊆ box (2 * Y / J * e) (2 * X / J * e) := fun v h => ⟨le_of_add_le_of_nonneg_left h.1 (by positivity), le_of_add_le_of_nonneg_left h.2 (by positivity)⟩
  obtain ⟨v, hv, m⟩ := (IsCompact.of_isClosed_subset (box_eq ▸ (isCompact_closedBall ..).prod (isCompact_closedBall ..))
    (by apply IsClosed.inter <;> apply isClosed_le <;> fun_prop) sub).exists_isMinOn (f := ρ) ⟨0, by constructor <;> simp [ρ] <;> gcongr⟩ (by fun_prop)
  --> v : C2;  hv : v ∈ S;  m : IsMinOn ρ S v
  suffices ρ v ≤ 0 by
    --> this : ρ v ≤ 0
    refine ⟨v, sub hv, ?_, ?_⟩ <;> apply eq_of_norm_sub_le_zero <;> linarith [norm_nonneg (α - f (z + v)), norm_nonneg (β - g (z + v)), show _ + _ ≤ _ from this]
  by_contra! p
  --> p : 0 < ρ v  ⊢ False
  have b : z + v ∈ box R R := ⟨norm_by (hz.1 +! (sub hv).1) rfl, norm_by (hz.2 +! (sub hv).2) rfl⟩
  have w := hW _ b
  --> w : 0.6 * J ≤ ‖wr f g (z + v)‖
  have w0 : wr f g (z + v) ≠ 0 := norm_pos_iff.1 (by linarith)
  have ⟨f1, f2⟩ := hf.2 _ (box_le b); have ⟨g1, g2⟩ := hg.2 _ (box_le b)
  --> f1 : ‖dx f (z + v)‖ ≤ X;  f2 : ‖dy f (z + v)‖ ≤ Y;  g1 : ‖dx g (z + v)‖ ≤ X;  g2 : ‖dy g (z + v)‖ ≤ Y
  let c (a b : ℂ) := (a * (α - f (z + v)) + b * (β - g (z + v))) / wr f g (z + v)
  let u := (c (dy g (z + v)) (-dy f (z + v)), c (-dx g (z + v)) (dx f (z + v)))
  have ev {f α} (a : Ent f) (e : dd u f (z + v) = α - f (z + v)) : ∀ᶠ t : ℝ in 𝓝[>] 0, ‖α - f (z + (v + t • u))‖ ≤ (1 - t) * ‖α - f (z + v)‖ + ρ v / 20 * t := by
    filter_upwards [nhdsWithin_le_nhds ((line a (z + v) u (0 : ℝ)).comp_ofReal.isLittleO.def (c := ρ v / 20) (by linarith)), Ioo_mem_nhdsGT one_pos] with t h ht
    --> t : ℝ
    --> h : ‖f (z + v + ↑t • u) - f (z + v + ↑0 • u) - (t - 0) • dd u f (z + v + ↑0 • u)‖ ≤ ρ v / 20 * ‖t - 0‖
    --> ht : t ∈ Set.Ioo 0 1
    exact norm_by (Complex.norm_real (1 - t) |>.le |> (· *! le_refl ‖α - f (z + v)‖ -! h)) (by simp [e, add_assoc]; rw [← Complex.coe_smul]; ring) (by simp [abs_of_pos, ht.1, ht.2])
  obtain ⟨t, ⟨t1, t2⟩, t0 : 0 < t⟩ := (((@ev f α hf.1 (by rw [dd_lin]; simp only [u, c]; field_simp; unfold wr; ring)).and
    (@ev g β hg.1 (by rw [dd_lin]; simp only [u, c]; field_simp; unfold wr; ring))).and self_mem_nhdsWithin).exists
  --> t : ℝ;  t0 : 0 < t;  t1 : ‖α - f (z + (v + t • u))‖ ≤ (1 - t) * ‖α - f (z + v)‖ + ρ v / 20 * t
  --> t2 : ‖β - g (z + (v + t • u))‖ ≤ (1 - t) * ‖β - g (z + v)‖ + ρ v / 20 * t
  have d : ρ (v + t • u) ≤ (1 - 0.9 * t) * ρ v := by simp only [ρ] at t1 t2 ⊢; /-> t1 : ‖α - f (z + (v + t • u))‖ ≤ (1 - t) * ‖α - f (z + v)‖ + (‖α - f (z + v)‖ + ‖β - g (z + v)‖) / 20 * t;  t2 : ‖β - g (z + (v + t • u))‖ ≤ (1 - t) * ‖β - g (z + v)‖ + (‖α - f (z + v)‖ + ‖β - g (z + v)‖) / 20 * t  ⊢ ‖α - f (z + (v + t • u))‖ + ‖β - g (z + (v + t • u))‖ ≤ (1 - 0.9 * t) * (‖α - f (z + v)‖ + ‖β - g (z + v)‖) -/ linarith
  have k {a b x : ℂ} {X} (hX : 0 ≤ X) (ha : ‖a‖ ≤ X) (hb : ‖b‖ ≤ X) : ‖x + t • c a b‖ + 2 * X / J * ρ (v + t • u) ≤ ‖x‖ + 2 * X / J * ρ v := by
    grw [d, norm_add_le, norm_smul, norm_div, ← w, ha *! le_rfl +! hb *! le_rfl, ← mul_add, Real.norm_of_nonneg t0.le]
    --> ⊢ ‖x‖ + t * (X * (‖α - f (z + v)‖ + ‖β - g (z + v)‖) / (0.6 * J)) + 2 * X / J * ((1 - 0.9 * t) * ρ v) ≤ ‖x‖ + 2 * X / J * ρ v
    change _ + t * (X * ρ v / _) + _ ≤ _
    --> ⊢ ‖x‖ + t * (X * ρ v / (0.6 * J)) + 2 * X / J * ((1 - 0.9 * t) * ρ v) ≤ ‖x‖ + 2 * X / J * ρ v
    have : 0 ≤ t * X * ρ v / J := by positivity
    linear_combination 2 / 15 * this
  have : ρ v ≤ ρ (v + t • u) := m ⟨(k hY g2 (by simpa)).trans hv.1, (k hX (by simpa) f1).trans hv.2⟩
  linarith [mul_pos t0 p]

def defect (F : C2 → C2) (P : ℕ → C2 → ℂ) : ℕ → C2 → ℂ
  | 0 => fun z => (F z).1 - P 0 z
  | 1 => fun z => (F z).2 - P 1 z
  | i + 2 => fun z => P (i + 1) z ^ 2 + P (i + 1) z + 21 / 100 - P i z - P (i + 2) z
open Finset in
/-- An approximate family of orbits is a true one, slightly reparametrised. -/
theorem lift {P : ℕ → C2 → ℂ} {e : ℕ → ℝ} {n} {J D κ : ℝ} (hF : Ent F) (hW : ∀ z, J ≤ ‖wr (F · |>.1) (F · |>.2) z‖) (hJ : 0 < J) (hκ : 0 < κ)
    (eP : ∀ i, Ent (P i)) (hP : ∀ i < n + 2, Lip (P i) 1 1 X Y) (he : ∀ i < n + 2, ∀ z ∈ box 1 1, ‖defect F P i z‖ ≤ e i) (e0 : ∀ i, 0 ≤ e i)
    (hD : ∑ i ∈ range (n + 2), e i ≤ D) (hX : 0 ≤ X) (hY : 0 ≤ Y) (XA : X ≤ A) (YA : Y ≤ A) (h1 : 8 * A * (D / κ) ≤ J) (h2 : D / κ ≤ A)
    (hz : z ∈ box (1 - 1.25 * κ) (1 - 1.25 * κ)) (i) (hi : i ≤ n) :
    ∃ v ∈ box (2 * Y / J * D) (2 * X / J * D), z + v ∈ box 1 1 ∧ hen^[i] (F z) = (P i (z + v), P (i + 1) (z + v)) := by
  have E (i) (hi : i ≤ n) : ∑ i ∈ range (i + 2), e i ≤ D := le_trans (sum_le_sum_of_subset_of_nonneg (by simpa) fun i _ _ => e0 i) hD
  have A0 := hX.trans XA
  --> A0 : 0 ≤ A
  have D0 : 0 ≤ D := (sum_nonneg fun i _ => e0 i).trans hD
  have W (z) (hz : z ∈ box (1 - κ) (1 - κ)) (i) (hi : i ≤ n) : 0.6 * J ≤ ‖wr (P i) (P (i + 1)) z‖ := by
    have ed (i : ℕ) : Ent (defect F P i) := by unfold defect; /-> ⊢ Ent (match (motive := ℕ → C2 → ℂ) i with | 0 => fun z => (F z).1 - P 0 z | 1 => fun z => (F z).2 - P 1 z | i.succ.succ => fun z => P (i + 1) z ^ 2 + P (i + 1) z + 21 / 100 - P i z - P (i + 2) z) -/ split <;> fun_prop
    have d (i) (hi : i < n + 2) := And.intro (cauchy_x (he i hi) (box_le hz) hκ) (cauchy_y (he i hi) (box_le hz) hκ)
    --> d : ∀ i < n + 2, ‖dx (defect F P i) z‖ ≤ e i / κ ∧ ‖dy (defect F P i) z‖ ≤ e i / κ
    have p (i) (hi : i < n + 2) := ((hP i hi).2 z (box_le hz)).imp XA.trans' YA.trans'
    --> p : ∀ i < n + 2, ‖dx (P i) z‖ ≤ A ∧ ‖dy (P i) z‖ ≤ A
    have w {f g a b} (p : ‖dx f z‖ ≤ a ∧ ‖dy f z‖ ≤ a) (q : ‖dx g z‖ ≤ b ∧ ‖dy g z‖ ≤ b) : ‖wr f g z‖ ≤ a * b + a * b := p.1 *! q.2 -! p.2 *! q.1
    suffices ‖wr (F · |>.1) (F · |>.2) z - wr (P i) (P (i + 1)) z‖ ≤ J / 16 + 2 * A * ((∑ i ∈ range (i + 2), e i) / κ) by
      --> this : ‖wr (fun x => (F x).1) (fun x => (F x).2) z - wr (P i) (P (i + 1)) z‖ ≤ J / 16 + 2 * A * ((∑ i ∈ range (i + 2), e i) / κ)
      grw [E i hi, ← norm_sub_norm_le] at this; /-> this : ‖wr (fun x => (F x).1) (fun x => (F x).2) z‖ - ‖wr (P i) (P (i + 1)) z‖ ≤ J / 16 + 2 * A * (D / κ) -/ linarith [hW z]
    induction i with
    | zero =>
      --> hi : 0 ≤ n  ⊢ ‖… - wr (P 0) (P (0 + 1)) z‖ ≤ J / 16 + 2 * A * ((∑ i ∈ range (0 + 2), e i) / κ)
      have d0 := d 0 (by simp); have d1 := d 1 (by simp)
      --> d0 : ‖dx (defect F P 0) z‖ ≤ e 0 / κ ∧ ‖dy (defect F P 0) z‖ ≤ e 0 / κ
      --> d1 : ‖dx (defect F P 1) z‖ ≤ e 1 / κ ∧ ‖dy (defect F P 1) z‖ ≤ e 1 / κ
      refine norm_by (w d0 (p 1 (by simp)) +! w (p 0 (by simp)) d1 +! w d0 d1) (by diff [wr, defect]; ring) ?_
      --> ⊢ e 0 / κ * A + e 0 / κ * A + (A * (e 1 / κ) + A * (e 1 / κ)) + (e 0 / κ * (e 1 / κ) + e 0 / κ * (e 1 / κ)) ≤ …
      have := div_le_div_of_nonneg_right (E 0 hi) hκ.le
      --> this : (∑ i ∈ range (0 + 2), e i) / κ ≤ D / κ
      simp [sum_range_succ, add_div] at this ⊢
      --> this : e 0 / κ + e 1 / κ ≤ D / κ  ⊢ … ≤ J / 16 + 2 * A * (e 0 / κ + e 1 / κ)
      have p := add_nonneg (div_nonneg (e0 0) hκ.le) (div_nonneg (e0 1) hκ.le)
      --> p : 0 ≤ e 0 / κ + e 1 / κ
      linarith [sq_nonneg (e 0 / κ - e 1 / κ), mul_le_mul (this.trans h2) this p A0]
    | succ i ih =>
      --> ih : i ≤ n → ‖wr (fun x => (F x).1) (fun x => (F x).2) z - wr (P i) (P (i + 1)) z‖ ≤ J / 16 + 2 * A * ((∑ i ∈ range (i + 2), e i) / κ)
      --> hi : i + 1 ≤ n
      --> ⊢ ‖… - wr (P (i + 1)) (P (i + 1 + 1)) z‖ ≤ J / 16 + 2 * A * ((∑ i ∈ range (i + 1 + 2), e i) / κ)
      exact norm_by (ih (by omega) +! w (p (i + 1) (by omega)) (d (i + 2) (by omega))) (by diff [wr, defect]; ring) (by rw [sum_range_succ _ (i + 2), add_div]; /-> ⊢ J / 16 + 2 * A * ((∑ i ∈ range (i + 2), e i) / κ) + (A * (e (i + 2) / κ) + A * (e (i + 2) / κ)) ≤ J / 16 + 2 * A * ((∑ x ∈ range (i + 2), e x) / κ + e (i + 2) / κ) -/ linarith)
  have s {X} (h : X ≤ A) : 2 * X / J * D ≤ κ / 4 := by grw [h]; field_simp at h1 ⊢; /-> h1 : 8 * A * D ≤ κ * J  ⊢ A * D * 2 * 4 ≤ κ * J -/ linarith
  have step {i v a b α β} (hi : i ≤ n) (hv : v ∈ box (2 * Y / J * a) (2 * X / J * a)) (h : ‖α - P i (z + v)‖ + ‖β - P (i + 1) (z + v)‖ ≤ b) (c : a + b ≤ D) :
      ∃ v ∈ box (2 * Y / J * (a + b)) (2 * X / J * (a + b)), (α, β) = (P i (z + v), P (i + 1) (z + v)) := by
    have x := s XA; have y := s YA
    --> x : 2 * X / J * D ≤ κ / 4;  y : 2 * Y / J * D ≤ κ / 4
    grw [← c] at x y
    --> x : 2 * X / J * (a + b) ≤ κ / 4;  y : 2 * Y / J * (a + b) ≤ κ / 4
    obtain ⟨u, hu, e⟩ := onto (hP i (by omega)) (hP _ (by omega)) hJ hX hY (by linarith) (W · · i hi) h ⟨norm_by (hz.1 +! hv.1) rfl, norm_by (hz.2 +! hv.2) rfl⟩
    --> he : ∀ i < n + 2, ∀ z ∈ box 1 1, ‖defect F P i z‖ ≤ e✝ i;  e0 : ∀ (i : ℕ), 0 ≤ e✝ i
    --> hD : ∑ i ∈ range (n + 2), e✝ i ≤ D;  E : ∀ i ≤ n, ∑ i ∈ range (i + 2), e✝ i ≤ D;  u : C2
    --> hu : u ∈ box (2 * Y / J * b) (2 * X / J * b);  e : α = P i (z + v + u) ∧ β = P (i + 1) (z + v + u)
    exact ⟨v + u, ⟨norm_by (hv.1 +! hu.1) rfl, norm_by (hv.2 +! hu.2) rfl⟩, by simp [e, add_assoc]⟩
  suffices ∃ v ∈ box (2 * Y / J * ∑ i ∈ range (i + 2), e i) (2 * X / J * ∑ i ∈ range (i + 2), e i), hen^[i] (F z) = (P i (z + v), P (i + 1) (z + v)) by
    --> this : ∃ v ∈ box (2 * Y / J * ∑ i ∈ range (i + 2), e i) (2 * X / J * ∑ i ∈ range (i + 2), e i), hen^[i] (F z) = (P i (z + v), P (i + 1) (z + v))
    obtain ⟨v, ⟨a, b⟩, e⟩ := this
    --> he : ∀ i < n + 2, ∀ z ∈ box 1 1, ‖defect F P i z‖ ≤ e✝ i;  e0 : ∀ (i : ℕ), 0 ≤ e✝ i
    --> hD : ∑ i ∈ range (n + 2), e✝ i ≤ D;  E : ∀ i ≤ n, ∑ i ∈ range (i + 2), e✝ i ≤ D;  v : C2
    --> e : hen^[i] (F z) = (P i (z + v), P (i + 1) (z + v))
    --> a : ‖v.1‖ ≤ 2 * Y / J * ∑ i ∈ range (i + 2), e✝ i;  b : ‖v.2‖ ≤ 2 * X / J * ∑ i ∈ range (i + 2), e✝ i
    grw [E i hi] at a b
    --> a : ‖v.1‖ ≤ 2 * Y / J * D;  b : ‖v.2‖ ≤ 2 * X / J * D
    have := s XA; have := s YA
    --> this✝ : 2 * X / J * D ≤ κ / 4;  this : 2 * Y / J * D ≤ κ / 4
    exact ⟨v, ⟨a, b⟩, ⟨norm_by (hz.1 +! a) rfl, norm_by (hz.2 +! b) rfl⟩, e⟩
  have c := E i hi
  --> c : ∑ i ∈ range (i + 2), e i ≤ D
  induction i with
  | zero =>
    --> hi : 0 ≤ n;  c : ∑ i ∈ range (0 + 2), e i ≤ D
    --> ⊢ ∃ v ∈ box (2 * Y / J * ∑ i ∈ range (0 + 2), e i) (2 * X / J * ∑ i ∈ range (0 + 2), e i), hen^[0] (F z) = (P 0 (z + v), P (0 + 1) (z + v))
    simp only [sum_range_succ, add_assoc] at c ⊢
    --> c : ∑ i ∈ range 0, e i + (e 0 + e 1) ≤ D
    --> ⊢ ∃ v ∈ box (2 * Y / J * (∑ i ∈ range 0, e i + (e 0 + e 1))) (2 * X / J * (∑ i ∈ range 0, e i + (e 0 + e 1))), …
    exact step (v := 0) hi (by simp [box]) (by rw [add_zero]; exact add_le_add (he 0 (by simp) z (box_le hz)) (he 1 (by simp) z (box_le hz))) c
  | succ i ih =>
    --> ih : i ≤ n → ∑ i ∈ range (i + 2), e i ≤ D → ∃ v ∈ box (2 * Y / J * ∑ i ∈ range (i + 2), e i) (2 * X / J * ∑ i ∈ range (i + 2), e i), hen^[i] (F z) = (P i (z + v), P (i + 1) (z + v))
    --> hi : i + 1 ≤ n;  c : ∑ i ∈ range (i + 1 + 2), e i ≤ D
    --> ⊢ ∃ v ∈ box (2 * Y / J * ∑ i ∈ range (i + 1 + 2), e i) (2 * X / J * ∑ i ∈ range (i + 1 + 2), e i), hen^[i + 1] (F z) = (P (i + 1) (z + v), P (i + 1 + 1) (z + v))
    have l := E i (by omega)
    --> l : ∑ i ∈ range (i + 2), e i ≤ D
    obtain ⟨v, hv, e⟩ := ih (by omega) l
    --> he : ∀ i < n + 2, ∀ z ∈ box 1 1, ‖defect F P i z‖ ≤ e✝ i;  e0 : ∀ (i : ℕ), 0 ≤ e✝ i
    --> hD : ∑ i ∈ range (n + 2), e✝ i ≤ D;  E : ∀ i ≤ n, ∑ i ∈ range (i + 2), e✝ i ≤ D
    --> ih : i ≤ n → ∑ i ∈ range (i + 2), e✝ i ≤ D → ∃ v ∈ box (2 * Y / J * ∑ i ∈ range (i + 2), e✝ i) (2 * X / J * ∑ i ∈ range (i + 2), e✝ i), …
    --> c : ∑ i ∈ range (i + 1 + 2), e✝ i ≤ D;  l : ∑ i ∈ range (i + 2), e✝ i ≤ D;  v : C2
    --> hv : v ∈ box (2 * Y / J * ∑ i ∈ range (i + 2), e✝ i) (2 * X / J * ∑ i ∈ range (i + 2), e✝ i)
    --> e : hen^[i] (F z) = (P i (z + v), P (i + 1) (z + v))
    --> ⊢ ∃ v ∈ box (2 * Y / J * ∑ i ∈ range (i + 1 + 2), e✝ i) (2 * X / J * ∑ i ∈ range (i + 1 + 2), e✝ i), …
    rw [sum_range_succ] at c ⊢
    --> c : ∑ x ∈ range (i + 2), e✝ x + e✝ (i + 2) ≤ D
    --> ⊢ ∃ v ∈ box (2 * Y / J * (∑ x ∈ range (i + 2), e✝ x + e✝ (i + 2))) (2 * X / J * (∑ x ∈ range (i + 2), e✝ x + e✝ (i + 2))), …
    rw [Function.iterate_succ_apply', e]
    --> ⊢ ∃ v_1 ∈ …, hen (P i (z + v), P (i + 1) (z + v)) = (P (i + 1) (z + v_1), P (i + 1 + 1) (z + v_1))
    have x := s XA; have y := s YA
    --> x : 2 * X / J * D ≤ κ / 4;  y : 2 * Y / J * D ≤ κ / 4
    grw [← l] at x y
    --> x : 2 * X / J * ∑ i ∈ range (i + 2), e✝ i ≤ κ / 4;  y : 2 * Y / J * ∑ i ∈ range (i + 2), e✝ i ≤ κ / 4
    exact step hi hv (by simpa [defect] using he (i + 2) (by omega) (z + v) ⟨norm_by (hz.1 +! hv.1) rfl, norm_by (hz.2 +! hv.2) rfl⟩) c

end M
end
end

section -- C.Dyn

/-! The trapped set of the Hénon form of the map. -/
noncomputable section
namespace M
open MeasureTheory Function
abbrev R2 := ℝ × ℝ
def Kset : Set R2 := {z | ∃ R, ∀ n, ‖hen^[n] z‖ ≤ R}
def neh (z : R2) : R2 := (hen z.swap).swap
theorem neh_hen : LeftInverse neh hen := fun z => by simp [neh, hen]
theorem hen_neh : LeftInverse hen neh := fun z => by simp [neh, hen]
@[fun_prop] theorem cont_hen : Continuous (hen (K := ℝ)) := by unfold hen; /-> ⊢ Continuous fun z => (z.2, z.2 ^ 2 + z.2 + 21 / 100 - z.1) -/ fun_prop
@[fun_prop] theorem cont_neh : Continuous neh := by unfold neh; /-> ⊢ Continuous fun z => (hen (Prod.swap z)).swap -/ fun_prop
attribute [fun_prop] Continuous.iterate Measurable.iterate
theorem mp_line {a : ℝ} (h : a ≠ 0) (b : ℝ) : MeasurePreserving (b + a * ·) volume (ENNReal.ofReal |a⁻¹| • volume) :=
  (measurePreserving_add_left _ b).comp ⟨measurable_const_mul a, Real.map_volume_mul_left h⟩
theorem mp_tri {F : R2 → R2} (a b c : ℝ) (φ : ℝ → ℝ) (ha : a ≠ 0) (hb : b ≠ 0) (m : Measurable φ) (e : ∀ z, F z = (c + a * z.1, φ z.1 + b * z.2)) :
    MeasurePreserving F volume (ENNReal.ofReal |b⁻¹ * a⁻¹| • volume) := by
  have := (mp_line ha c).skew_product (by fun_prop) (.of_forall fun x => (mp_line hb (φ x)).map_eq)
  --> this : MeasurePreserving (fun p => (c + a * p.1, φ p.1 + b * p.2)) (volume.prod volume) ((ENNReal.ofReal |a⁻¹| • volume).prod (ENNReal.ofReal |b⁻¹| • volume))
  rwa [Measure.prod_smul_right, Measure.prod_smul_left, smul_smul, ← ENNReal.ofReal_mul (abs_nonneg _), ← abs_mul, ← funext e] at this
theorem mp_hen : MeasurePreserving (hen (K := ℝ)) := by
  simpa [comp_def] using! (@mp_tri (hen ∘ Prod.swap) 1 (-1) 0 (fun x => x ^ 2 + x + 21 / 100) (by simp) (by simp) (by fun_prop) (by simp [hen, sub_eq_add_neg])).comp Measure.measurePreserving_swap
theorem Kset_hen {z} : hen z ∈ Kset ↔ z ∈ Kset :=
  ⟨fun ⟨R, h⟩ => ⟨max R ‖z‖, fun n => by cases n <;> simp [h]⟩, fun ⟨R, h⟩ => ⟨R, fun n => h (n + 1)⟩⟩
@[simp] theorem Kset_iter {n z} : hen^[n] z ∈ Kset ↔ z ∈ Kset := by induction n generalizing z <;> simp [*, Kset_hen]
theorem Kset_meas : MeasurableSet Kset := by
  rw [show Kset = {z | ∃ R : ℕ, ∀ n, ‖hen^[n] z‖ ≤ R} from Set.ext fun z => ⟨fun ⟨R, h⟩ => ⟨_, fun n => (h n).trans (Nat.le_ceil R)⟩, fun ⟨R, h⟩ => ⟨R, h⟩⟩]
  --> ⊢ MeasurableSet {z | ∃ R, ∀ (n : ℕ), ‖hen^[n] z‖ ≤ ↑R}
  exact measurableSet_setOf.2 (by fun_prop)
theorem value_eq : value = 6.25 * volume.real Kset := by
  let F (z : R2) : R2 := (0.3 + 0.4 * z.1, 0.3 + 0.4 * z.1 + -0.4 * z.2)
  let G (z : R2) : R2 := (2.5 * z.2 - 0.75, 2.5 * (z.2 - z.1))
  have k {F f g : R2 → R2} {z} (c : Continuous F) (s : Semiconj F f g) : (∃ R, ∀ n, ‖f^[n] z‖ ≤ R) → ∃ R, ∀ n, ‖g^[n] (F z)‖ ≤ R := fun ⟨R, h⟩ =>
    ((isCompact_closedBall 0 R).exists_bound_of_continuousOn c.continuousOn).imp fun _ b n => s.iterate_right n z ▸ b _ (by simpa using h n)
  have : Problem.trapped = Prod.swap ∘ F ⁻¹' Kset := by
    refine Set.ext fun z => ⟨k (by fun_prop) fun z => ?_, fun h => ?_⟩; swap
    --> z : ℝ × ℝ;  h : z ∈ Prod.swap ∘ F ⁻¹' Kset  ⊢ z ∈ Problem.trapped
    rw [show z = G (F z).swap from ?_]; refine k (by fun_prop) (fun z => ?_) h
    --> h : z✝ ∈ Prod.swap ∘ F ⁻¹' Kset;  z : R2  ⊢ G (hen z) = Problem.kick (G z)
    all_goals ext <;> simp only [F, G, hen, Problem.kick, comp, Prod.swap] <;> ring
  rw [value, this, Set.preimage_comp, (@mp_tri F 0.4 (-0.4) _ (0.3 + 0.4 * ·) (by norm_num) (by norm_num) (by fun_prop) fun _ => rfl).measure_preimage (measurable_swap Kset_meas).nullMeasurableSet,
    Measure.smul_apply, Measure.volume_eq_prod, Measure.measurePreserving_swap.measure_preimage Kset_meas.nullMeasurableSet]
  --> ⊢ (ENNReal.ofReal |(-0.4)⁻¹ * 0.4⁻¹| • (volume.prod volume) Kset).toReal = 6.25 * (volume.prod volume).real Kset
  norm_num [Measure.real]
theorem cone {z : R2} (a : 1 ≤ z.2) (b : z.1 ≤ z.2) (n : ℕ) : (hen^[n] z).1 + (z.2 - z.1) ≤ (hen^[n] z).2 ∧ z.2 + n / 5 ≤ (hen^[n] z).2 := by
  induction n with
  --> ⊢ (hen^[0] z).1 + (z.2 - z.1) ≤ (hen^[0] z).2 ∧ z.2 + ↑0 / 5 ≤ (hen^[0] z).2
  | zero => simp
  --> h : (hen^[n] z).1 + (z.2 - z.1) ≤ (hen^[n] z).2 ∧ z.2 + ↑n / 5 ≤ (hen^[n] z).2
  --> ⊢ (hen^[n + 1] z).1 + (z.2 - z.1) ≤ (hen^[n + 1] z).2 ∧ z.2 + ↑(n + 1) / 5 ≤ (hen^[n + 1] z).2
  | succ n h => rw [iterate_succ_apply', hen]; push_cast; /-> ⊢ (hen^[n] z).2 + (z.2 - z.1) ≤ (hen^[n] z).2 ^ 2 + (hen^[n] z).2 + 21 / 100 - (hen^[n] z).1 ∧ z.2 + (↑n + 1) / 5 ≤ (hen^[n] z).2 ^ 2 + (hen^[n] z).2 + 21 / 100 - (hen^[n] z).1 -/ constructor <;> linarith [n.cast_nonneg (α := ℝ), sq_nonneg ((hen^[n] z).2 - 1)]
theorem Kset_of {z : R2} (B) (h : ∀ n, (hen^[n] z).2 ≤ max (hen^[n] z).1 B) : z ∈ Kset := by
  have u (n : ℕ) : (hen^[n] z).1 ≤ max z.1 B := by
    induction n with
    --> ⊢ (hen^[0] z).1 ≤ max z.1 B
    | zero => simp
    --> ih : (hen^[n] z).1 ≤ max z.1 B  ⊢ (hen^[n + 1] z).1 ≤ max z.1 B
    | succ n ih => rw [iterate_succ_apply']; /-> ⊢ (hen (hen^[n] z)).1 ≤ max z.1 B -/ exact (h n).trans (max_le ih (by simp))
  have (n : ℕ) : |(hen^[n] z).2| ≤ 2 * max z.1 B + 1 := by
    have := u (n + 2); simp only [iterate_succ_apply', hen] at this
    --> this : (hen^[n] z).2 ^ 2 + (hen^[n] z).2 + 21 / 100 - (hen^[n] z).1 ≤ max z.1 B
    rw [abs_le]; /-> ⊢ -(2 * max z.1 B + 1) ≤ (hen^[n] z).2 ∧ (hen^[n] z).2 ≤ 2 * max z.1 B + 1 -/ constructor <;> linarith [u n, sq_nonneg ((hen^[n] z).2 + 1), sq_nonneg (hen^[n] z).2]
  exact Kset_hen.1 ⟨_, fun n => max_le (by rw [← iterate_succ_apply, iterate_succ_apply']; exact this n) (this (n + 1))⟩
theorem Kset_cone {z} (h : z ∈ Kset) (a : 1 ≤ z.2) : z.2 < z.1 := by
  by_contra! b
  --> b : z.1 ≤ z.2  ⊢ False
  obtain ⟨R, h⟩ := h; obtain ⟨n, hn⟩ := exists_nat_gt (5 * R)
  --> R : ℝ;  h : ∀ (n : ℕ), ‖hen^[n] z‖ ≤ R;  n : ℕ;  hn : 5 * R < ↑n
  linarith [cone a b n, Real.le_norm_self (hen^[n] z).2, norm_snd_le (hen^[n] z), h n]
theorem Kset_ev {z} (h : z ∈ Kset) : ∀ᶠ n in Filter.atTop, ‖hen^[n] z‖ ≤ 2 := by
  have u (n : ℕ) : (hen^[n] z).1 ≤ 1 ∨ (hen^[n] z).1 ≤ z.1 - n / 5 := by
    induction n with
    --> ⊢ (hen^[0] z).1 ≤ 1 ∨ (hen^[0] z).1 ≤ z.1 - ↑0 / 5
    | zero => simp
    | succ n ih =>
      --> ih : (hen^[n] z).1 ≤ 1 ∨ (hen^[n] z).1 ≤ z.1 - ↑n / 5
      --> ⊢ (hen^[n + 1] z).1 ≤ 1 ∨ (hen^[n + 1] z).1 ≤ z.1 - ↑(n + 1) / 5
      have := Kset_cone (Kset_hen.2 ((@Kset_iter n z).2 h))
      --> this : 1 ≤ (hen (hen^[n] z)).2 → (hen (hen^[n] z)).2 < (hen (hen^[n] z)).1
      simp only [iterate_succ_apply', hen] at *; push_cast; by_contra! c
      --> this : 1 ≤ (hen^[n] z).2 ^ 2 + (hen^[n] z).2 + 21 / 100 - (hen^[n] z).1 → (hen^[n] z).2 ^ 2 + (hen^[n] z).2 + 21 / 100 - (hen^[n] z).1 < (hen^[n] z).2
      --> c : 1 < (hen^[n] z).2 ∧ z.1 - (↑n + 1) / 5 < (hen^[n] z).2  ⊢ False
      have q := sq_nonneg ((hen^[n] z).2 - 1)
      --> q : 0 ≤ ((hen^[n] z).2 - 1) ^ 2
      rcases ih with _ | _ <;> rcases not_or_of_imp this with _ | _ <;> linarith
  obtain ⟨m, hm⟩ := exists_nat_gt (5 * z.1)
  --> m : ℕ;  hm : 5 * z.1 < ↑m
  replace u (n) (c : m ≤ n) : (hen^[n] z).1 ≤ 1 := (u n).elim id fun _ => by rify at c; /-> n : ℕ;  x✝ : (hen^[n] z).1 ≤ z.1 - ↑n / 5;  c : ↑m ≤ ↑n  ⊢ (hen^[n] z).1 ≤ 1 -/ linarith
  have (n : ℕ) (c : m ≤ n) : |(hen^[n] z).2| ≤ 2 := by
    have := u (n + 2) (by omega); simp only [iterate_succ_apply', hen] at this
    --> this : (hen^[n] z).2 ^ 2 + (hen^[n] z).2 + 21 / 100 - (hen^[n] z).1 ≤ 1
    rw [abs_le]; /-> ⊢ -2 ≤ (hen^[n] z).2 ∧ (hen^[n] z).2 ≤ 2 -/ constructor <;> nlinarith [u n c]
  refine Filter.eventually_atTop.2 ⟨m + 1, fun | n + 1, c => max_le ?_ (this _ (by omega))⟩
  --> n : ℕ;  c : m + 1 ≤ n + 1  ⊢ ‖(hen^[n + 1] z).1‖ ≤ 2
  rw [iterate_succ_apply']; /-> ⊢ ‖(hen (hen^[n] z)).1‖ ≤ 2 -/ exact this n (by omega)
theorem Kset_le {B} (m : MeasurableSet B) (h : ∀ z ∈ Kset, (∀ n, ‖hen^[n] z‖ ≤ 2) → z ∈ B) : volume Kset ≤ volume B := by
  let S (m) := {z | z ∈ Kset ∧ ∀ n ≥ m, ‖hen^[n] z‖ ≤ 2}
  grw [show Kset ⊆ ⋃ m, S m from fun z h => by simpa [S, h] using Kset_ev h, Monotone.measure_iUnion (s := S) fun a b c z h => ⟨h.1, fun n d => h.2 n (c.trans d)⟩]
  --> ⊢ ⨆ i, volume (S i) ≤ volume B
  refine iSup_le fun n => (measure_mono (t := hen^[n] ⁻¹' B) fun z (hz : z ∈ S n) => h (hen^[n] z) (Kset_iter.2 hz.1) fun k => ?_).trans ((mp_hen.iterate n).measure_preimage m.nullMeasurableSet).le
  --> n : ℕ;  z : ℝ × ℝ;  hz : z ∈ S n;  k : ℕ  ⊢ ‖hen^[k] (hen^[n] z)‖ ≤ 2
  rw [← iterate_add_apply]; /-> ⊢ ‖hen^[k + n] z‖ ≤ 2 -/ exact hz.2 _ (by simp)
theorem Kset_fin : volume Kset ≠ ⊤ :=
  ((@Kset_le (Metric.closedBall 0 2) measurableSet_closedBall fun z _ h => by simpa using h 0).trans_lt measure_closedBall_lt_top).ne

end M
end
end

section -- L.Tame

/-! Real entire maps with a constant Jacobian, and their actions. -/
noncomputable section
namespace M
def cx (z : R2) : C2 := (z.1, z.2)
def rl (F : C2 → C2) (z : R2) : R2 := ((F (cx z)).1.re, (F (cx z)).2.re)
structure Act (J : ℝ) (F : C2 → C2) (S : C2 → ℂ) : Prop where
  ent : Ent F
  real : Function.Semiconj cx (rl F) F
  jac : ∀ z, wr (F · |>.1) (F · |>.2) z = J
  entS : Ent S
  im : ∀ z, (S (cx z)).im = 0
  dS : ∀ v z, dd v S z = (F z).2 * dd v (F · |>.1) z - J * z.2 * v.1
def Tame (J F) := ∃ S, Act J F S
variable {J K : ℝ} {F G : C2 → C2} {S T : C2 → ℂ}
theorem rl_eq {f} (h : Function.Semiconj cx f F) : rl F = f := by funext z; rw [rl, ← h]; /-> z : R2  ⊢ ((cx (f z)).1.re, (cx (f z)).2.re) = f z -/ rfl
theorem real_of {f} (h : Function.Semiconj cx f F) : Function.Semiconj cx (rl F) F := rl_eq h ▸ h
theorem Act.comp (f : Act J F S) (g : Act K G T) : Act (J * K) (F ∘ G) fun z => S (G z) + J * T z := by
  have := f.entS; have := g.entS; have e := g.ent
  --> this✝ : Ent S;  this : Ent T;  e : Ent G
  refine ⟨f.ent.comp e, real_of (f.real.comp_right g.real), fun z => ?_, by fun_prop, fun z => by simp [← g.real z, f.im, g.im], fun v z => ?_⟩
  --> z : C2  ⊢ wr (fun x => ((F ∘ G) x).1) (fun x => ((F ∘ G) x).2) z = ↑(J * K)
  · simp only [Function.comp, Complex.ofReal_mul, ← f.jac (G z), ← g.jac z, wr, dd_comp f.ent.fst e, dd_comp f.ent.snd e]; ring
  --> v z : C2
  --> ⊢ dd v (fun z => S (G z) + ↑J * T z) z = ((F ∘ G) z).2 * dd v (fun x => ((F ∘ G) x).1) z - ↑(J * K) * z.2 * v.1
  · diff [Function.comp, dd_comp f.ent.fst e, dd_comp f.entS e, f.dS, g.dS]; push_cast; /-> ⊢ ((F (G z)).2 * dx (fun x => (F x).1) (G z) - ↑J * (G z).2) * dd v (fun x => (G x).1) z + (F (G z)).2 * dy (fun x => (F x).1) (G z) * dd v (fun x => (G x).2) z + ↑J * ((G z).2 * dd v (fun x => (G x).1) z - ↑K * z.2 * v.1) = (F (G z)).2 * (dx (fun x => (F x).1) (G z) * dd v (fun x => (G x).1) z + dy (fun x => (F x).1) (G z) * dd v (fun x => (G x).2) z) - ↑J * ↑K * z.2 * v.1 -/ ring
theorem act_id : Act 1 id fun _ => 0 := ⟨by fun_prop, fun _ => rfl, by simp [wr], by fun_prop, by simp, by simp⟩
theorem Act.iter (f : Act 1 F S) (n) : Act 1 F^[n] (birkhoffSum F S n) := by
  induction n with
  --> ⊢ Act 1 F^[0] (birkhoffSum F S 0)
  | zero => exact act_id
  --> h : Act 1 F^[n] (birkhoffSum F S n)  ⊢ Act 1 F^[n + 1] (birkhoffSum F S (n + 1))
  | succ n h => convert h.comp f using 2 <;> simp [birkhoffSum_succ', add_comm (S _)]
namespace Tame
theorem comp {L} (f : Tame J F) (g : Tame K G) (e : J * K = L := by simp) : Tame L (F ∘ G) := e ▸ ⟨_, f.choose_spec.comp g.choose_spec⟩
theorem iter (f : Tame 1 F) (n) : Tame 1 F^[n] := ⟨_, f.choose_spec.iter n⟩
theorem ent (f : Tame J F) : Ent F := f.choose_spec.ent
theorem real (f : Tame J F) : Function.Semiconj cx (rl F) F := f.choose_spec.real
theorem cont (f : Tame J F) : Continuous (rl F) := by have := f.ent.continuous; unfold rl cx; /-> this : Continuous F  ⊢ Continuous fun z => ((F (↑z.1, ↑z.2)).1.re, (F (↑z.1, ↑z.2)).2.re) -/ fun_prop
theorem rl_comp (g : Tame K G) (z) : rl (F ∘ G) z = rl F (rl G z) := by rw [rl.eq_1 F, g.real]; /-> ⊢ rl (F ∘ G) z = ((F (G (cx z))).1.re, (F (G (cx z))).2.re) -/ rfl
theorem rl_iter (f : Tame J F) (n) : rl F^[n] = (rl F)^[n] := rl_eq (f.real.iterate_right n)
end Tame
theorem tame_swap : Tame (-1) Prod.swap :=
  ⟨fun z => z.1 * z.2, by unfold Prod.swap; fun_prop, fun _ => rfl, by simp [wr], by fun_prop, by simp [cx], fun v z => by diff [Prod.swap]; /-> ⊢ z.1 * v.2 + z.2 * v.1 = z.1 * v.2 - ↑(-1) * z.2 * v.1 -/ simp⟩
def RealEnt (ψ : ℂ → ℂ) := Ent ψ ∧ ∀ x : ℝ, (ψ x).im = 0
theorem tame_tri (α β : ℝ) {ψ} (h : RealEnt ψ) (hF : ∀ z, F z = (α * z.1, β * z.2 + ψ z.1)) : Tame (α * β) F := by
  obtain rfl := funext hF
  --> hF : ∀ (z : C2), (fun x => (↑α * x.1, ↑β * x.2 + ψ x.1)) z = (↑α * z.1, ↑β * z.2 + ψ z.1)
  --> ⊢ Tame (α * β) fun x => (↑α * x.1, ↑β * x.2 + ψ x.1)
  obtain ⟨e, r⟩ := h
  --> e : Ent ψ;  r : ∀ (x : ℝ), (ψ ↑x).im = 0
  obtain ⟨P, p0, p⟩ := e.isExactOn_univ.with_val_at 0 0
  --> P : ℂ → ℂ;  p0 : P 0 = 0;  p : ∀ x ∈ Set.univ, HasDerivAt P (ψ x) x
  have d : Ent P := fun x => (p x trivial).differentiableAt
  refine ⟨fun z => α * P z.1, by fun_prop, fun z => by simp [cx, rl, Complex.ext_iff, r], fun z => ?_, by fun_prop, fun z => ?_, fun v z => ?_⟩
  --> z : C2
  --> ⊢ wr (fun x => (↑α * x.1, ↑β * x.2 + ψ x.1).1) (fun x => (↑α * x.1, ↑β * x.2 + ψ x.1).2) z = ↑(α * β)
  · diff [wr, dd_app e]; /-> ⊢ ↑α * ↑β - 0 * (0 + deriv ψ z.1) = ↑(α * β) -/ simp
  --> z : R2  ⊢ (↑α * P (cx z).1).im = 0
  · have (x : ℝ) : HasDerivAt (fun x : ℝ => (P x).im) 0 x := r x ▸ Complex.imCLM.hasFDerivAt.comp_hasDerivAt x (p x trivial).comp_ofReal
    simp [is_const_of_deriv_eq_zero (this · |>.differentiableAt) (this · |>.deriv) z.1 0, cx, p0]
  --> v z : C2
  --> ⊢ dd v (fun z => ↑α * P z.1) z = (↑α * z.1, ↑β * z.2 + ψ z.1).2 * dd v (fun x => (↑α * x.1, ↑β * x.2 + ψ x.1).1) z - ↑(α * β) * z.2 * v.1
  · diff [dd_app d, (p _ trivial).deriv]; push_cast; /-> ⊢ ↑α * (ψ z.1 * v.1) = (↑β * z.2 + ψ z.1) * (↑α * v.1) - ↑α * ↑β * z.2 * v.1 -/ ring
def fwd (μ : ℝ) (φ : ℂ → ℂ) (z : C2) : C2 := (z.2, φ z.2 - μ * z.1)
def bwd (μ : ℝ) (φ : ℂ → ℂ) (z : C2) : C2 := ((φ z.1 - z.2) / μ, z.1)
variable {μ : ℝ} {φ : ℂ → ℂ}
theorem tame_fwd (h : RealEnt φ) : Tame μ (fwd μ φ) :=
  (tame_tri (F := fwd μ φ ∘ Prod.swap) 1 (-μ) h fun z => by simp [fwd]; ring).comp tame_swap
theorem tame_bwd (h : RealEnt φ) : Tame μ⁻¹ (bwd μ φ) :=
  tame_swap.comp (tame_tri (F := Prod.swap ∘ bwd μ φ) 1 (-μ⁻¹) ⟨h.1.div_const μ, by simp [h.2]⟩ fun z => by simp [bwd]; /-> ⊢ (φ z.1 - z.2) / ↑μ = -((↑μ)⁻¹ * z.2) + φ z.1 / ↑μ -/ ring)
theorem rl_hen : rl hen = hen := rl_eq fun z => by simp [hen, cx]
theorem tame_hen : Tame 1 hen := by
  convert @tame_fwd 1 (fun x => x ^ 2 + x + 21 / 100) ⟨by fun_prop, by simp [sq]⟩; funext; /-> x✝ : ℂ × ℂ  ⊢ hen x✝ = fwd 1 (fun x => x ^ 2 + x + 21 / 100) x✝ -/ simp [hen, fwd]

-- Left out here: 8 repetitive declarations (lgAt, lgOf, exOf, …, mkVM).
end M
abbrev M.pw («e» : ℝ) : ℝ :=
  (Real.exp ((Real.log (2 : ℝ)) * («e» / (1024 : ℝ))))

-- Left out here: 6 repetitive declarations (logOk, pairsOk, monoOk, …, tabOk).
namespace M
open Finset

theorem pw_pos (x) : 0 < pw x := Real.exp_pos _
theorem pw_add (x y) : pw (x + y) = pw x * pw y := by unfold pw; /-> ⊢ Real.exp (Real.log 2 * ((x + y) / 1024)) = Real.exp (Real.log 2 * (x / 1024)) * Real.exp (Real.log 2 * (y / 1024)) -/ rw [← Real.exp_add, add_div, mul_add]
@[gcongr] theorem pw_le {x y} (h : x ≤ y) : pw x ≤ pw y := by unfold pw; /-> ⊢ Real.exp (Real.log 2 * (x / 1024)) ≤ Real.exp (Real.log 2 * (y / 1024)) -/ gcongr
theorem pw_nat (n : ℕ) {x} (h : x = n * (1024 : ℝ)) : pw x = 2 ^ n := by
  simp [pw, h, mul_comm (Real.log 2), Real.exp_nat_mul, Real.exp_log]
@[simp] theorem pw_zero : pw 0 = 1 := by simp [pw]
theorem pw_neg (x) : pw (-x) = (pw x)⁻¹ := by simp [pw, neg_div, Real.exp_neg]
def val (e : ℕ) : ℝ := pw (e - 262144)
def rad (b : ℕ) : ℝ := pw (-b)
theorem val_pos (e) : 0 < val e := pw_pos _
theorem val_nn {e} : 0 ≤ val e := (pw_pos _).le
theorem rad_pos (b) : 0 < rad b := pw_pos _
@[gcongr] theorem val_le {a b} (h : a ≤ b) : val a ≤ val b := by unfold val; /-> ⊢ pw (↑a - 262144) ≤ pw (↑b - 262144) -/ gcongr
@[gcongr] theorem rad_le {a b} (h : b ≤ a) : rad a ≤ rad b := by unfold rad; /-> ⊢ pw (-↑a) ≤ pw (-↑b) -/ gcongr
theorem rad_add (a b) : rad (a + b) = rad a * rad b := by simp [rad, pw_add, mul_comm]
theorem rad_mul (b k) : rad (b * k) = rad b ^ k := by
  induction k with
  --> ⊢ rad (b * 0) = rad b ^ 0
  | zero => simp [rad]
  --> h : rad (b * k) = rad b ^ k  ⊢ rad (b * (k + 1)) = rad b ^ (k + 1)
  | succ k h => rw [Nat.mul_succ, rad_add, h, pow_succ]
theorem rad_nat (n : ℕ) {b} (h : b = n * 1024 := by rfl) : rad b = 1 / 2 ^ n := by
  rw [rad, pw_neg, pw_nat n (by simp [h]), one_div]
theorem rad_half {b} (h : 1024 ≤ b) : rad b ≤ 1 / 2 := by grw [← h, rad_nat 1 rfl]; /-> ⊢ 1 / 2 ^ 1 ≤ 1 / 2 -/ simp
theorem cast_sub_ge (a b : ℕ) : (a : ℝ) - b ≤ (a - b : ℕ) := by
  rw [sub_le_iff_le_add]; norm_cast; omega

structure Tab.Ok (T : Tab) : Prop where
  ex (e : ℕ) : pw e ≤ T.ex e
  lg (n : ℕ) : n ≤ pw (T.lg n)
  ladd (a b : ℕ) : pw a + pw b ≤ pw (T.ladd a b)
  hot {U n f} : n < 2 ^ 30 → U < 99 → T.hot U n f = ∑ i ∈ range n, f i
  off (w k) : T.off w k < 1024
  tab : tabOk T

theorem hot_eq {U n f} (hn : n < 2 ^ 30) (hU : U < 99) : hot U n f = ∑ i ∈ range n, f i := by
  kunfold hot
  --> ⊢ sif (U * 1 = 0) (∑ i ∈ range n, f i) (have chunk := fun j => have o := j % 2 ^ 32; have m := n - o; fold (U - 1) (fun i a => a + if i + 1 < m then f (o + (i + 1)) else 0) (f o); if n = 0 then 0 else if n ≤ U then chunk 0 else chunk 0 + chunk U + if n ≤ 2 * U then 0 else ∑ i ∈ range ((n - 1) / U - 1), chunk ((i + 2) * U)) = ∑ i ∈ range n, f i
  extract_lets chunk
  --> chunk : ℕ → ℕ  ⊢ sif (U * 1 = 0) (∑ i ∈ range n, f i) (if n = 0 then 0 else …) = ∑ i ∈ range n, f i
  let S (o) := ∑ i ∈ range (min o n), f i
  have c (o) (h : o < n) : S o + chunk o = S (o + (U - 1) + 1) := by
    simp only [chunk, S, show o % 2 ^ 32 = o by omega]
    --> ⊢ ∑ i ∈ range (min o n), f i + fold (U - 1) (fun i a => a + if i + 1 < n - o then f (o + (i + 1)) else 0) (f o) = ∑ i ∈ range (min (o + (U - 1) + 1) n), f i
    induction U - 1 with
    --> ⊢ ∑ i ∈ range (min o n), f i + fold 0 … (f o) = ∑ i ∈ range (min (o + 0 + 1) n), f i
    | zero => simp [h.le, Nat.succ_le_of_lt h, sum_range_succ]
    | succ u ih =>
      --> u : ℕ
      --> ih : ∑ i ∈ range (min o n), f i + fold u (fun i a => a + if i + 1 < n - o then f (o + (i + 1)) else 0) (f o) = ∑ i ∈ range (min (o + u + 1) n), f i
      --> ⊢ ∑ i ∈ range (min o n), f i + fold (u + 1) … (f o) = ∑ i ∈ range (min (o + (u + 1) + 1) n), f i
      rw [fold_succ, ← add_assoc, ih]
      --> ⊢ (∑ i ∈ range (min (o + u + 1) n), f i + if u + 1 < n - o then f (o + (u + 1)) else 0) = …
      split_ifs
      --> h✝ : u + 1 < n - o
      --> ⊢ ∑ i ∈ range (min (o + u + 1) n), f i + f (o + (u + 1)) = ∑ i ∈ range (min (o + (u + 1) + 1) n), f i
      · rw [min_eq_left (by omega), min_eq_left (by omega)]; /-> ⊢ ∑ i ∈ range (o + u + 1), f i + f (o + (u + 1)) = ∑ i ∈ range (o + (u + 1) + 1), f i -/ exact (sum_range_succ ..).symm
      --> h✝ : ¬u + 1 < n - o
      --> ⊢ ∑ i ∈ range (min (o + u + 1) n), f i + 0 = ∑ i ∈ range (min (o + (u + 1) + 1) n), f i
      · rw [add_zero]; congr 2; /-> ⊢ min (o + u + 1) n = min (o + (u + 1) + 1) n -/ omega
  have fin (o) (h : n ≤ o) : S o = ∑ i ∈ range n, f i := by simp [S, h]
  rw [sif_eq]
  --> ⊢ (if U * 1 = 0 then ∑ i ∈ range n, f i else if n = 0 then 0 else …) = ∑ i ∈ range n, f i
  rcases U.eq_zero_or_pos with rfl | h0; /-> hU : 0 < 99;  c : ∀ o < n, S o + chunk o = S (o + (0 - 1) + 1)  ⊢ (if 0 * 1 = 0 then ∑ i ∈ range n, f i else if n = 0 then 0 else if n ≤ 0 then chunk 0 else chunk 0 + chunk 0 + if n ≤ 2 * 0 then 0 else ∑ i ∈ range ((n - 1) / 0 - 1), chunk ((i + 2) * 0)) = ∑ i ∈ range n, f i -/ simp
  --> h0 : U > 0
  rcases n.eq_zero_or_pos with rfl | h1; /-> hn : 0 < 2 ^ 30;  c : ∀ o < 0, S o + chunk o = S (o + (U - 1) + 1);  fin : ∀ (o : ℕ), 0 ≤ o → S o = ∑ i ∈ range 0, f i  ⊢ (if U * 1 = 0 then ∑ i ∈ range 0, f i else if 0 = 0 then 0 else if 0 ≤ U then chunk 0 else chunk 0 + chunk U + if 0 ≤ 2 * U then 0 else ∑ i ∈ range ((0 - 1) / U - 1), chunk ((i + 2) * U)) = ∑ i ∈ range 0, f i -/ simp
  --> h1 : n > 0
  have all (k) (h : k * U < n + U) : ∑ i ∈ range k, chunk (i * U) = S (k * U) := by
    induction k with
    --> h : 0 * U < n + U  ⊢ ∑ i ∈ range 0, chunk (i * U) = S (0 * U)
    | zero => simp [S]
    --> ih : k * U < n + U → ∑ i ∈ range k, chunk (i * U) = S (k * U);  h : (k + 1) * U < n + U
    --> ⊢ ∑ i ∈ range (k + 1), chunk (i * U) = S ((k + 1) * U)
    | succ k ih => rw [Nat.succ_mul] at h ⊢; rw [sum_range_succ, ih (by omega), c _ (by omega)]; congr 1; /-> h : k * U + U < n + U  ⊢ k * U + (U - 1) + 1 = k * U + U -/ omega
  split_ifs <;> try omega
  --> h✝² : ¬U * 1 = 0;  h✝¹ : ¬n = 0;  h✝ : n ≤ U  ⊢ chunk 0 = ∑ i ∈ range n, f i
  · simpa using (all 1 (by omega)).trans (fin _ (by omega))
  --> h✝³ : ¬U * 1 = 0;  h✝² : ¬n = 0;  h✝¹ : ¬n ≤ U;  h✝ : n ≤ 2 * U
  --> ⊢ chunk 0 + chunk U + 0 = ∑ i ∈ range n, f i
  · simpa [sum_range_succ] using (all 2 (by omega)).trans (fin _ (by omega))
  --> h✝³ : ¬U * 1 = 0;  h✝² : ¬n = 0;  h✝¹ : ¬n ≤ U;  h✝ : ¬n ≤ 2 * U
  --> ⊢ chunk 0 + chunk U + ∑ i ∈ range ((n - 1) / U - 1), chunk ((i + 2) * U) = ∑ i ∈ range n, f i
  · have a := Nat.div_add_mod' (n - 1) U
    --> a : (n - 1) / U * U + (n - 1) % U = n - 1
    have b := Nat.mod_lt (n - 1) h0
    --> b : (n - 1) % U < U
    have e : ((n - 1) / U - 1 + 1 + 1) * U = (n - 1) / U * U + U := by
      rw [Nat.sub_add_cancel (Nat.div_pos (by omega) h0), Nat.succ_mul]
    rw [← (all ((n - 1) / U - 1 + 1 + 1) (by omega)).trans (fin _ (by omega))]
    --> ⊢ … = ∑ i ∈ range ((n - 1) / U - 1 + 1 + 1), chunk (i * U)
    simp only [sum_range_succ']; /-> ⊢ … = ∑ k ∈ range ((n - 1) / U - 1), chunk ((k + 1 + 1) * U) + chunk ((0 + 1) * U) + chunk (0 * U) -/ simp [add_comm, add_left_comm, add_assoc]

theorem mkTab_ok {off deg cut tm rc ex lg add} (h : logOk ex lg add)
    (ht : tabOk (mkTab off deg cut tm rc (exOf ex (2 ^ ·)) (lgOf lg) (addOf add))) :
    (mkTab off deg cut tm rc (exOf ex (2 ^ ·)) (lgOf lg) (addOf add)).Ok := by
  refine ⟨fun e => ?_, fun m => ?_, fun a b => ?_, hot_eq, fun _ _ => Nat.mod_lt _ (by simp), ht⟩ <;> clear ht
  --> e : ℕ  ⊢ pw ↑e ≤ ↑((mkTab off deg cut tm rc (exOf ex fun x => 2 ^ x) (lgOf lg) (addOf add)).ex e)
  · simp only [mkTab, exOf]
    --> ⊢ pw ↑e ≤ ↑(if e < 62 * 1024 then ex ((e + 3) / 4) else 2 ^ e)
    split_ifs with c
    --> c : e < 62 * 1024  ⊢ pw ↑e ≤ ↑(ex ((e + 3) / 4))
    · have := h.1 ((e + 3) / 4) (by omega)
      --> this : if (e + 3) / 4 % 256 = 0 then ex ((e + 3) / 4) = 2 ^ ((e + 3) / 4 / 256) else pw ↑(4 * ((e + 3) / 4)) < ↑(ex ((e + 3) / 4))
      split_ifs at this
      --> h✝ : (e + 3) / 4 % 256 = 0;  this : ex ((e + 3) / 4) = 2 ^ ((e + 3) / 4 / 256)
      · rw [this]; push_cast; rw [← pw_nat _ rfl]; gcongr; norm_cast; /-> ⊢ e ≤ (e + 3) / 4 / 256 * 1024 -/ omega
      --> h✝ : ¬(e + 3) / 4 % 256 = 0;  this : pw ↑(4 * ((e + 3) / 4)) < ↑(ex ((e + 3) / 4))
      · refine le_trans ?_ this.le; gcongr; /-> ⊢ e ≤ 4 * ((e + 3) / 4) -/ omega
    --> c : ¬e < 62 * 1024  ⊢ pw ↑e ≤ ↑(2 ^ e)
    · push_cast; rw [← pw_nat _ rfl]; gcongr; norm_cast; /-> ⊢ e ≤ e * 1024 -/ omega
  --> m : ℕ  ⊢ ↑m ≤ pw ↑((mkTab off deg cut tm rc (exOf ex fun x => 2 ^ x) (lgOf lg) (addOf add)).lg m)
  · have a (n : ℕ) (hn : n < 65536) : (n + 1 : ℕ) ≤ pw (lg n) := (h.2.1 n hn).elim (fun c => by
      --> n : ℕ;  hn : n < 65536;  c : n < 2 ^ (lg n / 1024)  ⊢ ↑(n + 1) ≤ pw ↑(lg n)
      grw [Nat.add_one_le_of_lt c]; push_cast; rw [← pw_nat _ rfl]; gcongr; norm_cast; omega) le_of_lt
    have b (s) (hs : (m - 1) / 2 ^ s < 65536) : m ≤ pw (lgAt lg (m - 1) s) := by
      unfold lgAt; push_cast; grw [pw_add, pw_nat s rfl, ← a _ hs]; norm_cast
      --> ⊢ m ≤ ((m - 1) / 2 ^ s + 1) * 2 ^ s
      have := Nat.lt_mul_div_succ (m - 1) (Nat.two_pow_pos s); rw [mul_comm]; /-> this : m - 1 < 2 ^ s * ((m - 1) / 2 ^ s + 1)  ⊢ m ≤ 2 ^ s * ((m - 1) / 2 ^ s + 1) -/ omega
    simp only [mkTab, lgOf]
    --> ⊢ ↑m ≤ pw ↑(if m - 1 < 2 ^ 40 then if m - 1 < 2 ^ 24 then if m - 1 < 2 ^ 16 then lgAt lg (m - 1) 0 else lgAt lg (m - 1) 8 else if m - 1 < 2 ^ 32 then lgAt lg (m - 1) 16 else lgAt lg (m - 1) 24 else if m - 1 < 2 ^ 48 then lgAt lg (m - 1) 32 else if m - 1 < 2 ^ 56 then lgAt lg (m - 1) 40 else if m - 1 < 2 ^ 63 then lgAt lg (m - 1) 48 else (m - 1) * 1024)
    split_ifs; /-> h✝² : m - 1 < 2 ^ 40;  h✝¹ : m - 1 < 2 ^ 24;  h✝ : m - 1 < 2 ^ 16  ⊢ ↑m ≤ pw ↑(lgAt lg (m - 1) 0) -/ iterate 7 exact b _ (by omega)
    --> h✝³ : ¬m - 1 < 2 ^ 40;  h✝² : ¬m - 1 < 2 ^ 48;  h✝¹ : ¬m - 1 < 2 ^ 56;  h✝ : ¬m - 1 < 2 ^ 63
    --> ⊢ ↑m ≤ pw ↑((m - 1) * 1024)
    rw [pw_nat (m - 1) (by simp)]; norm_cast; have := @Nat.lt_two_pow_self (m - 1); /-> this : m - 1 < 2 ^ (m - 1)  ⊢ m ≤ 2 ^ (m - 1) -/ omega
  --> a b : ℕ
  --> ⊢ pw ↑a + pw ↑b ≤ pw ↑((mkTab off deg cut tm rc (exOf ex fun x => 2 ^ x) (lgOf lg) (addOf add)).ladd a b)
  · simp only [mkTab, addOf]
    --> ⊢ pw ↑a + pw ↑b ≤ pw ↑(max a b + add (min ((max a b - min a b) / 4) 2815))
    wlog c : a ≤ b generalizing a b
    --> this : ∀ (a b : ℕ), a ≤ b → pw ↑a + pw ↑b ≤ pw ↑(max a b + add (min ((max a b - min a b) / 4) 2815))
    --> c : ¬a ≤ b
    · rw [add_comm, max_comm, min_comm a]; /-> ⊢ pw ↑b + pw ↑a ≤ pw ↑(max b a + add (min ((max b a - min b a) / 4) 2815)) -/ exact this b a (by omega)
    --> c : a ≤ b
    rw [max_eq_right c, min_eq_left c, Nat.cast_add, pw_add]
    --> ⊢ pw ↑a + pw ↑b ≤ pw ↑b * pw ↑(add (min ((b - a) / 4) 2815))
    have := pw_pos b
    --> this : 0 < pw ↑b
    grw [← h.2.2 _ (by omega), mul_add, ← pw_add, add_comm, mul_one]
    --> ⊢ pw ↑b + pw ↑a ≤ pw ↑b + pw (↑b + -↑(4 * min ((b - a) / 4) 2815))
    gcongr; rw [le_add_neg_iff_add_le]; norm_cast; /-> ⊢ a + 4 * min ((b - a) / 4) 2815 ≤ b -/ omega

variable {T : Tab} (hT : T.Ok) {x y : ℝ} {a b : ℕ}
theorem le_lmul (h : x ≤ val a) (k : y ≤ val b) (p : 0 ≤ y := by positivity) : x * y ≤ val (lmul a b) := by
  refine (mul_le_mul h k p val_nn).trans ?_
  --> ⊢ val a * val b ≤ val (lmul a b)
  unfold val lmul; grw [← pw_add, ← cast_sub_ge]; apply pw_le; push_cast; /-> ⊢ ↑a - 262144 + (↑b - 262144) ≤ ↑a + ↑b - 262144 - 262144 -/ linarith
theorem le_vsub (h : x ≤ val a) : x * rad b ≤ val (a - b) := by
  have := rad_pos b
  --> this : 0 < rad b
  grw [h]; unfold val rad; grw [← pw_add, ← cast_sub_ge]; apply pw_le; /-> ⊢ ↑a - 262144 + -↑b ≤ ↑a - ↑b - 262144 -/ linarith
theorem val_add (a b : ℕ) : val (a + b) = pw a * val b := by simp [val, ← pw_add, add_sub_assoc]
theorem val_bits (n : ℕ) (h : a + n * 1024 = 262144 := by rfl) : val a = 1 / 2 ^ n := by
  rw [← rad_nat n rfl, val, rad]; rify at h; congr 1; push_cast; /-> h : ↑a + ↑n * 1024 = 262144  ⊢ ↑a - 262144 = -(↑n * 1024) -/ linarith
include hT
theorem Tab.Ok.add (h : x ≤ val a) (k : y ≤ val b) : x + y ≤ val (T.ladd a b) := by
  have := pw_pos (-262144)
  --> this : 0 < pw (-262144)
  grw [h, k]; simp only [val, sub_eq_add_neg, pw_add]; /-> ⊢ pw ↑a * pw (-262144) + pw ↑b * pw (-262144) ≤ pw ↑(T.ladd a b) * pw (-262144) -/ grw [← hT.ladd, add_mul]
theorem Tab.Ok.nmul (n : ℕ) (h : x ≤ val a) : n * x ≤ val (T.lg n + a) := by
  have := val_pos a
  --> this : 0 < val a
  grw [h, val_add, ← hT.lg]
theorem Tab.Ok.sum {n f e} {x : ℕ → ℝ} (h : ∀ i < n, x i ≤ val (f i)) : ∑ i ∈ range n, x i ≤ val (lsum T n f e) := by
  refine le_trans ?_ (hT.nmul _ le_rfl)
  --> ⊢ ∑ i ∈ range n, x i ≤ ↑(∑ i ∈ range n, T.ex (f i - e)) * val e
  push_cast; rw [sum_mul]; gcongr with i hi
  --> i : ℕ;  hi : i ∈ range n  ⊢ x i ≤ ↑(T.ex (f i - e)) * val e
  have := val_pos e
  --> this : 0 < val e
  grw [h i (mem_range.1 hi), ← hT.ex, ← val_add]; apply val_le; /-> ⊢ f i ≤ f i - e + e -/ omega
theorem Tab.Ok.fix {n : ℕ} (h : x ≤ n / 2 ^ 53) : x ≤ val (lfix T n) :=
  le_trans (by linarith) (hT.nmul n (val_bits 53).ge)
theorem Tab.Ok.ex_sub (a b : ℕ) : pw (a - b) ≤ T.ex (a - b) := by grw [← hT.ex, cast_sub_ge]

end M
end
end

section -- C.Digit

/-! Fixed-point arithmetic on words. -/
noncomputable section
namespace M
open Finset

def num (a : ℕ → ℕ) : ℝ := a 0 / 2 ^ 53 + a 1 / 2 ^ 107 + (a 2 + 1) / 2 ^ 161 - 1
def Digs (a : ℕ → ℕ) := ∀ s, a s < 2 ^ 54
/-- The first `L` words of `S` stand for `x + c`, up to `e` units in the last place. -/
def Apx (L : ℕ) (S : ℕ → ℕ) (c x e : ℝ) := |∑ s ∈ range L, S s * (2 / 2 ^ (54 * (s + 1)) : ℝ) - c - x| ≤ e / 2 ^ (54 * L)
variable {L : ℕ} {S S' a b : ℕ → ℕ} {c c' x x' e e' : ℝ}
theorem Apx.add (h : Apx L S c x e) (k : Apx L S' c' x' e') : Apx L (fun s => S s + S' s) (c + c') (x + x') (e + e') := by
  simp only [Apx, abs_le, Nat.cast_add, add_mul, sum_add_distrib, add_div] at *; constructor <;> linarith
theorem Apx.sum (n : ℕ) {S : ℕ → ℕ → ℕ} {x : ℕ → ℝ} (h : ∀ t, Apx L (S t) c (x t) e) :
    Apx L (fun s => ∑ t ∈ range n, S t s) (n * c) (∑ t ∈ range n, x t) (n * e) := by
  induction n with
  --> ⊢ Apx L (fun s => ∑ t ∈ range 0, S t s) (↑0 * c) (∑ t ∈ range 0, x t) (↑0 * e)
  | zero => simp [Apx]
  --> ih : Apx L (fun s => ∑ t ∈ range n, S t s) (↑n * c) (∑ t ∈ range n, x t) (↑n * e)
  --> ⊢ Apx L (fun s => ∑ t ∈ range (n + 1), S t s) (↑(n + 1) * c) (∑ t ∈ range (n + 1), x t) (↑(n + 1) * e)
  | succ n ih => simpa [sum_range_succ, add_mul] using ih.add (h n)
theorem Apx.nmul (n : ℕ) (h : Apx L S c x e) : Apx L (fun s => n * S s) (n * c) (n * x) (n * e) := by
  simpa using Apx.sum n fun _ => h
theorem Digs.real (h : Digs a) (s) : (0 : ℝ) ≤ a s ∧ (a s : ℝ) + 1 ≤ 2 ^ 54 := ⟨by simp, by exact_mod_cast h s⟩
theorem Digs.apx (h : Digs a) (hL : L ≤ 3) : Apx L a 1 (num a) 2 := by
  interval_cases L <;> norm_num [Apx, abs_le, sum_range_succ, num] <;> constructor <;> linarith [h.real 0, h.real 1, h.real 2]
theorem Digs.apx_neg (h : Digs a) (hL : L ≤ 3) : Apx L (fun s => 2 ^ 54 - 1 - a s) 1 (-num a) 2 := by
  simp only [Apx, fun s => Nat.cast_sub (R := ℝ) (Nat.le_sub_one_of_lt (h s))]
  --> ⊢ |∑ x ∈ range L, (↑(2 ^ 54 - 1) - ↑(a x)) * (2 / 2 ^ (54 * (x + 1))) - 1 - -num a| ≤ 2 / 2 ^ (54 * L)
  interval_cases L <;> norm_num [abs_le, sum_range_succ, num] <;> constructor <;> linarith [h.real 0, h.real 1, h.real 2]
theorem col_eq (a b c) : col a b c = ∑ i ∈ range (c + 1), limb a i * limb b (c - i) := by
  have (n) (f : ℕ → ℕ) (t) : M.fold n (fun i t => t + f i) t = ∑ i ∈ range n, f i + t := by
    induction n <;> simp [fold_succ, sum_range_succ, add_right_comm, *]
  simp [col, this, sum_range_succ]
theorem prd_comm (a b s) : prd a b s = prd b a s := by
  have (c : ℕ) : col a b c = col b a c := by
    rw [col_eq, col_eq, ← sum_range_reflect]
    --> ⊢ ∑ j ∈ range (c + 1), limb a (c + 1 - 1 - j) * limb b (c - (c + 1 - 1 - j)) = ∑ i ∈ range (c + 1), limb b i * limb a (c - i)
    exact sum_congr rfl fun i hi => by rw [mul_comm]; /-> i : ℕ;  hi : i ∈ range (c + 1)  ⊢ limb b (c - (c + 1 - 1 - i)) * limb a (c + 1 - 1 - i) = limb b i * limb a (c - i) -/ simp [Nat.sub_sub_self (mem_range_succ_iff.1 hi)]
  simp only [prd, this, Nat.sub_right_comm _ (a s)]
theorem Digs.apx_prd (ha : Digs a) (hb : Digs b) (hL : L ≤ 3) : Apx L (prd a b) 3 (num a * num b) 36 := by
  have lt {a} (h : Digs a) (i) : (0 : ℝ) ≤ limb a i ∧ (limb a i : ℝ) ≤ 2 ^ 27 := by
    have := h (i / 2); norm_cast; rw [limb, sif_eq]; /-> this : a (i / 2) < 2 ^ 54  ⊢ (0 ≤ if i % 2 = 0 then a (i / 2) / 2 ^ 27 else a (i / 2) % 2 ^ 27) ∧ (if i % 2 = 0 then a (i / 2) / 2 ^ 27 else a (i / 2) % 2 ^ 27) ≤ 2 ^ 27 -/ split_ifs <;> omega
  have sp (a : ℕ → ℕ) (s) : (a s : ℝ) = 2 ^ 27 * limb a (2 * s) + limb a (2 * s + 1) := by
    norm_cast; simp [limb, show (2 * s + 1) / 2 = s by omega]; /-> ⊢ a s = 134217728 * (a s / 134217728) + a s % 134217728 -/ omega
  obtain ⟨r, hr, e⟩ : ∃ r : ℕ → ℝ, (∀ c, 0 ≤ r c ∧ r c ≤ 2 ^ 27) ∧ ∀ s, (prd a b s : ℝ) =
      2 * (col a b (2 * s) + (col a b (2 * s + 1) - r (2 * s + 1)) / 2 ^ 27 + if s = 0 then 0 else r (2 * s - 1) * 2 ^ 27) + (2 ^ 55 - 2 - a s - b s) := by
    refine ⟨fun c => (col a b c % 2 ^ 27 : ℕ), fun c => by simp only; norm_cast; omega, fun s => ?_⟩
    --> s : ℕ
    --> ⊢ ↑(prd a b s) = 2 * (↑(col a b (2 * s)) + (↑(col a b (2 * s + 1)) - (fun c => ↑(col a b c % 2 ^ 27)) (2 * s + 1)) / 2 ^ 27 + if s = 0 then 0 else (fun c => ↑(col a b c % 2 ^ 27)) (2 * s - 1) * 2 ^ 27) + (2 ^ 55 - 2 - ↑(a s) - ↑(b s))
    have h1 := congrArg (Nat.cast (R := ℝ)) (Nat.div_add_mod (col a b (2 * s + 1)) (2 ^ 27))
    --> h1 : ↑(2 ^ 27 * (col a b (2 * s + 1) / 2 ^ 27) + col a b (2 * s + 1) % 2 ^ 27) = ↑(col a b (2 * s + 1))
    have := ha s; have := hb s
    --> this✝ : a s < 2 ^ 54;  this : b s < 2 ^ 54
    have h2 := congrArg (Nat.cast (R := ℝ)) (show 2 * 2 ^ 54 - 2 - a s - b s + a s + b s + 2 = 2 ^ 55 by omega)
    --> h2 : ↑(2 * 2 ^ 54 - 2 - a s - b s + a s + b s + 2) = ↑(2 ^ 55)
    simp only [prd, sif_eq]; /-> ⊢ ↑((2 * if s = 0 then col a b (2 * s) + col a b (2 * s + 1) / 2 ^ 27 else col a b (2 * s) + col a b (2 * s + 1) / 2 ^ 27 + col a b (2 * s - 1) % 2 ^ 27 * 2 ^ 27) + (2 * 2 ^ 54 - 2 - a s - b s)) = 2 * (↑(col a b (2 * s)) + (↑(col a b (2 * s + 1)) - ↑(col a b (2 * s + 1) % 2 ^ 27)) / 2 ^ 27 + if s = 0 then 0 else ↑(col a b (2 * s - 1) % 2 ^ 27) * 2 ^ 27) + (2 ^ 55 - 2 - ↑(a s) - ↑(b s)) -/ split_ifs <;> push_cast at h1 h2 ⊢ <;> linarith
  have B : ∀ i < 6, ((0 : ℝ) ≤ limb a i ∧ (limb a i : ℝ) ≤ 2 ^ 27) ∧ ((0 : ℝ) ≤ limb b i ∧ (limb b i : ℝ) ≤ 2 ^ 27) ∧
      ∀ j < 6, (0 : ℝ) ≤ limb a i * limb b j ∧ (limb a i * limb b j : ℝ) ≤ 2 ^ 27 * 2 ^ 27 :=
    fun i _ => ⟨lt ha i, lt hb i, fun j _ => ⟨by positivity, by grw [(lt ha i).2, (lt hb j).2]⟩⟩
  simp only [Nat.forall_lt_succ_right] at B
  simp only [Apx, e, num, sp a, sp b, col_eq, abs_le]
  interval_cases L <;> norm_num [sum_range_succ] <;> constructor <;> linarith only [B, hr 1, hr 3, hr 5]

theorem Apx.settle {n : ℕ} (h : Apx L S c x e) (hc : c = n) (h1 : 1 ≤ L) (hL : L ≤ 3) (h0 : 0 < a 0 ∧ a 0 < 2 ^ 54)
    (ha : ∀ s < L, a s = settle (S s + if s + 1 < L then a (s + 1) / 2 ^ 54 else 0) n s) :
    |num (a · % 2 ^ 54) - x| ≤ (e + 2) / 2 ^ (54 * L) := by
  have k := Digs.apx (a := (a · % 2 ^ 54)) (fun _ => Nat.mod_lt _ (by simp)) hL
  --> k : Apx L (fun x => a x % 2 ^ 54) 1 (num fun x => a x % 2 ^ 54) 2
  have (s) (hs : s < L) : (a s % 2 ^ 54 : ℕ) + (if s = 0 then n * 2 ^ 53 else (a s / 2 ^ 54 : ℕ) * 2 ^ 54 + 2 ^ 53 : ℝ) =
      S s + 2 ^ 53 + (if s + 1 < L then a (s + 1) / 2 ^ 54 else 0 : ℕ) := by
    have := ha s hs
    --> this : a s = M.settle (S s + if s + 1 < L then a (s + 1) / 2 ^ 54 else 0) n s
    rw [M.settle, sif_eq] at this
    --> this : a s = if s = 0 then … + 2 ^ 53 - n * 2 ^ 53 else S s + if s + 1 < L then a (s + 1) / 2 ^ 54 else 0
    generalize (if s + 1 < L then a (s + 1) / 2 ^ 54 else 0) = u at this
    --> u : ℕ;  this : a s = if s = 0 then S s + u + 2 ^ 53 - n * 2 ^ 53 else S s + u
    --> ⊢ (↑(a s % 2 ^ 54) + if s = 0 then ↑n * 2 ^ 53 else ↑(a s / 2 ^ 54) * 2 ^ 54 + 2 ^ 53) = ↑(S s) + 2 ^ 53 + ↑u
    split_ifs at this ⊢ with c <;> norm_cast
    --> h : Apx L S c✝ x e;  hc : c✝ = ↑n;  c : s = 0;  this : a s = S s + u + 2 ^ 53 - n * 2 ^ 53
    --> ⊢ a s % 2 ^ 54 + n * 2 ^ 53 = S s + 2 ^ 53 + u
    subst c; /-> c : ℝ;  h : Apx L S c x e;  hc : c = ↑n;  hs : 0 < L;  this : a 0 = S 0 + u + 2 ^ 53 - n * 2 ^ 53  ⊢ a 0 % 2 ^ 54 + n * 2 ^ 53 = S 0 + 2 ^ 53 + u -/ all_goals omega
  simp only [Apx, abs_le] at *
  --> h : -(e / 2 ^ (54 * L)) ≤ ∑ s ∈ range L, ↑(S s) * (2 / 2 ^ (54 * (s + 1))) - c - x ∧ ∑ s ∈ range L, ↑(S s) * (2 / 2 ^ (54 * (s + 1))) - c - x ≤ e / 2 ^ (54 * L)
  --> k : (-(2 / 2 ^ (54 * L)) ≤ ∑ x ∈ range L, ↑(a x % 2 ^ 54) * (2 / 2 ^ (54 * (x + 1))) - 1 - num fun x => a x % 2 ^ 54) ∧ (∑ x ∈ range L, ↑(a x % 2 ^ 54) * (2 / 2 ^ (54 * (x + 1))) - 1 - num fun x => a x % 2 ^ 54) ≤ 2 / 2 ^ (54 * L)
  --> ⊢ -((e + 2) / 2 ^ (54 * L)) ≤ (num fun x => a x % 2 ^ 54) - x ∧ (num fun x => a x % 2 ^ 54) - x ≤ (e + 2) / 2 ^ (54 * L)
  interval_cases L <;> simp only [Nat.forall_lt_succ_right] at this <;> norm_num [sum_range_succ] at h k this ⊢ <;> constructor <;> linarith only [h, k, this, hc]

variable (rd : ℕ → ℕ) (p : Poly) (m : ℕ)
theorem digs_dig {rd p m} : Digs (dig rd p m) := fun _ => Nat.mod_lt _ (by simp)
theorem digs_zdig {rd p m} : Digs (zdig rd p m) := fun s => by
  --> ⊢ zdig rd p m s < 2 ^ 54
  have := @digs_dig rd p m s; rw [zdig, sif_eq]; /-> this : dig rd p m s < 2 ^ 54  ⊢ (if m < p.n0 then dig rd p m s else if s = 0 then 2 ^ 53 - 1 else 2 ^ 54 - 1) < 2 ^ 54 -/ split_ifs <;> omega
def cf := num (zdig rd p m)
theorem cf_eq : cf rd p m = if m < p.n0 then num (dig rd p m) else 0 := by
  split_ifs with h <;> norm_num [cf, zdig, h, num]
theorem le_mag : |num (dig rd p m)| ≤ mag rd p m / 2 ^ 53 := by
  have h := @digs_dig rd p m
  --> h : Digs (dig rd p m)
  have : dig rd p m 0 + 1 ≤ 2 ^ 53 + mag rd p m ∧ 2 ^ 53 ≤ dig rd p m 0 + mag rd p m := by unfold mag; /-> ⊢ dig rd p m 0 + 1 ≤ 2 ^ 53 + (max (dig rd p m 0) (2 ^ 53) - min (dig rd p m 0) (2 ^ 53) + 1) ∧ 2 ^ 53 ≤ dig rd p m 0 + (max (dig rd p m 0) (2 ^ 53) - min (dig rd p m 0) (2 ^ 53) + 1) -/ omega
  rify at this; rw [abs_le, num]; /-> this : ↑(dig rd p m 0) + 1 ≤ 2 ^ 53 + ↑(mag rd p m) ∧ 2 ^ 53 ≤ ↑(dig rd p m 0) + ↑(mag rd p m)  ⊢ -(↑(mag rd p m) / 2 ^ 53) ≤ ↑(dig rd p m 0) / 2 ^ 53 + ↑(dig rd p m 1) / 2 ^ 107 + (↑(dig rd p m 2) + 1) / 2 ^ 161 - 1 ∧ ↑(dig rd p m 0) / 2 ^ 53 + ↑(dig rd p m 1) / 2 ^ 107 + (↑(dig rd p m 2) + 1) / 2 ^ 161 - 1 ≤ ↑(mag rd p m) / 2 ^ 53 -/ constructor <;> linarith [h.real 1, h.real 2]
theorem le_mag2 : |num (dig rd p m)| * 2 ^ 54 ≤ mag2 rd p m / 2 ^ 53 := by
  have h := @digs_dig rd p m
  --> h : Digs (dig rd p m)
  have : dig rd p m 0 * 2 ^ 54 + dig rd p m 1 + 1 ≤ 2 ^ 107 + mag2 rd p m ∧ 2 ^ 107 ≤ dig rd p m 0 * 2 ^ 54 + dig rd p m 1 + mag2 rd p m := by
    have := h 1; unfold mag2 mag; /-> this : dig rd p m 1 < 2 ^ 54  ⊢ (long) -/ split_ifs <;> omega
  rify at this; rw [← le_div_iff₀ (by simp), abs_le, num]; /-> this : ↑(dig rd p m 0) * 2 ^ 54 + ↑(dig rd p m 1) + 1 ≤ 2 ^ 107 + ↑(mag2 rd p m) ∧ 2 ^ 107 ≤ ↑(dig rd p m 0) * 2 ^ 54 + ↑(dig rd p m 1) + ↑(mag2 rd p m)  ⊢ -(↑(mag2 rd p m) / 2 ^ 53 / 2 ^ 54) ≤ ↑(dig rd p m 0) / 2 ^ 53 + ↑(dig rd p m 1) / 2 ^ 107 + (↑(dig rd p m 2) + 1) / 2 ^ 161 - 1 ∧ ↑(dig rd p m 0) / 2 ^ 53 + ↑(dig rd p m 1) / 2 ^ 107 + (↑(dig rd p m 2) + 1) / 2 ^ 161 - 1 ≤ ↑(mag2 rd p m) / 2 ^ 53 / 2 ^ 54 -/ constructor <;> linarith [h.real 2]

end M
end
end

section -- C.Poly


/-! Polynomials in memory. -/
noncomputable section
namespace M
open Finset
scoped macro "om" : tactic => `(tactic| first | omega | lia)
scoped macro "rg" : tactic => `(tactic| ((try simp only [Finset.mem_range, Finset.mem_Ico] at *) <;> om))
structure Tab.Wt (T : Tab) (w : ℕ) : Prop extends T.Ok where
  pos : 0 < w
  lt : w < 5
variable {T : Tab} {w k j d b : ℕ} {α : Type} [AddCommMonoid α] {z : C2}
def pairs (T : Tab) (w k j a : ℕ) (F : ℕ → ℕ → α) := ∑ i ∈ Ico (j - (k - a) / w) (min j (a / w) + 1), F (T.off w a + i) (T.off w (k - a) + (j - i))
def conv (T : Tab) (w m : ℕ) (A B : Poly) (F : ℕ → ℕ → α) := ∑ t ∈ range (count T w m A B), F (T.ta (first T w m B + t)) (T.tb (first T w m B + t))
namespace Tab.Wt
variable (h : T.Wt w)
include h
theorem facts : T.off w 0 = 0 ∧ T.deg w (T.off w 40) = 40 ∧ ∀ k < 40, weightOk T w k (terms T w k) := by
  obtain ⟨w, rfl⟩ := Nat.exists_eq_add_one.2 h.pos
  --> h : T.Wt (w + 1)
  --> ⊢ T.off (w + 1) 0 = 0 ∧ T.deg (w + 1) (T.off (w + 1) 40) = 40 ∧ ∀ k < 40, weightOk T (w + 1) k (terms T (w + 1) k)
  exact h.tab.2 w (by linarith [h.lt])
theorem succ (hk : k < 40) : T.off w (k + 1) = T.off w k + (k / w + 1) := (h.facts.2.2 k hk).1.1
theorem mono (hk : k < 40) (hj : j < k / w + 1) : monoOk T w k j := un ((h.facts.2.2 k hk).1.2 j hj)
theorem off_le (hk : k ≤ d) (hd : d ≤ 40) : T.off w k ≤ T.off w d := by
  induction d, hk using Nat.le_induction with
  --> hd : k ≤ 40  ⊢ T.off w k ≤ T.off w k
  | base => rfl
  --> ih : d ≤ 40 → T.off w k ≤ T.off w d;  hd : d + 1 ≤ 40  ⊢ T.off w k ≤ T.off w (d + 1)
  | succ d _ ih => rw [h.succ hd]; /-> ⊢ T.off w k ≤ T.off w d + (d / w + 1) -/ om
theorem off_lt (hk : k < 40) (hj : j < k / w + 1) (hd : d ≤ 40) : T.off w k + j < T.off w d ↔ k < d := by
  have := h.succ hk; have := @h.off_le _ _ (k + 1) d; have := @h.off_le _ _ d k; /-> this✝¹ : T.off w (k + 1) = T.off w k + (k / w + 1);  this✝ : k + 1 ≤ d → d ≤ 40 → T.off w (k + 1) ≤ T.off w d;  this : d ≤ k → k ≤ 40 → T.off w d ≤ T.off w k -/ om
theorem deg (hk : k ≤ 40) : T.deg w (T.off w k) = k :=
  hk.lt_or_eq.elim (fun c => (h.mono c (Nat.succ_pos _)).1.1) (· ▸ h.facts.2.1)
variable (hk : k < 40) (hj : j < k / w + 1)
include hk hj
theorem cut_le {a} (hb : a ≤ b) (c : b ≤ k + 1) : T.cut w (T.off w k + j) a ≤ T.cut w (T.off w k + j) b := by
  induction b, hb using Nat.le_induction with
  --> c : a ≤ k + 1  ⊢ T.cut w (T.off w k + j) a ≤ T.cut w (T.off w k + j) a
  | base => rfl
  --> ih : b ≤ k + 1 → T.cut w (T.off w k + j) a ≤ T.cut w (T.off w k + j) b;  c : b + 1 ≤ k + 1
  --> ⊢ T.cut w (T.off w k + j) a ≤ T.cut w (T.off w k + j) (b + 1)
  | succ b _ ih => rw [((h.mono hk hj).1.2.2 b c).1]; /-> ⊢ T.cut w (T.off w k + j) a ≤ T.cut w (T.off w k + j) b + (min j (b / w) + 1 - (j - (k - b) / w)) -/ om
theorem count_le (A B) : count T w (T.off w k + j) A B ≤ T.cut w (T.off w k + j) (k + 1) - T.cut w (T.off w k + j) 0 := by
  rw [count, first, (h.mono hk hj).1.1]; /-> ⊢ T.cut w (T.off w k + j) (min (k + 1) A.d) - T.cut w (T.off w k + j) (k + 1 - B.d) ≤ … -/ gcongr 1 <;> apply h.cut_le hk hj <;> om
theorem count_lt (A B) : count T w (T.off w k + j) A B < 2 ^ 30 := by
  have := h.count_le hk hj A B; have := (h.mono hk hj).1.2.1; /-> this✝ : count T w (T.off w k + j) A B ≤ T.cut w (T.off w k + j) (k + 1) - T.cut w (T.off w k + j) 0;  this : T.cut w (T.off w k + j) (k + 1) < 2 ^ 30 -/ om
theorem conv_eq (A B) (F : ℕ → ℕ → α) : conv T w (T.off w k + j) A B F = ∑ a ∈ Ico (k + 1 - B.d) (min (k + 1) A.d), pairs T w k j a F := by
  rw [conv, count, ← sum_Ico_eq_sum_range fun t => F (T.ta t) (T.tb t), first, (h.mono hk hj).1.1]
  --> ⊢ ∑ k ∈ Ico (T.cut w (T.off w k + j) (k + 1 - B.d)) (T.cut w (T.off w k + j) (min (k + 1) A.d)), F (T.ta k) (T.tb k) = …
  rcases le_total (min (k + 1) A.d) (k + 1 - B.d) with c | c
  --> c : min (k + 1) A.d ≤ k + 1 - B.d
  · rw [Ico_eq_empty_of_le c, Ico_eq_empty_of_le (h.cut_le hk hj c (by om))]; /-> ⊢ ∑ k ∈ ∅, F (T.ta k) (T.tb k) = ∑ a ∈ ∅, pairs T w k j a F -/ rfl
  --> c : k + 1 - B.d ≤ min (k + 1) A.d
  have e := min_le_left (k + 1) A.d
  --> e : min (k + 1) A.d ≤ k + 1
  generalize min (k + 1) A.d = b at *
  --> b : ℕ;  c : k + 1 - B.d ≤ b;  e : b ≤ k + 1
  --> ⊢ ∑ k ∈ Ico … (T.cut w (T.off w k + j) b), F (T.ta k) (T.tb k) = ∑ a ∈ Ico (k + 1 - B.d) b, pairs T w k j a F
  induction b, c using Nat.le_induction with
  --> e : k + 1 - B.d ≤ k + 1
  --> ⊢ ∑ k ∈ Ico … (T.cut w (T.off w k + j) (k + 1 - B.d)), F (T.ta k) (T.tb k) = ∑ a ∈ Ico (k + 1 - B.d) (k + 1 - B.d), pairs T w k j a F
  | base => simp
  | succ b c ih =>
    --> ih : b ≤ k + 1 → ∑ k ∈ Ico (T.cut w (T.off w k + j) (k + 1 - B.d)) (T.cut w (T.off w k + j) b), F (T.ta k) (T.tb k) = ∑ a ∈ Ico (k + 1 - B.d) b, pairs T w k j a F
    --> e : b + 1 ≤ k + 1
    --> ⊢ ∑ k ∈ Ico … (T.cut w (T.off w k + j) (b + 1)), F (T.ta k) (T.tb k) = ∑ a ∈ Ico (k + 1 - B.d) (b + 1), pairs T w k j a F
    obtain ⟨p, q⟩ := (h.mono hk hj).1.2.2 b e
    --> p : T.cut w (T.off w k + j) (b + 1) = T.cut w (T.off w k + j) b + (min j (b / w) + 1 - (j - (k - b) / w))
    --> q : ∀ i < min j (b / w) + 1 - (j - (k - b) / w), T.ta (T.cut w (T.off w k + j) b + i) = T.off w b + (j - (k - b) / w + i) ∧ T.tb (T.cut w (T.off w k + j) b + i) = T.off w (k - b) + (j - (j - (k - b) / w + i))
    rw [sum_Ico_succ_top c, ← ih (by om), ← sum_Ico_consecutive _ (h.cut_le hk hj c (by om)) (h.cut_le hk hj b.le_succ e)]
    --> ⊢ ∑ i ∈ Ico … (T.cut w (T.off w k + j) b), F (T.ta i) (T.tb i) + ∑ i ∈ Ico (T.cut w (T.off w k + j) b) (T.cut w (T.off w k + j) b.succ), F (T.ta i) (T.tb i) = ∑ k ∈ Ico (T.cut w (T.off w k + j) (k + 1 - B.d)) (T.cut w (T.off w k + j) b), F (T.ta k) (T.tb k) + pairs T w k j b F
    congr 1
    --> ⊢ … = pairs T w k j b F
    rw [pairs, sum_Ico_eq_sum_range, sum_Ico_eq_sum_range, p, Nat.add_sub_cancel_left]
    --> ⊢ ∑ k_1 ∈ range (min j (b / w) + 1 - (j - (k - b) / w)), F (T.ta (T.cut w (T.off w k + j) b + k_1)) (T.tb (T.cut w (T.off w k + j) b + k_1)) = ∑ k_1 ∈ range (min j (b / w) + 1 - (j - (k - b) / w)), F (T.off w b + (j - (k - b) / w + k_1)) (T.off w (k - b) + (j - (j - (k - b) / w + k_1)))
    exact sum_congr rfl fun i hi => by simp only [q i (mem_range.1 hi)]
theorem conv_half (B) (F : ℕ → ℕ → ℕ) (hF : ∀ a b, F a b = F b a) {n lo} (hn : count T w (T.off w k + j) B B = n) (hl : first T w (T.off w k + j) B = lo) :
    2 * ∑ t ∈ range (n / 2), F (T.ta (lo + t)) (T.tb (lo + t)) + (if n % 2 = 1 then F (T.ta (lo + n / 2)) (T.tb (lo + n / 2)) else 0) = conv T w (T.off w k + j) B B F := by
  rw [conv, hn, hl]
  --> ⊢ … = ∑ t ∈ range n, F (T.ta (lo + t)) (T.tb (lo + t))
  obtain ⟨⟨e, -⟩, p, q⟩ := h.mono hk hj
  --> e : T.deg w (T.off w k + j) = k
  --> p : ∀ a < k + 2, T.cut w (T.off w k + j) a + T.cut w (T.off w k + j) (k + 1 - a) = T.cut w (T.off w k + j) 0 + T.cut w (T.off w k + j) (k + 1) ∧ T.cut w (T.off w k + j) 0 ≤ T.cut w (T.off w k + j) a
  --> q : ∀ i < T.cut w (T.off w k + j) (k + 1) - T.cut w (T.off w k + j) 0, T.ta (T.cut w (T.off w k + j) 0 + i) = T.tb (T.cut w (T.off w k + j) (k + 1) - 1 - i) ∧ T.tb (T.cut w (T.off w k + j) 0 + i) = T.ta (T.cut w (T.off w k + j) (k + 1) - 1 - i)
  have p := p (k + 1 - B.d) (by om)
  --> p : T.cut w (T.off w k + j) (k + 1 - B.d) + T.cut w (T.off w k + j) (k + 1 - (k + 1 - B.d)) = … ∧ T.cut w (T.off w k + j) 0 ≤ T.cut w (T.off w k + j) (k + 1 - B.d)
  simp only [count, first, e] at hn hl
  --> hn : T.cut w (T.off w k + j) (min (k + 1) B.d) - T.cut w (T.off w k + j) (k + 1 - B.d) = n
  --> hl : T.cut w (T.off w k + j) (k + 1 - B.d) = lo
  rw [Nat.sub_sub_eq_min] at p
  --> p : … + T.cut w (T.off w k + j) (min (k + 1) B.d) = … ∧ …
  rw [show range n = range (n / 2 + n % 2 + n / 2) by congr 1; om, sum_range_add, two_mul, add_right_comm]
  --> ⊢ (… + …) + ∑ t ∈ range (n / 2), F (T.ta (lo + t)) (T.tb (lo + t)) = ∑ x ∈ range (n / 2 + n % 2), F (T.ta (lo + x)) (T.tb (lo + x)) + ∑ x ∈ range (n / 2), F (T.ta (lo + (n / 2 + n % 2 + x))) (T.tb (lo + (n / 2 + n % 2 + x)))
  congr 1
  --> ⊢ (∑ t ∈ range (n / 2), F (T.ta (lo + t)) (T.tb (lo + t)) + if n % 2 = 1 then F (T.ta (lo + n / 2)) (T.tb (lo + n / 2)) else 0) = ∑ x ∈ range (n / 2 + n % 2), F (T.ta (lo + x)) (T.tb (lo + x))
  · rcases n.mod_two_eq_zero_or_one with c | c <;> simp [c, sum_range_succ]
  --> ⊢ ∑ t ∈ range (n / 2), F (T.ta (lo + t)) (T.tb (lo + t)) = ∑ x ∈ range (n / 2), F (T.ta (lo + (n / 2 + n % 2 + x))) (T.tb (lo + (n / 2 + n % 2 + x)))
  rw [← sum_range_reflect]
  --> ⊢ ∑ j ∈ range (n / 2), F (T.ta (lo + (n / 2 - 1 - j))) (T.tb (lo + (n / 2 - 1 - j))) = …
  refine sum_congr rfl fun t ht => ?_
  --> t : ℕ;  ht : t ∈ range (n / 2)
  --> ⊢ F (T.ta (lo + (n / 2 - 1 - t))) (T.tb (lo + (n / 2 - 1 - t))) = F (T.ta (lo + (n / 2 + n % 2 + t))) (T.tb (lo + (n / 2 + n % 2 + t)))
  rw [mem_range] at ht
  --> ht : t < n / 2
  obtain ⟨r, s⟩ := q (lo + (n / 2 - 1 - t) - T.cut w (T.off w k + j) 0) (by om)
  --> r : T.ta (T.cut w (T.off w k + j) 0 + (lo + (n / 2 - 1 - t) - T.cut w (T.off w k + j) 0)) = T.tb (T.cut w (T.off w k + j) (k + 1) - 1 - (lo + (n / 2 - 1 - t) - T.cut w (T.off w k + j) 0))
  --> s : T.tb (T.cut w (T.off w k + j) 0 + (lo + (n / 2 - 1 - t) - T.cut w (T.off w k + j) 0)) = T.ta (T.cut w (T.off w k + j) (k + 1) - 1 - (lo + (n / 2 - 1 - t) - T.cut w (T.off w k + j) 0))
  convert (congrArg₂ F r s).trans (hF _ _) using 3 <;> om
end Tab.Wt

def mono (w k j : ℕ) (z : C2) := z.1 ^ (k - w * j) * z.2 ^ j
def dom (w b : ℕ) := box (rad b) (rad b ^ w)
theorem dom_le {a} (hz : z ∈ dom w b) (h : a ≤ b) : z ∈ dom w a :=
  ⟨hz.1.trans (rad_le h), hz.2.trans (by have := rad_pos b; /-> this : 0 < rad b  ⊢ rad b ^ w ≤ rad a ^ w -/ gcongr)⟩
theorem wj_le (h : j < k / w + 1) : w * j ≤ k := by grw [Nat.le_of_lt_succ h, Nat.mul_div_le]
theorem norm_hom (hz : z ∈ dom w b) (c : ℕ → ℝ) : ‖∑ j ∈ range (k / w + 1), c j * mono w k j z‖ ≤ (∑ j ∈ range (k / w + 1), |c j|) * rad b ^ k := by
  rw [sum_mul]
  --> ⊢ ‖∑ j ∈ range (k / w + 1), ↑(c j) * mono w k j z‖ ≤ ∑ i ∈ range (k / w + 1), |c i| * rad b ^ k
  refine norm_sum_le_of_le _ fun j hj => ?_
  --> j : ℕ;  hj : j ∈ range (k / w + 1)  ⊢ ‖↑(c j) * mono w k j z‖ ≤ |c j| * rad b ^ k
  have := rad_pos b
  --> this : 0 < rad b
  simp only [mono, norm_mul, norm_pow]
  --> ⊢ ‖↑(c j)‖ * (‖z.1‖ ^ (k - w * j) * ‖z.2‖ ^ j) ≤ |c j| * rad b ^ k
  grw [hz.1, hz.2, ← pow_mul, ← pow_add, Nat.sub_add_cancel (wj_le (by rg))]; /-> ⊢ ‖↑(c j)‖ * rad b ^ k ≤ |c j| * rad b ^ k -/ simp
def hom (T : Tab) (mem : ℕ → ℕ) (w : ℕ) (p : Poly) (k : ℕ) (z : C2) := ∑ j ∈ range (k / w + 1), cf mem p (T.off w k + j) * mono w k j z
def cn (T : Tab) (mem : ℕ → ℕ) (w b : ℕ) (p : Poly) (k : ℕ) := (∑ j ∈ range (k / w + 1), |cf mem p (T.off w k + j)|) * rad b ^ k
def ev (T : Tab) (mem : ℕ → ℕ) (w : ℕ) (p : Poly) (d : ℕ) (z : C2) := ∑ k ∈ range d, hom T mem w p k z
structure WF (T : Tab) (mem : ℕ → ℕ) (w b : ℕ) (p : Poly) : Prop extends T.Wt w where
  d : p.d ≤ 40
  n0 : p.n0 = T.off w p.d
  nrm (k : ℕ) : ∑ i ∈ Ico k p.d, cn T mem w b p i ≤ val (nrm mem p k)
variable {mem : ℕ → ℕ} {p A B : Poly}
theorem cn_nn : 0 ≤ cn T mem w b p k := by have := rad_pos b; unfold cn; /-> this : 0 < rad b  ⊢ 0 ≤ (∑ j ∈ range (k / w + 1), |cf mem p (T.off w k + j)|) * rad b ^ k -/ positivity
theorem WF.le {a} (h : WF T mem w a p) (c : a ≤ b) : WF T mem w b p :=
  { h with nrm k := by have := rad_pos b; grw [← h.nrm]; unfold cn; gcongr }
theorem WF.lt_n0 (h : WF T mem w b p) (hk : k < 40) (hj : j < k / w + 1) : T.off w k + j < p.n0 ↔ k < p.d := h.n0 ▸ h.off_lt hk hj h.d
theorem WF.hom_zero (h : WF T mem w b p) (hk : k < 40) (c : p.d ≤ k) : hom T mem w p k z = 0 :=
  sum_eq_zero fun j hj => by simp [cf_eq, h.lt_n0 hk (mem_range.1 hj), c.not_gt]
theorem WF.tail (h : WF T mem w b p) (hz : z ∈ dom w b) (d) : ‖∑ k ∈ Ico d p.d, hom T mem w p k z‖ ≤ val (M.nrm mem p d) :=
  (norm_sum_le_of_le _ fun _ _ => norm_hom hz _).trans (h.nrm d)
theorem WF.size (h : WF T mem w b p) (hz : z ∈ dom w b) : ‖ev T mem w p p.d z‖ ≤ val (M.nrm mem p 0) := by
  simpa [ev] using h.tail hz 0
theorem WF.trunc (h : WF T mem w b p) (hz : z ∈ dom w b) (hd : d ≤ 40) : ‖ev T mem w p p.d z - ev T mem w p d z‖ ≤ val (M.nrm mem p d) := by
  unfold ev
  --> ⊢ ‖∑ k ∈ range p.d, hom T mem w p k z - ∑ k ∈ range d, hom T mem w p k z‖ ≤ val (M.nrm mem p d)
  rcases le_total d p.d with c | c
  --> c : d ≤ p.d
  · rw [← sum_Ico_eq_sub _ c]; /-> ⊢ ‖∑ k ∈ Ico d p.d, hom T mem w p k z‖ ≤ val (M.nrm mem p d) -/ exact h.tail hz d
  --> c : p.d ≤ d
  · rw [norm_sub_rev, ← sum_Ico_eq_sub _ c, sum_eq_zero fun k hk => h.hom_zero (by rg) (by rg)]; /-> ⊢ ‖0‖ ≤ val (M.nrm mem p d) -/ simp [val_nn]
theorem WF.conv_congr (hA : WF T mem w b A) (hB : WF T mem w b B) (hk : k < 40) (hj : j < k / w + 1) {F G : ℕ → ℕ → α}
    (h : ∀ a < A.n0, ∀ b < B.n0, F a b = G a b) : conv T w (T.off w k + j) A B F = conv T w (T.off w k + j) A B G := by
  simp only [hA.conv_eq hk hj]
  --> ⊢ ∑ a ∈ Ico (k + 1 - B.d) (min (k + 1) A.d), pairs T w k j a F = ∑ a ∈ Ico (k + 1 - B.d) (min (k + 1) A.d), pairs T w k j a G
  exact sum_congr rfl fun a ha => sum_congr rfl fun i hi => h _ ((hA.lt_n0 (by rg) (by rg)).2 (by rg)) _ ((hB.lt_n0 (by rg) (by rg)).2 (by rg))
theorem pairs_hom {a} (ha : a ≤ k) : ∑ j ∈ range (k / w + 1), (pairs T w k j a (cf mem A · * cf mem B ·) : ℝ) * mono w k j z = hom T mem w A a z * hom T mem w B (k - a) z := by
  obtain ⟨b, rfl⟩ := Nat.exists_eq_add_of_le ha
  --> b : ℕ;  ha : a ≤ a + b
  --> ⊢ ∑ j ∈ range ((a + b) / w + 1), ↑(pairs T w (a + b) j a …) * mono w (a + b) j z = hom T mem w A a z * hom T mem w B (a + b - a) z
  have : a / w + b / w ≤ (a + b) / w := Nat.div_add_div_le_add_div
  simp only [pairs, hom, Nat.add_sub_cancel_left, sum_mul_sum, Complex.ofReal_sum]
  --> ⊢ ∑ x ∈ range ((a + b) / w + 1), (∑ i ∈ Ico (x - b / w) (min x (a / w) + 1), ↑(cf mem A (T.off w a + i) * cf mem B (T.off w b + (x - i)))) * mono w (a + b) x z = ∑ i ∈ range (a / w + 1), ∑ j ∈ range (b / w + 1), ↑(cf mem A (T.off w a + i)) * mono w a i z * (↑(cf mem B (T.off w b + j)) * mono w b j z)
  simp only [sum_mul, sum_sigma']
  --> ⊢ ∑ x ∈ (range ((a + b) / w + 1)).sigma fun a_1 => Ico (a_1 - b / w) (min a_1 (a / w) + 1), ↑(cf mem A (T.off w a + x.snd) * cf mem B (T.off w b + (x.fst - x.snd))) * mono w (a + b) x.fst z = ∑ x ∈ (range (a / w + 1)).sigma fun a => range (b / w + 1), ↑(cf mem A (T.off w a + x.fst)) * mono w a x.fst z * (↑(cf mem B (T.off w b + x.snd)) * mono w b x.snd z)
  symm
  --> ⊢ … = ∑ x ∈ (range ((a + b) / w + 1)).sigma fun a_1 => Ico (a_1 - b / w) (min a_1 (a / w) + 1), ↑(cf mem A (T.off w a + x.snd) * cf mem B (T.off w b + (x.fst - x.snd))) * mono w (a + b) x.fst z
  refine sum_nbij' (fun x => ⟨x.1 + x.2, x.1⟩) (fun x => ⟨x.2, x.1 - x.2⟩) ?_ ?_ ?_ ?_ ?_ <;> rintro ⟨i, j⟩ h <;> simp only [mem_sigma, mem_range, mem_Ico] at h ⊢
  --> i j : ℕ;  h : i < a / w + 1 ∧ j < b / w + 1
  --> ⊢ i + j < (a + b) / w + 1 ∧ i + j - b / w ≤ i ∧ i < min (i + j) (a / w) + 1
  · om
  --> i j : ℕ;  h : i < (a + b) / w + 1 ∧ i - b / w ≤ j ∧ j < min i (a / w) + 1
  --> ⊢ j < a / w + 1 ∧ i - j < b / w + 1
  · om
  --> i j : ℕ;  h : i < a / w + 1 ∧ j < b / w + 1  ⊢ ⟨i, i + j - i⟩ = ⟨i, j⟩
  · simp
  --> i j : ℕ;  h : i < (a + b) / w + 1 ∧ i - b / w ≤ j ∧ j < min i (a / w) + 1
  --> ⊢ ⟨j + (i - j), j⟩ = ⟨i, j⟩
  · simp; /-> ⊢ j + (i - j) = i -/ om
  --> i j : ℕ;  h : i < a / w + 1 ∧ j < b / w + 1
  --> ⊢ ↑(cf mem A (T.off w a + i)) * mono w a i z * (↑(cf mem B (T.off w b + j)) * mono w b j z) = ↑(cf mem A (T.off w a + i) * cf mem B (T.off w b + (i + j - i))) * mono w (a + b) (i + j) z
  have := wj_le h.1; have := wj_le h.2
  --> this✝ : w * i ≤ a;  this : w * j ≤ b
  simp [mono, show a + b - w * (i + j) = a - w * i + (b - w * j) by rw [mul_add]; om]; /-> ⊢ ↑(cf mem A (T.off w a + i)) * (z.1 ^ (a - w * i) * z.2 ^ i) * (↑(cf mem B (T.off w b + j)) * (z.1 ^ (b - w * j) * z.2 ^ j)) = ↑(cf mem A (T.off w a + i)) * ↑(cf mem B (T.off w b + j)) * (z.1 ^ (a - w * i + (b - w * j)) * z.2 ^ (i + j)) -/ ring
theorem WF.mul (hA : WF T mem w b A) (hB : WF T mem w b B) (hz : z ∈ dom w b) (hd : d ≤ 40) :
    ‖ev T mem w A A.d z * ev T mem w B B.d z - ∑ k ∈ range d, ∑ j ∈ range (k / w + 1), (conv T w (T.off w k + j) A B (cf mem A · * cf mem B ·) : ℝ) * M.mono w k j z‖ ≤ val (M.tail T mem A B d) := by
  rw [show ∑ k ∈ range d, _ = ∑ a ∈ range A.d, ∑ b ∈ range (min (d - a) B.d), hom T mem w A a z * hom T mem w B b z from ?_]
  --> ⊢ ‖… - ∑ a ∈ range A.d, ∑ b ∈ range (min (d - a) B.d), hom T mem w A a z * hom T mem w B b z‖ ≤ val (M.tail T mem A B d)
  · have (a : ℕ) : Ico (min (d - a) B.d) B.d = Ico (d - a) B.d := by ext; /-> ⊢ a✝ ∈ Ico (min (d - a) B.d) B.d ↔ a✝ ∈ Ico (d - a) B.d -/ rg
    rw [ev, sum_mul, ← sum_sub_distrib]
    --> ⊢ ‖∑ x ∈ range A.d, (hom T mem w A x z * ev T mem w B B.d z - ∑ b ∈ range (min (d - x) B.d), hom T mem w A x z * hom T mem w B b z)‖ ≤ val (M.tail T mem A B d)
    simp only [← mul_sum, ← mul_sub, ev, ← sum_Ico_eq_sub _ (min_le_right _ _), this, M.tail]
    --> ⊢ ‖∑ x ∈ range A.d, hom T mem w A x z * ∑ k ∈ Ico (d - x) B.d, hom T mem w B k z‖ ≤ val (if d + 1 < A.d + B.d then lsum T (d + 1) (fun i => lmul (M.nrm mem A i) (M.nrm mem B (d - i))) (max (max (lmul (M.nrm mem A (d + 1 - B.d)) (M.nrm mem B (d - (d + 1 - B.d)))) (lmul (M.nrm mem A (min d (A.d - 1))) (M.nrm mem B (d - min d (A.d - 1))))) (lmul (M.nrm mem A (d / 2)) (M.nrm mem B (d - d / 2))) - 12 * 1024) else 0)
    split_ifs
    --> h✝ : d + 1 < A.d + B.d  ⊢ … ≤ val (lsum T (d + 1) … …)
    · rw [← sum_fiberwise_of_maps_to (g := (min · d)) (t := range (d + 1)) fun _ _ => by rg]
      --> ⊢ ‖∑ j ∈ range (d + 1), ∑ i ∈ range A.d with min i d = j, hom T mem w A i z * ∑ k ∈ Ico (d - i) B.d, hom T mem w B k z‖ ≤ …
      refine (norm_sum_le ..).trans (hA.sum fun i hi => le_trans ?_ (le_lmul (hA.nrm i) le_rfl val_nn))
      --> i : ℕ;  hi : i < d + 1
      --> ⊢ ‖∑ i ∈ range A.d with min i d = i, …‖ ≤ (∑ i ∈ Ico i A.d, cn T mem w b A i) * val (M.nrm mem B (d - i))
      grw [norm_sum_le_of_le _ (n := fun a => cn T mem w b A a * val (M.nrm mem B (d - i))), sum_mul]
      --> ⊢ ∑ b_1 ∈ range A.d with min b_1 d = i, cn T mem w b A b_1 * val (M.nrm mem B (d - i)) ≤ ∑ i_1 ∈ Ico i A.d, cn T mem w b A i_1 * val (M.nrm mem B (d - i))
      · exact sum_le_sum_of_subset_of_nonneg (fun a => by simp; om) fun _ _ _ => mul_nonneg cn_nn val_nn
      --> ⊢ ∀ b_1 ∈ {i_1 ∈ range A.d | min i_1 d = i}, ‖hom T mem w A b_1 z * ∑ k ∈ Ico (d - b_1) B.d, hom T mem w B k z‖ ≤ cn T mem w b A b_1 * val (M.nrm mem B (d - i))
      · intro a ha
        --> a : ℕ;  ha : a ∈ {i_1 ∈ range A.d | min i_1 d = i}
        --> ⊢ ‖hom T mem w A a z * ∑ k ∈ Ico (d - a) B.d, hom T mem w B k z‖ ≤ cn T mem w b A a * val (M.nrm mem B (d - i))
        rw [show d - i = d - a by simp at ha; /-> ha : a < A.d ∧ min a d = i -/ om]
        --> ⊢ ‖hom T mem w A a z * ∑ k ∈ Ico (d - a) B.d, hom T mem w B k z‖ ≤ cn T mem w b A a * val (M.nrm mem B (d - a))
        exact norm_mul_le_of_le (norm_hom hz _) (hB.tail hz _)
    --> h✝ : ¬d + 1 < A.d + B.d
    --> ⊢ ‖∑ x ∈ range A.d, hom T mem w A x z * ∑ k ∈ Ico (d - x) B.d, hom T mem w B k z‖ ≤ val 0
    · rw [sum_eq_zero fun a ha => by rw [Ico_eq_empty_of_le (by rg)]; simp]; /-> ⊢ ‖0‖ ≤ val 0 -/ simp [val_nn]
  --> ⊢ … = ∑ a ∈ range A.d, ∑ b ∈ range (min (d - a) B.d), hom T mem w A a z * hom T mem w B b z
  trans ∑ k ∈ range d, ∑ a ∈ Ico (k + 1 - B.d) (min (k + 1) A.d), hom T mem w A a z * hom T mem w B (k - a) z
  --> ⊢ … = ∑ k ∈ range d, ∑ a ∈ Ico (k + 1 - B.d) (min (k + 1) A.d), hom T mem w A a z * hom T mem w B (k - a) z
  · refine sum_congr rfl fun k hk => ?_
    --> k : ℕ;  hk : k ∈ range d
    --> ⊢ ∑ j ∈ range (k / w + 1), ↑(conv T w (T.off w k + j) A B fun x1 x2 => cf mem A x1 * cf mem B x2) * mono w k j z = ∑ a ∈ Ico (k + 1 - B.d) (min (k + 1) A.d), hom T mem w A a z * hom T mem w B (k - a) z
    rw [sum_congr rfl fun j hj => by rw [hA.conv_eq (by rg) (mem_range.1 hj), Complex.ofReal_sum, sum_mul], sum_comm]
    --> ⊢ ∑ y ∈ Ico (k + 1 - B.d) (min (k + 1) A.d), ∑ x ∈ range (k / w + 1), ↑(pairs T w k x y …) * mono w k x z = …
    exact sum_congr rfl fun a ha => pairs_hom (by rg)
  --> ⊢ ∑ k ∈ range d, ∑ a ∈ Ico (k + 1 - B.d) (min (k + 1) A.d), hom T mem w A a z * hom T mem w B (k - a) z = …
  simp only [sum_sigma']
  --> ⊢ ∑ x ∈ (range d).sigma fun a => Ico (a + 1 - B.d) (min (a + 1) A.d), hom T mem w A x.snd z * hom T mem w B (x.fst - x.snd) z = ∑ x ∈ (range A.d).sigma fun a => range (min (d - a) B.d), hom T mem w A x.fst z * hom T mem w B x.snd z
  refine sum_nbij' (fun x => ⟨x.2, x.1 - x.2⟩) (fun x => ⟨x.1 + x.2, x.1⟩) ?_ ?_ ?_ ?_ ?_ <;> rintro ⟨i, j⟩ <;> simp <;> om

def words (p : Poly) (m : ℕ) := if m < p.n2 then 3 else if m < p.n1 then 2 else 1
theorem Tab.Wt.rounding (h : T.Wt w) (hs : shaped T p w b) (hp : planes T p w) (hz : z ∈ dom w b) (c : ℕ) {x : ℕ → ℝ}
    (hx : ∀ k < p.d, ∀ j < k / w + 1, ∀ m, T.off w k + j = m → |cf mem p m - x m| ≤ (T.cut w m (k + 1) - T.cut w m 0 + 20 : ℕ) * c / 2 ^ (54 * words p m)) :
    ‖∑ k ∈ range p.d, ∑ j ∈ range (k / w + 1), x (T.off w k + j) * M.mono w k j z - ev T mem w p p.d z‖ ≤ val (rounding T p w b c) := by
  obtain ⟨-, -, hb, hd, e0, -⟩ := hs
  --> hb : 1024 ≤ b;  hd : p.d ≤ 40;  e0 : p.n0 = T.off w p.d
  obtain ⟨e1, e2, l2, l1⟩ := hp
  --> e1 : p.n1 = T.off w (T.deg w p.n1);  e2 : p.n2 = T.off w (T.deg w p.n2)
  --> l2 : T.deg w p.n2 ≤ T.deg w p.n1;  l1 : T.deg w p.n1 ≤ p.d
  have := rad_pos b
  --> this : 0 < rad b
  let E (k) := ‖∑ j ∈ range (k / w + 1), (cf mem p (T.off w k + j) - x (T.off w k + j) : ℝ) * M.mono w k j z‖
  have part {a a' n n'} (L) (l : a ≤ a') (l' : a' ≤ p.d) (e : n = T.off w a) (e' : n' = T.off w a') (hL : L ≤ 3) (hw : ∀ m, n ≤ m → m < n' → words p m = L) :
      ∑ k ∈ Ico a a', E k ≤ val (if n < n' then T.lg (c * T.rc w (T.deg w n)) + (262144 - 54 * 1024 * L) - b * T.deg w n else 0) := by
    subst e e'
    --> hw : ∀ (m : ℕ), T.off w a ≤ m → m < T.off w a' → words p m = L
    --> ⊢ ∑ k ∈ Ico a a', E k ≤ val (if T.off w a < T.off w a' then T.lg (c * T.rc w (T.deg w (T.off w a))) + (262144 - 54 * 1024 * L) - b * T.deg w (T.off w a) else 0)
    rcases l.eq_or_lt with rfl | lt; /-> l : a ≤ a;  l' : a ≤ p.d;  hw : ∀ (m : ℕ), T.off w a ≤ m → m < T.off w a → words p m = L  ⊢ ∑ k ∈ Ico a a, E k ≤ val (if T.off w a < T.off w a then … else 0) -/ simp [val_nn]
    --> lt : a < a'
    rw [if_pos (by exact (h.off_lt (by om) (Nat.succ_pos _) (by om)).2 lt), h.deg (by om)]
    --> ⊢ ∑ k ∈ Ico a a', E k ≤ val (T.lg (c * T.rc w a) + (262144 - 54 * 1024 * L) - b * a)
    refine le_trans ?_ (le_vsub (h.nmul _ (val_bits (54 * L) (by om)).ge))
    --> ⊢ ∑ k ∈ Ico a a', E k ≤ ↑(c * T.rc w a) * (1 / 2 ^ (54 * L)) * rad (b * a)
    rw [rad_mul]; push_cast; clear lt
    --> ⊢ ∑ k ∈ Ico a a', E k ≤ ↑c * ↑(T.rc w a) * (1 / 2 ^ (54 * L)) * rad b ^ a
    induction l using Nat.decreasingInduction with
    --> hw : ∀ (m : ℕ), T.off w a' ≤ m → m < T.off w a' → words p m = L
    --> ⊢ ∑ k ∈ Ico a' a', E k ≤ ↑c * ↑(T.rc w a') * (1 / 2 ^ (54 * L)) * rad b ^ a'
    | self => simp; /-> ⊢ 0 ≤ ↑c * ↑(T.rc w a') * (2 ^ (54 * L))⁻¹ * rad b ^ a' -/ positivity
    | of_succ a l ih =>
      --> l : a < a'
      --> ih : (∀ (m : ℕ), T.off w (a + 1) ≤ m → m < T.off w a' → words p m = L) → ∑ k ∈ Ico (a + 1) a', E k ≤ ↑c * ↑(T.rc w (a + 1)) * (1 / 2 ^ (54 * L)) * rad b ^ (a + 1)
      have q : E a ≤ terms T w a * c / 2 ^ (54 * L) * rad b ^ a := by
        refine (norm_hom hz _).trans ?_
        --> ⊢ (∑ j ∈ range (a / w + 1), |cf mem p (T.off w a + j) - x (T.off w a + j)|) * rad b ^ a ≤ …
        rw [terms, Nat.cast_sum, sum_mul _ _ (c : ℝ), sum_div]; gcongr with j hj
        --> j : ℕ;  hj : j ∈ range (a / w + 1)
        --> ⊢ … ≤ ↑(T.cut w (T.off w a + j) (a + 1) - T.cut w (T.off w a + j) 0 + 20) * ↑c / 2 ^ (54 * L)
        rw [← hw (T.off w a + j) (by simp) ((h.off_lt (by om) (by rg) (by om)).2 l)]
        --> ⊢ … ≤ … / 2 ^ (54 * words p (T.off w a + j))
        exact hx a (by om) j (by rg) _ rfl
      have r : terms T w a + T.rc w (a + 1) / 2 ≤ (T.rc w a : ℝ) := by
        have := (h.facts.2.2 a (by om)).2; rify at this; /-> this : 2 * ↑(terms T w a) + ↑(T.rc w (a + 1)) ≤ 2 * ↑(T.rc w a) -/ linarith
      grw [sum_eq_sum_Ico_succ_bot l, q, ih fun m hm => hw m ((h.off_le a.le_succ (by om)).trans hm), ← r,
        show rad b ^ (a + 1) ≤ rad b ^ a * (1 / 2) by grw [← rad_half hb, pow_succ]]
      --> ⊢ ↑(terms T w a) * ↑c / 2 ^ (54 * L) * rad b ^ a + ↑c * ↑(T.rc w (a + 1)) * (1 / 2 ^ (54 * L)) * (rad b ^ a * (1 / 2)) ≤ ↑c * (↑(terms T w a) + ↑(T.rc w (a + 1)) / 2) * (1 / 2 ^ (54 * L)) * rad b ^ a
      apply le_of_eq; /-> ⊢ ↑(terms T w a) * ↑c / 2 ^ (54 * L) * rad b ^ a + ↑c * ↑(T.rc w (a + 1)) * (1 / 2 ^ (54 * L)) * (rad b ^ a * (1 / 2)) = ↑c * (↑(terms T w a) + ↑(T.rc w (a + 1)) / 2) * (1 / 2 ^ (54 * L)) * rad b ^ a -/ ring
  have o := h.off_le l2 (by om)
  --> o : T.off w (T.deg w p.n2) ≤ T.off w (T.deg w p.n1)
  refine le_trans ?_ (h.add (h.add (part 1 l1 le_rfl e1 e0 (by simp) ?_) (part 2 l2 l1 e2 e1 (by simp) ?_)) (part 3 (Nat.zero_le _) (l2.trans l1) h.facts.1.symm e2 le_rfl ?_))
  --> ⊢ … ≤ ∑ k ∈ Ico (T.deg w p.n1) p.d, E k + ∑ k ∈ Ico (T.deg w p.n2) (T.deg w p.n1), E k + ∑ k ∈ Ico 0 (T.deg w p.n2), E k
  · rw [add_comm (Finset.sum _ _), sum_Ico_consecutive _ l2 l1, add_comm, ← range_eq_Ico, sum_range_add_sum_Ico _ (l2.trans l1), norm_sub_rev]
    --> ⊢ ‖ev T mem w p p.d z - …‖ ≤ ∑ k ∈ range p.d, E k
    refine le_trans ?_ (norm_sum_le ..)
    --> ⊢ … ≤ ‖∑ i ∈ range p.d, ∑ j ∈ range (i / w + 1), ↑(cf mem p (T.off w i + j) - x (T.off w i + j)) * M.mono w i j z‖
    simp [ev, hom, sub_mul]
  --> ⊢ ∀ (m : ℕ), p.n1 ≤ m → m < p.n0 → words p m = 1
  all_goals intro m _ _; unfold words; split_ifs <;> om

end M
end
end

section -- C.VM

/-! Soundness of the machine's instructions. -/
noncomputable section
namespace M
open Finset
structure Mach (T : Tab) (v : VM) (mem err : ℕ → ℕ) (nI : ℕ) : Prop extends T.Ok where
  mem_eq : ∀ pos, ∃ rd load, (∀ i < pos, rd i = mem i) ∧ mem pos = entry T v rd load pos
  err_eq : ∀ k, ∃ other, err k = errEntry T v mem (before err k) (fun k => if (v.ins k).kind = 1 then henDefect T v mem k else 0) other k
  valid : ∀ k < nI, valid T v mem k = 1
  nt : ∀ k, (v.ins k).nt < 64
def Poly.low (p : Poly) := p.top - p.n1 - p.n2
structure Valid (T : Tab) (v : VM) (mem : ℕ → ℕ) (k : ℕ) (I : Ins) (p : Poly) : Prop extends T.Wt I.w where
  eI : v.ins k = I
  ep : v.poly k = p
  shaped : shaped T p I.w I.b
  planes : planes T p I.w
  n : p.n2 ≤ p.n1 ∧ p.n1 ≤ p.n0 ∧ p.n1 + p.n2 ≤ p.top ∧ p.d ≤ 40
  args : I.kind = 2 ∨ (max (I.B + 1) (I.base + I.nt) ≤ k ∧ I.kind ≤ p.d) ∧ max (ends (v.poly (k - 1))) (max (ends (v.poly (k - 2))) (ends (v.poly I.B))) ≤ p.low
  lin : ∀ t < I.nt, ends (v.poly (I.base + t)) ≤ p.low ∧ (v.poly I.G).top + gidx T I t < p.low
  at_ : ∀ i, p.top - p.n1 - p.n2 ≤ i ∧ i < p.top + p.n0 + p.d → v.at_ i = k
  word : ∀ m < p.n0, 0 < mem (p.top + m) ∧ mem (p.top + m) < 2 ^ 54
def Encl (T : Tab) (v : VM) (mem err : ℕ → ℕ) (w b : ℕ) (z : C2) (k : ℕ) (u : ℂ) :=
  WF T mem w b (v.poly k) ∧ ‖u - ev T mem w (v.poly k) (v.poly k).d z‖ ≤ val (err k)
variable {T : Tab} {v : VM} {mem err rd : ℕ → ℕ} {nI k m n w b : ℕ} {I : Ins} {p : Poly} {z : C2} {u x y : ℂ}
theorem dig_congr (h : ∀ i < n, rd i = mem i) (c : p.top + m < n) : dig rd p m = dig mem p m := by
  ext s; simp only [dig, raw, sif_eq]; rw [h]; /-> s : ℕ  ⊢ (if s = 0 then p.top else if s = 1 then p.top - p.n1 else p.top - p.n1 - p.n2) + m < n -/ split_ifs <;> omega
theorem zdig_congr (h : ∀ i < n, rd i = mem i) (c : ends p ≤ n) : zdig rd p m = zdig mem p m := by
  ext s; unfold zdig ends at *; split_ifs; rw [dig_congr h (by omega)]; /-> c : p.top + p.n0 + p.d ≤ n;  s : ℕ;  h✝ : ¬m < p.n0  ⊢ sif (s = 0) (2 ^ 53 - 1) (2 ^ 54 - 1) = sif (s = 0) (2 ^ 53 - 1) (2 ^ 54 - 1) -/ rfl
theorem dig_zdig (h : ∀ i < n, rd i = mem i) (c : ends p ≤ n) (hm : m < p.n0) : dig rd p m = zdig mem p m := by
  rw [← zdig_congr h c]; ext; /-> ⊢ dig rd p m x✝ = zdig rd p m x✝ -/ simp [zdig, hm]
theorem Tab.Ok.tri (h : T.Ok) (p : ‖x‖ ≤ val m) (q : ‖y‖ ≤ val n) : ‖x + y‖ ≤ val (T.ladd m n) := (norm_add_le ..).trans (h.add p q)
theorem norm_lmul (p : ‖x‖ ≤ val m) (q : ‖y‖ ≤ val n) : ‖x * y‖ ≤ val (lmul m n) := (norm_mul_le ..).trans (le_lmul p q)
theorem Encl.size (h : Encl T v mem err w b z k u) (hz : z ∈ dom w b) : ‖u‖ ≤ val (T.ladd (nrm mem (v.poly k) 0) (err k)) :=
  norm_of (h.1.tri (h.1.size hz) h.2)
theorem Encl.trunc (h : Encl T v mem err w b z k u) (hz : z ∈ dom w b) (hn : n ≤ 40) :
    ‖u - ev T mem w (v.poly k) n z‖ ≤ val (T.ladd (err k) (nrm mem (v.poly k) n)) := norm_of (h.1.tri h.2 (h.1.trunc hz hn))
theorem Encl.le (h : Encl T v mem err w n z k u) (c : n ≤ b) : Encl T v mem err w b z k u := ⟨h.1.le c, h.2⟩

namespace Mach
variable (h : Mach T v mem err nI)
include h
theorem get (hk : k < nI) (c : (v.ins k).kind < 3) : Valid T v mem k (v.ins k) (v.poly k) := by
  have a := h.valid k hk
  --> a : M.valid T v mem k = 1
  simp only [M.valid, c.not_ge, if_false, ite_one] at a
  obtain ⟨⟨s, p, g⟩, a⟩ := a
  --> s : shaped T (v.poly k) (v.ins k).w (v.ins k).b;  p : planes T (v.poly k) (v.ins k).w
  --> g : (v.ins k).kind = 2 ∨ (max ((v.ins k).B + 1) ((v.ins k).base + (v.ins k).nt) ≤ k ∧ (v.ins k).kind ≤ (v.poly k).d) ∧ max (ends (v.poly (k - 1))) (max (ends (v.poly (k - 2))) (ends (v.poly (v.ins k).B))) ≤ (v.poly k).top - (v.poly k).n1 - (v.poly k).n2
  have w : T.Wt (v.ins k).w := ⟨h.toOk, s.1, s.2.1⟩
  have := w.off_le p.2.2.1 (by omega)
  --> this : T.off (v.ins k).w (T.deg (v.ins k).w (v.poly k).n2) ≤ T.off (v.ins k).w (T.deg (v.ins k).w (v.poly k).n1)
  have := w.off_le p.2.2.2 (by omega)
  --> this : T.off (v.ins k).w (T.deg (v.ins k).w (v.poly k).n1) ≤ T.off (v.ins k).w (v.poly k).d
  have := w.off (v.ins k).w (v.poly k).d
  --> this : T.off (v.ins k).w (v.poly k).d < 1024
  rw [h.hot (by omega) (by simp), h.hot (by omega) (by simp), show ∀ a b c : ℕ, 1 - a - b - c = 1 ↔ a = 0 ∧ b = 0 ∧ c = 0 by omega] at a
  simp only [sum_eq_zero_iff, mem_range] at a
  refine ⟨w, rfl, rfl, s, p, by omega, g, fun t ht => ?_, fun i hi => ?_, fun m hm => ?_⟩ <;> clear g
  --> t : ℕ;  ht : t < (v.ins k).nt
  --> ⊢ ends (v.poly ((v.ins k).base + t)) ≤ (v.poly k).low ∧ (v.poly (v.ins k).G).top + gidx T (v.ins k) t < (v.poly k).low
  · have := a.1 t ht; unfold Poly.low; /-> this : ends (v.poly ((v.ins k).base + t)) - ((v.poly k).top - (v.poly k).n1 - (v.poly k).n2) + ((v.poly (v.ins k).G).top + gidx T (v.ins k) t + 1 - ((v.poly k).top - (v.poly k).n1 - (v.poly k).n2)) = 0  ⊢ ends (v.poly ((v.ins k).base + t)) ≤ (v.poly k).top - (v.poly k).n1 - (v.poly k).n2 ∧ … < (v.poly k).top - (v.poly k).n1 - (v.poly k).n2 -/ omega
  --> i : ℕ
  --> hi : (v.poly k).top - (v.poly k).n1 - (v.poly k).n2 ≤ i ∧ i < (v.poly k).top + (v.poly k).n0 + (v.poly k).d
  --> ⊢ v.at_ i = k
  · obtain ⟨i, rfl⟩ := Nat.exists_eq_add_of_le hi.1
    --> hi : … ≤ (v.poly k).top - (v.poly k).n1 - (v.poly k).n2 + i ∧ (v.poly k).top - (v.poly k).n1 - (v.poly k).n2 + i < …
    --> ⊢ v.at_ ((v.poly k).top - (v.poly k).n1 - (v.poly k).n2 + i) = k
    simpa using a.2.1 i (by omega)
  --> m : ℕ;  hm : m < (v.poly k).n0  ⊢ 0 < mem ((v.poly k).top + m) ∧ mem ((v.poly k).top + m) < 2 ^ 54
  · have := a.2.2 m hm; /-> this : 1 - mem ((v.poly k).top + m) + mem ((v.poly k).top + m) / 2 ^ 54 = 0 -/ omega
theorem wf (V : Valid T v mem k I p) : WF T mem I.w I.b p := by
  refine ⟨V.toWt, V.n.2.2.2, V.shaped.2.2.2.2.1, fun i => ?_⟩
  --> i : ℕ  ⊢ ∑ i ∈ Ico i p.d, cn T mem I.w I.b p i ≤ val (nrm mem p i)
  rcases le_total p.d i with c | c; /-> c : p.d ≤ i -/ simp [c, val_nn]
  --> c : i ≤ p.d
  induction c using Nat.decreasingInduction with
  --> ⊢ ∑ i ∈ Ico p.d p.d, cn T mem I.w I.b p i ≤ val (nrm mem p p.d)
  | self => simp [val_nn]
  | of_succ i c ih =>
  --> c : i < p.d;  ih : ∑ i ∈ Ico (i + 1) p.d, cn T mem I.w I.b p i ≤ val (nrm mem p (i + 1))
  obtain ⟨rd, l, a, e⟩ := h.mem_eq (p.top + p.n0 + (p.d - 1 - i))
  --> rd : ℕ → ℕ;  l : ℕ → ℕ → ℕ → ℕ;  a : ∀ i_1 < p.top + p.n0 + (p.d - 1 - i), rd i_1 = mem i_1
  --> e : mem (p.top + p.n0 + (p.d - 1 - i)) = entry T v rd l (p.top + p.n0 + (p.d - 1 - i))
  have hi := c.trans_le V.n.2.2.2
  --> hi : i < 40
  rw [nrm, if_pos c, e, entry, V.at_ _ (by omega), sum_eq_sum_Ico_succ_bot c]
  simp only [V.eI, V.ep]
  rw [if_pos (by omega), if_neg (by omega), show p.d - 1 - _ = i by omega]
  --> ⊢ cn T mem I.w I.b p i + ∑ k ∈ Ico (i + 1) p.d, cn T mem I.w I.b p k ≤ val (normWord T rd p I.w I.b i)
  refine h.add ?_ (ih.trans_eq ?_); swap
  --> ⊢ val (nrm mem p (i + 1)) = val (nrm rd p (i + 1))
  · unfold nrm; split_ifs; rw [a _ (by omega)]; /-> h✝ : ¬i + 1 < p.d  ⊢ val 0 = val 0 -/ rfl
  --> ⊢ cn T mem I.w I.b p i ≤ val (classNorm T rd p (T.off I.w i) (T.off I.w (i + 1) - T.off I.w i) - I.b * i)
  have d (j) (hj : j ∈ range (i / I.w + 1)) : cf mem p (T.off I.w i + j) = num (dig rd p (T.off I.w i + j)) := by
    have := V.shaped.2.2.2.2.1 ▸ (V.off_lt hi (mem_range.1 hj) V.n.2.2.2).2 c
    --> this : T.off I.w i + j < p.n0
    rw [cf_eq, if_pos this, dig_congr a (by omega)]
  rw [cn, ← rad_mul, V.succ hi, Nat.add_sub_cancel_left, classNorm, h.hot (by grw [Nat.div_le_self]; omega) (by simp)]
  --> ⊢ (∑ j ∈ range (i / I.w + 1), |cf mem p (T.off I.w i + j)|) * rad (I.b * i) ≤ val ((if 256 ≤ ∑ i_1 ∈ range (i / I.w + 1), mag rd p (T.off I.w i + i_1) then lfix T (∑ i_1 ∈ range (i / I.w + 1), mag rd p (T.off I.w i + i_1)) else lfix T (∑ j ∈ range (i / I.w + 1), mag2 rd p (T.off I.w i + j)) - 54 * 1024) - I.b * i)
  apply le_vsub; split_ifs
  --> h✝ : 256 ≤ ∑ i_1 ∈ range (i / I.w + 1), mag rd p (T.off I.w i + i_1)
  --> ⊢ ∑ j ∈ range (i / I.w + 1), |cf mem p (T.off I.w i + j)| ≤ val (lfix T …)
  · apply h.fix; push_cast; rw [sum_div]; gcongr with j hj; /-> j : ℕ;  hj : j ∈ range (i / I.w + 1)  ⊢ |cf mem p (T.off I.w i + j)| ≤ ↑(mag rd p (T.off I.w i + j)) / 2 ^ 53 -/ exact d j hj ▸ le_mag ..
  --> h✝ : ¬256 ≤ ∑ i_1 ∈ range (i / I.w + 1), mag rd p (T.off I.w i + i_1)
  --> ⊢ ∑ j ∈ range (i / I.w + 1), |cf mem p (T.off I.w i + j)| ≤ val (… - 54 * 1024)
  · refine le_trans ?_ (le_vsub (h.fix le_rfl))
    --> ⊢ … ≤ ↑… / 2 ^ 53 * rad (54 * 1024)
    rw [rad_nat 54 rfl, Nat.cast_sum, sum_div, sum_mul]; gcongr with j hj; rw [d j hj]; /-> j : ℕ;  hj : j ∈ range (i / I.w + 1)  ⊢ |num (dig rd p (T.off I.w i + j))| ≤ ↑(mag2 rd p (T.off I.w i + j)) / 2 ^ 53 * (1 / 2 ^ 54) -/ linarith [le_mag2 rd p (T.off I.w i + j)]
theorem raw_eq (V : Valid T v mem k I p) (hm : m < p.n0) {s} (hs : s < words p m) : ∃ rd, (∀ i < p.low, rd i = mem i) ∧ ∃ x,
    raw mem p m s = have c := if s + 1 < words p m then raw mem p m (s + 1) / 2 ^ 54 else 0
      if I.kind = 0 then madWord T v rd k m s c else if I.kind = 1 then henWord T v rd k m s c else x := by
  have n := V.n
  --> n : p.n2 ≤ p.n1 ∧ p.n1 ≤ p.n0 ∧ p.n1 + p.n2 ≤ p.top ∧ p.d ≤ 40
  have w : s = 0 ∨ s = 1 ∧ m < p.n1 ∨ s = 2 ∧ m < p.n2 := by unfold words at hs; /-> hs : s < if m < p.n2 then 3 else if m < p.n1 then 2 else 1 -/ split_ifs at hs <;> omega
  obtain ⟨pos, ep⟩ : ∃ pos, (if s = 0 then p.top else if s = 1 then p.top - p.n1 else p.top - p.n1 - p.n2) + m = pos := ⟨_, rfl⟩
  obtain ⟨rd, l, a, e⟩ := h.mem_eq pos
  --> rd : ℕ → ℕ;  l : ℕ → ℕ → ℕ → ℕ;  a : ∀ i < pos, rd i = mem i;  e : mem pos = entry T v rd l pos
  refine ⟨rd, fun i hi => a i (by unfold Poly.low at hi; split_ifs at ep <;> omega), l k m s, ?_⟩
  --> ⊢ raw mem p m s = have c := …; if I.kind = 0 then madWord T v rd k m s c else if I.kind = 1 then henWord T v rd k m s c else l k m s
  trans M.word T v rd l k m s
  --> ⊢ raw mem p m s = word T v rd l k m s
  · rw [raw, sif_eq, sif_eq, ep, e, entry, V.at_ _ (by split_ifs at ep <;> omega)]
    simp only [V.ep]
    --> ⊢ (if p.top ≤ pos then if pos - p.top < p.n0 then word T v rd l k (pos - p.top) 0 else normWord T rd p (v.ins k).w (v.ins k).b (p.d - 1 - (pos - p.top - p.n0)) else if p.top - pos ≤ p.n1 then word T v rd l k (p.n1 - (p.top - pos)) 1 else if p.top - pos ≤ p.n1 + p.n2 then word T v rd l k (p.n1 + p.n2 - (p.top - pos)) 2 else 0) = word T v rd l k m s
    rcases w with rfl | ⟨rfl, _⟩ | ⟨rfl, _⟩ <;> simp at ep <;> split_ifs <;> first | omega | (congr 1; omega)
  --> ⊢ word T v rd l k m s = …
  simp only [M.word, V.eI, V.ep]
  rw [show sif (s = 2) _ _ = if s + 1 < words p m then raw mem p m (s + 1) / 2 ^ 54 else 0 from ?_]
  --> ⊢ sif (s = 2) 0 (if m < sif (s = 0) p.n1 p.n2 then raw rd p m (s + 1) / 2 ^ 54 else 0) = …
  simp only [raw, sif_eq, words]
  --> ⊢ (if s = 2 then 0 else if m < if s = 0 then p.n1 else p.n2 then rd ((if s + 1 = 0 then p.top else if s + 1 = 1 then p.top - p.n1 else p.top - p.n1 - p.n2) + m) / 2 ^ 54 else 0) = if s + 1 < if m < p.n2 then 3 else if m < p.n1 then 2 else 1 then mem ((if s + 1 = 0 then p.top else if s + 1 = 1 then p.top - p.n1 else p.top - p.n1 - p.n2) + m) / 2 ^ 54 else 0
  rcases w with rfl | ⟨rfl, _⟩ | ⟨rfl, _⟩ <;> simp only [reduceIte, Nat.reduceAdd, Nat.reduceEqDiff] at ep ⊢ <;> split_ifs <;> first | omega | rw [a _ (by omega)]
omit h in theorem words_mem : 1 ≤ words p m ∧ words p m ≤ 3 := by unfold words; /-> ⊢ (1 ≤ if m < p.n2 then 3 else if m < p.n1 then 2 else 1) ∧ (if m < p.n2 then 3 else if m < p.n1 then 2 else 1) ≤ 3 -/ split_ifs <;> simp
theorem mad_cf (V : Valid T v mem k I p) (c : I.kind = 0) {A B} (eA : v.poly (k - 1) = A) (eB : v.poly I.B = B) (hA : WF T mem I.w I.b A) (hB : WF T mem I.w I.b B)
    (i) (hi : i < p.d) (j) (hj : j < i / I.w + 1) (m) (em : T.off I.w i + j = m) :
    |cf mem p m - (conv T I.w m A B (cf mem A · * cf mem B ·) + ∑ t ∈ range I.nt, num (dig mem (v.poly I.G) (gidx T I t)) * cf mem (v.poly (I.base + t)) m + I.mu * -cf mem A m)|
      ≤ (T.cut I.w m (i + 1) - T.cut I.w m 0 + 20 : ℕ) * (36 + 2 * I.nt + I.mu : ℕ) / 2 ^ (54 * words p m) := by
  have i40 := hi.trans_le V.n.2.2.2
  --> i40 : i < 40
  have hm := em ▸ ((h.wf V).lt_n0 i40 hj).2 hi
  --> hm : m < p.n0
  have ⟨L1, L⟩ := @words_mem m p
  --> L1 : 1 ≤ words p m;  L : words p m ≤ 3
  refine ((((Apx.sum (count T I.w m A B) fun t => digs_zdig.apx_prd digs_zdig L).add (Apx.sum I.nt fun t => digs_dig.apx_prd digs_zdig L)).add
    (((@digs_zdig mem A m).apx_neg L).nmul I.mu)).settle (a := raw mem p m) (n := count T I.w m A B * 3 + I.nt * 3 + I.mu) (by simp) L1 L (V.word m hm) fun s hs => ?_)
    |> le_of_eq_of_le (by rw [cf_eq, if_pos hm]; rfl) |>.trans ?_
  --> s : ℕ;  hs : s < words p m
  --> ⊢ raw mem p m s = settle (∑ t ∈ range (count T I.w m A B), prd (zdig mem A (T.ta (first T I.w m B + t))) (zdig mem B (T.tb (first T I.w m B + t))) s + ∑ t ∈ range I.nt, prd (dig mem (v.poly I.G) (gidx T I t)) (zdig mem (v.poly (I.base + t)) m) s + I.mu * (2 ^ 54 - 1 - zdig mem A m s) + if s + 1 < words p m then raw mem p m (s + 1) / 2 ^ 54 else 0) (count T I.w m A B * 3 + I.nt * 3 + I.mu) s
  · obtain ⟨rd, a, _, e⟩ := h.raw_eq V hm hs
    --> rd : ℕ → ℕ;  a : ∀ i < p.low, rd i = mem i
    --> e : raw mem p m s = have c := if s + 1 < words p m then raw mem p m (s + 1) / 2 ^ 54 else 0; if I.kind = 0 then madWord T v rd k m s c else if I.kind = 1 then henWord T v rd k m s c else w✝
    have g := V.args
    --> g : I.kind = 2 ∨ (max (I.B + 1) (I.base + I.nt) ≤ k ∧ I.kind ≤ p.d) ∧ max (ends (v.poly (k - 1))) (max (ends (v.poly (k - 2))) (ends (v.poly I.B))) ≤ p.low
    simp [c, eA, eB] at g
    --> g : (I.B < k ∧ I.base + I.nt ≤ k) ∧ ends A ≤ p.low ∧ ends (v.poly (k - 2)) ≤ p.low ∧ ends B ≤ p.low
    have := hA.conv_congr hB i40 hj (F := fun x y => prd (dig rd A x) (dig rd B y) s) fun x hx y hy => by rw [dig_zdig a g.2.1 hx, dig_zdig a g.2.2.2 hy]
    --> this : (conv T I.w (T.off I.w i + j) A B fun x y => prd (dig rd A x) (dig rd B y) s) = conv T I.w (T.off I.w i + j) A B fun x y => prd (zdig mem A x) (zdig mem B y) s
    rw [e]; simp only [c, if_true, madWord, V.eI, eA, eB]
    subst em
    --> hm : T.off I.w i + j < p.n0;  L1 : 1 ≤ words p (T.off I.w i + j);  L : words p (T.off I.w i + j) ≤ 3
    --> hs : s < words p (T.off I.w i + j)
    --> e : raw mem p (T.off I.w i + j) s = have c := if s + 1 < words p (T.off I.w i + j) then raw mem p (T.off I.w i + j) (s + 1) / 2 ^ 54 else 0; if I.kind = 0 then madWord T v rd k (T.off I.w i + j) s c else if I.kind = 1 then henWord T v rd k (T.off I.w i + j) s c else w✝
    --> ⊢ (long)
    rw [h.hot (V.count_lt i40 hj ..) (by omega), h.hot (by linarith [V.eI ▸ h.nt k]) (by omega), zdig_congr a g.2.1]
    congr 4
    --> ⊢ ∑ i_1 ∈ range I.nt, prd (fun i => dig rd (v.poly I.G) (gidx T I i_1) i) (fun i_2 => zdig rd (v.poly (I.base + i_1)) (T.off I.w i + j) i_2) s = ∑ t ∈ range I.nt, prd (dig mem (v.poly I.G) (gidx T I t)) (zdig mem (v.poly (I.base + t)) (T.off I.w i + j)) s
    exact sum_congr rfl fun t ht => by have l := V.lin t (mem_range.1 ht); /-> t : ℕ;  ht : t ∈ range I.nt;  l : ends (v.poly (I.base + t)) ≤ p.low ∧ (v.poly I.G).top + gidx T I t < p.low  ⊢ prd (fun i => dig rd (v.poly I.G) (gidx T I t) i) (fun i_1 => zdig rd (v.poly (I.base + t)) (T.off I.w i + j) i_1) s = … -/ rw [zdig_congr a l.1, dig_congr a l.2]
  --> ⊢ (↑(count T I.w m A B) * 36 + ↑I.nt * 36 + ↑I.mu * 2 + 2) / 2 ^ (54 * words p m) ≤ …
  · subst em; grw [V.count_le i40 hj]; gcongr 1; norm_cast; /-> hm : T.off I.w i + j < p.n0;  L1 : 1 ≤ words p (T.off I.w i + j);  L : words p (T.off I.w i + j) ≤ 3  ⊢ (T.cut I.w (T.off I.w i + j) (i + 1) - T.cut I.w (T.off I.w i + j) 0) * 36 + I.nt * 36 + I.mu * 2 + 2 ≤ (T.cut I.w (T.off I.w i + j) (i + 1) - T.cut I.w (T.off I.w i + j) 0 + 20) * (36 + 2 * I.nt + I.mu) -/ nlinarith [Nat.zero_le ((T.cut I.w (T.off I.w i + j) (i + 1) - T.cut I.w (T.off I.w i + j) 0) * (2 * I.nt + I.mu))]
theorem mad (V : Valid T v mem k I p) (c : I.kind = 0) (hz : z ∈ dom I.w I.b) {g : ℕ → ℂ} (hA : Encl T v mem err I.w I.b z (k - 1) x) (hB : Encl T v mem err I.w I.b z I.B y)
    (hg : ∀ t < I.nt, Encl T v mem err I.w I.b z (I.base + t) (g t)) :
    Encl T v mem err I.w I.b z k (x * y - I.mu * x + ∑ t ∈ range I.nt, num (dig mem (v.poly I.G) (gidx T I t)) * g t) := by
  refine ⟨V.ep ▸ h.wf V, ?_⟩
  --> ⊢ ‖x * y - ↑I.mu * x + … - ev T mem I.w (v.poly k) (v.poly k).d z‖ ≤ val (err k)
  obtain ⟨_, e⟩ := h.err_eq k
  --> e : err k = errEntry T v mem (before err k) (fun k => if (v.ins k).kind = 1 then henDefect T v mem k else 0) w✝ k
  have a : I.B < k ∧ k - 1 < k ∧ I.base + I.nt ≤ k := by have := V.args; /-> this : I.kind = 2 ∨ (max (I.B + 1) (I.base + I.nt) ≤ k ∧ I.kind ≤ p.d) ∧ max (ends (v.poly (k - 1))) (max (ends (v.poly (k - 2))) (ends (v.poly I.B))) ≤ p.low -/ omega
  have d := V.n.2.2.2
  --> d : p.d ≤ 40
  rw [e]; simp only [errEntry, V.eI, V.ep, c, if_true, madErr, before, a]
  refine norm_of (h.tri (h.tri (y := -I.mu * (x - ev T mem I.w (v.poly (k - 1)) p.d z)) (h.tri (h.tri (norm_lmul (hB.size hz) hA.2) (norm_lmul (hA.1.size hz) hB.2)) (hA.1.mul hB.1 hz d)) ?_)
    (h.tri (x := ∑ t ∈ range I.nt, num (dig mem (v.poly I.G) (gidx T I t)) * (g t - ev T mem I.w (v.poly (I.base + t)) p.d z)) ?_ (V.rounding V.shaped V.planes hz _ (h.mad_cf V c rfl rfl hA.1 hB.1)))) ?_
  --> ⊢ ‖-↑I.mu * (x - ev T mem I.w (v.poly (k - 1)) p.d z)‖ ≤ val (if I.mu = 0 then 0 else T.lg I.mu + T.ladd (err (k - 1)) (nrm mem (v.poly (k - 1)) p.d))
  · split_ifs with e; simp [e, val_nn]; /-> e : ¬I.mu = 0  ⊢ … ≤ val (T.lg I.mu + …) -/ simpa using h.nmul I.mu (hA.trunc hz d)
  · by_cases e : I.nt = 0; /-> e : I.nt = 0  ⊢ (long) -/ simp [e, val_nn]
    --> e : ¬I.nt = 0  ⊢ (long)
    rw [if_neg e]
    refine (norm_sum_le ..).trans (h.sum fun t ht => norm_lmul (h.fix (by simpa using le_mag ..)) ?_)
    --> t : ℕ;  ht : t < I.nt
    --> ⊢ ‖g t - ev T mem I.w (v.poly (I.base + t)) p.d z‖ ≤ val (T.ladd (if I.base + t < k then err (I.base + t) else 0) (nrm mem (v.poly (I.base + t)) p.d))
    rw [if_pos (by omega)]; /-> ⊢ … ≤ val (T.ladd (err (I.base + t)) (nrm mem (v.poly (I.base + t)) p.d)) -/ exact (hg t ht).trunc hz d
  · push_cast
    simp only [add_mul, mul_sub, sum_add_distrib, sum_sub_distrib, sum_mul, sum_comm (t := range I.nt), mul_assoc, ← mul_sum, neg_mul, sum_neg_distrib, ← hom.eq_1, ← ev.eq_1]
    ring
theorem hen_defect (V : Valid T v mem k I p) (c : I.kind = 1) {A B} (eA : v.poly (k - 2) = A) (eB : v.poly (k - 1) = B) (hA : WF T mem I.w b A) (hB : WF T mem I.w b B)
    (hb : I.b ≤ b) (hz : z ∈ dom I.w b) :
    ‖ev T mem I.w B B.d z ^ 2 + ev T mem I.w B B.d z + 21 / 100 - ev T mem I.w A A.d z - ev T mem I.w p p.d z‖ ≤ val (err k) := by
  obtain ⟨_, e⟩ := h.err_eq k
  --> e : err k = errEntry T v mem (before err k) (fun k => if (v.ins k).kind = 1 then henDefect T v mem k else 0) w✝ k
  have d := V.n.2.2.2
  --> d : p.d ≤ 40
  rw [e]; simp only [errEntry, V.eI, V.ep, c, if_true, henDefect, eA, eB]
  --> ⊢ … ≤ val (if 1 = 0 then madErr T v mem (before err k) k else T.ladd (T.ladd (tail T mem B B p.d) (T.ladd (nrm mem B p.d) (nrm mem A p.d))) (rounding T p I.w I.b 36))
  refine norm_of (h.tri (h.tri (hB.mul hB hz d) (h.tri (hB.trunc hz d) ((norm_neg _).trans_le (hA.trunc hz d)))) (V.rounding V.shaped V.planes (dom_le hz hb) 36 (mem := mem)
    (x := fun m => conv T I.w m B B (cf mem B · * cf mem B ·) + cf mem B m + -cf mem A m + if m = 0 then 21 / 100 else 0) fun i hi j hj m em => ?_)) ?_; swap
  · have : ∑ k ∈ range p.d, ∑ j ∈ range (k / I.w + 1), (if T.off I.w k + j = 0 then 21 / 100 else 0 : ℝ) * mono I.w k j z = 21 / 100 := by
      rw [sum_eq_single_of_mem 0 (by have := V.args; rg) fun i hi c => ?_]; /-> ⊢ ∑ j ∈ range (0 / I.w + 1), ↑(if T.off I.w 0 + j = 0 then 21 / 100 else 0) * mono I.w 0 j z = 21 / 100 -/ simp [V.facts.1, mono]
      --> i : ℕ;  hi : i ∈ range p.d;  c : i ≠ 0
      --> ⊢ ∑ j ∈ range (i / I.w + 1), ↑(if T.off I.w i + j = 0 then 21 / 100 else 0) * mono I.w i j z = 0
      simp [((V.off_lt (k := 0) (d := i) (by simp) (Nat.succ_pos _) (by rg)).2 (by omega)).ne_zero]
    push_cast
    simp only [add_mul, sum_add_distrib, neg_mul, sum_neg_distrib, ← hom.eq_1, ← ev.eq_1, this]; ring
  --> i : ℕ;  hi : i < p.d;  j : ℕ;  hj : j < i / I.w + 1;  m : ℕ;  em : T.off I.w i + j = m
  --> ⊢ |cf mem p m - ((conv T I.w m B B fun x1 x2 => cf mem B x1 * cf mem B x2) + cf mem B m + -cf mem A m + if m = 0 then 21 / 100 else 0)| ≤ ↑(T.cut I.w m (i + 1) - T.cut I.w m 0 + 20) * ↑36 / 2 ^ (54 * words p m)
  have i40 := hi.trans_le d
  --> i40 : i < 40
  have hm := em ▸ ((h.wf V).lt_n0 i40 hj).2 hi
  --> hm : m < p.n0
  have ⟨L1, L⟩ := @words_mem m p
  --> L1 : 1 ≤ words p m;  L : words p m ≤ 3
  have K : Apx (words p m) (fun s => if m = 0 then sif (s = 0) 1891511843495608 (sif (s = 1) 5764607523034234 15852670688344145) else 0) 0 (if m = 0 then 21 / 100 else 0) 2 := by
    split_ifs <;> interval_cases words p m <;> norm_num [Apx, sum_range_succ]
  refine (((((Apx.sum (count T I.w m B B) fun t => digs_zdig.apx_prd digs_zdig L).add ((@digs_zdig mem B m).apx L)).add
    ((@digs_zdig mem A m).apx_neg L)).add K).settle (a := raw mem p m) (n := count T I.w m B B * 3 + 2) (by push_cast; ring) L1 L (V.word m hm) fun s hs => ?_)
    |> le_of_eq_of_le (by rw [cf_eq, if_pos hm]; rfl) |>.trans ?_
  --> s : ℕ;  hs : s < words p m
  --> ⊢ raw mem p m s = settle ((∑ t ∈ range (count T I.w m B B), prd (zdig mem B (T.ta (first T I.w m B + t))) (zdig mem B (T.tb (first T I.w m B + t))) s + zdig mem B m s + (2 ^ 54 - 1 - zdig mem A m s) + if m = 0 then sif (s = 0) 1891511843495608 (sif (s = 1) 5764607523034234 15852670688344145) else 0) + if s + 1 < words p m then raw mem p m (s + 1) / 2 ^ 54 else 0) (count T I.w m B B * 3 + 2) s
  · obtain ⟨rd, a, _, e⟩ := h.raw_eq V hm hs
    --> e✝ : err k = errEntry T v mem (before err k) (fun k => if (v.ins k).kind = 1 then henDefect T v mem k else 0) w✝¹ k
    --> rd : ℕ → ℕ;  a : ∀ i < p.low, rd i = mem i
    --> e : raw mem p m s = have c := if s + 1 < words p m then raw mem p m (s + 1) / 2 ^ 54 else 0; if I.kind = 0 then madWord T v rd k m s c else if I.kind = 1 then henWord T v rd k m s c else w✝
    have g := V.args
    --> g : I.kind = 2 ∨ (max (I.B + 1) (I.base + I.nt) ≤ k ∧ I.kind ≤ p.d) ∧ max (ends (v.poly (k - 1))) (max (ends (v.poly (k - 2))) (ends (v.poly I.B))) ≤ p.low
    simp [c, eA, eB] at g
    --> g : ((I.B < k ∧ I.base + I.nt ≤ k) ∧ 1 ≤ p.d) ∧ ends B ≤ p.low ∧ ends A ≤ p.low ∧ ends (v.poly I.B) ≤ p.low
    have := (V.conv_half i40 hj B (fun x y => prd (dig rd B x) (dig rd B y) s) (fun _ _ => prd_comm ..) rfl rfl).trans
      (hB.conv_congr hB i40 hj fun x hx y hy => by rw [dig_zdig a g.2.1 hx, dig_zdig a g.2.1 hy])
    rw [e]; simp only [c, if_true, henWord, V.eI, eA, eB, one_ne_zero, if_false]
    subst em
    --> hm : T.off I.w i + j < p.n0;  L1 : 1 ≤ words p (T.off I.w i + j);  L : words p (T.off I.w i + j) ≤ 3
    --> K : Apx (words p (T.off I.w i + j)) (fun s => if T.off I.w i + j = 0 then … else 0) 0 (if T.off I.w i + j = 0 then 21 / 100 else 0) 2
    --> hs : s < words p (T.off I.w i + j)
    --> e : raw mem p (T.off I.w i + j) s = have c := if s + 1 < words p (T.off I.w i + j) then raw mem p (T.off I.w i + j) (s + 1) / 2 ^ 54 else 0; if I.kind = 0 then madWord T v rd k (T.off I.w i + j) s c else if I.kind = 1 then henWord T v rd k (T.off I.w i + j) s c else w✝
    --> ⊢ (long)
    rw [h.hot (by have := V.count_lt i40 hj B B; omega) (by omega), zdig_congr a g.2.1, zdig_congr a g.2.2.1]
    congr 5
  --> ⊢ (↑(count T I.w m B B) * 36 + 2 + 2 + 2 + 2) / 2 ^ (54 * words p m) ≤ …
  · subst em; grw [V.count_le i40 hj]; gcongr 1; norm_cast; /-> hm : T.off I.w i + j < p.n0;  L1 : 1 ≤ words p (T.off I.w i + j);  L : words p (T.off I.w i + j) ≤ 3;  K : Apx (words p (T.off I.w i + j)) (fun s => if T.off I.w i + j = 0 then … else 0) 0 (if T.off I.w i + j = 0 then 21 / 100 else 0) 2  ⊢ (T.cut I.w (T.off I.w i + j) (i + 1) - T.cut I.w (T.off I.w i + j) 0) * 36 + 2 + 2 + 2 + 2 ≤ (T.cut I.w (T.off I.w i + j) (i + 1) - T.cut I.w (T.off I.w i + j) 0 + 20) * 36 -/ omega

end Mach
end M
end
end

section -- C.Lift

/-! A run of Hénon steps. -/
noncomputable section
namespace M
open Finset
variable {T : Tab} {v : VM} {mem err : ℕ → ℕ} {nI k n w b g : ℕ} {p : Poly} {z : C2}
def zoom (w b : ℕ) (z : C2) : C2 := (rad b * z.1, rad b ^ w * z.2)
@[fun_prop] theorem ent_zoom : Ent (zoom w b) := by unfold zoom; /-> ⊢ Ent fun z => (↑(rad b) * z.1, ↑(rad b) ^ w * z.2) -/ fun_prop
@[fun_prop] theorem ent_mono : Ent (mono w k n) := by unfold mono; /-> ⊢ Ent fun z => z.1 ^ (k - w * n) * z.2 ^ n -/ fun_prop
@[fun_prop] theorem ent_ev : Ent (ev T mem w p n) := by unfold ev hom; /-> ⊢ Ent fun z => ∑ k ∈ range n, ∑ j ∈ range (k / w + 1), ↑(cf mem p (T.off w k + j)) * mono w k j z -/ fun_prop
theorem norm_rad : ‖(rad b : ℂ)‖ = rad b := by simp [(rad_pos b).le]
theorem zoom_mem (h : z ∈ box 1 1) : zoom w b z ∈ dom w b := by
  simpa [-Complex.norm_real, dom, box, zoom, norm_rad, rad_pos] using h
theorem dd_sum {u} {f : ℕ → C2 → ℂ} (h : ∀ i, Ent (f i)) : dd u (fun z => ∑ i ∈ range n, f i z) z = ∑ i ∈ range n, dd u (f i) z := by
  simp [dd, fderiv_fun_sum fun i _ => h i z]
theorem WF.lip (h : WF T mem w b p) : Lip (fun z => ev T mem w p p.d (zoom w b z)) 1 1 (val (slope T mem p 1)) (val (slope T mem p w)) := by
  refine ⟨by fun_prop, fun z hz => ?_⟩
  --> z : C2;  hz : z ∈ box 1 1
  --> ⊢ ‖dx … z‖ ≤ val (slope T mem p 1) ∧ ‖dy (fun z => ev T mem w p p.d (zoom w b z)) z‖ ≤ val (slope T mem p w)
  suffices ∀ u s, (∀ k j, w * j ≤ k → (k - w * j : ℕ) * ‖u.1‖ + j * ‖u.2‖ ≤ (k + 1 - s : ℕ)) → ‖dd u (fun z => ev T mem w p p.d (zoom w b z)) z‖ ≤ val (slope T mem p s) by
    --> this : ∀ (u : C2) (s : ℕ), (∀ (k j : ℕ), w * j ≤ k → ↑(k - w * j) * ‖u.1‖ + ↑j * ‖u.2‖ ≤ ↑(k + 1 - s)) → ‖dd u (fun z => ev T mem w p p.d (zoom w b z)) z‖ ≤ val (slope T mem p s)
    refine ⟨this _ _ (by simp), this _ _ fun k j c => ?_⟩
    --> k j : ℕ;  c : w * j ≤ k  ⊢ ↑(k - w * j) * ‖(0, 1).1‖ + ↑j * ‖(0, 1).2‖ ≤ ↑(k + 1 - w)
    cases j; /-> c : w * 0 ≤ k  ⊢ ↑(k - w * 0) * ‖(0, 1).1‖ + ↑0 * ‖(0, 1).2‖ ≤ ↑(k + 1 - w) -/ simp
    --> c : w * (n✝ + 1) ≤ k  ⊢ ↑(k - w * (n✝ + 1)) * ‖(0, 1).1‖ + ↑(n✝ + 1) * ‖(0, 1).2‖ ≤ ↑(k + 1 - w)
    simp only [norm_zero, norm_one]; norm_cast; apply Nat.le_sub_of_add_le; /-> ⊢ (k - w * (n✝ + 1)) * 0 + (n✝ + 1) * 1 + w ≤ k + 1 -/ nlinarith [h.pos]
  intro u s hu
  --> u : C2;  s : ℕ;  hu : ∀ (k j : ℕ), w * j ≤ k → ↑(k - w * j) * ‖u.1‖ + ↑j * ‖u.2‖ ≤ ↑(k + 1 - s)
  have := rad_pos b
  --> this : 0 < rad b
  have (k : ℕ) : ‖dd u (fun z => hom T mem w p k (zoom w b z)) z‖ ≤ ∑ i ∈ range (k + 1 - s), cn T mem w b p k := by
    have (z : C2) : hom T mem w p k (zoom w b z) = ∑ j ∈ range (k / w + 1), (cf mem p (T.off w k + j) * rad b ^ k : ℝ) * mono w k j z := by
      refine sum_congr rfl fun j hj => ?_
      --> j : ℕ;  hj : j ∈ range (k / w + 1)
      --> ⊢ ↑(cf mem p (T.off w k + j)) * mono w k j (zoom w b z) = ↑(cf mem p (T.off w k + j) * rad b ^ k) * mono w k j z
      rw [← pow_sub_mul_pow (rad b) (wj_le (mem_range.1 hj))]; simp [mono, zoom]; /-> ⊢ ↑(cf mem p (T.off w k + j)) * ((↑(rad b) * z.1) ^ (k - w * j) * (↑(rad b) ^ w * z.2) ^ j) = ↑(cf mem p (T.off w k + j)) * (↑(rad b) ^ (k - w * j) * ↑(rad b) ^ (w * j)) * (z.1 ^ (k - w * j) * z.2 ^ j) -/ ring
    simp only [this, sum_const, card_range, nsmul_eq_mul]
    --> ⊢ ‖dd u (fun z => ∑ j ∈ range (k / w + 1), ↑(cf mem p (T.off w k + j) * rad b ^ k) * mono w k j z) z‖ ≤ ↑(k + 1 - s) * cn T mem w b p k
    rw [dd_sum (by fun_prop), cn, sum_mul, mul_sum]
    --> ⊢ ‖∑ i ∈ range (k / w + 1), dd u (fun z => ↑(cf mem p (T.off w k + i) * rad b ^ k) * mono w k i z) z‖ ≤ ∑ i ∈ range (k / w + 1), ↑(k + 1 - s) * (|cf mem p (T.off w k + i)| * rad b ^ k)
    refine norm_sum_le_of_le _ fun j hj => ?_
    --> j : ℕ;  hj : j ∈ range (k / w + 1)
    --> ⊢ ‖dd u (fun z => ↑(cf mem p (T.off w k + j) * rad b ^ k) * mono w k j z) z‖ ≤ ↑(k + 1 - s) * (|cf mem p (T.off w k + j)| * rad b ^ k)
    diff [mono]
    --> ⊢ ‖… * (z.1 ^ (k - w * j) * (↑j * z.2 ^ (j - 1) * u.2) + z.2 ^ j * (↑(k - w * j) * z.1 ^ (k - w * j - 1) * u.1))‖ ≤ …
    grw [norm_mul, norm_add_le, ← hu k j (wj_le (by rg))]
    --> ⊢ ‖…‖ * (‖…‖ + ‖…‖) ≤ (↑(k - w * j) * ‖u.1‖ + ↑j * ‖u.2‖) * …
    simp [abs_of_pos, rad_pos]; grw [hz.1, hz.2]; simp; /-> ⊢ |cf mem p (T.off w k + j)| * rad b ^ k * (↑j * ‖u.2‖ + ↑(k - w * j) * ‖u.1‖) ≤ … -/ linarith
  unfold ev
  --> ⊢ ‖dd u (fun z => ∑ k ∈ range p.d, hom T mem w p k (zoom w b z)) z‖ ≤ val (slope T mem p s)
  grw [dd_sum (by unfold hom; fun_prop), norm_sum_le_of_le _ fun k _ => this k, sum_comm' (t' := range (p.d - s)) (s' := fun i => Ico (s + i) p.d) fun _ _ => by rg]
  --> ⊢ ∑ y ∈ range (p.d - s), ∑ x ∈ Ico (s + y) p.d, cn T mem w b p x ≤ val (slope T mem p s)
  exact h.sum fun i _ => h.nrm _

theorem Mach.run (h : Mach T v mem err nI) {H F δ} (hr : henRun T v mem err k n w b H g) (hk : k + n + 2 ≤ nI) (hF : Ent F)
    (hW : ∀ z, val H.J ≤ ‖wr (fun z => Prod.fst (F z)) (F · |>.2) z‖ * rad (b + b * w))
    (h0 : ∀ z ∈ dom w b, Encl T v mem err w b z k (F z).1 ∧ Encl T v mem err w b z (k + 1) (F z).2)
    (hδ : rad δ ≤ 1 - 1.25 * rad g) (hz : z ∈ dom w (δ + b)) (i) (hi : i < n + 2) : WF T mem w b (v.poly (k + i)) ∧
    ‖(hen^[i] (F z)).1 - ev T mem w (v.poly (k + i)) (v.poly (k + i)).d z‖ ≤ val (wrErr T H (slope T mem (v.poly (k + i)) 1) (slope T mem (v.poly (k + i)) w)) ∧
    ∃ y ∈ dom w b, (hen^[i] (F z)).1 = ev T mem w (v.poly (k + i)) (v.poly (k + i)).d y := by
  obtain ⟨st, ⟨hD, s1, s2⟩, sl⟩ := hr
  --> st : ∀ i < n, henStep v (k + i + 2) w b
  --> sl : have flat_ := fun i j => slope T mem (v.poly (k + i)) j; ∀ i < n + 2, flat_ i 1 ≤ H.mx ∧ flat_ i w ≤ H.my
  --> hD : lsum T (n + 2) (fun i => err (k + i)) (H.D - 40 * 1024) ≤ H.D
  --> s1 : max H.mx H.my + H.D + g + 3 * 1024 ≤ H.J + 262144;  s2 : H.D + g ≤ max H.mx H.my
  have V (i) (hi : i < n) := h.get (k := k + i + 2) (by omega) (by simp [(st i hi).1])
  --> V : ∀ i < n, Valid T v mem (k + i + 2) (v.ins (k + i + 2)) (v.poly (k + i + 2))
  have wf : ∀ i < n + 2, WF T mem w b (v.poly (k + i))
    | 0, _ => (h0 z (dom_le hz (by simp))).1.1
    | 1, _ => (h0 z (dom_le hz (by simp))).2.1
    | i + 2, c => have s := st i (by omega); s.2.1 ▸ (h.wf (V i (by omega))).le s.2.2
  --> wf : ∀ i < n + 2, WF T mem w b (v.poly (k + i))
  refine ⟨wf i hi, ?_⟩
  --> ⊢ ‖(hen^[i] (F z)).1 - ev T mem w (v.poly (k + i)) (v.poly (k + i)).d z‖ ≤ val (wrErr T H (slope T mem (v.poly (k + i)) 1) (slope T mem (v.poly (k + i)) w)) ∧ ∃ y ∈ dom w b, (hen^[i] (F z)).1 = ev T mem w (v.poly (k + i)) (v.poly (k + i)).d y
  have r := rad_pos b
  --> r : 0 < rad b
  have d1 : rad δ ≤ 1 := by linarith [rad_pos g]
  obtain ⟨z, hu, rfl⟩ : ∃ u ∈ box (rad δ) (rad δ), zoom w b u = z := by
    refine ⟨(z.1 / rad b, z.2 / rad b ^ w), box_le ?_ le_rfl (pow_le_of_le_one (rad_pos δ).le d1 (wf i hi).pos.ne'), by simp [zoom, mul_div_cancel₀, r.ne']⟩
    --> ⊢ (z.1 / ↑(rad b), z.2 / ↑(rad b) ^ w) ∈ box (rad δ) (rad δ ^ w)
    simpa [box, dom, abs_of_pos, div_le_iff₀, r, rad_add, mul_pow] using hz
  --> ⊢ ‖(hen^[i] (F (zoom w b z))).1 - ev T mem w (v.poly (k + i)) (v.poly (k + i)).d (zoom w b z)‖ ≤ … ∧ ∃ y ∈ dom w b, (hen^[i] (F (zoom w b z))).1 = …
  let P (i z) := ev T mem w (v.poly (k + i)) (v.poly (k + i)).d (zoom w b z)
  have l := lift (F := fun z => F (zoom w b z)) (P := P) (by fun_prop) (fun z => (hW (zoom w b z)).trans_eq ?_) (val_pos _) (rad_pos g) (by fun_prop)
    (fun i hi => (wf i hi).lip.imp_right fun a z hz => (a z hz).imp (val_le (sl i hi).1).trans' (val_le (sl i hi).2).trans') ?_ (fun _ => val_nn)
    ((h.sum fun _ _ => le_rfl).trans (val_le hD)) val_nn val_nn (val_le (le_max_left ..)) (val_le (le_max_right ..)) ?_ ?_ (box_le hu)
  --> l : ∀ i ≤ n, ∃ v ∈ box (2 * val H.my / val H.J * val H.D) (2 * val H.mx / val H.J * val H.D), z + v ∈ box 1 1 ∧ hen^[i] (F (zoom w b z)) = (P i (z + v), P (i + 1) (z + v))
  · obtain ⟨u, a, m, e⟩ := l (i - 1) (by omega)
    --> u : C2;  a : u ∈ box (2 * val H.my / val H.J * val H.D) (2 * val H.mx / val H.J * val H.D)
    --> m : z + u ∈ box 1 1;  e : hen^[i - 1] (F (zoom w b z)) = (P (i - 1) (z + u), P (i - 1 + 1) (z + u))
    replace e : (hen^[i] (F (zoom w b z))).1 = P i (z + u) := by
      cases i; exact congr($(e).1); rw [Function.iterate_succ_apply']; /-> hi : n✝ + 1 < n + 2;  e : hen^[n✝ + 1 - 1] (F (zoom w b z)) = (P (n✝ + 1 - 1) (z + u), P (n✝ + 1 - 1 + 1) (z + u))  ⊢ (hen (hen^[n✝] (F (zoom w b z)))).1 = P (n✝ + 1) (z + u) -/ exact congr($(e).2)
    refine ⟨norm_by ((wf i hi).lip.mvt m (box_le hu) (norm_of a.1 (by simp)) (norm_of a.2 (by simp))) (by rw [e]) ?_, _, zoom_mem m, e⟩
    --> ⊢ val (slope T mem (v.poly (k + i)) 1) * (2 * val H.my / val H.J * val H.D) + val (slope T mem (v.poly (k + i)) w) * (2 * val H.mx / val H.J * val H.D) ≤ …
    have k (a : ℕ) : val a * (val H.D * 2 ^ 1 / val H.J) ≤ val (a + H.D + 1024 - H.J) := by
      unfold val; grw [← cast_sub_ge, ← pw_nat 1 rfl]; simp only [div_eq_mul_inv, ← pw_neg, ← pw_add]; apply pw_le; push_cast; /-> ⊢ ↑a - 262144 + (↑H.D - 262144 + 1 * 1024 + -(↑H.J - 262144)) ≤ ↑a + ↑H.D + 1024 - ↑H.J - 262144 -/ linarith
    --> ⊢ val (slope T mem (v.poly (k✝ + i)) 1) * (2 * val H.my / val H.J * val H.D) + val (slope T mem (v.poly (k✝ + i)) w) * (2 * val H.mx / val H.J * val H.D) ≤ val (wrErr T H (slope T mem (v.poly (k✝ + i)) 1) (slope T mem (v.poly (k✝ + i)) w))
    have := val_pos H.D; have := val_pos H.J
    --> this✝ : 0 < val H.D;  this : 0 < val H.J
    grw [wrErr, ← k, ← h.add (le_lmul le_rfl le_rfl val_nn) (le_lmul le_rfl le_rfl val_nn)]
    --> ⊢ … ≤ (val (slope T mem (v.poly (k✝ + i)) 1) * val H.my + val (slope T mem (v.poly (k✝ + i)) w) * val H.mx) * (val H.D * 2 ^ 1 / val H.J)
    apply le_of_eq; /-> ⊢ val (slope T mem (v.poly (k✝ + i)) 1) * (2 * val H.my / val H.J * val H.D) + val (slope T mem (v.poly (k✝ + i)) w) * (2 * val H.mx / val H.J * val H.D) = (val (slope T mem (v.poly (k✝ + i)) 1) * val H.my + val (slope T mem (v.poly (k✝ + i)) w) * val H.mx) * (val H.D * 2 ^ 1 / val H.J) -/ ring
  --> hu : z✝ ∈ box (rad δ) (rad δ);  hz : zoom w b z✝ ∈ dom w (δ + b)
  --> ⊢ ‖wr (fun z => (F z).1) (fun x => (F x).2) (zoom w b z)‖ * rad (b + b * w) = ‖wr (fun x => (F (zoom w b x)).1) (fun x => (F (zoom w b x)).2) z‖
  · rw [← norm_rad, ← norm_mul, rad_add, rad_mul]; congr 1
    --> ⊢ … * ↑(rad b * rad b ^ w) = …
    simp only [wr, dd_comp hF.fst ent_zoom, dd_comp hF.snd ent_zoom]
    diff [zoom]; push_cast; ring
  --> ⊢ ∀ i < n + 2, ∀ z ∈ box 1 1, ‖defect (fun z => F (zoom w b z)) P i z‖ ≤ val (err (k + i))
  · rintro (_ | _ | i) hi z hz <;> have m := @zoom_mem w b z hz
    --> hu : z✝ ∈ box (rad δ) (rad δ);  hz✝ : zoom w b z✝ ∈ dom w (δ + b);  hi : 0 < n + 2;  hz : z ∈ box 1 1
    --> m : zoom w b z ∈ dom w b  ⊢ ‖defect (fun z => F (zoom w b z)) P 0 z‖ ≤ val (err (k + 0))
    exact (h0 _ m).1.2; /-> hu : z✝ ∈ box (rad δ) (rad δ);  hz✝ : zoom w b z✝ ∈ dom w (δ + b);  hi : 0 + 1 < n + 2;  hz : z ∈ box 1 1;  m : zoom w b z ∈ dom w b  ⊢ ‖defect (fun z => F (zoom w b z)) P (0 + 1) z‖ ≤ val (err (k + (0 + 1))) -/ exact (h0 _ m).2.2
    --> hi✝ : i✝ < n + 2;  hu : z✝ ∈ box (rad δ) (rad δ);  hz✝ : zoom w b z✝ ∈ dom w (δ + b)
    --> hi : i + 1 + 1 < n + 2;  hz : z ∈ box 1 1;  m : zoom w b z ∈ dom w b
    --> ⊢ ‖defect (fun z => F (zoom w b z)) P (i + 1 + 1) z‖ ≤ val (err (k + (i + 1 + 1)))
    obtain ⟨a, rfl, c⟩ := st i (by omega)
    --> a : (v.ins (k + i + 2)).kind = 1;  c : (v.ins (k + i + 2)).b ≤ b
    --> hW : ∀ (z : C2), val H.J ≤ ‖wr (fun z => (F z).1) (fun x => (F x).2) z‖ * rad (b + b * (v.ins (k + i + 2)).w)
    --> h0 : ∀ z ∈ dom (v.ins (k + i + 2)).w b, Encl T v mem err (v.ins (k + i + 2)).w b z k (F z).1 ∧ Encl T v mem err (v.ins (k + i + 2)).w b z (k + 1) (F z).2
    --> st : ∀ i_1 < n, henStep v (k + i_1 + 2) (v.ins (k + i + 2)).w b
    --> sl : have flat_ := …; ∀ i_1 < n + 2, flat_ i_1 1 ≤ H.mx ∧ flat_ i_1 (v.ins (k + i + 2)).w ≤ H.my
    --> wf : ∀ i_1 < n + 2, WF T mem (v.ins (k + i + 2)).w b (v.poly (k + i_1))
    --> hz : zoom (v.ins (k + i + 2)).w b z✝ ∈ dom (v.ins (k + i + 2)).w (δ + b)
    --> m : zoom (v.ins (k + i + 2)).w b z ∈ dom (v.ins (k + i + 2)).w b
    --> ⊢ ‖defect (fun z => F (zoom (v.ins (k + i + 2)).w b z)) P (i + 1 + 1) z‖ ≤ val (err (k + (i + 1 + 1)))
    exact h.hen_defect (V i (by omega)) a rfl rfl (wf i (by omega)) (wf (i + 1) (by omega)) c m
  --> ⊢ 8 * val (max H.mx H.my) * (val H.D / rad g) ≤ val H.J
  all_goals
    simp only [val, rad, show 8 = pw 3072 by rw [pw_nat 3] <;> norm_num, div_eq_mul_inv, ← pw_neg, ← pw_add]
    apply pw_le; rify at s1 s2 ⊢; linarith

end M
end
end

section -- L.Node



/-! Soundness of nodes. -/
noncomputable section
namespace M
open Finset
namespace Charts
variable (C : Charts) (c d t : ℕ)
def m : ℝ := (max (C.mu c) 1 : ℕ)
theorem m_pos : 0 < C.m c := by simp [m]
theorem m_eq {C : Charts} {c} (h : 0 < C.mu c) : C.m c = C.mu c := by rw [m, max_eq_left h]
def f (x : ℂ) := ∑ t ∈ range (C.nt c), ((C.phi c t + 1) / 2 ^ 53 - 1 : ℝ) * x ^ t
theorem f_real : RealEnt (C.f c) := ⟨by unfold f; fun_prop, fun x => by unfold f; /-> ⊢ (∑ t ∈ range (C.nt c), ↑((↑(C.phi c t) + 1) / 2 ^ 53 - 1) * ↑x ^ t).im = 0 -/ norm_cast⟩
def dn (c : ℕ) : C2 → C2 := if C.par c < c then fwd (C.m c) (C.f c) ∘ dn (C.par c) else id
def up (c : ℕ) : C2 → C2 := if C.par c < c then up (C.par c) ∘ bwd (C.m c) (C.f c) else id
def det (c : ℕ) : ℝ := if C.par c < c then C.m c * det (C.par c) else 1
theorem tame : 0 < C.det c ∧ Tame (C.det c) (C.dn c) ∧ Tame (C.det c)⁻¹ (C.up c) := by
  fun_induction det with
  | case1 c h ih =>
    --> h : C.par c < c
    --> ih : 0 < C.det (C.par c) ∧ Tame (C.det (C.par c)) (C.dn (C.par c)) ∧ Tame (C.det (C.par c))⁻¹ (C.up (C.par c))
    --> ⊢ 0 < C.m c * C.det (C.par c) ∧ Tame (C.m c * C.det (C.par c)) (C.dn c) ∧ Tame (C.m c * C.det (C.par c))⁻¹ (C.up c)
    rw [dn, up, if_pos h, if_pos h]
    --> ⊢ 0 < C.m c * C.det (C.par c) ∧ Tame (C.m c * C.det (C.par c)) (fwd (C.m c) (C.f c) ∘ C.dn (C.par c)) ∧ Tame (C.m c * C.det (C.par c))⁻¹ (C.up (C.par c) ∘ bwd (C.m c) (C.f c))
    exact ⟨mul_pos (C.m_pos c) ih.1, (tame_fwd (C.f_real c)).comp ih.2.1, ih.2.2.comp (tame_bwd (C.f_real c))⟩
  --> h : ¬C.par c < c  ⊢ 0 < 1 ∧ Tame 1 (C.dn c) ∧ Tame 1⁻¹ (C.up c)
  | case2 c h => rw [dn, up]; simp [h]; /-> ⊢ Tame 1 id -/ exact ⟨_, act_id⟩
@[simp] theorem dn_up (z) : C.dn c (C.up c z) = z := by
  induction c using det.induct C generalizing z <;> rw [dn, up] <;> simp [*, fwd, bwd, mul_div_cancel₀, (C.m_pos _).ne']
@[simp] theorem up_dn (z) : C.up c (C.dn c z) = z := by
  induction c using det.induct C generalizing z <;> rw [dn, up] <;> simp [*, fwd, bwd, (C.m_pos _).ne']
def flow := C.dn d ∘ hen^[t] ∘ C.up c
theorem tame_flow : Tame (C.det d / C.det c) (C.flow c d t) := (C.tame d).2.1.comp ((tame_hen.iter t).comp (C.tame c).2.2 rfl) (by ring)
@[simp] theorem flow_flow (e s z) : C.flow d e s (C.flow c d t z) = C.flow c e (t + s) z := by simp [flow, add_comm t, Function.iterate_add_apply]
theorem flow_iter (n) : (C.flow c c t)^[n] = C.flow c c (n * t) := by
  induction n with
  --> ⊢ (C.flow c c t)^[0] = C.flow c c (0 * t)
  | zero => funext; /-> x✝ : C2  ⊢ (C.flow c c t)^[0] x✝ = C.flow c c (0 * t) x✝ -/ simp [flow]
  --> h : (C.flow c c t)^[n] = C.flow c c (n * t)  ⊢ (C.flow c c t)^[n + 1] = C.flow c c ((n + 1) * t)
  | succ n h => funext; /-> x✝ : C2  ⊢ (C.flow c c t)^[n + 1] x✝ = C.flow c c ((n + 1) * t) x✝ -/ simp [h, add_mul, add_comm]
@[simp] theorem dn_zero : C.dn 0 = id := by simp [dn]
@[simp] theorem up_zero : C.up 0 = id := by simp [up]
theorem flow_par {C : Charts} {c d t} (h : C.par d < d) : C.flow c d t = fwd (C.m d) (C.f d) ∘ C.flow c (C.par d) t := by rw [flow, dn, if_pos h]; /-> ⊢ (fwd (C.m d) (C.f d) ∘ C.dn (C.par d)) ∘ hen^[t] ∘ C.up c = fwd (C.m d) (C.f d) ∘ C.flow c (C.par d) t -/ rfl
end Charts

def Run.E (R : Run) (N : Node) := Encl R.T R.v R.mem R.err N.w N.b
def Run.Reads (R : Run) (N : Node) (z u : C2) := R.E N z N.x u.1 ∧ R.E N z N.y u.2
structure Run.Ok (R : Run) : Prop extends Mach R.T R.v R.mem R.err R.nI where
  room : 2 * 1027 ≤ R.nI
  konst : ∀ w < 2, ∀ i < 1027, konstOk R (w + 1) i
  chart : ∀ c < R.nC, chartOk R c
structure At (R : Run) (N : Node) (z : C2) : Prop where
  ok : R.Ok
  w : 0 < N.w ∧ N.w < 3 ∧ 1024 ≤ N.b
  z : z ∈ dom N.w N.b
variable {R : Run} {N L : Node} {z : C2} {k j a b c n e l : ℕ} {x y : ℂ}
theorem Run.Ok.jac (h : R.Ok) (hc : c < R.nC) : val (R.C.jac c) * R.C.det c ≤ 1 := by
  have := h.chart c hc
  --> this : chartOk R c
  unfold chartOk at this
  --> this : if R.C.par c < c then R.C.jac c + R.T.lg (max (R.C.mu c) 1) ≤ R.C.jac (R.C.par c) else R.C.jac c ≤ 262144
  fun_induction Charts.det with
  | case1 c p ih =>
    --> p : R.C.par c < c
    --> ih : R.C.par c < R.nC → (if R.C.par (R.C.par c) < R.C.par c then R.C.jac (R.C.par c) + R.T.lg (max (R.C.mu (R.C.par c)) 1) ≤ R.C.jac (R.C.par (R.C.par c)) else R.C.jac (R.C.par c) ≤ 262144) → val (R.C.jac (R.C.par c)) * R.C.det (R.C.par c) ≤ 1
    --> ⊢ val (R.C.jac c) * (R.C.m c * R.C.det (R.C.par c)) ≤ 1
    rw [if_pos p] at this
    --> this : R.C.jac c + R.T.lg (max (R.C.mu c) 1) ≤ R.C.jac (R.C.par c)
    have q := (R.C.tame (R.C.par c)).1
    --> q : 0 < R.C.det (R.C.par c)
    grw [← ih (p.trans hc) (h.chart _ (p.trans hc)), ← this, add_comm, ← h.nmul _ le_rfl, Charts.m]; /-> ⊢ val (R.C.jac c) * (↑(max (R.C.mu c) 1) * R.C.det (R.C.par c)) ≤ ↑(max (R.C.mu c) 1) * val (R.C.jac c) * R.C.det (R.C.par c) -/ linarith
  --> p : ¬R.C.par c < c  ⊢ val (R.C.jac c) * 1 ≤ 1
  | case2 c p => rw [if_neg p] at this; grw [this, val_bits 0]; /-> this : R.C.jac c ≤ 262144  ⊢ 1 / 2 ^ 0 * 1 ≤ 1 -/ simp
theorem alias_eq (h : M.alias R k j e) : R.v.poly k = R.v.poly j ∧ e ≤ R.err k :=
  (un h).imp_left (by cases R.v.poly k; cases R.v.poly j; simp)
theorem of_alias (h : M.alias R k j e) (p : WF R.T R.mem N.w N.b (R.v.poly j) ∧ ‖x - ev R.T R.mem N.w (R.v.poly j) (R.v.poly j).d z‖ ≤ val e) : R.E N z k x := by
  rw [← (alias_eq h).1] at p; /-> p : WF R.T R.mem N.w N.b (R.v.poly k) ∧ ‖x - ev R.T R.mem N.w (R.v.poly k) (R.v.poly k).d z‖ ≤ val e -/ exact ⟨p.1, p.2.trans (val_le (alias_eq h).2)⟩
theorem recip_spec (h : 0 < l) : |(l : ℝ)⁻¹ - num (recip l)| ≤ 1 / 2 ^ 161 ∧ |-(l : ℝ)⁻¹ - num fun s => 2 ^ 54 - 1 - recip l s| ≤ 1 / 2 ^ 161 := by
  have c (n) : carried l n / l < 2 ^ 54 := Nat.div_lt_of_lt_mul (by have := Nat.mod_lt n h; unfold carried; /-> n : ℕ;  this : n % l < l  ⊢ n % l * 2 ^ 54 + (2 ^ 54 - 1) < l * 2 ^ 54 -/ omega)
  have d (s) : recip l s ≤ 2 ^ 54 - 1 := by
    unfold recip; split_ifs; grw [Nat.div_le_self]; norm_num; /-> h✝¹ : ¬s = 0;  h✝ : s = 1  ⊢ carried l (2 ^ 53 - 1) / l ≤ 2 ^ 54 - 1 -/ all_goals exact Nat.le_sub_one_of_lt (c _)
  have e (n : ℕ) : (n / l : ℕ) = (n - (n % l : ℕ)) * (l : ℝ)⁻¹ := by
    field_simp; rw [eq_sub_iff_add_eq]; /-> ⊢ ↑(n / l) * ↑l + ↑(n % l) = ↑n -/ exact_mod_cast Nat.div_add_mod' n l
  have r (n : ℕ) : 0 ≤ (n % l + 1 : ℕ) * (l : ℝ)⁻¹ ∧ (n % l + 1 : ℕ) * (l : ℝ)⁻¹ ≤ 1 := ⟨by positivity, by grw [Nat.add_one_le_of_lt (Nat.mod_lt n h), mul_inv_le_one]⟩
  have f (n) : (carried l n : ℝ) = (n % l : ℕ) * 2 ^ 54 + (2 ^ 54 - 1) := by norm_num [carried]
  have := r (carried l (carried l 9007199254740991))
  --> this : 0 ≤ ↑(carried l (carried l 9007199254740991) % l + 1) * (↑l)⁻¹ ∧ ↑(carried l (carried l 9007199254740991) % l + 1) * (↑l)⁻¹ ≤ 1
  simp only [num, Nat.cast_sub (d _)]
  --> ⊢ |(↑l)⁻¹ - (↑(recip l 0) / 2 ^ 53 + ↑(recip l 1) / 2 ^ 107 + (↑(recip l 2) + 1) / 2 ^ 161 - 1)| ≤ 1 / 2 ^ 161 ∧ |-(↑l)⁻¹ - ((↑(2 ^ 54 - 1) - ↑(recip l 0)) / 2 ^ 53 + (↑(2 ^ 54 - 1) - ↑(recip l 1)) / 2 ^ 107 + (↑(2 ^ 54 - 1) - ↑(recip l 2) + 1) / 2 ^ 161 - 1)| ≤ 1 / 2 ^ 161
  simp only [recip, reduceIte, Nat.reduceEqDiff, Nat.cast_add, e, f, abs_le]
  push_cast at this ⊢; /-> this : 0 ≤ (↑(… % l) + 1) * (↑l)⁻¹ ∧ (↑(… % l) + 1) * (↑l)⁻¹ ≤ 1  ⊢ (long) -/ and_intros <;> linarith only [this]
namespace At
variable (h : At R N z)
include h
theorem konst (i) (hi : i < 1027) (e : ∀ o : ℕ → ℕ, o 0 = 0 → (∀ k < 40, o (k + 1) = o k + (k / N.w + 1)) →
    ‖x - ∑ k ∈ range (konstDeg N.w i), ∑ j ∈ range (k / N.w + 1), num (konstDig N.w i (o k + j)) * mono N.w k j z‖ ≤ 1 / 2 ^ 161) : R.E N z (konst N.w i) x := by
  have w := h.w
  --> w : 0 < N.w ∧ N.w < 3 ∧ 1024 ≤ N.b
  have := h.ok.konst (N.w - 1) (by omega) i hi
  --> this : konstOk R (N.w - 1 + 1) i
  rw [Nat.sub_add_cancel w.1] at this
  --> this : konstOk R N.w i
  obtain ⟨⟨a, b, c, d, r⟩, g⟩ := this
  --> g : have digit := fun m s => konstDig N.w i m s; ∀ m < (R.v.poly (M.konst N.w i)).n0, dig R.mem (R.v.poly (M.konst N.w i)) m 0 = digit m 0 ∧ dig R.mem (R.v.poly (M.konst N.w i)) m 1 = digit m 1 ∧ dig R.mem (R.v.poly (M.konst N.w i)) m 2 = digit m 2
  --> a : (R.v.ins (M.konst N.w i)).kind = 2;  b : (R.v.ins (M.konst N.w i)).w = N.w
  --> c : (R.v.ins (M.konst N.w i)).b = 1024;  d : (R.v.poly (M.konst N.w i)).d = konstDeg N.w i
  --> r : 262144 - 161 * 1024 ≤ R.err (M.konst N.w i)
  have W := h.ok.wf (h.ok.get (by have := h.ok.room; unfold M.konst; omega) (a.trans_lt (by simp)))
  --> W : WF R.T R.mem (R.v.ins (M.konst N.w i)).w (R.v.ins (M.konst N.w i)).b (R.v.poly (M.konst N.w i))
  rw [b, c] at W
  --> W : WF R.T R.mem N.w 1024 (R.v.poly (M.konst N.w i))
  refine ⟨W.le w.2.2, norm_by (e _ W.facts.1 fun _ => W.succ) ?_ ((val_bits 161).ge.trans (val_le r))⟩
  --> ⊢ x - ev R.T R.mem N.w (R.v.poly (M.konst N.w i)) (R.v.poly (M.konst N.w i)).d z = x - ∑ k ∈ range (konstDeg N.w i), ∑ j ∈ range (k / N.w + 1), ↑(num (konstDig N.w i (R.T.off N.w k + j))) * mono N.w k j z
  congr 1
  --> ⊢ ev R.T R.mem N.w (R.v.poly (M.konst N.w i)) (R.v.poly (M.konst N.w i)).d z = ∑ k ∈ range (konstDeg N.w i), ∑ j ∈ range (k / N.w + 1), ↑(num (konstDig N.w i (R.T.off N.w k + j))) * mono N.w k j z
  refine sum_congr (by rw [d]) fun k hk => sum_congr rfl fun j hj => ?_
  --> k : ℕ;  hk : k ∈ range (konstDeg N.w i);  j : ℕ;  hj : j ∈ range (k / N.w + 1)
  --> ⊢ ↑(cf R.mem (R.v.poly (M.konst N.w i)) (R.T.off N.w k + j)) * mono N.w k j z = …
  have m := (W.lt_n0 (by have := W.d; rg) (mem_range.1 hj)).2 (by rg)
  --> m : R.T.off N.w k + j < (R.v.poly (M.konst N.w i)).n0
  simp only [cf_eq, if_pos m, num, g _ m]
theorem vars : R.E N z (M.konst N.w 0) 0 ∧ R.E N z (M.konst N.w 1) z.1 ∧ R.E N z (M.konst N.w 2) z.2 := by
  have ⟨_, _, _⟩ := h.w
  --> left✝¹ : 0 < N.w;  left✝ : N.w < 3;  right✝ : 1024 ≤ N.b
  refine ⟨?_, ?_, ?_⟩ <;> refine h.konst _ (by simp) fun o a b => ?_ <;> interval_cases N.w <;> norm_num [konstDeg, konstDig, sum_range_succ, num, a, b, mono]
theorem inv (p : 0 < l) (q : l ≤ 512) : R.E N z (M.konst N.w (2 + l)) ((l : ℝ)⁻¹ : ℝ) :=
  h.konst _ (by omega) fun o a _ => norm_of ((Complex.norm_real _).trans_le (recip_spec p).1) (by simp (disch := omega) [konstDeg, konstDig, if_pos, if_neg, num, mono])
theorem neg (p : 1 < l) (q : l ≤ 512) : R.E N z (M.konst N.w (513 + l)) (-(l : ℝ)⁻¹ : ℝ) :=
  h.konst _ (by omega) fun o a _ => norm_of ((Complex.norm_real _).trans_le (recip_spec p.le).2) (by simp (disch := omega) [konstDeg, konstDig, if_pos, if_neg, num, mono])
theorem mad (m : isMad R N k b l n) (hA : R.E N z (k - 1) x) (hB : R.E N z b y) {G wG u} (r : n = 0 ∨ isRow R k a G wG j) (p : ∀ t < n, R.E N z (a + t) (u ^ t)) :
    R.E N z k (x * y - l * x + ∑ t ∈ range n, num (dig R.mem (R.v.poly G) (R.T.off wG (t + wG * j) + j)) * u ^ t) := by
  obtain ⟨c, d, w, b, rfl, rfl, rfl⟩ := un m
  --> c : k < R.nI;  d : (R.v.ins k).kind = 0;  w : (R.v.ins k).w = N.w;  b : (R.v.ins k).b = N.b
  --> hB : R.E N z (R.v.ins k).B y;  r : (R.v.ins k).nt = 0 ∨ isRow R k a G wG j
  --> p : ∀ t < (R.v.ins k).nt, R.E N z (a + t) (u ^ t)
  --> m : isMad R N k (R.v.ins k).B (R.v.ins k).mu (R.v.ins k).nt
  --> ⊢ R.E N z k (x * y - ↑(R.v.ins k).mu * x + ∑ t ∈ range (R.v.ins k).nt, …)
  have := @Mach.mad _ _ _ _ _ _ _ _ z x y h.ok.toMach (h.ok.get c (by simp [d])) d
  rw [w, b] at this
  --> this : z ∈ dom N.w N.b → ∀ {g : ℕ → ℂ}, Encl R.T R.v R.mem R.err N.w N.b z (k - 1) x → Encl R.T R.v R.mem R.err N.w N.b z (R.v.ins k).B y → (∀ t < (R.v.ins k).nt, Encl R.T R.v R.mem R.err N.w N.b z ((R.v.ins k).base + t) (g t)) → Encl R.T R.v R.mem R.err N.w N.b z k (x * y - ↑(R.v.ins k).mu * x + ∑ t ∈ range (R.v.ins k).nt, ↑(num (dig R.mem (R.v.poly (R.v.ins k).G) (gidx R.T (R.v.ins k) t))) * g t)
  rcases r with r | ⟨rfl, rfl, rfl, rfl⟩
  --> r : (R.v.ins k).nt = 0
  · simpa [r, Run.E] using @this h.z 0 hA hB
  --> p : ∀ t < (R.v.ins k).nt, R.E N z ((R.v.ins k).base + t) (u ^ t)
  --> ⊢ R.E N z k (x * y - ↑(R.v.ins k).mu * x + ∑ t ∈ range (R.v.ins k).nt, ↑(num (dig R.mem (R.v.poly (R.v.ins k).G) (R.T.off (R.v.ins k).wG (t + (R.v.ins k).wG * (R.v.ins k).row) + (R.v.ins k).row))) * u ^ t)
  · exact this h.z hA hB p
theorem mul (m : isMad R N k b 0 0) (hA : R.E N z (k - 1) x) (hB : R.E N z b y) : R.E N z k (x * y) := by
  simpa using h.mad m hA hB (.inl rfl) (G := 0) (wG := 0) (u := 0) (a := 0) (j := 0)
theorem powers (p : powers R N a n) (hx : R.E N z a x) (t) (ht : t < n) : R.E N z (N.k + t) (x ^ t) := by
  induction t using Nat.twoStepInduction with
  --> ht : 0 < n  ⊢ R.E N z (N.k + 0) (x ^ 0)
  | zero => simpa using of_alias (p 0 ht) ((h.inv one_pos (by simp)).imp_right id)
  --> ht : 1 < n  ⊢ R.E N z (N.k + 1) (x ^ 1)
  | one => simpa using of_alias (p 1 ht) hx
  --> a✝ : t < n → R.E N z (N.k + t) (x ^ t);  ih : t + 1 < n → R.E N z (N.k + (t + 1)) (x ^ (t + 1))
  --> ht : t + 2 < n  ⊢ R.E N z (N.k + (t + 2)) (x ^ (t + 2))
  | more t _ ih => exact h.mul (p _ ht) (ih (by omega)) hx
theorem solve (s : solve R N c a b l k) (hx : R.E N z a x) (hy : R.E N z b y) : R.E N z k (R.C.f c y - l * x) := by
  convert h.mad s.1.2.2 (of_alias s.1.2.1 hx) h.vars.1 (s.2.imp_right (·.1)) (h.powers s.1.1 hy) using 1
  --> ⊢ R.C.f c y - ↑l * x = x * 0 - ↑l * x + ∑ t ∈ range (R.C.nt c), ↑(num (dig R.mem (R.v.poly (R.v.ins k).G) (R.T.off 0 (t + 0 * 0) + 0))) * y ^ t
  rw [sub_eq_neg_add]; congr 1; /-> ⊢ -(↑l * x) = x * 0 - ↑l * x -/ simp
  --> ⊢ R.C.f c y = …
  refine sum_congr rfl fun t ht => ?_
  --> t : ℕ;  ht : t ∈ range (R.C.nt c)  ⊢ ↑((↑(R.C.phi c t) + 1) / 2 ^ 53 - 1) * y ^ t = …
  obtain ⟨-, _, a, e⟩ := s.2.resolve_left (mem_range.1 ht).ne_zero
  --> s : M.solve R N c a✝ b l k;  hx : R.E N z a✝ x;  left✝ : R.C.nt c ≤ 40
  --> a : (R.v.poly (R.v.ins k).G).n0 = R.C.nt c
  --> e : exact R.mem (R.v.poly (R.v.ins k).G) fun t => R.C.phi c t
  simp only [num, zero_mul, add_zero, h.ok.tab.1 t (by rg), e t (a ▸ mem_range.1 ht)]; push_cast; /-> ⊢ ((↑(R.C.phi c t) + 1) / 2 ^ 53 - 1) * y ^ t = (↑(R.C.phi c t) / 2 ^ 53 + 18014398509481983 / 2 ^ 107 + (18014398509481983 + 1) / 2 ^ 161 - 1) * y ^ t -/ ring
theorem unsolve (s : unsolve R N L l) (hx : R.E N z L.x x) (hy : R.E N z L.y y) : R.E N z N.x ((R.C.f L.cout x - y) / l) := by
  obtain ⟨⟨p, q⟩, s⟩ := s
  --> s : if l = 1 then M.solve R N L.cout L.y L.x 1 N.x else if R.C.nt L.cout = 0 then «alias» R (N.x - 1) L.y (R.err L.y) ∧ isMad R N N.x (M.konst N.w (513 + l)) 0 0 else M.solve R N L.cout L.y L.x 1 (N.x - 1) ∧ isMad R N N.x (M.konst N.w (2 + l)) 0 0
  --> p : 0 < l;  q : l ≤ 512
  split_ifs at s with a b
  --> a : l = 1;  s : M.solve R N L.cout L.y L.x 1 N.x
  · simpa [a] using h.solve s hy hx
  --> a : ¬l = 1;  b : R.C.nt L.cout = 0
  --> s : «alias» R (N.x - 1) L.y (R.err L.y) ∧ isMad R N N.x (M.konst N.w (513 + l)) 0 0
  · convert h.mul s.2 (of_alias s.1 hy) (h.neg (by omega) q) using 1; /-> ⊢ (R.C.f L.cout x - y) / ↑l = y * ↑(-(↑l)⁻¹) -/ simp [Charts.f, b, div_eq_mul_inv]
  --> a : ¬l = 1;  b : ¬R.C.nt L.cout = 0
  --> s : M.solve R N L.cout L.y L.x 1 (N.x - 1) ∧ isMad R N N.x (M.konst N.w (2 + l)) 0 0
  · convert h.mul s.2 (h.solve s.1 hy hx) (h.inv p q) using 1; /-> ⊢ (R.C.f L.cout x - y) / ↑l = (R.C.f L.cout x - ↑1 * y) * ↑(↑l)⁻¹ -/ simp [div_eq_mul_inv]
theorem horner {G : Node} {u f} (s : horner R N b k G.w a c) (p : ∀ t < (R.v.poly k).d, R.E N z (N.k + t) (x ^ t)) (hy : R.E N z b y) (hu : R.E N z a u)
    (g : R.E G (x, y) k f) : R.E N z c f := by
  obtain ⟨⟨d0, rfl, al⟩, s⟩ := s
  --> d0 : 0 < (R.v.poly k).d
  --> s : ∀ j < ((R.v.poly k).d - 1) / G.w + 1, isMad R N (a + ((R.v.poly k).d - 1) / G.w + 2 - 1 - j) (if j < ((R.v.poly k).d - 1) / G.w then b else M.konst N.w 0) 0 ((R.v.poly k).d - G.w * j) ∧ isRow R (a + ((R.v.poly k).d - 1) / G.w + 2 - 1 - j) N.k k G.w j
  --> al : «alias» R (a + ((R.v.poly k).d - 1) / G.w + 2) (a + ((R.v.poly k).d - 1) / G.w + 2 - 1) (R.T.ladd (R.err (a + ((R.v.poly k).d - 1) / G.w + 2 - 1)) (R.err k))
  --> ⊢ R.E N z (a + ((R.v.poly k).d - 1) / G.w + 2) f
  have hJ (j) : j < ((R.v.poly k).d - 1) / G.w + 1 ↔ G.w * j < (R.v.poly k).d := by rw [Nat.lt_succ_iff, Nat.le_div_iff_mul_le g.1.pos, mul_comm]; /-> ⊢ G.w * j ≤ (R.v.poly k).d - 1 ↔ G.w * j < (R.v.poly k).d -/ omega
  have hj (j k) : j < k / G.w + 1 ↔ G.w * j ≤ k := by rw [Nat.lt_succ_iff, Nat.le_div_iff_mul_le g.1.pos, mul_comm]
  generalize ((R.v.poly k).d - 1) / G.w = J at *
  --> J : ℕ
  --> s : ∀ j < J + 1, isMad R N (a + J + 2 - 1 - j) (if j < J then b else M.konst N.w 0) 0 ((R.v.poly k).d - G.w * j) ∧ isRow R (a + J + 2 - 1 - j) N.k k G.w j
  --> al : «alias» R (a + J + 2) (a + J + 2 - 1) (R.T.ladd (R.err (a + J + 2 - 1)) (R.err k))
  --> hJ : ∀ (j : ℕ), j < J + 1 ↔ G.w * j < (R.v.poly k).d  ⊢ R.E N z (a + J + 2) f
  have (j : ℕ) (c : j ≤ J) : ∃ u, R.E N z (a + J + 2 - 1 - j) u ∧ u * y ^ j =
      ∑ j ∈ Ico j (J + 1), (∑ t ∈ range ((R.v.poly k).d - G.w * j), num (dig R.mem (R.v.poly k) (R.T.off G.w (t + G.w * j) + j)) * x ^ t) * y ^ j := by
    induction c using Nat.decreasingInduction with
    | self =>
      --> ⊢ ∃ u, R.E N z (a + J + 2 - 1 - J) u ∧ u * y ^ J = ∑ j ∈ Ico J (J + 1), …
      have s := s J (by simp)
      --> s : isMad R N (a + J + 2 - 1 - J) (if J < J then b else M.konst N.w 0) 0 ((R.v.poly k).d - G.w * J) ∧ isRow R (a + J + 2 - 1 - J) N.k k G.w J
      exact ⟨_, h.mad (x := u) s.1 (by convert hu; omega) (y := 0) (by simpa using h.vars.1) (.inr s.2) fun t ht => p t (by omega), by simp⟩
    | of_succ j c ih =>
      --> c : j < J
      --> ih : ∃ u, R.E N z (a + J + 2 - 1 - (j + 1)) u ∧ u * y ^ (j + 1) = ∑ j ∈ Ico (j + 1) (J + 1), (∑ t ∈ range ((R.v.poly k).d - G.w * j), ↑(num (dig R.mem (R.v.poly k) (R.T.off G.w (t + G.w * j) + j))) * x ^ t) * y ^ j
      have s := s j (by omega); obtain ⟨u, hu, e⟩ := ih
      --> hu✝ : R.E N z a u✝
      --> s : isMad R N (a + J + 2 - 1 - j) (if j < J then b else M.konst N.w 0) 0 ((R.v.poly k).d - G.w * j) ∧ isRow R (a + J + 2 - 1 - j) N.k k G.w j
      --> hu : R.E N z (a + J + 2 - 1 - (j + 1)) u
      --> e : u * y ^ (j + 1) = ∑ j ∈ Ico (j + 1) (J + 1), (∑ t ∈ range ((R.v.poly k).d - G.w * j), ↑(num (dig R.mem (R.v.poly k) (R.T.off G.w (t + G.w * j) + j))) * x ^ t) * y ^ j
      exact ⟨_, h.mad s.1 hu (y := y) (by rwa [if_pos c]) (.inr s.2) fun t ht => p t (by omega), by rw [sum_eq_sum_Ico_succ_bot (by omega), ← e]; push_cast; /-> ⊢ (u * y - 0 * u + ∑ t ∈ range ((R.v.poly k).d - G.w * j), …) * y ^ j = (∑ t ∈ range ((R.v.poly k).d - G.w * j), ↑(num (dig R.mem (R.v.poly k) (R.T.off G.w (t + G.w * j) + j))) * x ^ t) * y ^ j + u * y ^ (j + 1) -/ ring⟩
  obtain ⟨u, hu, e⟩ := this 0 (by simp)
  --> hu✝ : R.E N z a u✝;  hu : R.E N z (a + J + 2 - 1 - 0) u
  --> e : u * y ^ 0 = ∑ j ∈ Ico 0 (J + 1), (∑ t ∈ range ((R.v.poly k).d - G.w * j), ↑(num (dig R.mem (R.v.poly k) (R.T.off G.w (t + G.w * j) + j))) * x ^ t) * y ^ j
  refine of_alias al ⟨hu.1, norm_of (h.ok.tri hu.2 g.2) ?_⟩
  --> ⊢ f - ev R.T R.mem N.w (R.v.poly (a + J + 2 - 1)) (R.v.poly (a + J + 2 - 1)).d z = u - ev R.T R.mem N.w (R.v.poly (a + J + 2 - 1 - 0)) (R.v.poly (a + J + 2 - 1 - 0)).d z + (f - ev R.T R.mem G.w (R.v.poly k) (R.v.poly k).d (x, y))
  suffices u * y ^ 0 = ev R.T R.mem G.w (R.v.poly k) (R.v.poly k).d (x, y) by simp [← this]
  simp only [e, ev, hom, sum_mul, sum_sigma']
  --> ⊢ ∑ x_1 ∈ (Ico 0 (J + 1)).sigma fun a => range ((R.v.poly k).d - G.w * a), ↑(num (dig R.mem (R.v.poly k) (R.T.off G.w (x_1.snd + G.w * x_1.fst) + x_1.fst))) * x ^ x_1.snd * y ^ x_1.fst = ∑ x_1 ∈ (range (R.v.poly k).d).sigma fun a => range (a / G.w + 1), ↑(cf R.mem (R.v.poly k) (R.T.off G.w x_1.fst + x_1.snd)) * mono G.w x_1.fst x_1.snd (x, y)
  clear s al e this
  refine sum_nbij' (fun x => ⟨x.2 + G.w * x.1, x.1⟩) (fun x => ⟨x.2, x.1 - G.w * x.2⟩) ?_ ?_ ?_ ?_ ?_ <;> rintro ⟨i, j⟩ m <;> simp only [mem_sigma, mem_range, hJ, hj] at m ⊢
  --> i j : ℕ;  m : i ∈ Ico 0 (J + 1) ∧ j < (R.v.poly k).d - G.w * i
  --> ⊢ j + G.w * i < (R.v.poly k).d ∧ G.w * i ≤ j + G.w * i
  omega; simp only [mem_Ico, hJ]; omega; simp; /-> i j : ℕ;  m : i < (R.v.poly k).d ∧ G.w * j ≤ i  ⊢ ⟨i - G.w * j + G.w * j, j⟩ = ⟨i, j⟩ -/ simp [m.2]
  --> i j : ℕ;  m : i ∈ Ico 0 (J + 1) ∧ j < (R.v.poly k).d - G.w * i
  --> ⊢ ↑(num (dig R.mem (R.v.poly k) (R.T.off G.w (j + G.w * i) + i))) * x ^ j * y ^ i = ↑(cf R.mem (R.v.poly k) (R.T.off G.w (j + G.w * i) + i)) * mono G.w (j + G.w * i) i (x, y)
  rw [cf_eq, if_pos ((g.1.lt_n0 (by have := g.1.d; omega) ((hj ..).2 (by simp))).2 (by omega))]; /-> ⊢ … = ↑(num (dig R.mem (R.v.poly k) (R.T.off G.w (j + G.w * i) + i))) * mono G.w (j + G.w * i) i (x, y) -/ simp [mono, mul_assoc]
theorem within (s : within R k b) (hx : R.E N z k x) : ‖x‖ ≤ rad b :=
  (hx.size h.z).trans (pw_le (by unfold M.within at s; rify at s; /-> s : ↑(R.T.ladd (nrm R.mem (R.v.poly k) 0) (R.err k)) + ↑b ≤ 262144  ⊢ ↑(R.T.ladd (nrm R.mem (R.v.poly k) 0) (R.err k)) - 262144 ≤ -↑b -/ linarith))
end At

structure Sound (R : Run) (Q : Set R2) (N : Node) : Prop where
  w : 0 < N.w ∧ N.w < 3 ∧ 1024 ≤ N.b
  reads : ∀ z ∈ dom N.w N.b, R.Reads N z (R.C.flow N.cin N.cout N.time z)
  test : ∀ z, cx z ∈ dom N.w N.b → ∀ j < N.cnt, rl (R.C.flow N.cin R.base (N.lo + j * R.P)) z ∈ Q
variable {Q : Set R2}
def Node.Sub (N L : Node) := N.cin = L.cin ∧ N.w = L.w ∧ L.b ≤ N.b ∧ (L.cnt = 0 ∨ N.lo = L.lo)
theorem Sound.hen (s : Sound R Q L) (h : R.Ok) {H} (c : henOk R N L H) (u : N.Sub L) (hz : z ∈ dom N.w N.b) (hj : j < N.time - L.time + 2) :
    WF R.T R.mem N.w N.b (R.v.poly (N.k + j)) ∧
    ‖(hen^[j + L.time] (R.C.up N.cin z)).1 - ev R.T R.mem N.w (R.v.poly (N.k + j)) (R.v.poly (N.k + j)).d z‖ ≤ val (henOut R H (N.k + j) N.w) ∧
    ∃ y ∈ dom N.w L.b, WF R.T R.mem N.w L.b (R.v.poly (N.k + j)) ∧ (hen^[j + L.time] (R.C.up N.cin z)).1 = ev R.T R.mem N.w (R.v.poly (N.k + j)) (R.v.poly (N.k + j)).d y := by
  obtain ⟨⟨c0, b, J, k, C⟩, x, y, r⟩ := c
  --> c0 : L.cout = 0;  b : L.b + 4 ≤ N.b;  J : H.J + L.b + L.b * L.w ≤ R.C.jac L.cin
  --> k : N.k + (N.time - L.time) + 2 ≤ R.nI;  C : L.cin < R.nC;  x : «alias» R N.k L.x (R.err L.x)
  --> y : «alias» R (N.k + 1) L.y (R.err L.y)
  --> r : henRun R.T R.v R.mem R.err N.k (N.time - L.time) L.w L.b H (10 * 1024)
  have ⟨_, t⟩ := R.C.tame_flow L.cin L.cout L.time
  --> w✝ : C2 → ℂ;  t : Act (R.C.det L.cout / R.C.det L.cin) (R.C.flow L.cin L.cout L.time) w✝
  rw [u.2.1] at hz ⊢
  --> hz : z ∈ dom L.w N.b
  --> ⊢ WF R.T R.mem L.w N.b (R.v.poly (N.k + j)) ∧ ‖… - ev R.T R.mem L.w (R.v.poly (N.k + j)) (R.v.poly (N.k + j)).d z‖ ≤ val (henOut R H (N.k + j) L.w) ∧ ∃ y ∈ dom L.w L.b, WF R.T R.mem L.w L.b (R.v.poly (N.k + j)) ∧ … = ev R.T R.mem L.w (R.v.poly (N.k + j)) (R.v.poly (N.k + j)).d y
  have ⟨W, e, y, m, f⟩ := h.run (δ := 4) r k t.ent (fun z => ?_) (fun z hz => (s.reads z hz).imp (of_alias x) (of_alias y)) ?_ (dom_le hz (by omega)) j hj
  --> W : WF R.T R.mem L.w L.b (R.v.poly (N.k + j))
  --> e : ‖(M.hen^[j] (R.C.flow L.cin L.cout L.time z)).1 - ev R.T R.mem L.w (R.v.poly (N.k + j)) (R.v.poly (N.k + j)).d z‖ ≤ val (wrErr R.T H (slope R.T R.mem (R.v.poly (N.k + j)) 1) (slope R.T R.mem (R.v.poly (N.k + j)) L.w))
  --> y : C2;  m : y ∈ dom L.w L.b
  --> f : (M.hen^[j] (R.C.flow L.cin L.cout L.time z)).1 = ev R.T R.mem L.w (R.v.poly (N.k + j)) (R.v.poly (N.k + j)).d y
  · simp only [Charts.flow, c0, Charts.dn_zero] at e f
    --> e : ‖(M.hen^[j] ((id ∘ M.hen^[L.time] ∘ R.C.up L.cin) z)).1 - …‖ ≤ …
    --> f : (M.hen^[j] ((id ∘ M.hen^[L.time] ∘ R.C.up L.cin) z)).1 = …
    rw [Function.iterate_add_apply, u.1]; /-> ⊢ … ∧ ‖(M.hen^[j] (M.hen^[L.time] (R.C.up L.cin z))).1 - …‖ ≤ val (henOut R H (N.k + j) L.w) ∧ ∃ y ∈ dom L.w L.b, … ∧ (M.hen^[j] (M.hen^[L.time] (R.C.up L.cin z))).1 = … -/ exact ⟨W.le u.2.2.1, e, y, m, W, f⟩
  --> hz : z✝ ∈ dom L.w N.b
  --> ⊢ val H.J ≤ ‖wr (fun z => (R.C.flow L.cin L.cout L.time z).1) (fun x => (R.C.flow L.cin L.cout L.time x).2) z‖ * rad (L.b + L.b * L.w)
  · have p := (R.C.tame L.cin).1; have := rad_pos (L.b + L.b * L.w)
    --> p : 0 < R.C.det L.cin;  this : 0 < rad (L.b + L.b * L.w)
    rw [t.jac, c0, Charts.det, if_neg (by simp), Complex.norm_of_nonneg (by positivity)]
    --> ⊢ val H.J ≤ 1 / R.C.det L.cin * rad (L.b + L.b * L.w)
    grw [← h.jac C, mul_div_cancel_right₀ _ p.ne', ← J, val, val, rad, ← pw_add]; apply pw_le; push_cast; /-> ⊢ ↑H.J - 262144 ≤ ↑H.J + ↑L.b + ↑L.b * ↑L.w - 262144 + -(↑L.b + ↑L.b * ↑L.w) -/ linarith
  --> ⊢ rad 4 ≤ 1 - 1.25 * rad (10 * 1024)
  · rw [rad_nat 10 rfl, rad, pw_neg, pw]; grw [← Real.log_two_gt_d9.le, ← Real.add_one_le_exp]; /-> ⊢ (0.6931471803 * (↑4 / 1024) + 1)⁻¹ ≤ 1 - 1.25 * (1 / 2 ^ 10) -/ norm_num
theorem Sound.read (s : Sound R Q (R.node L.prev)) (h : R.Ok) {H} (c : henOk R L (R.node L.prev) H) (u : L.Sub (R.node L.prev)) (v : N.Sub L) (r : readOk R N L H)
    (z) (hz : z ∈ dom N.w N.b) : R.Reads N z (R.C.flow N.cin N.cout N.time z) := by
  obtain ⟨a, b, e, x, y⟩ := r
  --> a : (R.node L.prev).time ≤ N.time;  b : N.time ≤ L.time;  e : N.cout = 0
  --> x : «alias» R N.x (L.k + (N.time - (R.node L.prev).time)) ((fun i => henOut R H i L.w) (L.k + (N.time - (R.node L.prev).time)))
  --> y : «alias» R N.y (L.k + (N.time - (R.node L.prev).time) + 1) ((fun i => henOut R H i L.w) (L.k + (N.time - (R.node L.prev).time) + 1))
  have f (j hj) := (s.hen h c u (dom_le (v.2.1 ▸ hz) v.2.2.1) (j := j) hj).imp (·.le v.2.2.1) (·.1)
  --> f : ∀ j < L.time - (R.node L.prev).time + 2, WF R.T R.mem L.w N.b (R.v.poly (L.k + j)) ∧ ‖(M.hen^[j + (R.node L.prev).time] (R.C.up L.cin z)).1 - ev R.T R.mem L.w (R.v.poly (L.k + j)) (R.v.poly (L.k + j)).d z‖ ≤ val (henOut R H (L.k + j) L.w)
  rw [← v.2.1] at f x y
  --> x : «alias» R N.x … ((fun i => henOut R H i N.w) …)
  --> y : «alias» R N.y … ((fun i => henOut R H i N.w) …)
  --> f : ∀ j < L.time - (R.node L.prev).time + 2, WF R.T R.mem N.w N.b (R.v.poly (L.k + j)) ∧ ‖… - ev R.T R.mem N.w (R.v.poly (L.k + j)) (R.v.poly (L.k + j)).d z‖ ≤ val (henOut R H (L.k + j) N.w)
  constructor
  --> ⊢ R.E N z N.x (R.C.flow N.cin N.cout N.time z).1
  · convert of_alias x (f _ (by omega)) using 1; /-> ⊢ (R.C.flow N.cin N.cout N.time z).1 = (M.hen^[N.time - (R.node L.prev).time + (R.node L.prev).time] (R.C.up L.cin z)).1 -/ simp [Charts.flow, e, v.1, a]
  --> ⊢ R.E N z N.y (R.C.flow N.cin N.cout N.time z).2
  · convert of_alias y (f (_ + 1) (by omega)) using 1
    --> ⊢ (R.C.flow N.cin N.cout N.time z).2 = (M.hen^[N.time - (R.node L.prev).time + 1 + (R.node L.prev).time] (R.C.up L.cin z)).1
    rw [add_right_comm, Function.iterate_succ_apply', M.hen]; /-> ⊢ (R.C.flow N.cin N.cout N.time z).2 = ((M.hen^[N.time - (R.node L.prev).time + (R.node L.prev).time] (R.C.up L.cin z)).2, (M.hen^[N.time - (R.node L.prev).time + (R.node L.prev).time] (R.C.up L.cin z)).2 ^ 2 + (M.hen^[N.time - (R.node L.prev).time + (R.node L.prev).time] (R.C.up L.cin z)).2 + 21 / 100 - (M.hen^[N.time - (R.node L.prev).time + (R.node L.prev).time] (R.C.up L.cin z)).1).1 -/ simp [Charts.flow, e, v.1, a]
theorem node_cases (h : nodeOk R n = 1) (eN : R.node n = N) (eL : R.node N.prev = L) : N.kind = 1 ∧ startOk N ∨ (N.prev < n ∧ N.Sub L) ∧
    (N.kind = 4 ∧ N.arg < n ∧ compOk R N L (R.node N.arg) ∨ N.kind = 5 ∧ testOk R N L n ∨ ¬L.cnt < N.cnt ∧ (N.kind = 0 ∧ copyOk N L ∨ N.kind = 6 ∧ upOk R N L ∨
      N.kind = 7 ∧ downOk R N L ∨ N.kind = 3 ∧ L.kind = 2 ∧ readOk R N L (R.wr N.prev) ∨ henOk R N L (R.wr n) ∧ readOk R N N (R.wr n))) := by
  subst eN eL
  have a {p q r : Prop} {_ : Decidable p} {_ : Decidable q} {x} (f : x = 1 → r) (h : (if p then if q then 1 else 0 else x) = 1) : p ∧ q ∨ r := by clear * - f h; grind
  have b {p r : Prop} {_ : Decidable p} {x} (f : x = 1 → r) (h : (if p then 0 else x) = 1) : ¬p ∧ r := by clear * - f h; grind
  exact a (fun h => (b (a (a (b (a (a (a (a un))))))) h).imp_left of_not_not) h
theorem node_hen (h : nodeOk R n = 1) (k : (R.node n).kind = 2) :
    ((R.node n).prev < n ∧ (R.node n).Sub (R.node (R.node n).prev)) ∧ henOk R (R.node n) (R.node (R.node n).prev) (R.wr n) := by
  have := node_cases h rfl rfl
  simp only [k, Nat.reduceEqDiff, false_and, false_or] at this
  --> this : ((R.node n).prev < n ∧ (R.node n).Sub (R.node (R.node n).prev)) ∧ ¬(R.node (R.node n).prev).cnt < (R.node n).cnt ∧ henOk R (R.node n) (R.node (R.node n).prev) (R.wr n) ∧ readOk R (R.node n) (R.node n) (R.wr n)
  exact ⟨this.1, this.2.2.1⟩
def Geo (R : Run) (r : R2 → R2 → Prop) (A B : Node) := ∀ z u v, cx z ∈ dom A.w A.b → cx z ∈ dom B.w B.b → R.Reads A (cx z) (cx u) → R.Reads B (cx z) (cx v) → r u v
theorem Run.Ok.sound (h : R.Ok) {r} (ok : ∀ n < k, nodeOk R n = 1 ∧ ((R.node n).kind = 5 → (R.node ((R.node n).prev - 1)).w = (R.node n).w → (R.node (n - 1)).w = (R.node n).w →
    Geo R r (R.node ((R.node n).prev - 1)) (R.node (n - 1)))) (n) (hn : n < k) : Sound R {u | r u (rl (R.C.flow R.base R.base R.P) u)} (R.node n) := by
  induction n using Nat.strong_induction_on with | _ n ih
  --> ih : ∀ m < n, m < k → Sound R {u | r u (rl (R.C.flow R.base R.base R.P) u)} (R.node m)
  replace ih (m) (c : m < n) := ih m c (c.trans hn)
  --> ih : ∀ m < n, Sound R {u | r u (rl (R.C.flow R.base R.base R.P) u)} (R.node m)
  have ⟨c, geo⟩ := ok n hn
  --> c : nodeOk R n = 1
  --> geo : (R.node n).kind = 5 → (R.node ((R.node n).prev - 1)).w = (R.node n).w → (R.node (n - 1)).w = (R.node n).w → Geo R r (R.node ((R.node n).prev - 1)) (R.node (n - 1))
  generalize eN : R.node n = N at geo
  --> N : Node;  eN : R.node n = N
  --> geo : N.kind = 5 → (R.node (N.prev - 1)).w = N.w → (R.node (n - 1)).w = N.w → Geo R r (R.node (N.prev - 1)) (R.node (n - 1))
  --> ⊢ Sound R {u | r u (rl (R.C.flow R.base R.base R.P) u)} N
  obtain ⟨L, eL⟩ : ∃ L, R.node N.prev = L := ⟨_, rfl⟩
  obtain ⟨-, a, b, c, e⟩ | ⟨⟨lt, u⟩, c⟩ := node_cases c eN eL
  --> a : 0 < N.w;  b : N.w < 3;  c : 1024 ≤ N.b
  --> e : N.x = M.konst N.w 1 ∧ N.y = M.konst N.w 2 ∧ N.cout = N.cin ∧ N.time = 0 ∧ N.cnt = 0
  · exact ⟨⟨a, b, c⟩, fun z hz => by simpa [Run.Reads, e, Charts.flow] using (At.vars ⟨h, ⟨a, b, c⟩, hz⟩).2, by simp [e]⟩
  --> c : N.kind = 4 ∧ N.arg < n ∧ compOk R N L (R.node N.arg) ∨ N.kind = 5 ∧ testOk R N L n ∨ ¬L.cnt < N.cnt ∧ (N.kind = 0 ∧ copyOk N L ∨ N.kind = 6 ∧ upOk R N L ∨ N.kind = 7 ∧ downOk R N L ∨ N.kind = 3 ∧ L.kind = 2 ∧ readOk R N L (R.wr N.prev) ∨ henOk R N L (R.wr n) ∧ readOk R N N (R.wr n))
  --> lt : N.prev < n;  u : N.Sub L
  have s := eL ▸ ih _ lt
  --> s : Sound R {u | r u (rl (R.C.flow R.base R.base R.P) u)} L
  have ⟨ci, ew, eb, el⟩ := u
  --> ci : N.cin = L.cin;  ew : N.w = L.w;  eb : L.b ≤ N.b;  el : L.cnt = 0 ∨ N.lo = L.lo
  have w : 0 < N.w ∧ N.w < 3 ∧ 1024 ≤ N.b := by clear c; have := s.w; /-> c : nodeOk R n = 1;  this : 0 < L.w ∧ L.w < 3 ∧ 1024 ≤ L.b -/ omega
  have A {z} := @At.mk R N z h w
  --> A : ∀ {z : C2}, z ∈ dom N.w N.b → At R N z
  have rd {z} (hz : z ∈ dom N.w N.b) : R.E N z L.x (R.C.flow N.cin L.cout L.time z).1 ∧ R.E N z L.y (R.C.flow N.cin L.cout L.time z).2 := by
    rw [Run.E, ew, ci]; /-> ⊢ Encl R.T R.v R.mem R.err L.w N.b z L.x (R.C.flow L.cin L.cout L.time z).1 ∧ Encl R.T R.v R.mem R.err L.w N.b z L.y (R.C.flow L.cin L.cout L.time z).2 -/ exact (s.reads z (dom_le (ew ▸ hz) eb)).imp (·.le eb) (·.le eb)
  have ts (z) (hz : cx z ∈ dom N.w N.b) (j) (hj : j < L.cnt) := ci ▸ el.resolve_left hj.ne_zero ▸ s.test z (dom_le (ew ▸ hz) eb) j hj
  --> ts : ∀ (z : R2), cx z ∈ dom N.w N.b → ∀ j < L.cnt, rl (R.C.flow N.cin R.base (N.lo + j * R.P)) z ∈ {u | r u (rl (R.C.flow R.base R.base R.P) u)}
  obtain ⟨-, a, ⟨c1, c2, t, cnt⟩, ⟨wx, wy, p⟩, x, y⟩ | ⟨_, e, cnt, a, b⟩ | ⟨cnt, c⟩ := c
  --> c : nodeOk R n = 1;  a : N.arg < n;  c1 : L.cout = (R.node N.arg).cin
  --> c2 : N.cout = (R.node N.arg).cout;  t : N.time = L.time + (R.node N.arg).time
  --> cnt : N.cnt ≤ L.cnt + if L.time + (R.node N.arg).lo = N.lo + L.cnt * R.P then (R.node N.arg).cnt else 0
  --> wx : within R L.x (R.node N.arg).b;  wy : within R L.y ((R.node N.arg).b * (R.node N.arg).w)
  --> p : powers R N L.x (max (R.v.poly (R.node N.arg).x).d (R.v.poly (R.node N.arg).y).d)
  --> x : horner R N L.y (R.node N.arg).x (R.node N.arg).w (N.k + (max (R.v.poly (R.node N.arg).x).d (R.v.poly (R.node N.arg).y).d - 1)) N.x
  --> y : horner R N L.y (R.node N.arg).y (R.node N.arg).w N.x N.y
  · have g := ih _ a
    --> g : Sound R {u | r u (rl (R.C.flow R.base R.base R.P) u)} (R.node N.arg)
    have m {z} (hz : z ∈ dom N.w N.b) : R.C.flow N.cin L.cout L.time z ∈ dom (R.node N.arg).w (R.node N.arg).b :=
      ⟨(A hz).within wx (rd hz).1, rad_mul .. ▸ (A hz).within wy (rd hz).2⟩
    refine ⟨w, fun z hz => ?_, fun z hz j hj => (lt_or_ge j L.cnt).elim (ts z hz j) fun l => ?_⟩
    --> z : C2;  hz : z ∈ dom N.w N.b  ⊢ R.Reads N z (R.C.flow N.cin N.cout N.time z)
    · have P := (A hz).powers p (rd hz).1
      --> P : ∀ t < max (R.v.poly (R.node N.arg).x).d (R.v.poly (R.node N.arg).y).d, R.E N z (N.k + t) ((R.C.flow N.cin L.cout L.time z).1 ^ t)
      have X := (A hz).horner x (fun t h => P t (by simp [h])) (rd hz).2 (P _ (Nat.sub_one_lt (by simp [x.1.1.ne']))) (g.reads _ (m hz)).1
      --> X : R.E N z N.x (R.C.flow (R.node N.arg).cin (R.node N.arg).cout (R.node N.arg).time (R.C.flow N.cin L.cout L.time z)).1
      have Y := (A hz).horner y (fun t h => P t (by simp [h])) (rd hz).2 X (g.reads _ (m hz)).2
      --> Y : R.E N z N.y (R.C.flow (R.node N.arg).cin (R.node N.arg).cout (R.node N.arg).time (R.C.flow N.cin L.cout L.time z)).2
      rw [c1, R.C.flow_flow, ← c2, ← t] at X Y; /-> X : R.E N z N.x (R.C.flow N.cin N.cout N.time z).1;  Y : R.E N z N.y (R.C.flow N.cin N.cout N.time z).2 -/ exact ⟨X, Y⟩
    --> z : R2;  hz : cx z ∈ dom N.w N.b;  j : ℕ;  hj : j < N.cnt;  l : L.cnt ≤ j
    --> ⊢ rl (R.C.flow N.cin R.base (N.lo + j * R.P)) z ∈ {u | r u (rl (R.C.flow R.base R.base R.P) u)}
    obtain ⟨j, rfl⟩ := Nat.exists_eq_add_of_le l
    --> hj : L.cnt + j < N.cnt;  l : L.cnt ≤ L.cnt + j
    --> ⊢ rl (R.C.flow N.cin R.base (N.lo + (L.cnt + j) * R.P)) z ∈ {u | r u (rl (R.C.flow R.base R.base R.P) u)}
    have t := R.C.tame_flow N.cin L.cout L.time
    --> t : Tame (R.C.det L.cout / R.C.det N.cin) (R.C.flow N.cin L.cout L.time)
    clear x y wx wy p
    split_ifs at cnt; swap; /-> h✝ : ¬L.time + (R.node N.arg).lo = N.lo + L.cnt * R.P;  cnt : N.cnt ≤ L.cnt + 0 -/ omega
    --> h✝ : L.time + (R.node N.arg).lo = N.lo + L.cnt * R.P;  cnt : N.cnt ≤ L.cnt + (R.node N.arg).cnt
    convert g.test _ (t.real z ▸ m hz) j (by omega) using 1
    --> ⊢ … = rl (R.C.flow (R.node N.arg).cin R.base ((R.node N.arg).lo + j * R.P)) (rl (R.C.flow N.cin L.cout L.time) z)
    rw [← t.rl_comp]; congr 1; funext; simp [c1]; congr 1; /-> x✝ : C2  ⊢ N.lo + (L.cnt + j) * R.P = L.time + ((R.node N.arg).lo + j * R.P) -/ linarith
  --> c : nodeOk R n = 1;  left✝ : N.kind = 5;  e : copyOk N L;  cnt : N.cnt = L.cnt + 1
  --> a : sideOk R N (R.node (N.prev - 1)) L.cnt;  b : sideOk R N (R.node (n - 1)) N.cnt
  · refine ⟨w, fun z hz => by simpa only [Run.Reads, e] using rd hz, fun z hz j hj => (lt_or_ge j L.cnt).elim (ts z hz j) fun l => ?_⟩
    --> z : R2;  hz : cx z ∈ dom N.w N.b;  j : ℕ;  hj : j < N.cnt;  l : L.cnt ≤ j
    --> ⊢ rl (R.C.flow N.cin R.base (N.lo + j * R.P)) z ∈ {u | r u (rl (R.C.flow R.base R.base R.P) u)}
    obtain rfl : j = L.cnt := by omega
    --> ⊢ rl (R.C.flow N.cin R.base (N.lo + L.cnt * R.P)) z ∈ {u | r u (rl (R.C.flow R.base R.base R.P) u)}
    have d {A j} (a : sideOk R N A j) := dom_le (a.2.1 ▸ hz) a.2.2.1
    --> d : ∀ {A : Node} {j : ℕ}, sideOk R N A j → cx z ∈ dom A.w A.b
    refine geo (by assumption) a.2.1 b.2.1 z _ _ (d a) (d b) ?_ ?_ <;> simp only [(R.C.tame_flow ..).real _]
    --> ⊢ R.Reads (R.node (N.prev - 1)) (cx z) (R.C.flow N.cin R.base (N.lo + L.cnt * R.P) (cx z))
    · simpa only [a] using (ih _ (by omega)).reads _ (d a)
    --> ⊢ R.Reads (R.node (n - 1)) (cx z) (R.C.flow R.base R.base R.P (R.C.flow N.cin R.base (N.lo + L.cnt * R.P) (cx z)))
    · simpa only [b, cnt, R.C.flow_flow, Nat.succ_mul, add_assoc] using (ih _ (by omega)).reads _ (d b)
  --> cnt : ¬L.cnt < N.cnt;  c : N.kind = 0 ∧ copyOk N L ∨ …
  refine ⟨w, fun z hz => ?_, fun z hz j hj => ts z hz j (hj.trans_le (not_lt.1 cnt))⟩
  --> z : C2;  hz : z ∈ dom N.w N.b  ⊢ R.Reads N z (R.C.flow N.cin N.cout N.time z)
  have ⟨X, Y⟩ := rd hz
  --> X : R.E N z L.x (R.C.flow N.cin L.cout L.time z).1
  --> Y : R.E N z L.y (R.C.flow N.cin L.cout L.time z).2
  obtain ⟨-, e⟩ | ⟨-, ⟨t, p, l, y⟩, x⟩ | ⟨-, ⟨t, m, p, l, x⟩, y⟩ | ⟨-, e, c⟩ | ⟨c, e⟩ := c
  --> c : nodeOk R n = 1;  e : copyOk N L
  · simpa only [Run.Reads, e] using rd hz
  --> c : nodeOk R n = 1;  x : unsolve R N L (R.C.mu L.cout);  t : N.time = L.time
  --> p : N.cout = R.C.par L.cout;  l : N.cout < L.cout;  y : N.y = L.x
  · simpa [Run.Reads, Charts.flow_par (p ▸ l), ← p, t, y, fwd, Charts.m_eq x.1.1, x.1.1.ne'] using And.intro ((A hz).unsolve x X Y) X
  --> c : nodeOk R n = 1;  y : solve R N N.cout L.x L.y (R.C.mu N.cout) N.y;  t : N.time = L.time
  --> m : 0 < R.C.mu N.cout;  p : L.cout = R.C.par N.cout;  l : L.cout < N.cout;  x : N.x = L.y
  · simpa [Run.Reads, Charts.flow_par (p ▸ l), ← p, t, x, fwd, Charts.m_eq m] using And.intro Y ((A hz).solve y X Y)
  --> e : L.kind = 2;  c : readOk R N L (R.wr N.prev)
  · subst eL
    --> u : N.Sub (R.node N.prev);  s : Sound R {u | r u (rl (R.C.flow R.base R.base R.P) u)} (R.node N.prev)
    --> ci : N.cin = (R.node N.prev).cin;  ew : N.w = (R.node N.prev).w;  eb : (R.node N.prev).b ≤ N.b
    --> el : (R.node N.prev).cnt = 0 ∨ N.lo = (R.node N.prev).lo
    --> rd : ∀ {z : C2}, z ∈ dom N.w N.b → R.E N z (R.node N.prev).x (R.C.flow N.cin (R.node N.prev).cout (R.node N.prev).time z).1 ∧ R.E N z (R.node N.prev).y (R.C.flow N.cin (R.node N.prev).cout (R.node N.prev).time z).2
    --> ts : ∀ (z : R2), cx z ∈ dom N.w N.b → ∀ j < (R.node N.prev).cnt, …
    --> cnt : ¬(R.node N.prev).cnt < N.cnt
    --> X : R.E N z (R.node N.prev).x (R.C.flow N.cin (R.node N.prev).cout (R.node N.prev).time z).1
    --> Y : R.E N z (R.node N.prev).y (R.C.flow N.cin (R.node N.prev).cout (R.node N.prev).time z).2
    --> e : (R.node N.prev).kind = 2;  c : readOk R N (R.node N.prev) (R.wr N.prev)
    have ⟨⟨a, b⟩, d⟩ := node_hen (ok _ (lt.trans hn)).1 e
    --> a : (R.node N.prev).prev < N.prev;  b : (R.node N.prev).Sub (R.node (R.node N.prev).prev)
    --> d : henOk R (R.node N.prev) (R.node (R.node N.prev).prev) (R.wr N.prev)
    exact (ih _ (a.trans lt)).read h d b u c z hz
  --> c : henOk R N L (R.wr n);  e : readOk R N N (R.wr n)
  · subst eL; exact s.read h c u (by simp [Node.Sub]) e z hz

end M
end
end

section -- L.Kam

/-! A KAM theorem for the golden mean, by renormalisation of commuting pairs. -/
noncomputable section
namespace M
open Function
def fx (W : C2 → C2) (z : C2) := (W z).1 - z.1
def gy (W : C2 → C2) (z : C2) := (W z).2 - z.2
structure Tw (W : C2 → C2) (X Y γ φ t δ : ℝ) : Prop where
  tame : Tame 1 W
  g : ∀ z ∈ box X Y, ‖gy W z‖ ≤ γ
  f : ∀ z ∈ box X Y, ‖dx (fx W) z‖ ≤ φ ∧ ‖dy (fx W) z - t‖ ≤ δ
variable {U V W G : C2 → C2} {S T P : C2 → ℂ} {X Y γ φ t δ a l τ A B : ℝ} {z : C2}
@[fun_prop] theorem ent_fx (h : Ent W) : Ent (fx W) := by unfold fx; /-> ⊢ Ent fun z => (W z).1 - z.1 -/ fun_prop
@[fun_prop] theorem ent_gy (h : Ent W) : Ent (gy W) := by unfold gy; /-> ⊢ Ent fun z => (W z).2 - z.2 -/ fun_prop
theorem norm_pos_le (h : 0 ≤ t := by linarith) : ‖(t : ℂ)‖ ≤ t := (Complex.norm_of_nonneg h).le
theorem norm_half : ‖(1 / 2 : ℂ)‖ ≤ 1 / 2 := by simp
theorem in_box {x y : ℂ} (p : ‖x‖ ≤ A) (q : ‖y‖ ≤ B) (h : A ≤ X ∧ B ≤ Y := by constructor <;> linarith) : (x, y) ∈ box X Y := ⟨p.trans h.1, q.trans h.2⟩
theorem moved (h : z ∈ box X Y) (p : ‖fx W z‖ ≤ A) (q : ‖gy W z‖ ≤ B) : W z ∈ box (X + A) (Y + B) := by
  simpa [fx, gy] using in_box (h.1 +! p) (h.2 +! q) ⟨le_rfl, le_rfl⟩
theorem Tw.lip (h : Tw W X Y γ φ t δ) (τ) (e : t + δ ≤ τ := by linarith) (p : 0 ≤ t := by linarith) : Lip (fx W) X Y φ τ :=
  ⟨ent_fx h.tame.ent, fun z hz => ⟨(h.f z hz).1, norm_by ((h.f z hz).2 +! norm_pos_le p)⟩⟩
theorem Tw.vert (h : Tw W X Y γ φ t δ) {y} (hy : ‖y‖ ≤ B) (p : 0 ≤ X) (q : B ≤ Y) : ‖fx W (0, y) - fx W 0 - t * y‖ ≤ δ * B := by
  have := h.tame.ent; have := norm_nonneg y
  --> this✝ : Ent W;  this : 0 ≤ ‖y‖
  have L : Lip (fun z => fx W z - t * z.2) X Y φ δ := ⟨by fun_prop, by diff []; /-> ⊢ ∀ z ∈ box X Y, ‖dx (fx W) z‖ ≤ φ ∧ ‖dy (fx W) z - ↑t‖ ≤ δ -/ exact h.f⟩
  exact norm_by (L.mvt (p := 0) (q := B) (z := 0) (in_box norm_zero.le hy) (in_box norm_zero.le norm_zero.le) (by simp) (by simpa)) (by simp; /-> ⊢ fx W (0, y) - fx W 0 - ↑t * y = fx W (0, y) - ↑t * y - fx W 0 -/ ring)
theorem Tw.lipg (h : Tw W X Y γ φ t δ) (L : Lip (fx W) X Y φ τ) (r) (hr : 0 < r) (c : φ ≤ 0.0015) : Lip (gy W) (X - r) Y (γ / r) ((φ + τ * (γ / r)) * 1.002) := by
  have := h.tame.ent
  --> this : Ent W
  refine ⟨by fun_prop, fun z hz => ⟨cauchy_x h.g hz, ?_⟩⟩
  --> z : C2;  hz : z ∈ box (X - r) Y  ⊢ ‖dy (gy W) z‖ ≤ (φ + τ * (γ / r)) * 1.002
  have ⟨p, q⟩ := L.2 z (box_le hz)
  --> p : ‖dx (fx W) z‖ ≤ φ;  q : ‖dy (fx W) z‖ ≤ τ
  have := norm_of (y := dy (gy W) z) (q *! cauchy_x h.g hz -! p -! p.trans c *! le_refl ‖dy (gy W) z‖) (by
    --> ⊢ dy (gy W) z = dy (fx W) z * dx (gy W) z - dx (fx W) z - dx (fx W) z * dy (gy W) z
    have j := h.tame.choose_spec.jac z
    --> j : wr (fun x => (W x).1) (fun x => (W x).2) z = ↑1
    unfold fx gy wr at *; diff []; push_cast at j; /-> L : Lip (fun z => (W z).1 - z.1) X Y φ τ;  p : ‖dx (fun z => (W z).1 - z.1) z‖ ≤ φ;  q : ‖dy (fun z => (W z).1 - z.1) z‖ ≤ τ;  j : dx (fun x => (W x).1) z * dy (fun x => (W x).2) z - dy (fun x => (W x).1) z * dx (fun x => (W x).2) z = 1  ⊢ dy (fun z => (W z).2) z - 1 = dy (fun z => (W z).1) z * dx (fun z => (W z).2) z - (dx (fun z => (W z).1) z - 1) - (dx (fun z => (W z).1) z - 1) * (dy (fun z => (W z).2) z - 1) -/ linear_combination j)
  --> this : ‖dy (gy W) z‖ ≤ τ * (γ / r) + φ + 15e-4 * ‖dy (gy W) z‖
  linarith [norm_nonneg (dy (gy W) z)]
theorem Act.small (s : Act 1 W S) (g : ‖gy W z‖ ≤ γ) (f : ‖dx (fx W) z‖ ≤ φ ∧ ‖dy (fx W) z‖ ≤ τ) (hz : ‖z.2‖ ≤ Y) :
    ‖dx S z - gy W z‖ ≤ (Y + γ) * φ ∧ ‖dx S z‖ ≤ (Y + γ) * φ + γ ∧ ‖dy S z‖ ≤ (Y + γ) * τ := by
  have := s.ent
  --> this : Ent W
  refine (and_iff_left_of_imp ?_).2 (norm_of ((hz +! g) *! f.1) ?_)
  --> ⊢ ‖dx S z - gy W z‖ ≤ (Y + γ) * φ → ‖dx S z‖ ≤ (Y + γ) * φ + γ ∧ ‖dy S z‖ ≤ (Y + γ) * τ
  refine fun h => ⟨norm_of (h +! g), norm_of ((hz +! g) *! f.2) ?_⟩
  --> h : ‖dx S z - gy W z‖ ≤ (Y + γ) * φ  ⊢ dy S z = (z.2 + gy W z) * dy (fx W) z
  all_goals unfold fx; diff [s.dS, gy]; push_cast; ring
structure KInv (l a : ℝ) (U V : C2 → C2) : Prop where
  num : l ^ 2 = 1 - l ∧ 0 < l ∧ 0 < a ∧ a ≤ 1 / 25000
  u : Tw U 7 (45 * a) a (16 * a) l (l * (0.1 - 200 * a))
  v : Tw V 7 (45 * a) a (16 * a) 1 (1 * (0.1 - 200 * a))
  one : ‖fx U 0 - 1‖ ≤ 0.01 - 200 * a
  del : ‖fx V 0 + l * fx U 0‖ ≤ 28 * a
namespace KInv
variable (h : KInv l a U V)
include h
theorem nums : 0 < a ∧ a ≤ 1 / 25000 ∧ a * a ≤ a / 25000 ∧ 0 < a * a ∧ 0.618 ≤ l ∧ l ≤ 0.6181 ∧ l * a ≤ 0.6181 * a ∧ 0 < l * a ∧ 0 < l * a * a := by
  obtain ⟨e, p, q, r⟩ := h.num
  --> e : l ^ 2 = 1 - l;  p : 0 < l;  q : 0 < a;  r : a ≤ 1 / 25000
  have : l ≤ 0.6181 := by nlinarith
  refine ⟨q, r, ?_, ?_, ?_, this, ?_, ?_, ?_⟩ <;> first | positivity | nlinarith
theorem lips : Lip (fx U) 7 (45 * a) (16 * a) 0.68 ∧ Lip (fx V) 7 (45 * a) (16 * a) 1.1 ∧ ‖(l : ℂ)‖ ≤ 0.6181 :=
  have := h.nums; ⟨h.u.lip _, h.v.lip _, norm_by (norm_pos_le (t := l))⟩
theorem near (hz : z ∈ box 7 (45 * a)) : ‖fx U z - 1‖ ≤ 0.01 ∧ ‖fx V z + l‖ ≤ 0.01 ∧ ‖fx V z‖ ≤ 0.63 := by
  have n := h.nums; have ⟨u, v, nl⟩ := h.lips
  --> n : 0 < a ∧ a ≤ 1 / 25000 ∧ a * a ≤ a / 25000 ∧ 0 < a * a ∧ 0.618 ≤ l ∧ l ≤ 0.6181 ∧ l * a ≤ 0.6181 * a ∧ 0 < l * a ∧ 0 < l * a * a
  --> u : Lip (fx U) 7 (45 * a) (16 * a) 0.68;  v : Lip (fx V) 7 (45 * a) (16 * a) 1.1;  nl : ‖↑l‖ ≤ 0.6181
  have m {f B} (u : Lip f 7 (45 * a) (16 * a) B) := u.mvt (z := 0) hz (in_box norm_zero.le norm_zero.le) (hz.1 -! norm_zero.le) (hz.2 -! norm_zero.le)
  --> m : ∀ {f : C2 → ℂ} {B : ℝ}, Lip f 7 (45 * a) (16 * a) B → ‖f z - f 0‖ ≤ 16 * a * (7 + 0) + B * (45 * a + 0)
  have : ‖fx V z + l‖ ≤ 0.01 := norm_by (m v +! h.del -! nl *! h.one)
  exact ⟨norm_by (m u +! h.one), this, norm_by (this -! nl)⟩
theorem key (L : Lip P 6.33 Y A B) {x y} (hx : ‖x‖ ≤ 4.33) (hy : ‖y‖ ≤ Y - a) (c : Y ≤ 45 * a) :
    ‖P (U (x - 1 / 2, y)) - P (x - 1 / 2, y) - dx P (x, y)‖ ≤ A * 0.01 + B * a + A / 36 := by
  have n := h.nums
  --> n : 0 < a ∧ a ≤ 1 / 25000 ∧ a * a ≤ a / 25000 ∧ 0 < a * a ∧ 0.618 ≤ l ∧ l ≤ 0.6181 ∧ l * a ≤ 0.6181 * a ∧ 0 < l * a ∧ 0 < l * a * a
  have m : _ ∈ box 4.83 (Y - a) := in_box (hx -! norm_half) hy
  --> m : (x - 1 / 2, y) ∈ box 4.83 (Y - a)
  have f := (h.near (box_le m)).1; have g := h.u.g _ (box_le m)
  --> f : ‖fx U (x - 1 / 2, y) - 1‖ ≤ 1e-2;  g : ‖gy U (x - 1 / 2, y)‖ ≤ a
  exact norm_of (L.mvt (box_le (moved m (norm_of (f +! norm_one.le)) g)) (in_box (hx +! norm_half) hy) (norm_of f (by simp [fx]; ring)) g +! midpoint L.1 fun t ht => (L.2 _ (in_box (hx +! ht) hy)).1)
omit h in theorem fx_comp : fx (U ∘ V) = fun z => fx U (V z) + fx V z := by funext; /-> x✝ : C2  ⊢ fx (U ∘ V) x✝ = fx U (V x✝) + fx V x✝ -/ simp [fx]
theorem comp : Tw (U ∘ V) 6.33 (44 * a) (2 * a) (16.6 * 2 * a) (1 + l) ((1 + l) * (0.1 - 200 * a) + 30 * a) := by
  have n := h.nums; have ⟨u, v, nl⟩ := h.lips; have := h.u.tame.ent; have e := h.v.tame.ent
  --> n : 0 < a ∧ a ≤ 1 / 25000 ∧ a * a ≤ a / 25000 ∧ 0 < a * a ∧ 0.618 ≤ l ∧ l ≤ 0.6181 ∧ l * a ≤ 0.6181 * a ∧ 0 < l * a ∧ 0 < l * a * a
  --> u : Lip (fx U) 7 (45 * a) (16 * a) 0.68;  v : Lip (fx V) 7 (45 * a) (16 * a) 1.1;  nl : ‖↑l‖ ≤ 0.6181
  --> this : Ent U;  e : Ent V
  have m {z} (hz : z ∈ box 6.33 (44 * a)) : V z ∈ box 7 (45 * a) := box_le (moved hz (h.near (box_le hz)).2.2 (h.v.g _ (box_le hz)))
  refine ⟨h.u.tame.comp h.v.tame, fun z hz => norm_by (h.u.g _ (m hz) +! h.v.g _ (box_le hz)) (by simp [gy]), fun z hz => ?_⟩
  --> z : C2;  hz : z ∈ box 6.33 (44 * a)
  --> ⊢ ‖dx (fx (U ∘ V)) z‖ ≤ 16.6 * 2 * a ∧ ‖dy (fx (U ∘ V)) z - ↑(1 + l)‖ ≤ (1 + l) * (0.1 - 200 * a) + 30 * a
  have ⟨g1, g2⟩ := (h.v.lipg v 0.67 (by norm_num) (by linarith)).2 z (box_le hz)
  --> g1 : ‖dx (gy V) z‖ ≤ a / 0.67;  g2 : ‖dy (gy V) z‖ ≤ (16 * a + 1.1 * (a / 0.67)) * 1.002
  have ⟨u1, u2⟩ := u.2 _ (m hz); have ⟨v1, v2⟩ := v.2 _ (box_le hz)
  --> u1 : ‖dx (fx U) (V z)‖ ≤ 16 * a;  u2 : ‖dy (fx U) (V z)‖ ≤ 0.68;  v1 : ‖dx (fx V) z‖ ≤ 16 * a
  --> v2 : ‖dy (fx V) z‖ ≤ 1.1
  diff [fx_comp, dd_comp u.1 e]
  --> ⊢ ‖dx (fx U) (V z) * dx (fun x => (V x).1) z + dy (fx U) (V z) * dx (fun x => (V x).2) z + dx (fx V) z‖ ≤ 16.6 * 2 * a ∧ ‖dx (fx U) (V z) * dy (fun x => (V x).1) z + dy (fx U) (V z) * dy (fun x => (V x).2) z + dy (fx V) z - ↑(1 + l)‖ ≤ (1 + l) * (0.1 - 200 * a) + 30 * a
  refine ⟨norm_by (u1 +! u1 *! v1 +! u2 *! g1 +! v1) ?_, norm_by (u1 *! v2 +! u2 *! g2 +! (h.u.f _ (m hz)).2 +! (h.v.f _ (box_le hz)).2) ?_⟩ <;>
    generalize fx U = f <;> unfold fx gy <;> diff [] <;> push_cast <;> ring
theorem resid {k ℓ} (w : Tw W 6.33 (44 * a) (k * a) (16.6 * k * a) t δ) (L : Lip (fx W) 6.33 (44 * a) (16.6 * k * a) (1.1 * k)) (s : Act 1 U S) (t : Act 1 W T)
    (c : ∀ z, W (U z) = U (W z) ∧ S z + T (U z) = T z + S (W z)) (hl : ∀ z ∈ box 4.83 (42 * a), ‖fx W z‖ ≤ ℓ)
    (hk : k ≤ 2 ∧ ℓ ≤ 1 ∧ 16 * ℓ + 3.6 * k ≤ 14.4) (z) (hz : z ∈ box 4.33 (42 * a)) :
    ‖dx (fx W) z + dy (fx W) z * dx S (z.1 - 1 / 2, 0)‖ ≤ 14.4 * a ∧ ‖gy W z - S ((W z).1 - 1 / 2, 0) + S (z.1 - 1 / 2, 0)‖ ≤ 0.3 * a := by
  have n := h.nums; have u := h.lips.1
  --> n : 0 < a ∧ a ≤ 1 / 25000 ∧ a * a ≤ a / 25000 ∧ 0 < a * a ∧ 0.618 ≤ l ∧ l ≤ 0.6181 ∧ l * a ≤ 0.6181 * a ∧ 0 < l * a ∧ 0 < l * a * a
  --> u : Lip (fx U) 7 (45 * a) (16 * a) 0.68
  have := mul_le_mul_of_nonneg_right hk.1 n.1.le; have := mul_le_mul_of_nonneg_right hk.2.2 n.1.le; have := mul_le_mul_of_nonneg_right hk.1 n.2.2.2.1.le
  --> this✝¹ : k * a ≤ 2 * a;  this✝ : (16 * ℓ + 3.6 * k) * a ≤ 14.4 * a;  this : k * (a * a) ≤ 2 * (a * a)
  have k0 := (norm_nonneg _).trans (w.g z (box_le hz)); have := mul_le_mul_of_nonneg_left n.2.1 k0; have := mul_le_mul_of_nonneg_left n.2.2.1 k0
  --> k0 : 0 ≤ k * a;  this✝ : k * a * a ≤ k * a * (1 / 25000)
  --> this : k * a * (a * a) ≤ k * a * (a / 25000)
  have : (k * a) ^ 2 ≤ (2 * a) ^ 2 := by gcongr ?_ ^ 2
  obtain ⟨x, y⟩ := z
  --> x y : ℂ;  hz : (x, y) ∈ box 4.33 (42 * a)
  --> ⊢ ‖dx (fx W) (x, y) + dy (fx W) (x, y) * dx S ((x, y).1 - 1 / 2, 0)‖ ≤ 14.4 * a ∧ ‖gy W (x, y) - S ((W (x, y)).1 - 1 / 2, 0) + S ((x, y).1 - 1 / 2, 0)‖ ≤ 0.3 * a
  have m : (x - 1 / 2, y) ∈ box 4.83 (42 * a) := in_box (hz.1 -! norm_half) hz.2
  have o : (x - 1 / 2, 0) ∈ box 4.83 0 := ⟨m.1, by simp⟩
  have p : (x, 0) ∈ box 4.33 0 := ⟨hz.1, by simp⟩
  have ss {z} (hz : z ∈ box 6.33 (2 * a)) := s.small (h.u.g z (box_le hz)) (u.2 z (box_le hz)) hz.2
  --> ss : ∀ {z : C2}, z ∈ box 6.33 (2 * a) → ‖dx S z - gy U z‖ ≤ (2 * a + a) * (16 * a) ∧ ‖dx S z‖ ≤ (2 * a + a) * (16 * a) + a ∧ ‖dy S z‖ ≤ (2 * a + a) * 0.68
  have ts {z} (hz : z ∈ box 6.33 (2 * a)) := t.small (w.g z (box_le hz)) (L.2 z (box_le hz)) hz.2
  --> ts : ∀ {z : C2}, z ∈ box 6.33 (2 * a) → ‖dx T z - gy W z‖ ≤ (2 * a + k * a) * (16.6 * k * a) ∧ ‖dx T z‖ ≤ (2 * a + k * a) * (16.6 * k * a) + k * a ∧ ‖dy T z‖ ≤ (2 * a + k * a) * (1.1 * k)
  constructor
  --> ⊢ ‖dx (fx W) (x, y) + dy (fx W) (x, y) * dx S ((x, y).1 - 1 / 2, 0)‖ ≤ 14.4 * a
  · have g := w.g _ (box_le m)
    --> g : ‖gy W (x - 1 / 2, y)‖ ≤ k * a
    exact norm_by (u.mvt (box_le (moved m (hl _ m) g)) (box_le m) (hl _ m) g -! h.key L hz.1 (norm_by hz.2 rfl) (by linarith) +! (L.2 _ (box_le hz)).2 *! (ss (box_le o)).2.1)
      (by simp only [fx.eq_1 _ (U _), fx.eq_1 _ (W _), fx.eq_1 _ (_, _), (c _).1]; /-> ⊢ dx (fx W) (x, y) + dy (fx W) (x, y) * dx S (x - 1 / 2, 0) = (U (W (x - 1 / 2, y))).1 - (W (x - 1 / 2, y)).1 - ((U (x - 1 / 2, y)).1 - (x - 1 / 2)) - ((U (W (x - 1 / 2, y))).1 - (U (x - 1 / 2, y)).1 - ((W (x - 1 / 2, y)).1 - (x - 1 / 2)) - dx (fx W) (x, y)) + dy (fx W) (x, y) * dx S (x - 1 / 2, 0) -/ ring)
  --> ⊢ ‖gy W (x, y) - S ((W (x, y)).1 - 1 / 2, 0) + S ((x, y).1 - 1 / 2, 0)‖ ≤ 0.3 * a
  have g := w.g _ (box_le o); have f := hl _ (box_le o)
  --> g : ‖gy W (x - 1 / 2, 0)‖ ≤ k * a;  f : ‖fx W (x - 1 / 2, 0)‖ ≤ ℓ
  have q := L.mvt (box_le o) (box_le hz) (p := 1 / 2) (by simp) (o.2 -! hz.2)
  --> q : ‖fx W (x - 1 / 2, 0) - fx W (x, y)‖ ≤ 16.6 * k * a * (1 / 2) + 1.1 * k * (0 + 42 * a)
  exact norm_by ((w.lipg L 2 two_pos (by linarith)).mvt (box_le hz) (box_le p) (p := 0) (by simp) (hz.2 -! p.2) -! (ts (box_le p)).1
    -! h.key ⟨t.entS, fun z hz => (ts hz).2⟩ hz.1 (norm_by p.2 rfl) (by linarith)
    +! Lip.mvt ⟨s.entS, fun z hz => (ss hz).2⟩ (box_le (moved o f g)) (in_box ((moved hz (hl _ (box_le hz)) le_rfl).1 -! norm_half) p.2) (norm_of q (by simp [fx]; ring)) g)
    (by linear_combination (c (x - 1 / 2, 0)).2)
theorem step (s : Act 1 U S) (t : Act 1 V T) (c : ∀ z, V (U z) = U (V z) ∧ S z + T (U z) = T z + S (V z)) :
    ∃ Φ Ψ, Tame (-l * -l ^ 2) Φ ∧ Tame (-(1 + l) * -(1 + l) ^ 2) Ψ ∧ LeftInverse Φ Ψ ∧ LeftInverse Ψ Φ ∧
      (∀ z ∈ box 7 (45 * (0.9 * a)), Φ z ∈ box 4.33 (42 * a)) ∧ KInv l (0.9 * a) (Ψ ∘ V ∘ Φ) (Ψ ∘ (U ∘ V) ∘ Φ) := by
  have n := h.nums; have ⟨u, v, nl⟩ := h.lips; have ni := norm_one.le +! nl
  --> n : 0 < a ∧ a ≤ 1 / 25000 ∧ a * a ≤ a / 25000 ∧ 0 < a * a ∧ 0.618 ≤ l ∧ l ≤ 0.6181 ∧ l * a ≤ 0.6181 * a ∧ 0 < l * a ∧ 0 < l * a * a
  --> u : Lip (fx U) 7 (45 * a) (16 * a) 0.68;  v : Lip (fx V) 7 (45 * a) (16 * a) 1.1;  nl : ‖↑l‖ ≤ 0.6181
  --> ni : ‖1 + ↑l‖ ≤ 1 + 0.6181
  have el : (l : ℂ) ^ 2 = 1 - l := mod_cast h.num.1
  obtain ⟨y, ey⟩ : ∃ y : ℝ, (l - 2) * y = fx V 0 + l * fx U 0 := by
    rw [show 0 = cx 0 from rfl, fx, fx, ← s.real, ← t.real]; simp only [cx]; norm_cast
    --> ⊢ ∃ y, (l - 2) * y = (rl V 0).1 - 0.1 + l * ((rl U 0).1 - 0.1)
    exact ⟨_, mul_div_cancel₀ _ (by linarith)⟩
  have ny : ‖(y : ℂ)‖ ≤ 20.27 * a := by
    linarith [norm_of (y := y) ((nl *! le_refl ‖(y : ℂ)‖ -! h.del) *! norm_half) (by rw [← ey]; /-> ⊢ ↑y = (↑l * ↑y - (↑l - 2) * ↑y) * (1 / 2) -/ ring)]
  have L : Lip S 6.33 0 _ _ := ⟨s.entS, fun z hz => (s.small (h.u.g z (box_le hz)) (u.2 z (box_le hz)) hz.2).2⟩
  --> L : Lip S 6.33 0 ((0 + a) * (16 * a) + a) ((0 + a) * 0.68)
  have eS := s.entS
  --> eS : Ent S
  let ψ (x : ℂ) := S (x - 1 / 2, 0) - S (0 - 1 / 2, 0) + y
  have r (x : ℝ) : (ψ x).im = 0 := by simpa [ψ, cx] using congr($(s.im (x - 1 / 2, 0)) - $(s.im (0 - 1 / 2, 0)))
  let Φ (z : C2) : C2 := (-(l * z.1), ψ (-(l * z.1)) - l * l * z.2)
  let Ψ (z : C2) : C2 := (-(1 + l) * z.1, (1 + l) ^ 2 * (ψ z.1 - z.2))
  have tΦ := tame_tri (F := Φ) (-l) (-l ^ 2) (ψ := fun x => ψ (-(l * x))) ⟨by fun_prop, fun x => by simpa using r (-(l * x))⟩ fun z => by simp [Φ]; /-> z : C2  ⊢ ψ (-(↑l * z.1)) - ↑l * ↑l * z.2 = -(↑l ^ 2 * z.2) + ψ (-(↑l * z.1)) -/ ring
  --> tΦ : Tame (-l * -l ^ 2) Φ
  have tΨ := tame_tri (F := Ψ) (-(1 + l)) (-(1 + l) ^ 2) (ψ := fun x => (1 + l) ^ 2 * ψ x) ⟨by fun_prop, by simp [r, sq]⟩ fun z => by simp [Ψ]; /-> z : C2  ⊢ (1 + ↑l) ^ 2 * (ψ z.1 - z.2) = -((1 + ↑l) ^ 2 * z.2) + (1 + ↑l) ^ 2 * ψ z.1 -/ ring
  --> tΨ : Tame (-(1 + l) * -(1 + l) ^ 2) Ψ
  have m (z) (hz : z ∈ box 7 (45 * (0.9 * a))) : Φ z ∈ box 4.33 (42 * a) := by
    have x := (norm_neg _).trans_le (nl *! hz.1)
    --> x : ‖-(↑l * z.1)‖ ≤ 0.6181 * 7
    exact in_box x (L.mvt (in_box (x -! norm_half) norm_zero.le) (in_box (norm_zero.le -! norm_half) norm_zero.le) (q := 0) (norm_of x) (by simp) +! ny -! nl *! nl *! hz.2)
  have f (W : C2 → C2) : fx (Ψ ∘ W ∘ Φ) = fun z => -(1 + l) * fx W (Φ z) := by
    funext z; simp only [fx, comp_apply, Φ, Ψ]; /-> z : C2  ⊢ -(1 + ↑l) * (W (-(↑l * z.1), ψ (-(↑l * z.1)) - ↑l * ↑l * z.2)).1 - z.1 = -(1 + ↑l) * ((W (-(↑l * z.1), ψ (-(↑l * z.1)) - ↑l * ↑l * z.2)).1 - -(↑l * z.1)) -/ linear_combination z.1 * el
  have tw {W γ φ t δ t' δ'} (w : Tw W 6.33 (44 * a) γ φ t δ) (e : t' = l * t) (d : l * δ ≤ δ') (r : ∀ z ∈ box 4.33 (42 * a),
      ‖dx (fx W) z + dy (fx W) z * dx S (z.1 - 1 / 2, 0)‖ ≤ 14.4 * a ∧ ‖gy W z - S ((W z).1 - 1 / 2, 0) + S (z.1 - 1 / 2, 0)‖ ≤ 0.3 * a) :
      Tw (Ψ ∘ W ∘ Φ) 7 (45 * (0.9 * a)) (0.9 * a) (16 * (0.9 * a)) t' δ' := by
    refine ⟨tΨ.comp (w.tame.comp tΦ rfl) (by linear_combination ((l * (1 + l)) ^ 2 + l * (1 + l) + 1) * h.num.1), fun z hz => norm_by ((norm_neg _).trans_le (ni *! ni *! (r _ (m z hz)).2)) ?_, fun z hz => ?_⟩
    --> z : C2;  hz : z ∈ box 7 (45 * (0.9 * a))
    --> ⊢ gy (Ψ ∘ W ∘ Φ) z = -((1 + ↑l) * (1 + ↑l) * (gy W (Φ z) - S ((W (Φ z)).1 - 1 / 2, 0) + S ((Φ z).1 - 1 / 2, 0)))
    · simp only [gy, comp_apply, Φ, Ψ, ψ]; linear_combination z.2 * (l * (1 + l) + 1) * el
    --> z : C2;  hz : z ∈ box 7 (45 * (0.9 * a))
    --> ⊢ ‖dx (fx (Ψ ∘ W ∘ Φ)) z‖ ≤ 16 * (0.9 * a) ∧ ‖dy (fx (Ψ ∘ W ∘ Φ)) z - ↑t'‖ ≤ δ'
    have E := w.tame.ent
    --> E : Ent W
    rw [f, e]; diff [dd_comp (ent_fx E) tΦ.ent]
    --> ⊢ ‖-(1 + ↑l) * (dx (fx W) (Φ z) * dx (fun x => (Φ x).1) z + dy (fx W) (Φ z) * dx (fun x => (Φ x).2) z) + fx W (Φ z) * -0‖ ≤ 16 * (0.9 * a) ∧ ‖-(1 + ↑l) * (dx (fx W) (Φ z) * dy (fun x => (Φ x).1) z + dy (fx W) (Φ z) * dy (fun x => (Φ x).2) z) + fx W (Φ z) * -0 - ↑(l * t)‖ ≤ δ'
    have D (v : C2) := dd_comp (v := v) (z := z) (F := fun z => (-(l * z.1) - 1 / 2, 0)) eS (by fun_prop)
    --> D : ∀ (v : C2), dd v (fun z => S (-(↑l * z.1) - 1 / 2, 0)) z = dx S (-(↑l * z.1) - 1 / 2, 0) * dd v (fun x => (-(↑l * x.1) - 1 / 2, 0).1) z + dy S (-(↑l * z.1) - 1 / 2, 0) * dd v (fun x => (-(↑l * x.1) - 1 / 2, 0).2) z
    refine ⟨norm_by (r _ (m z hz)).1 ?_, norm_by (norm_pos_le (t := l) *! (w.f _ (box_le (m z hz))).2) ?_⟩ <;>
      generalize dx (fx W) (Φ z) = p <;> generalize dy (fx W) (Φ z) = q <;> diff [Φ, ψ, D] <;> push_cast <;> clear * - el <;> grobner
  have z0 : Φ 0 = ⟨0, y⟩ := by simp [Φ, ψ]
  have m0 : ((0, y) : C2) ∈ box 0 (21 * a) := in_box norm_zero.le ny
  have eu := h.u.vert ny (by simp) (by linarith); have ev := h.v.vert ny (by simp) (by linarith)
  --> eu : ‖fx U (0, ↑y) - fx U 0 - ↑l * ↑y‖ ≤ l * (0.1 - 200 * a) * (20.27 * a)
  --> ev : ‖fx V (0, ↑y) - fx V 0 - ↑1 * ↑y‖ ≤ 1 * (0.1 - 200 * a) * (20.27 * a)
  have f0 := (h.near (box_le m0)).2.2; have g0 := h.v.g _ (box_le m0)
  --> f0 : ‖fx V (0, ↑y)‖ ≤ 0.63;  g0 : ‖gy V (0, ↑y)‖ ≤ a
  have w : Tw V 6.33 (44 * a) (1 * a) (16.6 * 1 * a) 1 _ :=
    ⟨h.v.tame, fun z hz => norm_by (h.v.g z (box_le hz)), fun z hz => (h.v.f z (box_le hz)).imp_left (norm_by ·)⟩
  --> w : Tw V 6.33 (44 * a) (1 * a) (16.6 * 1 * a) 1 (1 * (0.1 - 200 * a))
  refine ⟨Φ, Ψ, tΦ, tΨ, ?_, ?_, m, ⟨h.num.1, by linarith, by linarith, by linarith⟩,
    tw w (by simp) (by linarith) (h.resid w (w.lip _) s t c (fun z hz => (h.near (box_le hz)).2.2) (by norm_num)),
    tw h.comp (by linarith [h.num.1]) (by linarith [h.num.1, congrArg (· * a) h.num.1]) (h.resid (ℓ := 0.41) h.comp (h.comp.lip _) s (one_mul (1 : ℝ) ▸ s.comp t) (fun z => ?_) (fun z hz => ?_) (by norm_num)),
    norm_by (h.one -! ni *! ev +! nl *! ny) ?_, norm_by ((norm_neg _).trans_le (ni *! ni *! (ev +! nl *! (eu +! u.mvt (box_le (moved m0 f0 g0)) (box_le m0) f0 g0)))) ?_⟩
  --> ⊢ LeftInverse Φ Ψ
  iterate 2 rintro ⟨x, y⟩; simp only [Φ, Ψ, Prod.mk.injEq]; generalize ψ = p; clear * - el; grind
  --> z : C2
  --> ⊢ (U ∘ V) (U z) = U ((U ∘ V) z) ∧ S z + (S (V (U z)) + ↑1 * T (U z)) = S (V z) + ↑1 * T z + S ((U ∘ V) z)
  · simp [(c z).1]; /-> ⊢ S z + (S (U (V z)) + T (U z)) = S (V z) + T z + S (U (V z)) -/ linear_combination (c z).2
  --> z : C2;  hz : z ∈ box 4.83 (42 * a)  ⊢ ‖fx (U ∘ V) z‖ ≤ 0.41
  · have ⟨_, p, q⟩ := h.near (box_le hz)
    --> left✝ : ‖fx U z - 1‖ ≤ 1e-2;  p : ‖fx V z + ↑l‖ ≤ 1e-2;  q : ‖fx V z‖ ≤ 0.63
    exact norm_by ((h.near (box_le (moved hz q (h.v.g _ (box_le hz))))).1 +! p +! norm_pos_le (t := 1 - l)) (by simp [fx]; /-> ⊢ (U (V z)).1 - z.1 = (U (V z)).1 - (V z).1 - 1 + ((V z).1 - z.1 + ↑l) + (1 - ↑l) -/ ring)
  --> ⊢ fx (Ψ ∘ V ∘ Φ) 0 - 1 = fx U 0 - 1 - (1 + ↑l) * (fx V (0, ↑y) - fx V 0 - ↑1 * ↑y) + ↑l * ↑y
  all_goals simp only [f, z0]; (try rw [fx_comp]); push_cast; clear * - el ey; grobner
end KInv

/-- A connected set that nearly closes up after two coprime times, and stays in `Q` for `m` steps more. -/
def Circ (G : R2 → R2) (Q : Set R2) (m : ℕ) := ∃ A B C, Nat.Coprime A B ∧ m ≤ B ∧ IsPreconnected C ∧
  (∃ z ∈ C, G^[A] z ∈ C ∧ G^[B] z ∈ C) ∧ ∀ z ∈ C, ∀ t ≤ A + B + m, G^[t] z ∈ Q
theorem Circ.map {G G' φ Q m} (h : Circ G (φ ⁻¹' Q) m) (s : Semiconj φ G G') (c : Continuous φ) : Circ G' Q m := by
  obtain ⟨A, B, C, p, q, r, ⟨z, a, b, d⟩, t⟩ := h
  --> A B : ℕ;  C : Set R2;  p : A.Coprime B;  q : m ≤ B;  r : IsPreconnected C
  --> t : ∀ z ∈ C, ∀ t ≤ A + B + m, G^[t] z ∈ φ ⁻¹' Q;  z : R2;  a : z ∈ C;  b : G^[A] z ∈ C
  --> d : G^[B] z ∈ C
  refine ⟨A, B, _, p, q, r.image φ c.continuousOn, ⟨_, ⟨z, a, rfl⟩, ⟨_, b, s.iterate_right ..⟩, _, d, s.iterate_right ..⟩, ?_⟩
  --> ⊢ ∀ z ∈ φ '' C, ∀ t ≤ A + B + m, G'^[t] z ∈ Q
  rintro _ ⟨z, a, rfl⟩ n hn; /-> a✝ : z✝ ∈ C;  b : G^[A] z✝ ∈ C;  d : G^[B] z✝ ∈ C;  n : ℕ;  hn : n ≤ A + B + m  ⊢ G'^[n] (φ z) ∈ Q -/ exact s.iterate_right n z ▸ t z a n hn
theorem kam (m n : ℕ) {A B : ℕ} {Q} (g : Tame 1 G) (h : KInv l a G^[A] G^[B]) (c : A.Coprime B) (p : 0 < A ∧ 0 < B ∧ m ≤ B + n)
    (q : ∀ z, cx z ∈ box 7 (45 * a) → ∀ t < max A B, (rl G)^[t] z ∈ Q) : Circ (rl G) Q m := by
  induction n using Nat.strong_induction_on generalizing G A B Q a with | _ n ih
  --> ih : ∀ m_1 < n, ∀ {G : C2 → C2} {a : ℝ} {A B : ℕ} {Q : Set R2}, Tame 1 G → KInv l a G^[A] G^[B] → A.Coprime B → 0 < A ∧ 0 < B ∧ m ≤ B + m_1 → (∀ (z : R2), cx z ∈ box 7 (45 * a) → ∀ t < max A B, (rl G)^[t] z ∈ Q) → Circ (rl G) Q m
  have N := h.nums
  --> N : 0 < a ∧ a ≤ 1 / 25000 ∧ a * a ≤ a / 25000 ∧ 0 < a * a ∧ 0.618 ≤ l ∧ l ≤ 0.6181 ∧ l * a ≤ 0.6181 * a ∧ 0 < l * a ∧ 0 < l * a * a
  have it := g.real.iterate_right
  --> it : ∀ (n : ℕ), Semiconj cx (rl G)^[n] G^[n]
  have mv {C z} {k : ℝ} (e : C = A ∨ C = B) (hz : cx z ∈ box (7 - 1.1 * k) ((45 - k) * a)) (hk : 0 ≤ k) : cx ((rl G)^[C] z) ∈ box (7 - 1.1 * (k - 1)) ((45 - (k - 1)) * a) := by
    have := mul_nonneg hk N.1.le
    --> this : 0 ≤ k * a
    have ⟨u, _, v⟩ := h.near (box_le hz)
    --> u : ‖fx G^[A] (cx z) - 1‖ ≤ 1e-2;  left✝ : ‖fx G^[B] (cx z) + ↑l‖ ≤ 1e-2
    --> v : ‖fx G^[B] (cx z)‖ ≤ 0.63
    rw [it]; rcases e with rfl | rfl
    --> h : KInv l a G^[C] G^[B];  c : C.Coprime B;  p : 0 < C ∧ 0 < B ∧ m ≤ B + n
    --> q : ∀ (z : R2), cx z ∈ box 7 (45 * a) → ∀ t < max C B, (rl G)^[t] z ∈ Q
    --> u : ‖fx G^[C] (cx z) - 1‖ ≤ 1e-2  ⊢ G^[C] (cx z) ∈ box (7 - 1.1 * (k - 1)) ((45 - (k - 1)) * a)
    exacts [box_le (moved hz (norm_of (u +! norm_one.le)) (h.u.g _ (box_le hz))), box_le (moved hz v (h.v.g _ (box_le hz)))]
  have pass (k : ℕ) : ∀ z, cx z ∈ box (7 - 1.1 * k) ((45 - k) * a) → ∀ t < k * max A B, (rl G)^[t] z ∈ Q := by
    induction k with
    --> ⊢ ∀ (z : R2), cx z ∈ box (7 - 1.1 * ↑0) ((45 - ↑0) * a) → ∀ t < 0 * max A B, (rl G)^[t] z ∈ Q
    | zero => simp
    | succ k ih =>
      --> ih : ∀ (z : R2), cx z ∈ box (7 - 1.1 * ↑k) ((45 - ↑k) * a) → ∀ t < k * max A B, (rl G)^[t] z ∈ Q
      --> ⊢ ∀ (z : R2), cx z ∈ box (7 - 1.1 * ↑(k + 1)) ((45 - ↑(k + 1)) * a) → ∀ t < (k + 1) * max A B, (rl G)^[t] z ∈ Q
      intro z hz t ht
      --> z : R2;  hz : cx z ∈ box (7 - 1.1 * ↑(k + 1)) ((45 - ↑(k + 1)) * a);  t : ℕ
      --> ht : t < (k + 1) * max A B
      rcases lt_or_ge t (max A B) with c | c
      --> c : t < max A B
      · exact q z (box_le hz (by simp; positivity) (by gcongr; exact N.1.le; simp; positivity)) t c
      --> c : max A B ≤ t
      obtain ⟨t, rfl⟩ := Nat.exists_eq_add_of_le' c
      --> ht : t + max A B < (k + 1) * max A B;  c : max A B ≤ t + max A B  ⊢ (rl G)^[t + max A B] z ∈ Q
      rw [iterate_add_apply]; /-> ⊢ (rl G)^[t] ((rl G)^[max A B] z) ∈ Q -/ exact ih _ (by simpa using mv (max_choice A B) hz (by positivity)) t (by linarith)
  rcases n with _ | n
  --> ih : ∀ m_1 < 0, …;  p : 0 < A ∧ 0 < B ∧ m ≤ B + 0
  · have o : cx 0 ∈ box (7 - 1.1 * 5) ((45 - 5) * a) := in_box norm_zero.le norm_zero.le
    refine ⟨A, B, cx ⁻¹' box 2.6 (41 * a), c, p.2.2, ?_, ⟨0, box_le o, box_le (mv (.inl rfl) o (by simp)), box_le (mv (.inr rfl) o (by simp))⟩,
      fun z hz t ht => pass 4 z (by push_cast; exact box_le hz) t (by omega)⟩
    --> ⊢ IsPreconnected (cx ⁻¹' box 2.6 (41 * a))
    convert ((convex_closedBall (0 : ℝ) 2.6).prod (convex_closedBall (0 : ℝ) (41 * a))).isPreconnected; ext; /-> x✝ : R2  ⊢ x✝ ∈ cx ⁻¹' box 2.6 (41 * a) ↔ x✝ ∈ Metric.closedBall 0 2.6 ×ˢ Metric.closedBall 0 (41 * a) -/ simp [box, cx]
  --> ih : ∀ m_1 < n + 1, …;  p : 0 < A ∧ 0 < B ∧ m ≤ B + (n + 1)
  have ⟨S, s⟩ := g
  --> S : C2 → ℂ;  s : Act 1 G S
  obtain ⟨Φ, Ψ, t1, t2, i1, i2, b, k⟩ := h.step (s.iter A) (s.iter B) fun z => by simp only [← iterate_add_apply, ← birkhoffSum_add, add_comm A, and_self]
  --> Φ Ψ : C2 → C2;  t1 : Tame (-l * -l ^ 2) Φ;  t2 : Tame (-(1 + l) * -(1 + l) ^ 2) Ψ
  --> i1 : LeftInverse Φ Ψ;  i2 : LeftInverse Ψ Φ
  --> b : ∀ z ∈ box 7 (45 * (0.9 * a)), Φ z ∈ box 4.33 (42 * a)
  --> k : KInv l (0.9 * a) (Ψ ∘ G^[B] ∘ Φ) (Ψ ∘ (G^[A] ∘ G^[B]) ∘ Φ)
  have sc : Semiconj Φ (Ψ ∘ G ∘ Φ) G := fun z => i1 _
  have e (n : ℕ) : Ψ ∘ G^[n] ∘ Φ = (Ψ ∘ G ∘ Φ)^[n] := funext fun z => by simp only [comp_apply, ← sc.iterate_right n z, i2 _]
  have g' : Tame 1 _ := t2.comp (g.comp t1 rfl) (by linear_combination ((l * (1 + l)) ^ 2 + l * (1 + l) + 1) * h.num.1)
  --> g' : Tame 1 (Ψ ∘ G ∘ Φ)
  have sr : Semiconj (rl Φ) (rl (Ψ ∘ G ∘ Φ)) (rl G) := fun z => by rw [← g'.rl_comp, ← t1.rl_comp, sc.comp_eq]
  rw [← iterate_add, e, e] at k
  --> k : KInv l (0.9 * a) (Ψ ∘ G ∘ Φ)^[B] (Ψ ∘ G ∘ Φ)^[A + B]
  refine (ih n (by simp) g' k (by simpa using c.symm) (by omega) fun z hz t ht => ?_).map sr t1.cont
  --> z : R2;  hz : cx z ∈ box 7 (45 * (0.9 * a));  t : ℕ;  ht : t < max B (A + B)
  --> ⊢ (rl (Ψ ∘ G ∘ Φ))^[t] z ∈ rl Φ ⁻¹' Q
  rw [Set.mem_preimage, sr.iterate_right]
  --> ⊢ (rl G)^[t] (rl Φ z) ∈ Q
  exact pass 2 _ (by rw [t1.real]; push_cast; exact box_le (b _ hz)) t (by omega)

def NearTw (W : C2 → C2) (α t : ℝ) := (∀ z ∈ box 8 0.014, ‖fx W z - α - t * z.2‖ ≤ 0.00064) ∧ ∀ z ∈ box 7 0.0018, ‖gy W z‖ ≤ 1 / 25000
theorem NearTw.inv (u : NearTw U 1 l) (v : NearTw V (-l) 1) (tu : Tame 1 U) (tv : Tame 1 V) (e : l ^ 2 = 1 - l) (p : 0 < l) : KInv l (1 / 25000) U V := by
  have n : 0.618 ≤ l ∧ l ≤ 0.62 := by constructor <;> nlinarith
  have k {W α t} (w : NearTw W α t) (tw : Tame 1 W) (h : 0.618 ≤ t) : Tw W 7 (45 * (1 / 25000)) (1 / 25000) (16 * (1 / 25000)) t (t * (0.1 - 200 * (1 / 25000))) := by
    have := tw.ent
    --> this : Ent W
    exact ⟨tw, fun z hz => w.2 z (box_le hz), fun z hz => ⟨norm_by (cauchy_x (r := 1) w.1 (box_le hz)) (by diff []), norm_by (cauchy_y (r := 0.012) w.1 (box_le hz)) (by diff [])⟩⟩
  have a := u.1 0 (by norm_num [box]); have b := v.1 0 (by norm_num [box])
  --> a : ‖fx U 0 - ↑1 - ↑l * 0.2‖ ≤ 64e-5;  b : ‖fx V 0 - ↑(-l) - ↑1 * 0.2‖ ≤ 64e-5
  exact ⟨⟨e, p, by simp⟩, k u tu n.1, k v tv (by norm_num), norm_by a (by simp), norm_by (b +! norm_pos_le p.le *! a) (by simp; /-> ⊢ fx V 0 + ↑l * fx U 0 = fx V 0 + ↑l + ↑l * (fx U 0 - 1) -/ ring)⟩

end M
end
end

section -- L.Topo

/-! Whatever long orbits wind around is trapped. -/
noncomputable section
namespace M
open Function Complex
variable {G : R2 → R2} {Q S : Set R2} {m : ℕ}
theorem Circ.sign (h : Circ G Q (m + 1)) (g : Continuous G) {f : R2 → ℝ} (e : ∀ z, (∀ t ≤ m + 1, G^[t] z ∈ Q) → z ∈ S) (c : ContinuousOn f S) (n : ∀ z ∈ S, f z ≠ 0) :
    ∃ z, ∀ t ≤ m, G^[t] z ∈ S ∧ (0 ≤ f (G^[t] z) ↔ 0 ≤ f z) := by
  obtain ⟨A, B, C, co, l, p, ⟨z, o, a, b⟩, q⟩ := h
  --> A B : ℕ;  C : Set R2;  co : A.Coprime B;  l : m + 1 ≤ B;  p : IsPreconnected C
  --> q : ∀ z ∈ C, ∀ t ≤ A + B + (m + 1), G^[t] z ∈ Q;  z : R2;  o : z ∈ C;  a : G^[A] z ∈ C
  --> b : G^[B] z ∈ C
  have s {t} (h : t ≤ A + B) : Set.MapsTo G^[t] C S := fun z hz => e _ fun s _ => by rw [← iterate_add_apply]; /-> o : z✝ ∈ C;  a : G^[A] z✝ ∈ C;  b : G^[B] z✝ ∈ C;  t : ℕ;  h : t ≤ A + B;  hz : z ∈ C;  s : ℕ;  x✝ : s ≤ m + 1  ⊢ G^[s + t] z ∈ Q -/ exact q z hz _ (by omega)
  have k {t x y} (h : t ≤ A + B) (hx : x ∈ C) (hy : y ∈ C) (u : 0 ≤ f (G^[t] x)) : 0 ≤ f (G^[t] y) := le_of_not_ge fun v =>
    have ⟨w, hw, e⟩ := p.intermediate_value hy hx (c.comp (g.iterate t).continuousOn (s h)) ⟨v, u⟩
    n _ (s h hw) e
  replace k {t D} (h : t ≤ A + B) (d : G^[D] z ∈ C) : 0 ≤ f (G^[t + D] z) ↔ 0 ≤ f (G^[t] z) := by rw [iterate_add_apply]; /-> ⊢ 0 ≤ f (G^[t] (G^[D] z)) ↔ 0 ≤ f (G^[t] z) -/ exact ⟨k h d o, k h o d⟩
  refine ⟨z, fun t ht => ⟨s (by omega) o, ?_⟩⟩
  --> t : ℕ;  ht : t ≤ m  ⊢ 0 ≤ f (G^[t] z) ↔ 0 ≤ f z
  obtain ⟨i, -, e⟩ := Nat.exists_mul_mod_eq_of_coprime t (Nat.coprime_self_add_right.2 co) (by omega)
  --> i : ℕ;  e : A * i % (A + B) = t % (A + B)
  rw [← e.trans (Nat.mod_eq_of_lt (by omega))]; clear e
  --> e : ∀ (z : R2), (∀ t ≤ m + 1, G^[t] z ∈ Q) → z ∈ S  ⊢ 0 ≤ f (G^[A * i % (A + B)] z) ↔ 0 ≤ f z
  induction i with
  --> ⊢ 0 ≤ f (G^[A * 0 % (A + B)] z) ↔ 0 ≤ f z
  | zero => simp
  | succ i ih =>
    --> ih : 0 ≤ f (G^[A * i % (A + B)] z) ↔ 0 ≤ f z  ⊢ 0 ≤ f (G^[A * (i + 1) % (A + B)] z) ↔ 0 ≤ f z
    have lt := Nat.mod_lt (A * i) (show 0 < A + B by omega)
    --> lt : A * i % (A + B) < A + B
    rw [← ih, ← k lt.le a, Nat.mul_succ, ← Nat.mod_add_mod, Nat.mod_eq (_ + _)]
    --> ⊢ 0 ≤ f (G^[if 0 < A + B ∧ A + B ≤ A * i % (A + B) + A then (A * i % (A + B) + A - (A + B)) % (A + B) else A * i % (A + B) + A] z) ↔ 0 ≤ f (G^[A * i % (A + B) + A] z)
    split_ifs; swap; /-> h✝ : ¬(0 < A + B ∧ A + B ≤ A * i % (A + B) + A)  ⊢ 0 ≤ f (G^[A * i % (A + B) + A] z) ↔ 0 ≤ f (G^[A * i % (A + B) + A] z) -/ rfl
    --> h✝ : 0 < A + B ∧ A + B ≤ A * i % (A + B) + A
    --> ⊢ 0 ≤ f (G^[(A * i % (A + B) + A - (A + B)) % (A + B)] z) ↔ 0 ≤ f (G^[A * i % (A + B) + A] z)
    rw [Nat.mod_eq_of_lt (by omega), ← k (by omega) b, Nat.sub_add_eq, Nat.sub_add_cancel (by omega), k lt.le a, Nat.add_sub_cancel]
def stay (G : R2 → R2) (Q : Set R2) (m : ℕ) := {z | ∀ t ≤ m, G^[t] z ∈ Q}
theorem stay_compact (g : Continuous G) (q : IsCompact Q) (m) : IsCompact (stay G Q m) := by
  refine q.of_isClosed_subset ?_ fun z h => h 0 (by simp)
  --> ⊢ IsClosed (stay G Q m)
  simp only [stay, Set.setOf_forall]; /-> ⊢ IsClosed (⋂ i, ⋂ (_ : i ≤ m), {x | G^[i] x ∈ Q}) -/ exact isClosed_biInter fun t _ => q.isClosed.preimage (g.iterate t)
theorem no_drift (g : Continuous G) (q : IsCompact Q) (h : ∀ m, Circ G Q m) {L : R2 → ℝ} (c : ContinuousOn L (stay G Q m)) :
    ∃ z ∈ stay G Q m, G z ∈ stay G Q m ∧ L (G z) = L z := by
  by_contra! n
  --> n : ∀ z ∈ stay G Q m, G z ∈ stay G Q m → L (G z) ≠ L z  ⊢ False
  have k := stay_compact g q m
  --> k : IsCompact (stay G Q m)
  let S := stay G Q m ∩ G ⁻¹' stay G Q m
  have d : ContinuousOn (fun z => L (G z) - L z) S := (c.comp g.continuousOn fun _ h => h.2).sub (c.mono fun _ h => h.1)
  replace n (z) (h : z ∈ S) := sub_ne_zero.2 (n z h.1 h.2)
  --> n : ∀ z ∈ S, L (G z) - L z ≠ 0
  obtain ⟨ε, p, e⟩ := (k.inter_right (k.isClosed.preimage g)).exists_forall_le' d.abs fun z h => abs_pos.2 (n z h)
  --> ε : ℝ;  p : 0 < ε;  e : ∀ b ∈ stay G Q m ∩ G ⁻¹' stay G Q m, ε ≤ |L (G b) - L b|
  obtain ⟨B, b⟩ := k.exists_bound_of_continuousOn c
  --> B : ℝ;  b : ∀ x ∈ stay G Q m, ‖L x‖ ≤ B
  obtain ⟨N, hN⟩ := exists_lt_nsmul p (B + B)
  --> N : ℕ;  hN : B + B < N • ε
  obtain ⟨z, s⟩ := (h (N + m + 1)).sign (S := S) g (fun z h => ⟨fun t _ => h t (by omega), fun t _ => h (t + 1) (by omega)⟩) d n
  --> z : R2;  s : ∀ t ≤ N + m, G^[t] z ∈ S ∧ (0 ≤ L (G (G^[t] z)) - L (G^[t] z) ↔ 0 ≤ L (G z) - L z)
  have (t : ℕ) (ht : t ≤ N) : t • ε ≤ if 0 ≤ L (G z) - L z then L (G^[t] z) - L z else L z - L (G^[t] z) := by
    induction t with
    --> ht : 0 ≤ N  ⊢ 0 • ε ≤ if 0 ≤ L (G z) - L z then L (G^[0] z) - L z else L z - L (G^[0] z)
    | zero => simp
    --> ih : t ≤ N → t • ε ≤ if 0 ≤ L (G z) - L z then L (G^[t] z) - L z else L z - L (G^[t] z)
    --> ht : t + 1 ≤ N
    --> ⊢ (t + 1) • ε ≤ if 0 ≤ L (G z) - L z then L (G^[t + 1] z) - L z else L z - L (G^[t + 1] z)
    | succ t ih => have ⟨a, b⟩ := s t (by omega); have c := e _ a; have d := ih (by omega); rw [iterate_succ_apply', succ_nsmul]; clear * - b c d; /-> b : 0 ≤ L (G (G^[t] z)) - L (G^[t] z) ↔ 0 ≤ L (G z) - L z;  c : ε ≤ |L (G (G^[t] z)) - L (G^[t] z)|;  d : t • ε ≤ if 0 ≤ L (G z) - L z then L (G^[t] z) - L z else L z - L (G^[t] z)  ⊢ t • ε + ε ≤ if 0 ≤ L (G z) - L z then L (G (G^[t] z)) - L z else L z - L (G (G^[t] z)) -/ grind
  have u := abs_le.1 (b _ (s N (by simp)).1.1 -! b z (s 0 (by simp)).1.1); have v := this N le_rfl
  --> u : -(B + B) ≤ L (G^[N] z) - L z ∧ L (G^[N] z) - L z ≤ B + B
  --> v : N • ε ≤ if 0 ≤ L (G z) - L z then L (G^[N] z) - L z else L z - L (G^[N] z)
  split_ifs at v <;> linarith
theorem no_retract (g : Continuous G) (q : IsCompact Q) (h : ∀ m, Circ G Q m) {c p : R2} {r : R2 → R2} (cr : Continuous r) (e : ∀ z ∈ stay G Q m, r z = z)
    (t : ∀ z ∈ Q, z ∉ segment ℝ c p ∧ ∀ t : ℝ, 0 < t → G z - c ≠ t • (z - c)) : ∃ z, r z = p := by
  by_contra! n
  --> n : ∀ (z : R2), r z ≠ p  ⊢ False
  let f := equivRealProdCLM.symm
  let H (p) := ∃ L : R2 → ℂ, ContinuousOn L (stay G Q m) ∧ ∀ z ∈ stay G Q m, exp (L z) = f z - f p
  have mv {a b} (l : ∀ z ∈ stay G Q m, ‖f a - f b‖ < ‖f z - f a‖) : H a → H b := by
    rintro ⟨L, c, e⟩
    --> t : ∀ z ∈ Q, z ∉ segment ℝ c✝ p ∧ ∀ (t : ℝ), 0 < t → G z - c✝ ≠ t • (z - c✝);  L : R2 → ℂ
    --> c : ContinuousOn L (stay G Q m);  e : ∀ z ∈ stay G Q m, cexp (L z) = f z - f a
    have p (z hz) := (norm_nonneg _).trans_lt (l z hz)
    --> t : ∀ z ∈ Q, z ∉ segment ℝ c✝ p✝ ∧ ∀ (t : ℝ), 0 < t → G z - c✝ ≠ t • (z - c✝)
    --> n : ∀ (z : R2), r z ≠ p✝;  p : ∀ z ∈ stay G Q m, 0 < ‖f z - f a‖
    have n (z hz) := norm_pos_iff.1 (p z hz)
    --> n : ∀ z ∈ stay G Q m, f z - f a ≠ 0
    have s (z hz) := @mem_slitPlane_of_norm_lt_one ((f a - f b) / (f z - f a)) (by simpa [div_lt_one (p z hz)] using l z hz)
    --> s : ∀ z ∈ stay G Q m, 1 + (f a - f b) / (f z - f a) ∈ slitPlane
    refine ⟨_, c.fun_add (.clog (by fun_prop (disch := exact n)) s), fun z hz => ?_⟩
    --> z : R2;  hz : z ∈ stay G Q m  ⊢ cexp (L z + log (1 + (f a - f b) / (f z - f a))) = f z - f b
    rw [exp_add, e z hz, exp_log (slitPlane_ne_zero (s z hz))]; /-> ⊢ (f z - f a) * (1 + (f a - f b) / (f z - f a)) = f z - f b -/ field [n z hz]
  have : H c := by
    refine (convex_segment c p).isPreconnected.induction₂' (H · → H ·) (fun a ha => nhdsWithin_le_nhds ?_) (fun _ _ _ _ _ _ a b => b ∘ a) (right_mem_segment ..) (left_mem_segment ..) ?_
    --> a : R2;  ha : a ∈ segment ℝ c p  ⊢ {x | (fun y => (H a → H y) ∧ (H y → H a)) x} ∈ nhds a
    · refine ((stay_compact g q m).eventually_forall_of_forall_eventually (P := fun b z => ‖f a - f b‖ < ‖f z - f a‖ ∧ ‖f b - f a‖ < ‖f z - f b‖) fun z hz => ?_).mono
        fun b h => ⟨mv (h · · |>.1), mv (h · · |>.2)⟩
      --> z : R2;  hz : z ∈ stay G Q m
      --> ⊢ ∀ᶠ (z : (ℝ × ℝ) × R2) in nhds (a, z), ‖f a - f z.1‖ < ‖f z.2 - f a‖ ∧ ‖f z.1 - f a‖ < ‖f z.2 - f z.1‖
      apply Filter.Eventually.and <;> refine ContinuousAt.eventually_lt (by fun_prop) (by fun_prop) ?_ <;> simp [sub_eq_zero] <;> rintro rfl <;> exact (t _ (hz 0 (by simp))).1 ha
    --> ⊢ H p
    obtain ⟨L, c, l⟩ := exists_continuousOn_eqOn_exp_comp (g := fun z => f (r z) - f p) (have := convex_univ.contractibleSpace ⟨p, trivial⟩; SimplyConnectedSpace.ofContractible _)
      isOpen_univ (by fun_prop) (by simp [sub_eq_zero, n])
    --> t : ∀ z ∈ Q, z ∉ segment ℝ c✝ p ∧ ∀ (t : ℝ), 0 < t → G z - c✝ ≠ t • (z - c✝);  L : R2 → ℂ
    --> c : ContinuousOn L Set.univ;  l : Set.EqOn (cexp ∘ L) (fun z => f (r z) - f p) Set.univ
    exact ⟨L, c.mono (by simp), fun z hz => by simpa [e z hz] using @l z trivial⟩
  obtain ⟨L, k, l⟩ := this
  --> L : R2 → ℂ;  k : ContinuousOn L (stay G Q m);  l : ∀ z ∈ stay G Q m, cexp (L z) = f z - f c
  obtain ⟨z, a, b, e⟩ := no_drift g q h (continuous_im.comp_continuousOn k)
  --> z : R2;  a : z ∈ stay G Q m;  b : G z ∈ stay G Q m;  e : (im ∘ L) (G z) = (im ∘ L) z
  refine (t z (a 0 (by simp))).2 _ (Real.exp_pos (L (G z) - L z).re) (f.injective ?_)
  --> ⊢ f (G z - c) = f (Real.exp (L (G z) - L z).re • (z - c))
  rw [map_smul, map_sub, map_sub, ← l _ a, ← l _ b, real_smul, ofReal_exp, ← exp_add]
  --> ⊢ cexp (L (G z)) = cexp (↑(L (G z) - L z).re + L z)
  exact congrArg _ (Complex.ext (by simp) (by simpa using e))
theorem trapped (g : Continuous G) (q : IsCompact Q) (h : ∀ m, Circ G Q m) {c p : R2} {u d : R2 → R2} {P} (hP : 0 < P) (cu : Continuous u) (cd : Continuous d)
    (du : ∀ z, d (u z) = z) (ud : ∀ z, u (d z) = z) (s : Semiconj u G hen^[P]) (t : ∀ z ∈ Q, z ∉ segment ℝ c p ∧ ∀ t : ℝ, 0 < t → G z - c ≠ t • (z - c)) : u p ∈ Kset := by
  obtain ⟨B, B1, b⟩ := (q.image cu.snd).bddAbove.exists_ge 1
  --> B : ℝ;  B1 : 1 ≤ B;  b : ∀ y ∈ (fun x => (u x).2) '' Q, y ≤ B
  refine Kset_of B fun n => not_lt.1 fun l => ?_
  --> n : ℕ;  l : max (hen^[n] (u p)).1 B < (hen^[n] (u p)).2  ⊢ False
  rw [max_lt_iff] at l
  --> l : (hen^[n] (u p)).1 < (hen^[n] (u p)).2 ∧ B < (hen^[n] (u p)).2
  obtain ⟨P, rfl⟩ := Nat.exists_eq_add_one.2 hP
  --> hP : 0 < P + 1;  s : Semiconj u G hen^[P + 1]
  let r (z : R2) := (z.1, min z.2 (max z.1 B))
  obtain ⟨z, e⟩ := no_retract g q h (m := n) (r := fun z => d (neh^[(P + 1) * n] (r (hen^[(P + 1) * n] (u z))))) (by fun_prop) (fun z hz => by
    --> z : R2;  hz : z ∈ stay G Q n  ⊢ d (neh^[(P + 1) * n] (r (hen^[(P + 1) * n] (u z)))) = z
    have := b _ ⟨_, hz n le_rfl, rfl⟩
    --> this : (fun x => (u x).2) (G^[n] z) ≤ B
    simp only [s.iterate_right n z, ← iterate_mul] at this
    --> this : (hen^[(P + 1) * n] (u z)).2 ≤ B
    simp [r, this, neh_hen.iterate _ _, du]) t
  --> z : R2;  e : d (neh^[(P + 1) * n] (r (hen^[(P + 1) * n] (u z)))) = p
  have := cone (B1.trans l.2.le) l.1.le (P * n)
  --> this : (hen^[P * n] (hen^[n] (u p))).1 + ((hen^[n] (u p)).2 - (hen^[n] (u p)).1) ≤ (hen^[P * n] (hen^[n] (u p))).2 ∧ (hen^[n] (u p)).2 + ↑(P * n) / 5 ≤ (hen^[P * n] (hen^[n] (u p))).2
  have k : (hen^[P * n] (hen^[n] (u p))).2 ≤ max (hen^[P * n] (hen^[n] (u p))).1 B := by
    rw [← iterate_add_apply, ← Nat.succ_mul, ← e, ud, hen_neh.iterate]; /-> ⊢ (r (hen^[(P + 1) * n] (u z))).2 ≤ max (r (hen^[(P + 1) * n] (u z))).1 B -/ exact min_le_right ..
  rcases le_max_iff.1 k with _ | _ <;> linarith [(P * n).cast_nonneg (α := ℝ)]

end M
end
end

section -- C.Star


/-! Star-shaped polygons. -/
noncomputable section
namespace M
open MeasureTheory
variable {n i j k : ℕ} {z y : R2} {S : Star} {A B : Box}
def cr (n i : ℕ) (z : R2) := dirX n i * z.2 - dirY n i * z.1
def Sec (n i z) := 0 ≤ cr n i z ∧ cr n (i + 1) z < 0
def side (n q : ℕ) (t : ℝ) : ℝ := if q % 4 = 0 then n else if q % 4 = 1 then n - 2 * t else if q % 4 = 2 then -n else 2 * t - n
theorem dir_eq (h : 0 < n) (i) : ∃ q < 4, ∃ k < n, i % (4 * n) = k + n * q ∧ dirX n i = side n q k ∧ dirY n i = side n (q + 3) k ∧
    dirX n (i + 1) = side n q (k + 1) ∧ dirY n (i + 1) = side n (q + 3) (k + 1) := by
  have e (q) {k} (c : k < n) : dirX n (k + n * q) = side n q k := by simp [dirX, side, Nat.add_mul_div_left _ _ h, Nat.div_eq_of_lt c, Nat.mod_eq_of_lt c]
  have f (i) : dirX n (i + 1) = side n (i / n) ((i % n : ℕ) + 1) := by
    have := Nat.mod_add_div i n
    --> this : i % n + n * (i / n) = i
    rcases (Nat.add_one_le_of_lt (Nat.mod_lt i h)).lt_or_eq with c | c
    --> c : i % n + 1 < n
    · rw [← Nat.cast_add_one, ← e _ c]; congr 1; /-> ⊢ i + 1 = i % n + 1 + n * (i / n) -/ omega
    --> c : i % n + 1 = n
    rw [show i + 1 = 0 + n * (i / n + 1) by linarith, e _ h, ← Nat.cast_add_one, c]
    --> ⊢ side n (i / n + 1) ↑0 = side n (i / n) ↑n
    generalize i / n = q; unfold side; /-> q : ℕ  ⊢ (if (q + 1) % 4 = 0 then ↑n else if (q + 1) % 4 = 1 then ↑n - 2 * ↑0 else if (q + 1) % 4 = 2 then -↑n else 2 * ↑0 - ↑n) = if q % 4 = 0 then ↑n else if q % 4 = 1 then ↑n - 2 * ↑n else if q % 4 = 2 then -↑n else 2 * ↑n - ↑n -/ split_ifs <;> first | omega | (push_cast; ring1) | rfl
  refine ⟨i / n % 4, by omega, _, Nat.mod_lt i h, by rw [mul_comm, Nat.mod_mul], ?_⟩
  --> ⊢ dirX n i = side n (i / n % 4) ↑(i % n) ∧ dirY n i = side n (i / n % 4 + 3) ↑(i % n) ∧ dirX n (i + 1) = side n (i / n % 4) (↑(i % n) + 1) ∧ dirY n (i + 1) = side n (i / n % 4 + 3) (↑(i % n) + 1)
  simp only [dirY, add_right_comm i 1, f]; /-> ⊢ … ∧ dirX n (i + 3 * n) = side n (i / n % 4 + 3) ↑(i % n) ∧ side n (i / n) (↑(i % n) + 1) = side n (i / n % 4) (↑(i % n) + 1) ∧ side n ((i + 3 * n) / n) (↑((i + 3 * n) % n) + 1) = … -/ simp [side, dirX, Nat.add_mul_div_right _ _ h]
theorem dir_det (h : 0 < n) (i) : dirX n i * dirY n (i + 1) - dirY n i * dirX n (i + 1) = 2 * n := by
  obtain ⟨q, _, k, -, e⟩ := dir_eq h i
  --> q : ℕ;  left✝ : q < 4;  k : ℕ
  --> e : i % (4 * n) = k + n * q ∧ dirX n i = side n q ↑k ∧ dirY n i = side n (q + 3) ↑k ∧ dirX n (i + 1) = side n q (↑k + 1) ∧ dirY n (i + 1) = side n (q + 3) (↑k + 1)
  simp only [e]; /-> ⊢ side n q ↑k * side n (q + 3) (↑k + 1) - side n (q + 3) ↑k * side n q (↑k + 1) = 2 * ↑n -/ interval_cases q <;> simp [side] <;> ring
theorem dir_le (h : 0 < n) (i) : |dirX n i| ≤ n := by
  obtain ⟨q, _, k, c, e⟩ := dir_eq h i
  --> q : ℕ;  left✝ : q < 4;  k : ℕ;  c : k < n
  --> e : i % (4 * n) = k + n * q ∧ dirX n i = side n q ↑k ∧ dirY n i = side n (q + 3) ↑k ∧ dirX n (i + 1) = side n q (↑k + 1) ∧ dirY n (i + 1) = side n (q + 3) (↑k + 1)
  rify at c; simp only [e, side, abs_le]; /-> c : ↑k < ↑n  ⊢ (-↑n ≤ if q % 4 = 0 then ↑n else if q % 4 = 1 then ↑n - 2 * ↑k else if q % 4 = 2 then -↑n else 2 * ↑k - ↑n) ∧ (if q % 4 = 0 then ↑n else if q % 4 = 1 then ↑n - 2 * ↑k else if q % 4 = 2 then -↑n else 2 * ↑k - ↑n) ≤ ↑n -/ split_ifs <;> constructor <;> linarith [k.cast_nonneg (α := ℝ)]
theorem dir_mod (h : i ≡ j [MOD 4 * n]) : dirX n i = dirX n j := by
  simp only [dirX, ← Nat.mod_mul_left_div_self, show _ = _ from h, show _ = _ from h.of_mul_left]
theorem Sec.uniq (a : Sec n i z) (b : Sec n j z) (h : 0 < n) : i ≡ j [MOD 4 * n] := by
  let u (q : ℕ) := [z.1, z.2, -z.1, -z.2, z.1].getD q 0
  have e {i} (a : Sec n i z) : ∃ q < 4, i % (4 * n) = ⌊n * (u q + u (q + 1)) / (2 * u q)⌋₊ + n * q ∧ -u q ≤ u (q + 1) ∧ u (q + 1) < u q := by
    obtain ⟨q, hq, k, c, e⟩ := dir_eq h i
    --> q : ℕ;  hq : q < 4;  k : ℕ;  c : k < n
    --> e : i % (4 * n) = k + n * q ∧ dirX n i = side n q ↑k ∧ dirY n i = side n (q + 3) ↑k ∧ dirX n (i + 1) = side n q (↑k + 1) ∧ dirY n (i + 1) = side n (q + 3) (↑k + 1)
    simp only [Sec, cr, e] at a ⊢
    --> a : 0 ≤ side n q ↑k * z.2 - side n (q + 3) ↑k * z.1 ∧ side n q (↑k + 1) * z.2 - side n (q + 3) (↑k + 1) * z.1 < 0
    --> ⊢ ∃ q_1 < 4, k + n * q = ⌊↑n * (u q_1 + u (q_1 + 1)) / (2 * u q_1)⌋₊ + n * q_1 ∧ -u q_1 ≤ u (q_1 + 1) ∧ u (q_1 + 1) < u q_1
    clear e
    have ⟨a, b⟩ : k * (2 * u q) ≤ n * (u q + u (q + 1)) ∧ n * (u q + u (q + 1)) < (k + 1) * (2 * u q) := by
      interval_cases q <;> simp [side, u] at a ⊢ <;> constructor <;> linarith
    have p : 0 < 2 * u q := by linarith
    refine ⟨q, hq, by rw [Nat.floor_eq_on_Ico k _ ⟨(le_div_iff₀ p).2 a, (div_lt_iff₀ p).2 b⟩], ?_⟩
    --> ⊢ -u q ≤ u (q + 1) ∧ u (q + 1) < u q
    grw [show (k + 1 : ℝ) ≤ n from mod_cast c] at b; grw [← k.zero_le, Nat.cast_zero] at a
    --> a : 0 * (2 * u q) ≤ ↑n * (u q + u (q + 1));  b : ↑n * (u q + u (q + 1)) < ↑n * (2 * u q)
    rify at h; clear * - a b h; /-> h : 0 < ↑n -/ constructor <;> nlinarith
  obtain ⟨p, _, c, a⟩ := e a; obtain ⟨q, _, d, b⟩ := e b
  --> p : ℕ;  left✝¹ : p < 4;  c : i % (4 * n) = ⌊↑n * (u p + u (p + 1)) / (2 * u p)⌋₊ + n * p
  --> a : -u p ≤ u (p + 1) ∧ u (p + 1) < u p;  q : ℕ;  left✝ : q < 4
  --> d : j % (4 * n) = ⌊↑n * (u q + u (q + 1)) / (2 * u q)⌋₊ + n * q
  --> b : -u q ≤ u (q + 1) ∧ u (q + 1) < u q
  rw [Nat.ModEq, c, d]; clear c d e
  --> ⊢ ⌊↑n * (u p + u (p + 1)) / (2 * u p)⌋₊ + n * p = ⌊↑n * (u q + u (q + 1)) / (2 * u q)⌋₊ + n * q
  interval_cases p <;> interval_cases q <;> first | with_reducible rfl | (simp [u] at a b; linarith)
def Box.Has (B : Box) (z : R2) := ∀ a b, B.low a b ≤ a * z.1 + b * z.2
theorem Box.Has.sec (h : B.Has z) (r : inRange n B) : ∃ k < B.m, Sec n (B.i + k) z := by
  by_contra c
  --> c : ¬∃ k < B.m, Sec n (B.i + k) z  ⊢ False
  suffices ∀ k ≤ B.m, 0 ≤ cr n (B.i + k) z by have := this _ le_rfl; unfold cr at this; /-> this✝ : ∀ k ≤ B.m, 0 ≤ cr n (B.i + k) z;  this : 0 ≤ dirX n (B.i + B.m) * z.2 - dirY n (B.i + B.m) * z.1 -/ linarith [r.2.trans_le (h ..)]
  intro k hk
  --> k : ℕ;  hk : k ≤ B.m
  induction k with
  --> hk : 0 ≤ B.m  ⊢ 0 ≤ cr n (B.i + 0) z
  | zero => rw [cr, add_zero]; /-> ⊢ 0 ≤ dirX n B.i * z.2 - dirY n B.i * z.1 -/ linarith [r.1.trans_le (h ..)]
  --> ih : k ≤ B.m → 0 ≤ cr n (B.i + k) z;  hk : k + 1 ≤ B.m  ⊢ 0 ≤ cr n (B.i + (k + 1)) z
  | succ k ih => exact not_lt.1 fun d => c ⟨k, hk, ih (by omega), d⟩
theorem Box.Has.apart (a : A.Has z) (b : B.Has y) (p : inRange n A) (q : inRange n B) (h : 0 < n) (r : apart n A B ∨ apart n B A) (t : ℝ) (ht : 0 < t) : y ≠ t • z := by
  rintro rfl
  --> b : B.Has (t • z)  ⊢ False
  obtain ⟨i, _, a⟩ := a.sec p; obtain ⟨j, _, b⟩ := b.sec q
  --> i : ℕ;  left✝¹ : i < A.m;  a : Sec n (A.i + i) z;  j : ℕ;  left✝ : j < B.m
  --> b : Sec n (B.i + j) (t • z)
  have e (i) : cr n i (t • z) = t * cr n i z := by simp [cr]; /-> ⊢ dirX n i * (t * z.2) - dirY n i * (t * z.1) = t * (dirX n i * z.2 - dirY n i * z.1) -/ ring
  have := b.uniq ⟨e _ ▸ mul_nonneg ht.le a.1, e _ ▸ mul_neg_of_pos_of_neg ht a.2⟩ h
  --> this : B.i + j ≡ A.i + i [MOD 4 * n]
  have x := this.add_le_of_lt; have y := this.symm.add_le_of_lt
  --> x : B.i + j < A.i + i → B.i + j + 4 * n ≤ A.i + i;  y : A.i + i < B.i + j → A.i + i + 4 * n ≤ B.i + j
  unfold M.apart at r; /-> r : A.i + A.m ≤ B.i ∧ B.i + B.m ≤ A.i + 4 * n ∨ B.i + B.m ≤ A.i ∧ A.i + A.m ≤ B.i + 4 * n -/ omega

def triangle : Set R2 := {z | 0 < z.1 ∧ 0 < z.2 ∧ z.1 + z.2 < 1}
theorem triangle_vol : volume.real triangle = 1 / 2 := by
  rw [show triangle = regionBetween 0 (1 - ·) (.Ioc 0 1) by ext; simp [triangle, regionBetween]; grind, Measure.real, Measure.volume_eq_prod,
    volume_regionBetween_eq_integral (Continuous.integrableOn_Ioc (by fun_prop)) (Continuous.integrableOn_Ioc (by fun_prop)) measurableSet_Ioc (by simp),
    ← intervalIntegral.integral_of_le (by simp)]
  --> ⊢ (ENNReal.ofReal (∫ (x : ℝ) in 0..1, ((fun x => 1 - x) - 0) x)).toReal = 1 / 2
  norm_num [intervalIntegral.integral_comp_sub_left fun x => x]
namespace Star
structure Ok (S : Star) : Prop where
  n : 0 < S.n
  unit : 0 < S.unit
  r : ∀ i, 0 < radius S i
def vx (S : Star) (i : ℕ) : R2 := (S.unit * radius S i) • (dirX S.n i, dirY S.n i)
def lin (S : Star) (i : ℕ) := Matrix.toLin (.finTwoProd ℝ) (.finTwoProd ℝ) !![(S.vx i).1, (S.vx (i + 1)).1; (S.vx i).2, (S.vx (i + 1)).2]
def fan (S : Star) := ⋃ i ∈ Finset.range (4 * S.n), S.lin i '' triangle
variable (h : S.Ok)
include h
theorem Ok.cr_lin : cr S.n i (S.lin i z) = 2 * S.n * (S.unit * radius S (i + 1) * z.2) ∧ cr S.n (i + 1) (S.lin i z) = -(2 * S.n * (S.unit * radius S i * z.1)) := by
  rw [← dir_det h.n i]; simp [lin, cr, vx]; constructor <;> ring
theorem Ok.sec (m : z ∈ S.lin i '' triangle) : Sec S.n i z := by
  obtain ⟨z, ⟨a, b, -⟩, rfl⟩ := m
  --> z : ℝ × ℝ;  a : 0 < z.1;  b : 0 < z.2  ⊢ Sec S.n i ((S.lin i) z)
  simp [Sec, h.cr_lin, h.n, h.unit, h.r, a, b.le]
theorem Ok.tri (i) : MeasurableSet (S.lin i '' triangle) :=
  (measurableSet_setOf.2 (by fun_prop)).image_of_continuousOn_injOn (S.lin i).continuous_of_finiteDimensional.continuousOn fun a _ b _ e => by
    --> ⊢ a = b
    simpa [h.cr_lin, h.n.ne', h.unit.ne', (h.r _).ne', Prod.ext_iff] using congr((cr S.n (i + 1) $e, cr S.n i $e))
theorem Ok.meas : MeasurableSet S.fan := Finset.measurableSet_biUnion _ fun i _ => h.tri i
theorem Ok.vol : volume.real S.fan = starArea S := by
  have e (i) := volume.addHaar_image_linearMap (S.lin i) triangle
  --> e : ∀ (i : ℕ), volume (⇑(S.lin i) '' triangle) = ENNReal.ofReal |LinearMap.det (S.lin i)| * volume triangle
  rw [fan, measureReal_biUnion_finset (fun i a j b c => Set.disjoint_left.2 fun z p q => c (((h.sec p).uniq (h.sec q) h.n).eq_of_lt_of_lt (by simpa using a) (by simpa using b)))
    (fun i _ => h.tri i) fun i _ => e i ▸ ENNReal.mul_ne_top (by simp) fun c => by simpa [Measure.real, c] using triangle_vol]
  --> ⊢ ∑ p ∈ Finset.range (4 * S.n), volume.real (⇑(S.lin p) '' triangle) = starArea S
  simp only [starArea, Finset.sum_mul]; congr! with i
  --> i : ℕ;  a✝ : i ∈ Finset.range (4 * S.n)
  --> ⊢ volume.real (⇑(S.lin i) '' triangle) = radius S i * radius S (i + 1) * ↑S.n * S.unit ^ 2
  have := h.r i; have := h.r (i + 1)
  --> this✝ : 0 < radius S i;  this : 0 < radius S (i + 1)
  rw [Measure.real, e, show (S.lin i).det = radius S i * radius S (i + 1) * S.unit ^ 2 * (2 * S.n) by rw [← dir_det h.n i]; simp [lin, vx]; /-> ⊢ S.unit * radius S i * dirX S.n i * (S.unit * radius S (i + 1) * dirY S.n (i + 1)) - S.unit * radius S (i + 1) * dirX S.n (i + 1) * (S.unit * radius S i * dirY S.n i) = … * (dirX S.n i * dirY S.n (i + 1) - dirY S.n i * dirX S.n (i + 1)) -/ ring,
    abs_of_nonneg (by positivity), ENNReal.toReal_ofReal_mul _ _ (by positivity), ← Measure.real, triangle_vol]; /-> ⊢ radius S i * radius S (i + 1) * S.unit ^ 2 * (2 * ↑S.n) * (1 / 2) = … -/ ring
theorem Ok.bound {a b c : ℝ} (m : z ∈ S.fan) (p : 0 < c) (l : ∀ i, Sec S.n i z → ∀ k < 2, S.unit * radius S (i + k) * (a * dirX S.n (i + k) + b * dirY S.n (i + k)) < c) : a * z.1 + b * z.2 < c := by
  obtain ⟨i, -, m⟩ := Set.mem_iUnion₂.1 m
  --> i : ℕ;  m : z ∈ ⇑(S.lin i) '' triangle
  replace l := l i (h.sec m)
  --> l : ∀ k < 2, S.unit * radius S (i + k) * (a * dirX S.n (i + k) + b * dirY S.n (i + k)) < c
  obtain ⟨z, ⟨x, y, s⟩, rfl⟩ := m
  --> z : ℝ × ℝ;  x : 0 < z.1;  y : 0 < z.2;  s : z.1 + z.2 < 1;  m : (S.lin i) z ∈ S.fan
  --> ⊢ a * ((S.lin i) z).1 + b * ((S.lin i) z).2 < c
  simp [lin, vx, Nat.forall_lt_succ_right, -Order.lt_two_iff] at l ⊢
  --> l : S.unit * radius S i * (a * dirX S.n i + b * dirY S.n i) < c ∧ S.unit * radius S (i + 1) * (a * dirX S.n (i + 1) + b * dirY S.n (i + 1)) < c
  --> ⊢ a * (S.unit * radius S i * dirX S.n i * z.1 + S.unit * radius S (i + 1) * dirX S.n (i + 1) * z.2) + b * (S.unit * radius S i * dirY S.n i * z.1 + S.unit * radius S (i + 1) * dirY S.n (i + 1) * z.2) < c
  linear_combination z.1 * l.1 + z.2 * l.2 + c * s
theorem Ok.clear (c : clear S B = 1) (b : B.Has z) : z ∉ S.fan ∧ inRange S.n B := by
  obtain ⟨⟨p, r⟩, c⟩ := ite_one.1 c
  --> c : (1 - ∑ k ∈ Finset.range (B.m + 1), if S.unit * radius S (B.i + k) * (B.a * dirX S.n (B.i + k) + B.b * dirY S.n (B.i + k)) < B.low B.a B.b then 0 else 1) = 1
  --> p : 0 < B.low B.a B.b;  r : inRange S.n B
  rw [show ∀ n, 1 - n = 1 ↔ n = 0 by omega, Finset.sum_eq_zero_iff] at c
  --> c : ∀ i ∈ Finset.range (B.m + 1), (if S.unit * radius S (B.i + i) * (B.a * dirX S.n (B.i + i) + B.b * dirY S.n (B.i + i)) < B.low B.a B.b then 0 else 1) = 0
  obtain ⟨j, _, s⟩ := b.sec r
  --> j : ℕ;  left✝ : j < B.m;  s : Sec S.n (B.i + j) z
  refine ⟨fun m => (b B.a B.b).not_gt (h.bound m p fun i t k _ => ?_), r⟩
  --> m : z ∈ S.fan;  i : ℕ;  t : Sec S.n i z;  k : ℕ;  x✝ : k < 2
  --> ⊢ S.unit * radius S (i + k) * (B.a * dirX S.n (i + k) + B.b * dirY S.n (i + k)) < B.low B.a B.b
  have e := (t.uniq s h.n).add_right k
  --> e : i + k ≡ B.i + j + k [MOD 4 * S.n]
  rw [dirY, dir_mod e, dir_mod (e.add_right _), radius, e, add_assoc]
  --> ⊢ S.unit * ↑(S.r ((B.i + (j + k)) % (4 * S.n))) * (B.a * dirX S.n (B.i + (j + k)) + B.b * dirX S.n (B.i + (j + k) + 3 * S.n)) < B.low B.a B.b
  by_contra n; /-> n : ¬S.unit * ↑(S.r ((B.i + (j + k)) % (4 * S.n))) * (B.a * dirX S.n (B.i + (j + k)) + B.b * dirX S.n (B.i + (j + k) + 3 * S.n)) < B.low B.a B.b  ⊢ False -/ exact one_ne_zero ((if_neg n).symm.trans (c (j + k) (by simp; /-> ⊢ j + k ≤ B.m -/ omega)))
theorem Ok.norm {c : ℝ} (m : z ∈ S.fan) (p : 0 < c) (l : ∀ i, S.unit * radius S i * S.n < c) : ‖z‖ < c := by
  have k (a b : ℝ) (e : |a| + |b| = 1) := h.bound (a := a) (b := b) m p fun i _ k _ => by
    --> a b : ℝ;  e : |a| + |b| = 1;  i : ℕ;  x✝¹ : Sec S.n i z;  k : ℕ;  x✝ : k < 2
    --> ⊢ S.unit * radius S (i + k) * (a * dirX S.n (i + k) + b * dirY S.n (i + k)) < c
    have := h.unit; have := h.r (i + k)
    --> this✝ : 0 < S.unit;  this : 0 < radius S (i + k)
    grw [le_abs_self (a * _), le_abs_self (b * _), abs_mul, abs_mul, dirY, dir_le h.n, dir_le h.n, ← add_mul, e, one_mul]; /-> ⊢ S.unit * radius S (i + k) * ↑S.n < c -/ exact l _
  --> k : ∀ (a b : ℝ), |a| + |b| = 1 → a * z.1 + b * z.2 < c
  simp only [Prod.norm_def, max_lt_iff, Real.norm_eq_abs, abs_lt]
  --> ⊢ (-c < z.1 ∧ z.1 < c) ∧ -c < z.2 ∧ z.2 < c
  and_intros <;> linarith [k 1 0 (by simp), k (-1) 0 (by simp), k 0 1 (by simp), k 0 (-1) (by simp)]
omit h in theorem smul_mem {t : ℝ} (m : z ∈ S.fan) (p : 0 < t) (q : t ≤ 1) : t • z ∈ S.fan := by
  obtain ⟨i, hi, z, ⟨x, y, s⟩, rfl⟩ := Set.mem_iUnion₂.1 m
  --> i : ℕ;  hi : i ∈ Finset.range (4 * S.n);  z : ℝ × ℝ;  x : 0 < z.1;  y : 0 < z.2;  s : z.1 + z.2 < 1
  --> m : (S.lin i) z ∈ S.fan  ⊢ t • (S.lin i) z ∈ S.fan
  exact Set.mem_biUnion hi ⟨t • z, ⟨mul_pos p x, mul_pos p y, by simp; nlinarith⟩, map_smul ..⟩

end Star
end M
end
end

section -- L.Cert




/-! What the checks of one island prove. -/
noncomputable section
namespace M
open Finset Function
variable {R : Run} {S : Star} {N U V : Node} {k m b c n : ℕ} {z u : R2} {Q : Set R2}
def Star.pos (S : Star) (u : R2) : R2 := (2 ^ 53 * (u.1 + 1) - S.cx, 2 ^ 53 * (u.2 + 1) - S.cy)
def Star.unpos (S : Star) (u : R2) : R2 := ((u.1 + S.cx) / 2 ^ 53 - 1, (u.2 + S.cy) / 2 ^ 53 - 1)
@[simp] theorem pos_unpos : S.pos (S.unpos u) = u := by ext <;> simp only [Star.pos, Star.unpos] <;> ring
@[simp] theorem unpos_pos : S.unpos (S.pos u) = u := by ext <;> simp only [Star.pos, Star.unpos] <;> ring
def Turns (S : Star) (u v : R2) := S.pos u ∉ S.fan ∧ S.pos u ≠ 0 ∧ ∀ t : ℝ, 0 < t → S.pos v ≠ t • S.pos u
theorem coef_near (R k m) : |2 ^ 53 * cf R.mem (R.v.poly k) m - coef R k m| ≤ 1 := by
  have h := (@digs_zdig R.mem (R.v.poly k) m).real
  --> h : ∀ (s : ℕ), 0 ≤ ↑(zdig R.mem (R.v.poly k) m s) ∧ ↑(zdig R.mem (R.v.poly k) m s) + 1 ≤ 2 ^ 54
  rw [abs_le, cf, num, coef]; /-> ⊢ -1 ≤ 2 ^ 53 * (↑(zdig R.mem (R.v.poly k) m 0) / 2 ^ 53 + ↑(zdig R.mem (R.v.poly k) m 1) / 2 ^ 107 + (↑(zdig R.mem (R.v.poly k) m 2) + 1) / 2 ^ 161 - 1) - (↑(zdig R.mem (R.v.poly k) m 0) - ↑(2 ^ 53)) ∧ 2 ^ 53 * (↑(zdig R.mem (R.v.poly k) m 0) / 2 ^ 53 + ↑(zdig R.mem (R.v.poly k) m 1) / 2 ^ 107 + (↑(zdig R.mem (R.v.poly k) m 2) + 1) / 2 ^ 161 - 1) - (↑(zdig R.mem (R.v.poly k) m 0) - ↑(2 ^ 53)) ≤ 1 -/ constructor <;> linarith [h 1, h 2]
theorem Tab.Ok.ulps {T : Tab} (h : T.Ok) (e) : val e ≤ ulps T e / 2 ^ 53 := by
  grw [M.ulps, ← h.ex_sub, ← pw_nat 53 rfl, div_eq_mul_inv, ← pw_neg, ← pw_add]; apply pw_le; push_cast; /-> ⊢ ↑e - 262144 ≤ ↑e - 207872 + -(53 * 1024) -/ linarith
theorem node_has (w : N.w = 2) (hz : cx z ∈ dom N.w N.b) (r : R.Reads N (cx z) (cx u)) (s) : (nodeBox R S N s).Has (S.pos u) := by
  simp only [Run.Reads, Run.E, w] at r hz
  --> r : Encl R.T R.v R.mem R.err 2 N.b (cx z) N.x (cx u).1 ∧ Encl R.T R.v R.mem R.err 2 N.b (cx z) N.y (cx u).2
  --> hz : cx z ∈ dom 2 N.b
  have W := r.1.1.toWt
  --> W : R.T.Wt 2
  obtain ⟨x, y⟩ : |z.1| ≤ rad N.b ∧ |z.2| ≤ rad N.b ^ 2 := by simpa [dom, box, cx] using hz
  have p := rad_pos N.b
  --> p : 0 < rad N.b
  have k {k} {u : ℝ} (e : Encl R.T R.v R.mem R.err 2 N.b (cx z) k u) :
      |2 ^ 53 * u - (coef R k 0 + coef R k 1 * z.1 + coef R k 2 * z.1 ^ 2 + coef R k 3 * z.2)| ≤ (rest R k 3 : ℝ) := by
    have t := (e.trunc hz (n := 3) (by simp)).trans (W.ulps _)
    --> t : ‖↑u - ev R.T R.mem 2 (R.v.poly k) 3 (cx z)‖ ≤ ↑(ulps R.T (R.T.ladd (R.err k) (nrm R.mem (R.v.poly k) 3))) / 2 ^ 53
    simp [ev, hom, sum_range_succ, W.succ, W.facts.1, mono, cx] at t; norm_cast at t
    --> t : ‖u - (cf R.mem (R.v.poly k) 0 + cf R.mem (R.v.poly k) 1 * z.1 + (cf R.mem (R.v.poly k) 2 * z.1 ^ 2 + cf R.mem (R.v.poly k) 3 * z.2))‖ ≤ … / ↑(2 ^ 53)
    grw [← N.b.zero_le, rad_nat 0 rfl] at x y
    --> x : |z.1| ≤ 1 / 2 ^ 0;  y : |z.2| ≤ (1 / 2 ^ 0) ^ 2
    have c (m : ℕ) : ‖(_ : ℝ)‖ ≤ _ := coef_near R k m
    --> c : ∀ (m : ℕ), ‖2 ^ 53 * cf R.mem (R.v.poly k) m - coef R k m‖ ≤ 1
    convert norm_ofNat_le *! t +! c 0 +! c 1 *! x +! c 2 *! x *! x +! c 3 *! y using 1
    --> ⊢ … = ‖2 ^ 53 * (u - (cf R.mem (R.v.poly k) 0 + cf R.mem (R.v.poly k) 1 * z.1 + (cf R.mem (R.v.poly k) 2 * z.1 ^ 2 + cf R.mem (R.v.poly k) 3 * z.2))) + (2 ^ 53 * cf R.mem (R.v.poly k) 0 - coef R k 0) + (2 ^ 53 * cf R.mem (R.v.poly k) 1 - coef R k 1) * z.1 + (2 ^ 53 * cf R.mem (R.v.poly k) 2 - coef R k 2) * z.1 * z.1 + (2 ^ 53 * cf R.mem (R.v.poly k) 3 - coef R k 3) * z.2‖
    congr 1; ring; simp [rest]; /-> ⊢ ↑(ulps R.T (R.T.ladd (R.err k) (nrm R.mem (R.v.poly k) 3))) + 4 = 2 ^ 53 * (↑(ulps R.T (R.T.ladd (R.err k) (nrm R.mem (R.v.poly k) 3))) / 9007199254740992) + 1 + 1 + 1 + 1 -/ ring
  intro a b
  --> a b : ℝ  ⊢ (nodeBox R S N s).low a b ≤ a * (S.pos u).1 + b * (S.pos u).2
  have l : rad N.b ≤ R.T.ex (40 * 1024 - N.b) / (2 ^ 40 : ℕ) := by
    grw [← W.ex_sub, sub_eq_add_neg, pw_add, pw_nat 40 (by norm_num)]; /-> ⊢ rad N.b ≤ 2 ^ 40 * pw (-↑N.b) / ↑(2 ^ 40) -/ norm_num [rad]
  grw [l] at x y
  --> x : |z.1| ≤ ↑(R.T.ex (40 * 1024 - N.b)) / ↑(2 ^ 40)
  --> y : |z.2| ≤ (↑(R.T.ex (40 * 1024 - N.b)) / ↑(2 ^ 40)) ^ 2
  simp only [nodeBox, Star.pos]
  generalize (R.T.ex (40 * 1024 - N.b) / (2 ^ 40 : ℕ) : ℝ) = ρ at x y
  --> ρ : ℝ;  x : |z.1| ≤ ρ;  y : |z.2| ≤ ρ ^ 2
  --> ⊢ a * (↑(zdig R.mem (R.v.poly N.x) 0 0) - ↑S.cx) + b * (↑(zdig R.mem (R.v.poly N.y) 0 0) - ↑S.cy) + ((min (a * coef R N.x 2 + b * coef R N.y 2) 0 - |a * coef R N.x 3 + b * coef R N.y 3|) * ρ - |a * coef R N.x 1 + b * coef R N.y 1|) * ρ - |a| * ↑(rest R N.x 3) - |b| * ↑(rest R N.y 3) ≤ a * (2 ^ 53 * (u.1 + 1) - ↑S.cx) + b * (2 ^ 53 * (u.2 + 1) - ↑S.cy)
  have m (a : ℝ) {x e} (h : |x| ≤ e) : -(|a| * e) ≤ a * x := by grw [← h, ← abs_mul, neg_abs_le]
  have q (a : ℝ) : min a 0 * ρ ^ 2 ≤ a * z.1 ^ 2 := by nlinarith only [min_le_left a 0, min_le_right a 0, sq_le_sq' (abs_le.1 x).1 (abs_le.1 x).2]
  let c (i) := a * coef R N.x i + b * coef R N.y i
  have := And.intro (m (c 1) x) (And.intro (q (c 2)) (m (c 3) y))
  --> this : -(|c 1| * ρ) ≤ c 1 * z.1 ∧ min (c 2) 0 * ρ ^ 2 ≤ c 2 * z.1 ^ 2 ∧ -(|c 3| * ρ ^ 2) ≤ c 3 * z.2
  have := And.intro this (And.intro (m a (k r.1)) (m b (k r.2)))
  --> this : (-(|c 1| * ρ) ≤ c 1 * z.1 ∧ …) ∧ -(|a| * ↑(rest R N.x 3)) ≤ a * (2 ^ 53 * u.1 - (coef R N.x 0 + coef R N.x 1 * z.1 + coef R N.x 2 * z.1 ^ 2 + coef R N.x 3 * z.2)) ∧ -(|b| * ↑(rest R N.y 3)) ≤ b * (2 ^ 53 * u.2 - (coef R N.y 0 + coef R N.y 1 * z.1 + coef R N.y 2 * z.1 ^ 2 + coef R N.y 3 * z.2))
  simp only [c, coef.eq_1 R _ 0] at this; push_cast at this; linarith only [this]
where norm_ofNat_le : ‖(2 : ℝ) ^ 53‖ ≤ 2 ^ 53 := by simp
theorem geo_sound {span} (s : S.Ok) (h : geoOk R S span n = 1) (a : (R.node ((R.node n).prev - 1)).w = (R.node n).w) (b : (R.node (n - 1)).w = (R.node n).w) :
    Geo R (Turns S) (R.node ((R.node n).prev - 1)) (R.node (n - 1)) := fun z u v p q x y => by
  --> ⊢ Turns S u v
  obtain ⟨⟨w, r, ap⟩, c⟩ := ite_one.1 h
  --> c : clear S (nodeBox R S (R.node ((R.node n).prev - 1)) (span ((R.node n).prev - 1))) = 1
  --> w : (R.node n).w = 2;  r : inRange S.n (nodeBox R S (R.node (n - 1)) (span (n - 1)))
  --> ap : apart S.n (nodeBox R S (R.node ((R.node n).prev - 1)) (span ((R.node n).prev - 1))) (nodeBox R S (R.node (n - 1)) (span (n - 1))) ∨ apart S.n (nodeBox R S (R.node (n - 1)) (span (n - 1))) (nodeBox R S (R.node ((R.node n).prev - 1)) (span ((R.node n).prev - 1)))
  have A := node_has (S := S) (a.trans w) p x
  --> A : ∀ (s : ℕ), (nodeBox R S (R.node ((R.node n).prev - 1)) s).Has (S.pos u)
  have ⟨o, i⟩ := s.clear c (A _)
  --> o : S.pos u ∉ S.fan
  --> i : inRange S.n (nodeBox R S (R.node ((R.node n).prev - 1)) (span ((R.node n).prev - 1)))
  exact ⟨o, fun e => (i.1.trans_le (A _ _ _)).ne (by rw [e]; simp), (A _).apart (node_has (b.trans w) q y _) i r s.n ap⟩
theorem dev_le {z f} {u X Y : ℝ} (e : R.E N z k f) (w : N.w = 2) (hz : z ∈ box X Y) (c0 c1 c3 : ℝ) (p : 0 ≤ u := by positivity) :
    ‖u * 2 ^ 53 * f + c0 + c1 * z.1 + c3 * z.2‖ ≤ dev R k u X Y c0 c1 c3 := by
  rw [Run.E, w] at e
  --> e : Encl R.T R.v R.mem R.err 2 N.b z k f
  have nu := norm_pos_le p
  --> nu : ‖↑u‖ ≤ u
  refine norm_by (nu *! (le_refl ‖(2 : ℂ) ^ 53‖ *! e.2.trans (e.1.ulps _)) +! norm_sum_le_of_le (range (max (R.v.poly k).d 3)) fun e _ => norm_sum_le_of_le (range (e / 2 + 1)) fun j _ =>
    ((Complex.norm_real (u * coef R k (R.T.off 2 e + j) + if e = 0 then c0 else if e = 1 then c1 else if e = 2 then j * c3 else 0)).le +!
      nu *! (Complex.norm_real _).trans_le (coef_near R k (R.T.off 2 e + j))) *! (show ‖mono 2 e j z‖ ≤ X ^ (e - 2 * j) * Y ^ j from
        (by grw [norm_pow, hz.1]) *! by grw [norm_pow, hz.2])) ?_ (by simp [dev, mul_assoc, mul_div_cancel₀])
  --> ⊢ … = ↑u * (2 ^ 53 * (f - ev R.T R.mem 2 (R.v.poly k) (R.v.poly k).d z)) + ∑ b ∈ range (max (R.v.poly k).d 3), ∑ b_1 ∈ range (b / 2 + 1), (↑(u * coef R k (R.T.off 2 b + b_1) + if b = 0 then c0 else if b = 1 then c1 else if b = 2 then ↑b_1 * c3 else 0) + ↑u * ↑(2 ^ 53 * cf R.mem (R.v.poly k) (R.T.off 2 b + b_1) - coef R k (R.T.off 2 b + b_1))) * mono 2 b b_1 z
  rw [ev, sum_subset (range_mono (le_max_left _ 3)) fun i _ _ => e.1.hom_zero (by rg) (by rg)]
  --> ⊢ … = ↑u * (2 ^ 53 * (f - ∑ x ∈ range (max (R.v.poly k).d 3), hom R.T R.mem 2 (R.v.poly k) x z)) + …
  have (a b c m : ℂ) : (u * a + c + u * (2 ^ 53 * b - a)) * m = u * 2 ^ 53 * (b * m) + c * m := by ring
  simp only [Complex.ofReal_add, Complex.ofReal_sub, Complex.ofReal_mul, Complex.ofReal_pow, Complex.ofReal_ofNat, this, sum_add_distrib, ← mul_sum, ← hom.eq_1]
  --> ⊢ … = … + (↑u * 2 ^ 53 * ∑ x ∈ range (max (R.v.poly k).d 3), hom R.T R.mem 2 (R.v.poly k) x z + ∑ x ∈ range (max (R.v.poly k).d 3), ∑ x_1 ∈ range (x / 2 + 1), ↑(if x = 0 then c0 else if x = 1 then c1 else if x = 2 then ↑x_1 * c3 else 0) * mono 2 x x_1 z)
  generalize ∑ i ∈ range _, hom R.T R.mem 2 (R.v.poly k) i z = s
  --> s : ℂ  ⊢ … = ↑u * (2 ^ 53 * (f - s)) + (↑u * 2 ^ 53 * s + …)
  rw [← Nat.sub_add_eq_max]; simp [sum_range_succ', mono]; /-> ⊢ … = ↑u * (2 ^ 53 * (f - s)) + (↑u * 2 ^ 53 * s + (↑c3 * z.2 + ↑c1 * z.1 + ↑c0)) -/ ring
theorem two_up {C : Charts} {p t d} (h : twoUp C c n p) (l : p ≤ c) (z) :
    C.flow d (c + 2) t z = fwd (C.m (c + 2)) (C.f (c + 2)) (fwd (C.m (c + 1)) (C.f (c + 1)) (C.flow d p t z)) := by
  rw [C.flow_par (by omega), h.2.1, C.flow_par (by omega), h.1]; /-> ⊢ (fwd (C.m (c + 2)) (C.f (c + 2)) ∘ fwd (C.m (c + 1)) (C.f (c + 1)) ∘ C.flow d p t) z = … -/ rfl
def scale (a b : ℝ) (z : C2) : C2 := (a * z.1, b * z.2)
theorem tame_scale (a b) : Tame (a * b) (scale a b) := tame_tri a b (ψ := 0) ⟨by fun_prop, by simp⟩ (by simp [scale])
theorem Sound.twist {sx sy α t} (s : Sound R Q N) (T : R.T.Ok) (tu : twoUp R.C c 0 c) (m1 : 0 < R.C.mu (c + 1)) (m2 : 0 < R.C.mu (c + 2)) (h : nearTwist R N c sx sy α t) :
    sx ≠ 0 ∧ sy ≠ 0 ∧ NearTw (scale sx⁻¹ sy⁻¹ ∘ R.C.flow (c + 2) (c + 2) (N.cnt * R.P) ∘ scale sx sy) α t ∧
    ∀ z, cx z ∈ box 8 0.014 → ∀ j < N.cnt, rl (R.C.flow (c + 2) R.base (j * R.P) ∘ scale sx sy) z ∈ Q := by
  obtain ⟨e, ⟨x, y⟩, f, g⟩ := h
  --> e : N.cin = c + 2 ∧ N.cout = c ∧ N.w = 2 ∧ N.time = N.cnt * R.P ∧ N.lo = 0 ∧ 0 < N.cnt
  --> x : 8 * |sx| * ↑(R.T.ex (N.b + 30 * 1024)) < ↑(2 ^ 30)
  --> y : 14e-3 * |sy| * ↑(R.T.ex (N.b * 2 + 30 * 1024)) < ↑(2 ^ 30)
  --> f : dev R N.x (↑(R.C.mu (c + 1)) / ↑(2 ^ 53)) (8 * |sx|) (14e-3 * |sy|) (sx * α) 1 (sx / sy * t) < 64e-5 * |sx|
  --> g : dev R N.y (↑(R.C.mu (c + 2)) / ↑(2 ^ 53)) (7 * |sx|) (18e-4 * |sy|) 0 0 1 < |sy| / 25000
  have r {X : ℝ} {b} (h : X * R.T.ex (b + 30 * 1024) < (2 ^ 30 : ℕ)) (p : 0 ≤ X) : X ≤ rad b := by
    grw [← T.ex, Nat.cast_add, pw_add, @pw_nat 30 (30 * 1024 : ℕ) (by norm_num)] at h
    --> h : X * (pw ↑b * 2 ^ 30) < ↑(2 ^ 30)
    rw [rad, pw_neg, ← one_div, le_div_iff₀ (pw_pos _)]; push_cast at h; /-> h : X * (pw ↑b * 2 ^ 30) < 1073741824  ⊢ X * pw ↑b ≤ 1 -/ linarith only [h]
  have b {z X Y} (h : z ∈ box X Y) : scale sx sy z ∈ box (X * |sx|) (Y * |sy|) :=
    in_box ((Complex.norm_real _).le *! h.1) ((Complex.norm_real _).le *! h.2) (by simp [mul_comm])
  have d {z} (h : z ∈ box 8 0.014) : scale sx sy z ∈ dom N.w N.b := box_le (b h) (r x (by positivity)) (e.2.2.1 ▸ rad_mul .. ▸ r y (by positivity))
  replace f (z hz) := (dev_le (s.reads _ (@d z hz)).1 e.2.2.1 (b hz) _ _ _).trans_lt f
  --> f : ∀ z ∈ box 8 14e-3, ‖↑(↑(R.C.mu (c + 1)) / ↑(2 ^ 53)) * 2 ^ 53 * (R.C.flow N.cin N.cout N.time (scale sx sy z)).1 + ↑(sx * α) + ↑1 * (scale sx sy z).1 + ↑(sx / sy * t) * (scale sx sy z).2‖ < 64e-5 * |sx|
  replace g (z hz) := (dev_le (s.reads _ (@d z (box_le (X := 7) (Y := 0.0018) hz))).2 e.2.2.1 (b hz) _ _ _).trans_lt g
  --> g : ∀ z ∈ box 7 18e-4, ‖↑(↑(R.C.mu (c + 2)) / ↑(2 ^ 53)) * 2 ^ 53 * (R.C.flow N.cin N.cout N.time (scale sx sy z)).2 + ↑0 + ↑0 * (scale sx sy z).1 + ↑1 * (scale sx sy z).2‖ < |sy| / 25000
  have x0 : sx ≠ 0 := by rintro rfl; exact (f 0 (by norm_num [box])).not_ge (le_trans (by simp) (norm_nonneg _))
  have y0 : sy ≠ 0 := by rintro rfl; exact (g 0 (by norm_num [box])).not_ge (le_trans (by simp) (norm_nonneg _))
  have X := Complex.ofReal_ne_zero.2 x0; have Y := Complex.ofReal_ne_zero.2 y0
  --> X : ↑sx ≠ 0;  Y : ↑sy ≠ 0
  refine ⟨x0, y0, ⟨fun z hz => norm_by ((f z hz).le *! le_refl ‖-(sx : ℂ)⁻¹‖) ?_ (by simp [x0]), fun z hz => norm_by ((g z hz).le *! le_refl ‖-(sy : ℂ)⁻¹‖) ?_ (by simp [div_mul_eq_mul_div, y0])⟩, fun z hz j hj => ?_⟩
  --> z : C2;  hz : z ∈ box 8 14e-3
  --> ⊢ fx … z - ↑α - ↑t * z.2 = (↑(↑(R.C.mu (c + 1)) / ↑(2 ^ 53)) * 2 ^ 53 * (R.C.flow N.cin N.cout N.time (scale sx sy z)).1 + ↑(sx * α) + ↑1 * (scale sx sy z).1 + ↑(sx / sy * t) * (scale sx sy z).2) * -(↑sx)⁻¹
  iterate 2 simp [fx, gy, two_up tu, e, scale, fwd, Charts.f, tu, Charts.m_eq, m1, m2]; field
  --> z : R2;  hz : cx z ∈ box 8 14e-3;  j : ℕ;  hj : j < N.cnt
  have t := tame_scale sx sy
  --> f : ∀ z ∈ box 8 14e-3, ‖… + ↑(sx / sy * t✝) * (scale sx sy z).2‖ < 64e-5 * |sx|
  --> t : Tame (sx * sy) (scale sx sy)
  simpa [t.rl_comp, e] using s.test _ (t.real z ▸ d hz) j hj
theorem Charts.rl_inv (C : Charts) (c) : LeftInverse (rl (C.dn c)) (rl (C.up c)) ∧ LeftInverse (rl (C.up c)) (rl (C.dn c)) := by
  simp only [LeftInverse, ← (C.tame c).2.1.rl_comp, ← (C.tame c).2.2.rl_comp]; /-> ⊢ (∀ (x : R2), rl (C.dn c ∘ C.up c) x = x) ∧ ∀ (x : R2), rl (C.up c ∘ C.dn c) x = x -/ simp [rl, cx]
theorem kam_sound {p q} (su : Sound R Q U) (sv : Sound R Q V) (T : R.T.Ok) (hQ : ∀ u ∈ Q, Turns S u (rl (R.C.flow R.base R.base R.P) u)) (h : kamOk R U V p q = 1) (hP : 0 < R.P)
    (hz : z ∈ S.fan) : rl (R.C.up R.base) (S.unpos z) ∈ Kset := by
  revert h; kunfold kamOk; extract_lets c sx sy l; clear_value sx sy c; intro h
  --> c : ℕ;  sx sy l : ℝ
  --> h : (if p * U.cnt = q * V.cnt + 1 ∧ twoUp R.C c 0 c ∧ 0 < R.C.mu (c + 1) ∧ 0 < R.C.mu (c + 2) ∧ nearTwist R U c sx sy 1 l ∧ nearTwist R V c sx sy (-l) 1 then 1 else 0) = 1
  obtain ⟨co, tu, m1, m2, hu, hv⟩ := un h
  --> co : p * U.cnt = q * V.cnt + 1;  tu : twoUp R.C c 0 c;  m1 : 0 < R.C.mu (c + 1)
  --> m2 : 0 < R.C.mu (c + 2);  hu : nearTwist R U c sx sy 1 l;  hv : nearTwist R V c sx sy (-l) 1
  have ⟨x0, y0, nu, qu⟩ := su.twist T tu m1 m2 hu; have ⟨_, _, nv, qv⟩ := sv.twist T tu m1 m2 hv
  --> x0 : sx ≠ 0;  y0 : sy ≠ 0
  --> nu : NearTw (scale sx⁻¹ sy⁻¹ ∘ R.C.flow (c + 2) (c + 2) (U.cnt * R.P) ∘ scale sx sy) 1 l
  --> qu : ∀ (z : R2), cx z ∈ box 8 14e-3 → ∀ j < U.cnt, rl (R.C.flow (c + 2) R.base (j * R.P) ∘ scale sx sy) z ∈ Q
  --> left✝¹ : sx ≠ 0;  left✝ : sy ≠ 0
  --> nv : NearTw (scale sx⁻¹ sy⁻¹ ∘ R.C.flow (c + 2) (c + 2) (V.cnt * R.P) ∘ scale sx sy) (-l) 1
  --> qv : ∀ (z : R2), cx z ∈ box 8 14e-3 → ∀ j < V.cnt, rl (R.C.flow (c + 2) R.base (j * R.P) ∘ scale sx sy) z ∈ Q
  have pu := hu.1.2.2.2.2.2; have pv := hv.1.2.2.2.2.2; clear h hu hv
  --> pu : 0 < U.cnt;  pv : 0 < V.cnt
  let G := scale sx⁻¹ sy⁻¹ ∘ R.C.flow (c + 2) (c + 2) R.P ∘ scale sx sy
  have g : Tame 1 G := (tame_scale ..).comp ((R.C.tame_flow ..).comp (tame_scale ..) rfl) (by field [(R.C.tame (c + 2)).1.ne'])
  have e (n : ℕ) : scale sx⁻¹ sy⁻¹ ∘ R.C.flow (c + 2) (c + 2) (n * R.P) ∘ scale sx sy = G^[n] := funext fun z => by
    --> hz : z✝ ∈ S.fan;  n : ℕ;  z : C2
    --> ⊢ (scale sx⁻¹ sy⁻¹ ∘ R.C.flow (c + 2) (c + 2) (n * R.P) ∘ scale sx sy) z = G^[n] z
    simp only [comp, ← R.C.flow_iter, ← @Semiconj.iterate_right _ _ (scale sx sy) G (R.C.flow (c + 2) (c + 2) R.P) (fun z => by simp [G, scale, x0, y0]) n z]
    --> ⊢ scale sx⁻¹ sy⁻¹ (scale sx sy (G^[n] z)) = G^[n] z
    simp [scale, x0, y0]
  rw [e] at nu nv
  --> nv : NearTw G^[V.cnt] (-l) 1;  nu : NearTw G^[U.cnt] 1 l
  have t (j : ℕ) := (R.C.tame_flow (c + 2) R.base (j * R.P)).comp (tame_scale sx sy) rfl
  --> t : ∀ (j : ℕ), Tame (R.C.det R.base / R.C.det (c + 2) * (sx * sy)) (R.C.flow (c + 2) R.base (j * R.P) ∘ scale sx sy)
  have t0 := R.C.tame_flow R.base R.base R.P
  --> t0 : Tame (R.C.det R.base / R.C.det R.base) (R.C.flow R.base R.base R.P)
  have ⟨_, td, tu⟩ := R.C.tame R.base
  --> left✝ : 0 < R.C.det R.base;  td : Tame (R.C.det R.base) (R.C.dn R.base)
  --> tu : Tame (R.C.det R.base)⁻¹ (R.C.up R.base)
  have k : IsCompact (cx ⁻¹' box 8 0.014) := by convert (isCompact_closedBall (0 : ℝ) 8).prod (isCompact_closedBall (0 : ℝ) 0.014); ext; /-> ⊢ x✝ ∈ cx ⁻¹' box 8 14e-3 ↔ x✝ ∈ Metric.closedBall 0 8 ×ˢ Metric.closedBall 0 14e-3 -/ simp [box, cx]
  have s5 := @Real.sq_sqrt 5 (by simp)
  --> s5 : √5 ^ 2 = 5
  refine trapped (c := S.unpos 0) t0.cont ((range (max U.cnt V.cnt)).isCompact_biUnion fun j _ => k.image (t j).cont) (fun m => .map (G := rl G) ?_ (fun z => ?_) (t 0).cont)
    hP tu.cont td.cont (R.C.rl_inv _).1 (R.C.rl_inv _).2 (fun z => ?_) fun u hu => ?_
  --> m : ℕ
  --> ⊢ Circ (rl G) (rl (R.C.flow (c + 2) R.base (0 * R.P) ∘ scale sx sy) ⁻¹' ⋃ i ∈ range (max U.cnt V.cnt), rl (R.C.flow (c + 2) R.base (i * R.P) ∘ scale sx sy) '' cx ⁻¹' box 8 14e-3) m
  · refine kam m m g (nu.inv nv (g.iter _) (g.iter _) (by simp only [l]; linarith) (by simp only [l]; /-> ⊢ 0 < (√5 - 1) / 2 -/ nlinarith [Real.sqrt_nonneg 5]))
      (Nat.isCoprime_iff_coprime.1 ⟨p, -q, by linarith⟩) ⟨pu, pv, by simp⟩ fun z hz j hj => Set.mem_biUnion (mem_range.2 hj) ⟨z, box_le hz, ?_⟩
    --> hz✝ : z✝ ∈ S.fan;  hz : cx z ∈ box 7 (45 * (1 / 25000));  j : ℕ;  hj : j < max U.cnt V.cnt
    --> ⊢ rl (R.C.flow (c + 2) R.base (j * R.P) ∘ scale sx sy) z = rl … ((rl G)^[j] z)
    rw [← g.rl_iter, ← (g.iter j).rl_comp, ← e]; /-> ⊢ … = rl (… ∘ scale sx⁻¹ sy⁻¹ ∘ R.C.flow (c + 2) (c + 2) (j * R.P) ∘ scale sx sy) z -/ simp [rl, scale, x0, y0]
  --> hz : z✝ ∈ S.fan;  m : ℕ
  --> ⊢ rl (R.C.flow (c + 2) R.base (0 * R.P) ∘ scale sx sy) (rl G z) = rl (R.C.flow R.base R.base R.P) (rl (R.C.flow (c + 2) R.base (0 * R.P) ∘ scale sx sy) z)
  · rw [← g.rl_comp, ← (t 0).rl_comp]; /-> ⊢ rl (… ∘ G) z = rl (R.C.flow R.base R.base R.P ∘ R.C.flow (c + 2) R.base (0 * R.P) ∘ scale sx sy) z -/ simp [rl, G, scale, x0, y0]
  --> hz : z✝ ∈ S.fan
  --> ⊢ rl (R.C.up R.base) (rl (R.C.flow R.base R.base R.P) z) = hen^[R.P] (rl (R.C.up R.base) z)
  · rw [← t0.rl_comp, ← rl_hen, ← tame_hen.rl_iter, ← tu.rl_comp]; /-> ⊢ rl (R.C.up R.base ∘ R.C.flow R.base R.base R.P) z = rl (hen^[R.P] ∘ R.C.up R.base) z -/ simp [rl, Charts.flow]
  --> u : R2
  --> hu : u ∈ ⋃ i ∈ range (max U.cnt V.cnt), rl (R.C.flow (c + 2) R.base (i * R.P) ∘ scale sx sy) '' cx ⁻¹' box 8 14e-3
  --> ⊢ u ∉ segment ℝ (S.unpos 0) (S.unpos z) ∧ ∀ (t : ℝ), 0 < t → rl (R.C.flow R.base R.base R.P) u - S.unpos 0 ≠ t • (u - S.unpos 0)
  have ⟨a, b, r⟩ := hQ u (by obtain ⟨j, hj, z, hz, rfl⟩ := Set.mem_iUnion₂.1 hu; /-> hz✝ : z✝ ∈ S.fan;  j : ℕ;  hj : j ∈ range (max U.cnt V.cnt);  hz : z ∈ cx ⁻¹' box 8 14e-3;  hu : rl (R.C.flow (c + 2) R.base (j * R.P) ∘ scale sx sy) z ∈ …  ⊢ rl (R.C.flow (c + 2) R.base (j * R.P) ∘ scale sx sy) z ∈ Q -/ exact (lt_max_iff.1 (mem_range.1 hj)).elim (qu z hz j) (qv z hz j))
  --> a : S.pos u ∉ S.fan;  b : S.pos u ≠ 0
  --> r : ∀ (t : ℝ), 0 < t → S.pos (rl (R.C.flow R.base R.base R.P) u) ≠ t • S.pos u
  have P (u : R2) : S.pos u = (2 ^ 53 : ℝ) • (u - S.unpos 0) := by ext <;> simp [Star.pos, Star.unpos] <;> ring
  refine ⟨?_, fun t p e => r t p (by rw [P, e, P, smul_comm])⟩
  --> ⊢ u ∉ segment ℝ (S.unpos 0) (S.unpos z)
  rw [segment_eq_image']; rintro ⟨t, ⟨p, q⟩, rfl⟩
  --> co : p✝ * U.cnt = q✝ * V.cnt + 1;  t : ℝ;  p : 0 ≤ t;  q : t ≤ 1
  --> hu : (fun θ => S.unpos 0 + θ • (S.unpos z - S.unpos 0)) t ∈ …
  --> a : S.pos ((fun θ => S.unpos 0 + θ • (S.unpos z - S.unpos 0)) t) ∉ S.fan
  --> b : S.pos ((fun θ => S.unpos 0 + θ • (S.unpos z - S.unpos 0)) t) ≠ 0
  --> r : ∀ (t_1 : ℝ), 0 < t_1 → S.pos (rl (R.C.flow R.base R.base R.P) ((fun θ => S.unpos 0 + θ • (S.unpos z - S.unpos 0)) t)) ≠ t_1 • S.pos ((fun θ => S.unpos 0 + θ • (S.unpos z - S.unpos 0)) t)
  --> ⊢ False
  rw [P, add_sub_cancel_left, smul_comm, ← P, pos_unpos] at a b
  --> a : t • z ∉ S.fan;  b : t • z ≠ 0
  exact a (S.smul_mem hz (p.lt_of_ne' (left_ne_zero_of_smul b)) q)

variable {X : World} {I : Isle}
def Owns (X : World) (z : R2) (j : ℕ) := X.own (⌊2 ^ 53 * (z.1 + 1)⌋₊ / 8192) (⌊2 ^ 53 * (z.2 + 1)⌋₊ / 8192) = j ∧ (X.isle 0).S.pos z ∉ (X.isle 0).S.fan
theorem Star.Ok.outside (s : S.Ok) {x y a b e} (h : outside X S x y a b e = 1) (p : |z.1 - (x - a)| ≤ e) (q : |z.2 - (y - b)| ≤ e) : z ∉ S.fan := by
  have m (a : ℝ) {x e} (h : |x| ≤ e) : -(|a| * e) ≤ a * x := by grw [← h, ← abs_mul, neg_abs_le]
  exact (s.clear h fun a b => by simp only [dot]; linarith [m a p, m b q]).1
theorem Star.Ok.owned (s : (X.isle 0).S.Ok) {x y e j} (h : ownedBy X x y e j = 1) (p : |2 ^ 53 * (z.1 + 1) - x| ≤ (e : ℝ)) (q : |2 ^ 53 * (z.2 + 1) - y| ≤ (e : ℝ)) : Owns X z j := by
  have ⟨a, o⟩ := ite_one.1 h
  --> a : ∀ u < (x + e) / 8192 + 1 - (x - e) / 8192, ∀ v < (y + e) / 8192 + 1 - (y - e) / 8192, X.own ((x - e) / 8192 + u) ((y - e) / 8192 + v) = j
  --> o : M.outside X (X.isle 0).S x y (X.isle 0).S.cx (X.isle 0).S.cy e = 1
  have k {s : ℝ} {x : ℕ} (h : |s - x| ≤ e) : ∃ u < (x + e) / 8192 + 1 - (x - e) / 8192, (x - e) / 8192 + u = ⌊s⌋₊ / 8192 := by
    rw [abs_le] at h
    --> h : -↑e ≤ s - ↑x ∧ s - ↑x ≤ ↑e
    have : ⌊s⌋₊ ≤ x + e := Nat.floor_le_of_le (by push_cast; /-> ⊢ s ≤ ↑x + ↑e -/ linarith)
    have : x < ⌊s⌋₊ + 1 + e := by rify; /-> ⊢ ↑x < ↑⌊s⌋₊ + 1 + ↑e -/ linarith [Nat.lt_floor_add_one s]
    exact ⟨⌊s⌋₊ / 8192 - (x - e) / 8192, by omega⟩
  have ⟨u, b, c⟩ := k p; have ⟨v, d, f⟩ := k q
  --> u : ℕ;  b : u < (x + e) / 8192 + 1 - (x - e) / 8192
  --> c : (x - e) / 8192 + u = ⌊2 ^ 53 * (z.1 + 1)⌋₊ / 8192;  v : ℕ
  --> d : v < (y + e) / 8192 + 1 - (y - e) / 8192;  f : (y - e) / 8192 + v = ⌊2 ^ 53 * (z.2 + 1)⌋₊ / 8192
  exact ⟨c ▸ f ▸ a u b v d, s.outside o (by simpa [Star.pos]) (by simpa [Star.pos])⟩
theorem sample_sound {owned j u v} (h : R.Ok) (s0 : (X.isle 0).S.Ok) (o : ∀ x y e j, owned x y e j = ownedBy X x y e j) (c : sampleOk R I owned j u v (R.node n)) (k : nodeOk R n = 1)
    (s : ∀ m < n, Sound R Q (R.node m)) (p : |z.1 - (u - I.R)| ≤ 1) (q : |z.2 - (v - I.R)| ≤ 1) (t) (ht : t < R.P) :
    Owns X (hen^[t] (rl (R.C.up R.base) (I.S.unpos z))) (if t = 0 then j else 0) := by
  obtain ⟨⟨e0, e1, e2, w, b, l⟩, ⟨t1, t2, c1, c2⟩, a⟩ := c
  --> e0 : (R.node n).kind = 2;  e1 : (R.node (R.node n).prev).time = 0;  e2 : (R.node n).time = R.P
  --> w : (R.node n).w = 1;  b : (R.node n).b = 44 * 1024;  l : R.base + 4 ≤ (R.node n).cin
  --> a : ∀ t < R.P, owned (zdig R.mem (R.v.poly ((R.node n).k + t)) 0 0) (zdig R.mem (R.v.poly ((R.node n).k + t + 1)) 0 0) (max (wobble R ((R.node n).k + t)) (wobble R ((R.node n).k + t + 1))) (if t = 0 then j else 0) = 1
  --> t1 : twoUp R.C ((R.node n).cin - 4) 1 R.base
  --> t2 : twoUp R.C ((R.node n).cin - 4 + 2) 0 ((R.node n).cin - 4 + 2)
  --> c1 : centred R.C ((R.node n).cin - 4 + 1) (I.S.cx + u) I.R
  --> c2 : centred R.C ((R.node n).cin - 4 + 2) (I.S.cy + v) I.R
  have ⟨⟨lt, sub⟩, ok⟩ := node_hen k e0
  --> lt : (R.node n).prev < n;  sub : (R.node n).Sub (R.node (R.node n).prev)
  --> ok : henOk R (R.node n) (R.node (R.node n).prev) (R.wr n)
  have d : R.C.flow R.base (R.node n).cin 0 (cx (I.S.unpos z)) ∈ dom (R.node n).w (R.node n).b := by
    rw [w, b, show (R.node n).cin = (R.node n).cin - 4 + 2 + 2 by clear ok; omega, two_up t2 le_rfl, two_up t1 (Nat.le_sub_of_add_le l), dom, rad_nat 44 rfl]
    --> ⊢ fwd (R.C.m ((R.node n).cin - 4 + 2 + 2)) (R.C.f ((R.node n).cin - 4 + 2 + 2)) (fwd (R.C.m ((R.node n).cin - 4 + 2 + 1)) (R.C.f ((R.node n).cin - 4 + 2 + 1)) (fwd (R.C.m ((R.node n).cin - 4 + 2)) (R.C.f ((R.node n).cin - 4 + 2)) (fwd (R.C.m ((R.node n).cin - 4 + 1)) (R.C.f ((R.node n).cin - 4 + 1)) (R.C.flow R.base R.base 0 (cx (I.S.unpos z)))))) ∈ box (1 / 2 ^ 44) ((1 / 2 ^ 44) ^ 1)
    refine in_box (norm_of (norm_pos_le (t := 1 / 2 ^ 44) (by simp) *! (Complex.norm_real _).trans_le p) ?_) (norm_of (norm_pos_le (t := 1 / 2 ^ 44) (by simp) *! (Complex.norm_real _).trans_le q) ?_) (by simp)
    --> ⊢ ….2 = ↑(1 / 2 ^ 44) * ↑(z.1 - (↑u - ↑I.R))
    all_goals simp [fwd, Charts.flow, Charts.f, Charts.m, t1, t2, c1, c2, cx, Star.unpos]
    --> ⊢ -(512 * ((↑(R.C.phi ((R.node n).cin - 4 + 1) 0) + 1) / 2 ^ 53 - (↑z.1 + ↑I.S.cx) / 2 ^ 53)) = (2 ^ 44)⁻¹ * (↑z.1 - (↑u - ↑I.R))
    · linear_combination (norm := (push_cast; ring1)) -congrArg (Nat.cast (R := ℂ)) c1.2.2 / 2 ^ 44
    --> ⊢ -(512 * ((↑(R.C.phi ((R.node n).cin - 4 + 2) 0) + 1) / 2 ^ 53 - (↑z.2 + ↑I.S.cy) / 2 ^ 53)) = (2 ^ 44)⁻¹ * (↑z.2 - (↑v - ↑I.R))
    · linear_combination (norm := (push_cast; ring1)) -congrArg (Nat.cast (R := ℂ)) c2.2.2 / 2 ^ 44
  have f (t) (ht : t ≤ R.P) : |2 ^ 53 * ((hen^[t] (rl (R.C.up R.base) (I.S.unpos z))).1 + 1) - zdig R.mem (R.v.poly ((R.node n).k + t)) 0 0| ≤ (wobble R ((R.node n).k + t) : ℝ) := by
    obtain ⟨-, -, y, m, W, e⟩ := (s _ lt).hen h ok sub d (j := t) (by rw [e1, e2]; clear * - ht; /-> ⊢ t < R.P - 0 + 2 -/ omega)
    --> y : C2;  m : y ∈ dom (R.node n).w (R.node (R.node n).prev).b
    --> W : WF R.T R.mem (R.node n).w (R.node (R.node n).prev).b (R.v.poly ((R.node n).k + t))
    --> e : (hen^[t + (R.node (R.node n).prev).time] (R.C.up (R.node n).cin (R.C.flow R.base (R.node n).cin 0 (cx (I.S.unpos z))))).1 = ev R.T R.mem (R.node n).w (R.v.poly ((R.node n).k + t)) (R.v.poly ((R.node n).k + t)).d y
    have x := (W.trunc m (d := 1) (by simp)).trans (h.ulps _)
    --> x : ‖ev R.T R.mem (R.node n).w (R.v.poly ((R.node n).k + t)) (R.v.poly ((R.node n).k + t)).d y - ev R.T R.mem (R.node n).w (R.v.poly ((R.node n).k + t)) 1 y‖ ≤ ↑(ulps R.T (nrm R.mem (R.v.poly ((R.node n).k + t)) 1)) / 2 ^ 53
    simp only [← e, e1, Charts.flow, comp, iterate_zero_apply, R.C.up_dn, add_zero, ← (R.C.tame _).2.2.real _, ← tame_hen.real.iterate_right t _, rl_hen] at x
    --> x : ‖(cx (hen^[t] (rl (R.C.up R.base) (I.S.unpos z)))).1 - …‖ ≤ …
    simp [ev, hom, mono, W.facts.1, cx] at x; norm_cast at x
    --> x : ‖….1 - cf R.mem (R.v.poly ((R.node n).k + t)) 0‖ ≤ … / ↑(2 ^ 53)
    have y := abs_le.1 (coef_near R ((R.node n).k + t) 0); rw [coef] at y
    --> m : y✝ ∈ dom (R.node n).w (R.node (R.node n).prev).b
    --> e : … = ev R.T R.mem (R.node n).w (R.v.poly ((R.node n).k + t)) (R.v.poly ((R.node n).k + t)).d y✝
    --> y : -1 ≤ 2 ^ 53 * cf R.mem (R.v.poly ((R.node n).k + t)) 0 - (↑(zdig R.mem (R.v.poly ((R.node n).k + t)) 0 0) - ↑(2 ^ 53)) ∧ 2 ^ 53 * cf R.mem (R.v.poly ((R.node n).k + t)) 0 - (↑(zdig R.mem (R.v.poly ((R.node n).k + t)) 0 0) - ↑(2 ^ 53)) ≤ 1
    rw [abs_le, wobble]; push_cast at y ⊢; /-> y : -1 ≤ … - (… - 9007199254740992) ∧ … - (… - 9007199254740992) ≤ 1  ⊢ -(↑(ulps R.T (nrm R.mem (R.v.poly ((R.node n).k + t)) 1)) + 1) ≤ … ∧ 2 ^ 53 * ((hen^[t] (rl (R.C.up R.base) (I.S.unpos z))).1 + 1) - ↑(zdig R.mem (R.v.poly ((R.node n).k + t)) 0 0) ≤ ↑(ulps R.T (nrm R.mem (R.v.poly ((R.node n).k + t)) 1)) + 1 -/ constructor <;> linarith only [abs_le.1 x, y]
  exact s0.owned (o .. ▸ a t ht) ((f t ht.le).trans (Nat.cast_le.2 (le_max_left ..))) ((iterate_succ_apply' (hen (K := ℝ)) .. ▸ f _ ht).trans (Nat.cast_le.2 (le_max_right ..)))
def Isle.emb (I : Isle) (z : R2) := rl (I.B.up I.base) (I.S.unpos z)
def Good (X : World) (j : ℕ) := {z | z ∈ Kset ∧ ∀ t < (X.isle j).P, Owns X (hen^[t] z) (if t = 0 then j else 0)}
def Shown (X : World) (d : Chance.Draw) (j : ℕ) (I : Isle) := ∀ z ∈ I.S.fan, (j = 0 → I.emb z ∈ Kset) ∧
  ∀ i < I.ns, |z.1 - (pick d j i 0 I.R - I.R)| ≤ (1 : ℕ) → |z.2 - (pick d j i 1 I.R - I.R)| ≤ (1 : ℕ) → I.emb z ∈ Good X j
theorem certify_sound {ins span owned d j nN U V p q sample} (c : certify R (X.isle j) ins span (missed X d j) owned d j nN U V p q sample = 1)
    (hM : (∀ k < R.nI, ins k = 1) → Mach R.T R.v R.mem R.err R.nI) (o : ∀ x y e j, owned x y e j = ownedBy X x y e j) (s0 : (X.isle 0).S.Ok) (s : (X.isle j).S.Ok)
    (eP : R.P = (X.isle j).P) (eb : R.base = (X.isle j).base) (hP : 0 < (X.isle j).P) : Shown X d j (X.isle j) := by
  obtain ⟨⟨i, r, k, ch, n⟩, c⟩ := ite_one.1 c
  --> c : (if U < nN ∧ V < nN ∧ (∀ c < R.base + 1, sameChart R.C (X.isle j).B c) ∧ ∀ i < (X.isle j).ns, missed X d j i = 1 ∨ (fun i => if sample i < nN ∧ sampleOk R (X.isle j) owned j (pick d j i 0 (X.isle j).R) (pick d j i 1 (X.isle j).R) (R.node (sample i)) then 1 else 0) i = 1 then kamOk R (R.node U) (R.node V) p q else 0) = 1
  --> i : ∀ k < R.nI, ins k = 1;  r : 2 * 1027 ≤ R.nI
  --> k : ∀ w < 2, ∀ i < 1027, (fun w i => if konstOk R w i then 1 else 0) (w + 1) i = 1
  --> ch : ∀ c < R.nC, chartOk R c
  --> n : ∀ n < nN, (fun n => nodeOk R n) n = 1 ∧ ((R.node n).kind ≠ 5 ∨ (fun n => geoOk R (X.isle j).S span n) n = 1)
  obtain ⟨⟨u, v, same, sa⟩, c⟩ := ite_one.1 c
  --> c : kamOk R (R.node U) (R.node V) p q = 1;  u : U < nN;  v : V < nN
  --> same : ∀ c < R.base + 1, sameChart R.C (X.isle j).B c
  --> sa : ∀ i < (X.isle j).ns, missed X d j i = 1 ∨ (fun i => if sample i < nN ∧ sampleOk R (X.isle j) owned j (pick d j i 0 (X.isle j).R) (pick d j i 1 (X.isle j).R) (R.node (sample i)) then 1 else 0) i = 1
  have h : R.Ok := ⟨hM i, r, fun w a i b => un (k w a i b), ch⟩
  have so := h.sound fun i hi => ⟨(n i hi).1, fun e => geo_sound s ((n i hi).2.neg_resolve_left e)⟩
  --> so : ∀ n < nN, Sound R {u | Turns (X.isle j).S u (rl (R.C.flow R.base R.base R.P) u)} (R.node n)
  have e (c) (l : c < R.base + 1) : (X.isle j).B.up c = R.C.up c := by
    induction c using Nat.strong_induction_on with | _ c ih
    --> ih : ∀ m < c, m < R.base + 1 → (X.isle j).B.up m = R.C.up m
    have ⟨a, b, e, f⟩ := same c l
    --> a : R.C.par c = (X.isle j).B.par c;  b : R.C.mu c = (X.isle j).B.mu c
    --> e : R.C.nt c = (X.isle j).B.nt c;  f : ∀ t < R.C.nt c, R.C.phi c t = (X.isle j).B.phi c t
    rw [Charts.up, Charts.up.eq_1 R.C, ← a]
    --> ⊢ (if R.C.par c < c then (X.isle j).B.up (R.C.par c) ∘ bwd ((X.isle j).B.m c) ((X.isle j).B.f c) else id) = if R.C.par c < c then R.C.up (R.C.par c) ∘ bwd (R.C.m c) (R.C.f c) else id
    refine ite_congr rfl (fun p => ?_) fun _ => rfl
    --> c✝² : certify R (X.isle j) ins span (missed X d j) owned d j nN U V p✝ q sample = 1
    --> c✝¹ : (if … then kamOk R (R.node U) (R.node V) p✝ q else 0) = 1
    --> c✝ : kamOk R (R.node U) (R.node V) p✝ q = 1;  p : R.C.par c < c
    --> ⊢ (X.isle j).B.up (R.C.par c) ∘ bwd ((X.isle j).B.m c) ((X.isle j).B.f c) = R.C.up (R.C.par c) ∘ bwd (R.C.m c) (R.C.f c)
    rw [ih _ p (p.trans l)]; unfold Charts.m Charts.f; rw [← b, ← e]; congr! 4 with x t ht; /-> x : ℂ;  t : ℕ;  ht : t ∈ range (R.C.nt c)  ⊢ ↑((↑((X.isle j).B.phi c t) + 1) / 2 ^ 53 - 1) * x ^ t = ↑((↑(R.C.phi c t) + 1) / 2 ^ 53 - 1) * x ^ t -/ rw [f t (mem_range.1 ht)]
  intro z hz
  --> z : ℝ × ℝ;  hz : z ∈ (X.isle j).S.fan
  --> ⊢ (j = 0 → (X.isle j).emb z ∈ Kset) ∧ ∀ i < (X.isle j).ns, |z.1 - (↑(pick d j i 0 (X.isle j).R) - ↑(X.isle j).R)| ≤ ↑1 → |z.2 - (↑(pick d j i 1 (X.isle j).R) - ↑(X.isle j).R)| ≤ ↑1 → (X.isle j).emb z ∈ Good X j
  rw [Isle.emb, ← eb, e _ (by simp), Good, ← eP]
  --> ⊢ (j = 0 → rl (R.C.up R.base) ((X.isle j).S.unpos z) ∈ Kset) ∧ ∀ i < (X.isle j).ns, … → … → rl (R.C.up R.base) ((X.isle j).S.unpos z) ∈ {z | z ∈ Kset ∧ ∀ t < R.P, Owns X (hen^[t] z) (if t = 0 then j else 0)}
  have K := kam_sound (so U u) (so V v) h.toOk (fun _ h => h) c (eP ▸ hP) hz
  --> K : rl (R.C.up R.base) ((X.isle j).S.unpos z) ∈ Kset
  refine ⟨fun _ => K, fun i hi x y => ⟨K, ?_⟩⟩
  --> i : ℕ;  hi : i < (X.isle j).ns;  x : |z.1 - (↑(pick d j i 0 (X.isle j).R) - ↑(X.isle j).R)| ≤ ↑1
  --> y : |z.2 - (↑(pick d j i 1 (X.isle j).R) - ↑(X.isle j).R)| ≤ ↑1
  --> ⊢ ∀ t < R.P, Owns X (hen^[t] (rl (R.C.up R.base) ((X.isle j).S.unpos z))) (if t = 0 then j else 0)
  have ⟨l, a⟩ := un ((sa i hi).resolve_left (s.outside · x y hz))
  --> l : sample i < nN
  --> a : sampleOk R (X.isle j) owned j (pick d j i 0 (X.isle j).R) (pick d j i 1 (X.isle j).R) (R.node (sample i))
  exact sample_sound h s0 o a (n _ l).1 (fun m c => so m (c.trans l)) (by simpa using x) (by simpa using y)

end M
end
end

section -- L.Prob

/-! From random points to area. -/
noncomputable section
namespace M
open Finset Function MeasureTheory Chance
variable {X : World} {I : Isle} {j n : ℕ} {ρ : ℝ}
theorem mp_fwd {μ φ} (h : RealEnt φ) (p : 0 < μ) : MeasurePreserving (rl (fwd μ φ)) volume (ENNReal.ofReal μ⁻¹ • volume) := by
  have := h.1.continuous
  --> this : Continuous φ
  simpa [comp_def, abs_of_pos p] using! (@mp_tri (rl (fwd μ φ) ∘ Prod.swap) 1 (-μ) 0 (fun x => (φ x).re) (by simp) (by simp [p.ne']) (by fun_prop)
    (by simp [rl, fwd, cx, sub_eq_add_neg])).comp Measure.measurePreserving_swap
theorem isle_star (h : isleOk I j ρ) : I.S.Ok ∧ I.S.fan ⊆ Metric.ball 0 I.R := by
  have r (i : ℕ) := h.2.1 (i % _) (Nat.mod_lt _ (by simp [h.1]))
  --> r : ∀ (i : ℕ), 0 < I.S.r (i % (4 * I.S.n)) ∧ I.S.unit * ↑(I.S.r (i % (4 * I.S.n))) * ↑I.S.n < ↑I.R
  have s : I.S.Ok := ⟨h.1.1, h.1.2.2.2.1, fun i => Nat.cast_pos.2 (r i).1⟩
  exact ⟨s, fun z m => mem_ball_zero_iff.2 (s.norm m (by simp [h.1]) (r · |>.2))⟩
theorem isle_vol (h : isleOk I j ρ) {A B} (m : MeasurableSet A) (s : Set.MapsTo I.emb A B) (k : B ⊆ Kset) : weight I * volume.real A ≤ I.P * volume.real B := by
  have e (c) (l : c ≤ I.base) {A} (m : MeasurableSet A) : volume.real (rl (I.B.dn c) ⁻¹' A) = volume.real A / ∏ c ∈ range c, I.B.m (c + 1) := by
    induction c generalizing A with
    --> l : 0 ≤ I.base  ⊢ volume.real (rl (I.B.dn 0) ⁻¹' A) = volume.real A / ∏ c ∈ range 0, I.B.m (c + 1)
    | zero => simp; /-> ⊢ volume.real (rl id ⁻¹' A) = volume.real A -/ rfl
    | succ c ih =>
      --> ih : c ≤ I.base → ∀ {A : Set R2}, MeasurableSet A → volume.real (rl (I.B.dn c) ⁻¹' A) = volume.real A / ∏ c ∈ range c, I.B.m (c + 1)
      --> l : c + 1 ≤ I.base
      --> ⊢ volume.real (rl (I.B.dn (c + 1)) ⁻¹' A) = volume.real A / ∏ c ∈ range (c + 1), I.B.m (c + 1)
      have p := I.B.m_pos (c + 1); have f := mp_fwd (I.B.f_real (c + 1)) p
      --> p : 0 < I.B.m (c + 1)
      --> f : MeasurePreserving (rl (fwd (I.B.m (c + 1)) (I.B.f (c + 1)))) volume (ENNReal.ofReal (I.B.m (c + 1))⁻¹ • volume)
      rw [Charts.dn, h.1.2.2.2.2.2 c l, if_pos (by simp), funext (I.B.tame c).2.1.rl_comp]
      --> ⊢ volume.real ((fun x => rl (fwd (I.B.m (c + 1)) (I.B.f (c + 1))) (rl (I.B.dn c) x)) ⁻¹' A) = …
      refine (ih (Nat.le_of_succ_le l) (f.1 m)).trans ?_
      --> ⊢ volume.real (rl … ⁻¹' A) / ∏ c ∈ range c, I.B.m (c + 1) = …
      simp [f.measureReal_preimage m.nullMeasurableSet, p.le, prod_range_succ]; /-> ⊢ (I.B.m (c + 1))⁻¹ * volume.real A / ∏ c ∈ range c, I.B.m (c + 1) = volume.real A / ((∏ c ∈ range c, I.B.m (c + 1)) * I.B.m (c + 1)) -/ ring
  have f := @mp_tri I.S.pos (2 ^ 53) (2 ^ 53) (2 ^ 53 - I.S.cx) (fun _ => 2 ^ 53 - I.S.cy) (by simp) (by simp) (by simp) fun z => by ext <;> simp only [Star.pos] <;> ring
  --> f : MeasurePreserving I.S.pos volume (ENNReal.ofReal |(2 ^ 53)⁻¹ * (2 ^ 53)⁻¹| • volume)
  grw [← measureReal_mono (s₂ := B) (s₁ := rl (I.B.dn I.base) ⁻¹' (I.S.pos ⁻¹' A)) (fun z hz => by simpa [Isle.emb, (I.B.rl_inv _).2 _] using s hz) (measure_ne_top_of_subset k Kset_fin),
    e _ le_rfl (f.1 m), f.measureReal_preimage m.nullMeasurableSet]
  --> ⊢ weight I * volume.real A ≤ ↑I.P * ((ENNReal.ofReal |(2 ^ 53)⁻¹ * (2 ^ 53)⁻¹| • volume).real A / ∏ c ∈ range I.base, I.B.m (c + 1))
  apply le_of_eq; norm_num [weight, Charts.m]; /-> ⊢ (↑I.P / ∏ x ∈ range I.base, max (↑(I.B.mu (x + 1))) 1) / 81129638414606681695789005144064 * volume.real A = ↑I.P * (1 / 81129638414606681695789005144064 * volume.real A / ∏ x ∈ range I.base, max (↑(I.B.mu (x + 1))) 1) -/ ring
def spot (R : ℕ) (d : Draw) : R2 := (-R + 2 * R * uniform d 0, -R + 2 * R * uniform d 1)
theorem law_spot {A} (p : 0 < n) (m : MeasurableSet A) (s : A ⊆ Metric.ball 0 n) : law.real (spot n ⁻¹' A) = volume.real A / (2 * n) ^ 2 := by
  have f := mp_tri (2 * n) (2 * n) (-n) (fun _ => -n) (by positivity) (by positivity) (by simp) fun _ => rfl
  --> f : MeasurePreserving (fun x => (-↑n + 2 * ↑n * x.1, -↑n + 2 * ↑n * x.2)) volume (ENNReal.ofReal |(2 * ↑n)⁻¹ * (2 * ↑n)⁻¹| • volume)
  have e := (indep_uniform.indepFun zero_ne_one).map_prod_eq_prod_map_map (by fun_prop) (by fun_prop)
  --> e : Measure.map (fun ω => (uniform ω 0, uniform ω 1)) law = (Measure.map (fun d => uniform d 0) law).prod (Measure.map (fun d => uniform d 1) law)
  rw [(law_uniform 0).map_eq, (law_uniform 1).map_eq, Measure.prod_restrict] at e
  --> e : … = (volume.prod volume).restrict (Set.Icc 0 1 ×ˢ Set.Icc 0 1)
  refine (map_measureReal_apply (f := fun d => (uniform d 0, uniform d 1)) (by fun_prop) (f.1 m)).symm.trans ?_
  --> ⊢ (Measure.map (fun d => (uniform d 0, uniform d 1)) law).real ((fun x => (-↑n + 2 * ↑n * x.1, -↑n + 2 * ↑n * x.2)) ⁻¹' A) = volume.real A / (2 * ↑n) ^ 2
  rw [e, measureReal_restrict_apply (f.1 m), Set.inter_eq_left.2 fun z h => ?_, ← Measure.volume_eq_prod, f.measureReal_preimage m.nullMeasurableSet]
  --> ⊢ (ENNReal.ofReal |(2 * ↑n)⁻¹ * (2 * ↑n)⁻¹| • volume).real A = volume.real A / (2 * ↑n) ^ 2
  · rw [measureReal_ennreal_smul_apply, abs_mul_self, ENNReal.toReal_ofReal (by positivity)]; /-> ⊢ (2 * ↑n)⁻¹ * (2 * ↑n)⁻¹ * volume.real A = volume.real A / (2 * ↑n) ^ 2 -/ ring
  --> z : R2;  h : z ∈ (fun x => (-↑n + 2 * ↑n * x.1, -↑n + 2 * ↑n * x.2)) ⁻¹' A
  --> ⊢ z ∈ Set.Icc 0 1 ×ˢ Set.Icc 0 1
  have := s h; simp [Prod.norm_def, abs_lt] at this; rify at p; /-> this : (0 < 2 * ↑n * z.1 ∧ 2 * ↑n * z.1 < ↑n + ↑n) ∧ 0 < 2 * ↑n * z.2 ∧ 2 * ↑n * z.2 < ↑n + ↑n;  p : 0 < ↑n -/ and_intros <;> nlinarith only [this, p]
theorem pick_near {d e} (h : |-n + 2 * n * uniform d e| < n) : |-n + 2 * n * uniform d e - (randint d e (2 * n) - n)| ≤ (1 : ℕ) := by
  have p : 0 ≤ (2 * n : ℕ) * uniform d e := mul_nonneg (by simp) (uniform_mem ..).1
  rw [randint, Nat.mod_eq_of_lt ((Nat.floor_lt p).2 (by push_cast; /-> ⊢ 2 * ↑n * uniform d e < 2 * ↑n -/ linarith [abs_lt.1 h]))]
  --> ⊢ |-↑n + 2 * ↑n * uniform d e - (↑⌊↑(2 * n) * uniform d e⌋₊ - ↑n)| ≤ ↑1
  have := Nat.abs_sub_floor_le p; push_cast at this ⊢; rw [abs_le] at this ⊢; /-> this : -1 ≤ 2 * ↑n * uniform d e - ↑⌊2 * ↑n * uniform d e⌋₊ ∧ 2 * ↑n * uniform d e - ↑⌊2 * ↑n * uniform d e⌋₊ ≤ 1  ⊢ -1 ≤ -↑n + 2 * ↑n * uniform d e - (↑⌊2 * ↑n * uniform d e⌋₊ - ↑n) ∧ -↑n + 2 * ↑n * uniform d e - (↑⌊2 * ↑n * uniform d e⌋₊ - ↑n) ≤ 1 -/ constructor <;> linarith
theorem good_meas (s : (X.isle 0).S.Ok) (j) : MeasurableSet (Good X j) := by
  have := Kset_meas.mem; have := s.meas.mem
  --> this✝ : Measurable fun x => x ∈ Kset;  this : Measurable fun x => x ∈ (X.isle 0).S.fan
  have (j : ℕ) : Measurable (Owns X · j) :=
    .and ((measurable_of_countable fun x : ℕ × ℕ => X.own (x.1 / 8192) (x.2 / 8192) = j).comp (.prodMk (.nat_floor (by fun_prop)) (.nat_floor (by fun_prop)))) (this.not.comp (f := (X.isle 0).S.pos) (by unfold Star.pos; /-> ⊢ Measurable fun u => (2 ^ 53 * (u.1 + 1) - ↑(X.isle 0).S.cx, 2 ^ 53 * (u.2 + 1) - ↑(X.isle 0).S.cy) -/ fun_prop))
  exact Kset_meas.inter (measurableSet_setOf.2 (.forall fun t => .forall fun _ => (this _).comp (by fun_prop)))
theorem towers (s : (X.isle 0).S.Ok) : ∑ j ∈ Ico 1 n, (X.isle j).P * volume.real (Good X j) ≤ volume.real (Kset \ (X.isle 0).S.pos ⁻¹' (X.isle 0).S.fan) := by
  let T (x : (_ : ℕ) × ℕ) := neh^[x.2] ⁻¹' Good X x.1
  have m (x : (_ : ℕ) × ℕ) : MeasurableSet (T x) := (good_meas s _).preimage (by fun_prop)
  have k (x) (h : x ∈ (Ico 1 n).sigma fun j => range (X.isle j).P) : T x ⊆ Kset \ (X.isle 0).S.pos ⁻¹' (X.isle 0).S.fan :=
    fun z a => hen_neh.iterate x.2 z ▸ ⟨Kset_iter.2 a.1, (a.2 _ (mem_range.1 (mem_sigma.1 h).2)).2⟩
  have fin := measure_ne_top_of_subset (@Set.diff_subset _ _ ((X.isle 0).S.pos ⁻¹' (X.isle 0).S.fan)) Kset_fin
  --> fin : volume (Kset \ (X.isle 0).S.pos ⁻¹' (X.isle 0).S.fan) ≠ ⊤
  grw [← measureReal_mono (Set.iUnion₂_subset k) fin, measureReal_biUnion_finset ?_ (fun x _ => m x) fun x h => measure_ne_top_of_subset (k x h) fin]
  --> ⊢ … ≤ ∑ p ∈ (Ico 1 n).sigma fun j => range (X.isle j).P, volume.real (T p)
  · simp [← fun x => (mp_hen.iterate x.2).measureReal_preimage (m x).nullMeasurableSet]; /-> ⊢ … ≤ ∑ x ∈ …, volume.real (hen^[x.snd] ⁻¹' T x) -/ simp [T, Set.preimage_preimage, neh_hen.iterate _ _, sum_sigma]
  --> ⊢ (↑((Ico 1 n).sigma fun j => range (X.isle j).P)).PairwiseDisjoint T
  rintro ⟨i, s⟩ a ⟨j, t⟩ b ne
  --> i s : ℕ;  a : ⟨i, s⟩ ∈ ↑((Ico 1 n).sigma fun j => range (X.isle j).P);  j t : ℕ
  --> b : ⟨j, t⟩ ∈ ↑((Ico 1 n).sigma fun j => range (X.isle j).P);  ne : ⟨i, s⟩ ≠ ⟨j, t⟩
  --> ⊢ (Disjoint on T) ⟨i, s⟩ ⟨j, t⟩
  wlog l : s ≤ t generalizing i j s t; /-> this : ∀ (i s : ℕ), ⟨i, s⟩ ∈ ↑((Ico 1 n).sigma fun j => range (X.isle j).P) → ∀ (j t : ℕ), ⟨j, t⟩ ∈ ↑((Ico 1 n).sigma fun j => range (X.isle j).P) → ⟨i, s⟩ ≠ ⟨j, t⟩ → s ≤ t → (Disjoint on T) ⟨i, s⟩ ⟨j, t⟩;  l : ¬s ≤ t -/ exact (this _ _ b _ _ a ne.symm (by omega)).symm
  --> l : s ≤ t
  obtain ⟨t, rfl⟩ := Nat.exists_eq_add_of_le' l
  --> b : ⟨j, t + s⟩ ∈ ↑((Ico 1 n).sigma fun j => range (X.isle j).P);  ne : ⟨i, s⟩ ≠ ⟨j, t + s⟩
  --> l : s ≤ t + s  ⊢ (Disjoint on T) ⟨i, s⟩ ⟨j, t + s⟩
  refine Set.disjoint_left.2 fun z p q => ?_
  --> z : R2;  p : z ∈ T ⟨i, s⟩;  q : z ∈ T ⟨j, t + s⟩  ⊢ False
  simp at a b ne
  --> a : (1 ≤ i ∧ i < n) ∧ s < (X.isle i).P;  b : (1 ≤ j ∧ j < n) ∧ t + s < (X.isle j).P
  --> ne : i = j → ¬t = 0
  have x := (p.2 0 a.2.pos).1; have y := (q.2 t (by simp; omega)).1
  --> x : X.own (⌊2 ^ 53 * ((hen^[0] (neh^[⟨i, s⟩.snd] z)).1 + 1)⌋₊ / 8192) (⌊2 ^ 53 * ((hen^[0] (neh^[⟨i, s⟩.snd] z)).2 + 1)⌋₊ / 8192) = if 0 = 0 then ⟨i, s⟩.fst else 0
  --> y : X.own (⌊2 ^ 53 * ((hen^[t] (neh^[⟨j, t + s⟩.snd] z)).1 + 1)⌋₊ / 8192) (⌊2 ^ 53 * ((hen^[t] (neh^[⟨j, t + s⟩.snd] z)).2 + 1)⌋₊ / 8192) = if t = 0 then ⟨j, t + s⟩.fst else 0
  simp only [iterate_add_apply, hen_neh.iterate _ _] at y
  --> y : X.own (⌊2 ^ 53 * ((neh^[s] z).1 + 1)⌋₊ / 8192) (⌊2 ^ 53 * ((neh^[s] z).2 + 1)⌋₊ / 8192) = if t = 0 then j else 0
  have := x.symm.trans y; clear * - this a ne; /-> this : (if 0 = 0 then ⟨i, s⟩.fst else 0) = if t = 0 then j else 0 -/ grind
theorem lower_bound (p : 0 < n) (r : 0 < ρ) (h : ∀ j < n, isleOk (X.isle j) j ρ) (c : 1 / 10 ^ 9 < law.real {d | ∀ j < n, Shown X d j (X.isle j)}) :
    ∑ j ∈ range n, weight (X.isle j) * starArea (X.isle j).S - 20.73 / ρ ≤ volume.real Kset := by
  have s (j l) := isle_star (h j l)
  --> s : ∀ j < n, (X.isle j).S.Ok ∧ (X.isle j).S.fan ⊆ Metric.ball 0 ↑(X.isle j).R
  have ⟨d, hd⟩ := nonempty_of_measureReal_ne_zero (c.trans' (by simp)).ne'
  --> d : Draw;  hd : d ∈ {d | ∀ j < n, Shown X d j (X.isle j)}
  let B (j) := (X.isle j).S.fan \ (X.isle j).emb ⁻¹' Good X j
  have mg (j : ℕ) : MeasurableSet ((X.isle j).emb ⁻¹' Good X j) := (good_meas (s 0 p).1 j).preimage (((X.isle j).B.tame _).2.2.cont.measurable.comp (by unfold Star.unpos; /-> j : ℕ  ⊢ Measurable fun u => ((u.1 + ↑(X.isle j).S.cx) / 2 ^ 53 - 1, (u.2 + ↑(X.isle j).S.cy) / 2 ^ 53 - 1) -/ fun_prop))
  have bad : ∑ j ∈ Ico 1 n, weight (X.isle j) * volume.real (B j) ≤ 20.73 / ρ := by
    let J := (Ico 1 n).sigma fun j => range (X.isle j).ns
    have l (x : J) : x.1.1 < n ∧ x.1.2 < (X.isle x.1.1).ns := (mem_sigma.1 x.2).imp (mem_Ico.1 · |>.2) mem_range.1
    have m (j l) : MeasurableSet (spot (X.isle j).R ⁻¹' B j) := ((s j l).1.meas.diff (mg j)).preimage (by unfold spot; /-> j : ℕ;  l : j < n  ⊢ Measurable fun d => (-↑(X.isle j).R + 2 * ↑(X.isle j).R * uniform d 0, -↑(X.isle j).R + 2 * ↑(X.isle j).R * uniform d 1) -/ fun_prop)
    have e := (indep_part.precomp (g := fun x : J => x.1.1 * 2 ^ 32 + x.1.2) fun x y e => by
      --> x y : ↥J;  e : (fun x => (↑x).fst * 2 ^ 32 + (↑x).snd) x = (fun x => (↑x).fst * 2 ^ 32 + (↑x).snd) y
      --> ⊢ x = y
      have b (x : J) := (l x).2.trans (h _ (l x).1).1.2.2.2.2.1
      --> b : ∀ (x : ↥J), (↑x).snd < 2 ^ 32
      have := b x; have := b y; dsimp only at e; ext <;> (try simp) <;> omega).meas_iInter fun x => ⟨_, (m _ (l x).1).compl, rfl⟩
    --> e : law (⋂ i, (fun d => part d ((↑i).fst * 2 ^ 32 + (↑i).snd)) ⁻¹' (spot (X.isle (↑i).fst).R ⁻¹' B (↑i).fst)ᶜ) = ∏ i, law ((fun d => part d ((↑i).fst * 2 ^ 32 + (↑i).snd)) ⁻¹' (spot (X.isle (↑i).fst).R ⁻¹' B (↑i).fst)ᶜ)
    replace c := (c.trans_le (measureReal_mono fun d a => Set.mem_iInter.2 fun x b => ?_)).trans_eq (congrArg ENNReal.toReal e); swap
    --> hd : d✝ ∈ {d | ∀ j < n, Shown X d j (X.isle j)};  a : d ∈ {d | ∀ j < n, Shown X d j (X.isle j)}
    --> x : ↥J
    --> b : (fun d => part d ((↑x).fst * 2 ^ 32 + (↑x).snd)) d ∈ spot (X.isle (↑x).fst).R ⁻¹' B (↑x).fst
    --> ⊢ False
    · have n := max_lt_iff.1 (mem_ball_zero_iff.1 ((s _ (l x).1).2 b.1))
      --> p : 0 < n✝;  h : ∀ j < n✝, isleOk (X.isle j) j ρ
      --> c : 1 / 10 ^ 9 < law.real {d | ∀ j < n✝, Shown X d j (X.isle j)}
      --> s : ∀ j < n✝, (X.isle j).S.Ok ∧ (X.isle j).S.fan ⊆ Metric.ball 0 ↑(X.isle j).R
      --> hd : d✝ ∈ {d | ∀ j < n✝, Shown X d j (X.isle j)}
      --> l : ∀ (x : ↥J), (↑x).fst < n✝ ∧ (↑x).snd < (X.isle (↑x).fst).ns
      --> m : ∀ j < n✝, MeasurableSet (spot (X.isle j).R ⁻¹' B j)
      --> a : d ∈ {d | ∀ j < n✝, Shown X d j (X.isle j)}
      --> n : ‖(spot (X.isle (↑x).fst).R ((fun d => part d ((↑x).fst * 2 ^ 32 + (↑x).snd)) d)).1‖ < ↑(X.isle (↑x).fst).R ∧ ‖(spot (X.isle (↑x).fst).R ((fun d => part d ((↑x).fst * 2 ^ 32 + (↑x).snd)) d)).2‖ < ↑(X.isle (↑x).fst).R
      exact b.2 ((a _ (l x).1 _ b.1).2 _ (l x).2 (pick_near n.1) (pick_near n.2))
    --> c : 1 / 10 ^ 9 < (∏ i, law ((fun d => part d ((↑i).fst * 2 ^ 32 + (↑i).snd)) ⁻¹' (spot (X.isle (↑i).fst).R ⁻¹' B (↑i).fst)ᶜ)).toReal
    have t : Real.exp (-20.73) ≤ 1 / 10 ^ 9 := by
      rw [← Real.le_log_iff_exp_le (by simp), show (10 : ℝ) = 2 * 5 by norm_num]; simp [Real.log_mul]; /-> ⊢ 9 * (Real.log 2 + Real.log 5) ≤ 20.73 -/ linarith only [Real.log_two_lt_d9, Real.log_five_lt_d9]
    rw [le_div_iff₀' r, ← neg_le_neg_iff, ← Real.exp_le_exp]
    --> ⊢ Real.exp (-20.73) ≤ Real.exp (-(ρ * ∑ j ∈ Ico 1 n, weight (X.isle j) * volume.real (B j)))
    grw [t, c, ENNReal.toReal_prod, mul_sum, ← sum_neg_distrib, Real.exp_sum]
    --> ⊢ ∏ i, (law ((fun d => part d ((↑i).fst * 2 ^ 32 + (↑i).snd)) ⁻¹' (spot (X.isle (↑i).fst).R ⁻¹' B (↑i).fst)ᶜ)).toReal ≤ ∏ x ∈ Ico 1 n, Real.exp (-(ρ * (weight (X.isle x) * volume.real (B x))))
    simp only [fun x i => (law_part i).measure_preimage (m _ (l x).1).compl.nullMeasurableSet, ← measureReal_def]
    --> ⊢ ∏ i, law.real … ≤ …
    rw [prod_coe_sort J fun x => law.real (spot (X.isle x.1).R ⁻¹' B x.1)ᶜ, prod_sigma]
    --> ⊢ ∏ a ∈ Ico 1 n, ∏ s ∈ range (X.isle a).ns, law.real (spot (X.isle ⟨a, s⟩.fst).R ⁻¹' B ⟨a, s⟩.fst)ᶜ ≤ …
    gcongr with j hj
    --> j : ℕ;  hj : j ∈ Ico 1 n
    --> ⊢ ∏ s ∈ range (X.isle j).ns, law.real (spot (X.isle ⟨j, s⟩.fst).R ⁻¹' B ⟨j, s⟩.fst)ᶜ ≤ Real.exp (-(ρ * (weight (X.isle j) * volume.real (B j))))
    have l := (mem_Ico.1 hj).2; have ⟨⟨_, _, R, _⟩, _, w⟩ := h j l
    --> l : j < n;  left✝² : 0 < (X.isle j).S.n;  left✝¹ : 0 < (X.isle j).P;  R : 0 < (X.isle j).R
    --> right✝ : 0 < (X.isle j).S.unit ∧ (X.isle j).ns < 2 ^ 32 ∧ ∀ c < (X.isle j).base, (X.isle j).B.par (c + 1) = c
    --> left✝ : ∀ i < 4 * (X.isle j).S.n, 0 < (X.isle j).S.r i ∧ (X.isle j).S.unit * ↑((X.isle j).S.r i) * ↑(X.isle j).S.n < ↑(X.isle j).R
    --> w : if j = 0 then (X.isle j).P = 1 ∧ (X.isle j).base = 0 else ρ * weight (X.isle j) * ↑(2 * (X.isle j).R) ^ 2 ≤ ↑(X.isle j).ns
    rw [if_neg (Nat.ne_of_gt (mem_Ico.1 hj).1)] at w
    --> w : ρ * weight (X.isle j) * ↑(2 * (X.isle j).R) ^ 2 ≤ ↑(X.isle j).ns
    grw [prod_const (law.real (spot (X.isle j).R ⁻¹' B j)ᶜ), (probReal_compl_eq_one_sub (m j l)).trans_le (Real.one_sub_le_exp_neg _), ← Real.exp_nat_mul, mul_neg, card_range, ← w,
      law_spot R ((s j l).1.meas.diff (mg j)) fun z a => (s j l).2 a.1]
    --> ⊢ Real.exp (-(ρ * weight (X.isle j) * ↑(2 * (X.isle j).R) ^ 2 * (volume.real ((X.isle j).S.fan \ (X.isle j).emb ⁻¹' Good X j) / (2 * ↑(X.isle j).R) ^ 2))) ≤ …
    apply le_of_eq; congr 2; push_cast; /-> ⊢ ρ * weight (X.isle j) * (2 * ↑(X.isle j).R) ^ 2 * … = ρ * … -/ field
  clear c
  have f : MeasurableSet ((X.isle 0).S.pos ⁻¹' _) := (s 0 p).1.meas.preimage (by unfold Star.pos; fun_prop)
  --> f : MeasurableSet ((X.isle 0).S.pos ⁻¹' (X.isle 0).S.fan)
  grw [← bad, sum_range_eq_add_Ico _ p, add_sub_assoc, ← sum_sub_distrib, ← measureReal_inter_add_diff f Kset_fin, ← towers (n := n) (s 0 p).1]
  --> ⊢ weight (X.isle 0) * starArea (X.isle 0).S + ∑ x ∈ Ico 1 n, (weight (X.isle x) * starArea (X.isle x).S - weight (X.isle x) * volume.real (B x)) ≤ volume.real (Kset ∩ (X.isle 0).S.pos ⁻¹' (X.isle 0).S.fan) + ∑ j ∈ Ico 1 n, ↑(X.isle j).P * volume.real (Good X j)
  gcongr ?_ + ∑ j ∈ _, ?_ with j hj
  --> ⊢ weight (X.isle 0) * starArea (X.isle 0).S ≤ volume.real (Kset ∩ (X.isle 0).S.pos ⁻¹' (X.isle 0).S.fan)
  · have ⟨e, b⟩ : _ ∧ _ := (h 0 p).2.2
    --> e : (X.isle 0).P = 1;  b : (X.isle 0).base = 0
    grw [← (s 0 p).1.vol, isle_vol (h 0 p) (s 0 p).1.meas (B := Kset ∩ (X.isle 0).S.pos ⁻¹' (X.isle 0).S.fan) (fun z a => ⟨(hd 0 p z a).1 rfl, by simpa [Isle.emb, b, rl, cx]⟩) Set.inter_subset_left, e]; /-> ⊢ ↑1 * … ≤ volume.real (Kset ∩ (X.isle 0).S.pos ⁻¹' (X.isle 0).S.fan) -/ simp
  --> j : ℕ;  hj : j ∈ Ico 1 n
  --> ⊢ weight (X.isle j) * starArea (X.isle j).S - weight (X.isle j) * volume.real (B j) ≤ …
  have l := (mem_Ico.1 hj).2
  --> l : j < n
  grw [← isle_vol (h j l) ((s j l).1.meas.inter (mg j)) (B := Good X j) (fun _ a => a.2) fun _ a => a.1, ← (s j l).1.vol,
    ← measureReal_inter_add_diff (mg j) (measure_ne_top_of_subset (s j l).2 (measure_ball_ne_top (μ := volume)))]
  --> ⊢ weight (X.isle j) * (volume.real ((X.isle j).S.fan ∩ (X.isle j).emb ⁻¹' Good X j) + volume.real ((X.isle j).S.fan \ (X.isle j).emb ⁻¹' Good X j)) - … ≤ weight (X.isle j) * volume.real ((X.isle j).S.fan ∩ (X.isle j).emb ⁻¹' Good X j)
  apply le_of_eq; /-> ⊢ weight (X.isle j) * (volume.real ((X.isle j).S.fan ∩ (X.isle j).emb ⁻¹' Good X j) + volume.real ((X.isle j).S.fan \ (X.isle j).emb ⁻¹' Good X j)) - weight (X.isle j) * volume.real (B j) = weight (X.isle j) * volume.real ((X.isle j).S.fan ∩ (X.isle j).emb ⁻¹' Good X j) -/ ring

end M
end
end

section -- C.Link

/-! Tools for matching the translated program with its macros. -/
namespace M
open Lean Meta Elab Tactic
/-- In a goal `(let ..; a) = b → c`, introduces the `let`s under their own names. -/
elab "klets" : tactic => liftMetaTactic1 fun g => do
  let .forallE n (.app (.app eq a) b) c i := ← instantiateMVars (← g.getType) | failure
  let rec go : Expr → Expr × ℕ
    | .letE x t v a _ => let (e, k) := go a; (.letE x t v e false, k + 1)
    | a => (.forallE n (mkApp2 eq a b) c i, 0)
  let (e, k) := go a
  return (← (← g.replaceTargetDefEq e).introNP k).2
/-- The defining equation of the recursive call that a term reduces to. -/
elab "eqdef% " t:term : term => do
  let e ← whnfCore (← Term.elabTermAndSynthesize t none)
  let some n ← getUnfoldEqnFor? e.getAppFn.constName! | throwError "no equation"
  return mkAppN (.const n []) e.getAppArgs
elab "rep% " n:num f:term:max a:term:max : term => do
  return mkAppN (← Term.elabTerm f none) (.replicate n.getNat (← Term.elabTerm a none))
theorem unguard (c : Prop) [Decidable c] (F : (ℕ → ℕ) → ℕ) : ite c (F (ite c · 0)) 0 = ite c (F (·)) 0 := by split_ifs <;> rfl
/-- Drops the guards that `flat` repeats on each assignment. -/
elab "unguard% " t:term : term => do
  let h ← Term.elabTermAndSynthesize t none
  let mkApp2 eq a b ← whnfCore (← inferType h)
    | throwError "no equation"
  let pre (e : Expr) : SimpM Simp.Step := do
    let_expr ite _ c i a z := e
      | return .continue
    unless z.nat? == some 0 && c.isAppOfArity ``LT.lt 4 && c.appFn!.appArg!.nat?.any (0 < ·) do return .continue
    withLocalDeclD `g (← mkArrow Nat.mkType Nat.mkType) <| fun g => do
      let go (f : Expr → Expr) : CoreM Expr := Core.transform a (post := fun x => pure (.done
        (if x.isAppOfArity ``ite 5 && x.appFn!.appFn! == e.appFn!.appFn! && x.appArg! == z then f x.appFn!.appArg! else x)))
      return .done { expr := mkApp2 e.appFn!.appFn! (← go id) z, proof? := mkApp3 (.const ``unguard []) c i (← mkLambdaFVars #[g] (← go (mkApp g))) }
  let (r, _) ← Simp.main (mkApp2 eq (← whnfCore a) b) (← Simp.mkContext { Simp.neutralConfig with zeta := true, zetaHave := true, beta := true, singlePass := true, dsimp := false }) (methods := { pre })
  let some p := r.proof?
    | return h
  return mkApp4 (.const ``Eq.mp [0]) (mkApp2 eq a b) r.expr p h
abbrev quick (late : ℕ) (f : ℕ → ℕ) (p i : ℕ) := if 0 < p - i ∨ 0 < p - i ∨ 0 < p - i ∨ 0 < p - i ∨ 0 < p - i ∨ 0 < p - i ∨ 0 < p - i ∨ late - 1 < p - i then f i else 0
theorem quick_eq (late f p i) (h : i < p) : quick late f p i = f i := by simp [quick, h]

end M
end

section -- L.Main



noncomputable section
namespace M
open Numerics
abbrev theTab := mkTab dOff dDeg dCut dTerm dRc fEx fLg fAdd
theorem theTab_ok (h : tabFine = 1) : theTab.Ok := by
  have a : fEx = exOf tEx (2 ^ ·) := by kunfold fEx; /-> ⊢ (fun e => if e < 63488 then tEx ((e + 3) / 4) else fPow e) = exOf tEx fun x => 2 ^ x -/ kexact Eq.refl (exOf tEx fPow)
  have b : fLg = lgOf tLg := by kunfold fLg; kexact Eq.refl (lgOf tLg)
  have c : fAdd = addOf dAdd := by kunfold fAdd; /-> ⊢ (fun a b => have t := max a b; t + dAdd (min ((t - min a b) / 4) 2815)) = addOf dAdd -/ kexact Eq.refl (addOf dAdd)
  revert h; kunfold tabFine; intro h
  have ⟨l, t⟩ := @un (tst (logOk tEx tLg dAdd) ∧ tabOk theTab) inferInstance (by kexact h)
  --> l : tst (logOk tEx tLg dAdd);  t : tabOk theTab
  rw [theTab, a, b, c] at t ⊢; /-> t : tabOk (mkTab dOff dDeg dCut dTerm dRc (exOf tEx fun x => 2 ^ x) (lgOf tLg) (addOf dAdd))  ⊢ (mkTab dOff dDeg dCut dTerm dRc (exOf tEx fun x => 2 ^ x) (lgOf tLg) (addOf dAdd)).Ok -/ exact mkTab_ok (un l) t
abbrev world : World := ⟨fun j => ⟨⟨dH 11 j, fun i => tR (dH 12 j + i), dH 13 j, dH 14 j, dH 15 j / 65536⟩, ⟨(· - 1), bMu j, bNt j, bPhi j, fun _ => 0⟩, dH 1 j, dH 0 j, dH 16 j, dH 17 j⟩, own, spanAt⟩
theorem miss_eq : miss = missed world := by kunfold miss; kexact Eq.refl (missed world)
theorem owned_eq : owned = ownedBy world := by kunfold owned; kexact Eq.refl (ownedBy world)
theorem run_sound {j d} (T : theTab.Ok) (s0 : (world.isle 0).S.Ok) (s : (world.isle j).S.Ok) (hP : 0 < dH 0 j) : run j d = 1 → Shown world d j (world.isle j) := by
  kunfold run; klets; intro h
  --> nS0 t_249 nS period : ℕ;  skip sOp : ℕ → ℕ;  g0 : ℕ;  sArg : ℕ → ℕ;  t_276 nC0 nCh base : ℕ
  --> cPar : ℕ → ℕ;  t_307 t_308 : ℕ;  nA cNt cMu : ℕ → ℕ;  t_349 t_350 : ℕ;  iA : ℕ → ℕ;  t_396 t_397 : ℕ
  --> xAt iB : ℕ → ℕ;  cPhi : ℕ → ℕ → ℕ;  loaded : ℕ → ℕ → ℕ → ℕ;  iDef : ℕ → ℕ;  slopeOf xOther : ℕ → ℕ → ℕ
  --> xI : ℕ → ℕ;  t_1595 : ℕ;  insFine xA xP xErr xMem : ℕ → ℕ;  konstFine : ℕ → ℕ → ℕ;  xJac xLast : ℕ → ℕ
  --> t_1661 : ℕ;  xKind xD xXY xC xTime xCnt xPrev xLo xArg xK xB xMy xMx xSum xJ nodeFine span : ℕ → ℕ
  --> t_1771 t_1776 t_1782 : ℕ;  t_1830 : ℝ;  geoFine : ℕ → ℕ;  t_1837 t_1838 t_1840 : ℕ
  --> sampleFine : ℕ → ℕ;  f_1881 : ℕ
  refine @certify_sound ⟨theTab, ⟨cPar, cMu, cNt, cPhi, xJac⟩, mkVM xA xB xP xAt, xMem, xErr,
    fun n => ⟨xKind n, xPrev n, xArg n, xXY n % 2 ^ 32, xXY n / 2 ^ 32, xC n / 2 ^ 32, xC n % 2 ^ 32, xTime n, xD n / 4096 % 8, xD n / 32768, xLo n, xCnt n, xK n⟩,
    fun n => ⟨xMx n, xMy n, xSum n, xJ n⟩, xI 0, nCh, period, base⟩ world insFine span owned d j (xLast (nS - 1) + 1) (xLast (dH 7 j)) (xLast (dH 8 j)) (dH 9 j) (dH 10 j)
    (fun i => xLast (nS0 + 2 * i + 1)) ?_ (fun h => ⟨T, fun p => ⟨_, loaded, quick_eq (rep% 150 (late_ 1 1 1) o_) xMem p, ?_⟩, fun k => ⟨xOther k, ?_⟩, ?_, fun k => ?_⟩)
    (fun _ _ _ _ => by rw [owned_eq]) s0 s rfl rfl hP
  · rw [← miss_eq]; kexact h
  --> p : ℕ  ⊢ (long)
  · kexact unguard% eqdef% xMem p
  --> k : ℕ  ⊢ (long)
  · kexact eqdef% xErr k
  · intro k l; /-> k : ℕ  ⊢ (long) -/ kexact unguard% h k l
  --> k : ℕ  ⊢ (long)
  · kexact Nat.mod_lt (xA k / 2 ^ 13) (show 0 < 64 by decide)
end M
open M Numerics in
theorem main : Facts → Lower (0.749391121057) := by
  rintro ⟨t, ⟨i, n, r⟩, b, p, -⟩
  --> t : tabFine = 1;  i : ∀ j < dN 6, isleFine j = 1;  n : 0 < dN 6;  r : 0 < dN 7
  --> b : 0.749391121057 < (∑ j ∈ Finset.range (dN 6), worth j - 20.73 / ↑(dN 7)) * 6.25
  --> p : 1 / 10 ^ 9 < Chance.law.real {d | Passes d}
  replace i (j) (l : j < dN 6) : isleOk (world.isle j) j (dN 7) := by
    have := i j l; revert this; kunfold isleFine; exact fun h => @un _ inferInstance (by kexact h)
  have s (j l) := (isle_star (i j l)).1
  --> s : ∀ j < dN 6, (world.isle j).S.Ok
  have w : worth = fun j => weight (world.isle j) * starArea (world.isle j).S := by
    kunfold worth; /-> ⊢ (fun j => have t := dH 11 j; have t_4 := 4 * t; have f := fun i => have t_5 := dH 12 j; ↑(tR (t_5 + i % t_4)) * ↑(tR (t_5 + (i + 1) % t_4)); (↑(dH 0 j) / ∏ c ∈ Finset.range (dH 1 j), ↑(max (bMu j (c + 1)) 1)) / 2 ^ 106 * ((∑ i ∈ Finset.range t_4, f i) * ↑t * (↑(dH 15 j) / 65536) ^ 2)) = … -/ kexact Eq.refl fun j => weight (world.isle j) * starArea (world.isle j).S
  grw [Lower, value_eq, b, w, mul_comm, lower_bound n (Nat.cast_pos.2 r) i (p.trans_le (MeasureTheory.measureReal_mono fun d h j l => ?_))]
  --> d : Chance.Draw;  h : d ∈ {d | Passes d};  j : ℕ;  l : j < dN 6  ⊢ Shown world d j (world.isle j)
  refine (h.1 j l).elim (fun ⟨p, e⟩ z m => ⟨by simp [p.ne'], fun k c x y => ?_⟩) (run_sound (theTab_ok t) (s 0 n) (s j l) (i j l).1.2.1)
  --> x✝ : 0 < j ∧ ∑ i ∈ Finset.range (dH 17 j), (1 - miss d j i) = 0;  z : ℝ × ℝ
  --> m : z ∈ (world.isle j).S.fan;  p : 0 < j;  e : ∑ i ∈ Finset.range (dH 17 j), (1 - miss d j i) = 0
  --> k : ℕ;  c : k < (world.isle j).ns
  --> x : |z.1 - (↑(pick d j k 0 (world.isle j).R) - ↑(world.isle j).R)| ≤ ↑1
  --> y : |z.2 - (↑(pick d j k 1 (world.isle j).R) - ↑(world.isle j).R)| ≤ ↑1
  --> ⊢ (world.isle j).emb z ∈ Good world j
  have e := Finset.sum_eq_zero_iff.1 e k (Finset.mem_range.2 c)
  --> e : 1 - miss d j k = 0
  have f (S : M.Star) (B) : clear S B ≤ 1 := by simp only [clear]; /-> ⊢ (if 0 < B.low B.a B.b ∧ inRange S.n B then 1 - ∑ k ∈ Finset.range (B.m + 1), if S.unit * radius S (B.i + k) * (B.a * dirX S.n (B.i + k) + B.b * dirY S.n (B.i + k)) < B.low B.a B.b then 0 else 1 else 0) ≤ 1 -/ split_ifs <;> simp
  rw [miss_eq] at e
  --> e : 1 - missed world d j k = 0
  exact ((s j l).outside (X := world) ((f ..).antisymm (Nat.le_of_sub_eq_zero e)) x y m).elim

end
end
```

## Numerical facts for the upper bound

The proof assumes some finite numerical facts, as the proposition `Facts`, with their definitions in the namespace `Numerics`. They were checked in ball arithmetic by a generated program, which isn't shown.

Some assertions are random. `Passes d` says that those hold for a draw `d` of independent uniform numbers, whose law is `Chance.law`. Of them, `Facts` says only that they hold with probability above 10⁻⁹.

## Proof for the upper bound

What is the same as in the lower bound's proof, or nearly so, is left out.

```lean
-- Left out here: 61 repetitive declarations (sif, fold, tst, …, mkVM).
section
noncomputable section
noncomputable abbrev M.pw («e» : ℝ) : ℝ :=
  (Real.exp ((Real.log (2 : ℝ)) * («e» / (1024 : ℝ))))

-- Left out here: 26 repetitive declarations (logOk, pairsOk, monoOk, …, hot_eq).
namespace M
open Finset

theorem mkTab_ok {off deg cut tm rc ex lg add} (h : logOk ex lg add)
    (ht : tabOk (mkTab off deg cut tm rc (exOf ex (2 ^ ·)) (lgOf lg) (addOf add))) :
    (mkTab off deg cut tm rc (exOf ex (2 ^ ·)) (lgOf lg) (addOf add)).Ok := by
  refine ⟨fun e => ?_, fun m => ?_, fun a b => ?_, hot_eq, fun _ _ => Nat.mod_lt _ (by simp), ht⟩ <;> clear ht
  --> e : ℕ  ⊢ pw ↑e ≤ ↑((mkTab off deg cut tm rc (exOf ex fun x => 2 ^ x) (lgOf lg) (addOf add)).ex e)
  · simp only [mkTab, exOf]
    --> ⊢ pw ↑e ≤ ↑(if e < 62 * 1024 then ex ((e + 3) / 4 - 256 * (e / 1024 - 14)) * 2 ^ (e / 1024 - 14) else 2 ^ e)
    split_ifs with c
    --> c : e < 62 * 1024  ⊢ pw ↑e ≤ ↑(ex ((e + 3) / 4 - 256 * (e / 1024 - 14)) * 2 ^ (e / 1024 - 14))
    · have k (i) (l : i < 16128) : pw (4 * i : ℕ) ≤ ex i := by
        have := h.1 i l
        --> this : if i % 256 = 0 then ex i = 2 ^ (i / 256) else pw ↑(4 * i) < ↑(ex i)
        split_ifs at this
        --> h✝ : i % 256 = 0;  this : ex i = 2 ^ (i / 256)
        · rw [this]; push_cast; rw [← pw_nat _ rfl]; gcongr 1; norm_cast; /-> ⊢ 4 * i ≤ i / 256 * 1024 -/ omega
        --> h✝ : ¬i % 256 = 0;  this : pw ↑(4 * i) < ↑(ex i)
        · exact this.le
      grw [Nat.cast_mul, ← k _ (by omega), Nat.cast_pow, Nat.cast_two, ← pw_nat _ rfl, ← pw_add]; gcongr; norm_cast; /-> ⊢ e ≤ 4 * ((e + 3) / 4 - 256 * (e / 1024 - 14)) + (e / 1024 - 14) * 1024 -/ omega
    --> c : ¬e < 62 * 1024  ⊢ pw ↑e ≤ ↑(2 ^ e)
    · push_cast; rw [← pw_nat _ rfl]; gcongr; norm_cast; /-> ⊢ e ≤ e * 1024 -/ omega
  --> m : ℕ  ⊢ ↑m ≤ pw ↑((mkTab off deg cut tm rc (exOf ex fun x => 2 ^ x) (lgOf lg) (addOf add)).lg m)
  · have a (n : ℕ) (hn : n < 65536) : (n + 1 : ℕ) ≤ pw (lg n) := (h.2.1 n hn).elim (fun c => by
      --> n : ℕ;  hn : n < 65536;  c : n < 2 ^ (lg n / 1024)  ⊢ ↑(n + 1) ≤ pw ↑(lg n)
      grw [Nat.add_one_le_of_lt c]; push_cast; rw [← pw_nat _ rfl]; gcongr; norm_cast; omega) le_of_lt
    have b {k : ℕ → ℕ} {N} (h : ∀ n < N, (n + 1 : ℕ) ≤ pw (k n)) (s K : ℕ) (c : K ≤ 2 ^ s * N ∧ 2 ^ (s + 8) ≤ N ∧ N ≤ 2 ^ 63) (n) (l : n < K) : (n + 1 : ℕ) ≤ pw (lgFrom n s k) := by
      unfold lgFrom; extract_lets b
      --> b : ℕ  ⊢ ↑(n + 1) ≤ pw ↑(k (max (n / 2 ^ s) (n * b)) + (1 - b) * (s * 1024))
      obtain e | ⟨e, l⟩ : b = 0 ∨ b = 1 ∧ n < N := by omega
      swap; simpa [e, Nat.div_le_self] using h n l
      simp only [e, mul_zero, Nat.max_zero, Nat.sub_zero, one_mul]; grw [Nat.cast_add (k _), pw_add, @pw_nat s (s * 1024 : ℕ) (by simp), ← h _ (Nat.div_lt_of_lt_mul (by omega))]; norm_cast
      --> ⊢ n + 1 ≤ (n / 2 ^ s + 1) * 2 ^ s
      rw [mul_comm]; /-> ⊢ n + 1 ≤ 2 ^ s * (n / 2 ^ s + 1) -/ exact Nat.lt_mul_div_succ n (Nat.two_pow_pos s)
    simp only [mkTab, lgOf]
    --> ⊢ ↑m ≤ pw ↑(if m ≤ 2 ^ 63 then lgFrom (m - 1) 28 fun a => lgFrom a 14 fun b => lgFrom b 7 fun c => lgFrom c 3 fun d => lgFrom d 2 lg else (m - 1) * 1024)
    split_ifs; /-> h✝ : m ≤ 2 ^ 63  ⊢ ↑m ≤ pw ↑(lgFrom (m - 1) 28 …) -/ exact (b (b (b (b (b a 2 (2 ^ 12) (by decide)) 3 (2 ^ 15) (by decide)) 7 (2 ^ 22) (by decide)) 14 (2 ^ 36) (by decide)) 28 (2 ^ 63) (by decide) (m - 1) (by omega)).trans' (Nat.cast_le.2 le_tsub_add)
    --> h✝ : ¬m ≤ 2 ^ 63  ⊢ ↑m ≤ pw ↑((m - 1) * 1024)
    rw [pw_nat (m - 1) (by simp)]; norm_cast; have := @Nat.lt_two_pow_self (m - 1); /-> this : m - 1 < 2 ^ (m - 1)  ⊢ m ≤ 2 ^ (m - 1) -/ omega
  --> a b : ℕ
  --> ⊢ pw ↑a + pw ↑b ≤ pw ↑((mkTab off deg cut tm rc (exOf ex fun x => 2 ^ x) (lgOf lg) (addOf add)).ladd a b)
  · simp only [mkTab, addOf]
    --> ⊢ pw ↑a + pw ↑b ≤ pw ↑(max a b + add (min ((max a b - min a b) / 4) 2815))
    wlog c : a ≤ b generalizing a b
    --> this : ∀ (a b : ℕ), a ≤ b → pw ↑a + pw ↑b ≤ pw ↑(max a b + add (min ((max a b - min a b) / 4) 2815))
    --> c : ¬a ≤ b
    · rw [add_comm, max_comm, min_comm a]; /-> ⊢ pw ↑b + pw ↑a ≤ pw ↑(max b a + add (min ((max b a - min b a) / 4) 2815)) -/ exact this b a (by omega)
    --> c : a ≤ b
    rw [max_eq_right c, min_eq_left c, Nat.cast_add, pw_add]
    --> ⊢ pw ↑a + pw ↑b ≤ pw ↑b * pw ↑(add (min ((b - a) / 4) 2815))
    have := pw_pos b
    --> this : 0 < pw ↑b
    grw [← h.2.2 _ (by omega), mul_add, ← pw_add, add_comm, mul_one]
    --> ⊢ pw ↑b + pw ↑a ≤ pw ↑b + pw (↑b + -↑(4 * min ((b - a) / 4) 2815))
    gcongr; rw [le_add_neg_iff_add_le]; norm_cast; /-> ⊢ a + 4 * min ((b - a) / 4) 2815 ≤ b -/ omega

-- Left out here: 123 repetitive declarations (le_lmul, le_vsub, val_add, …, quick_eq).
end M
end
namespace M
open Lean Meta Elab Term
/-- `f (s 0) … (s (n - 1))` -/
elab "spread% " n:num f:term:max s:term:max : term => do
  let s ← elabTerm s none
  return mkAppN (← elabTerm f none) ((Array.range n.getNat).map (mkApp s <| mkNatLit ·))
/-- Rewrites a closed term in the type of `h`. -/
elab "swap% " e:term:max h:term : term => do
  let e ← elabTermAndSynthesize e none; let h ← elabTermAndSynthesize h none
  let some (α, a, b) := (← inferType e).eq?
    | throwError "no equation"
  let t ← inferType h
  let m ← withLocalDeclD `f α fun f => pure (Expr.lam `f α ((t.replace fun x => if x == a then f else none).abstract #[f]) .default)
  return mkExpectedPropHint (mkApp6 (.const ``Eq.subst [1]) α m a b e h) (m.beta #[b])

/-- `f a … = body`, with `fma_eq` applied. -/
elab "unf% " t:term : term => do
  let e ← elabTermAndSynthesize t none
  mkExpectedTypeHint (← mkEqRefl e) (← mkEq e (← delta? e).get!)

end M
end

section -- U.Wrap

namespace M
def fma (t a x b y : ℕ) : ℕ := ((t + (a % 2 ^ 32 - x % 2 ^ 32) * (b % 2 ^ 32 - y % 2 ^ 32) : ℤ) % 2 ^ 63).toNat
/-- Makes the kernel evaluate the index, so that its caches work. -/
abbrev memo {α : Type} (f : ℕ → α) (i : ℕ) : α := Nat.rec (f 0) (fun k _ => f (k + 1)) i
@[simp] theorem memo_eq {α} (f : ℕ → α) : memo f = f := by ext i; /-> i : ℕ  ⊢ memo f i = f i -/ cases i <;> rfl
set_option allowUnsafeReducibility true
attribute [semireducible] memo

end M
end

section -- U.FixDef



-- Generated from dsl/num.py.
noncomputable section
set_option allowUnsafeReducibility true
structure M.Fmt where
  («lo» : ℕ) («hi» : ℕ) («t» : ℕ)
noncomputable abbrev M.bias («f» : M.Fmt) («p» : ℕ) : ℕ :=
  (M.sif («p» = (M.Fmt.lo «f»)) (M.Fmt.t «f») ((2 : ℕ) ^ (28 : ℕ)))
attribute [semireducible] M.bias
noncomputable abbrev M.whole («t» : ℕ) : M.Fmt :=
  (M.Fmt.mk (0 : ℕ) (1 : ℕ) «t»)

-- Left out here: 10 repetitive declarations (column, total, carry, …, dot2).
noncomputable abbrev M.fixed («n» : ℕ) : (ℕ → ℕ) :=
  (fun («p» : ℕ) => «n»)

-- Left out here: 15 repetitive declarations (minus, bump, over, …, store).
noncomputable abbrev M.pointF («hi» : ℕ) : M.Fmt :=
  (M.Fmt.mk (1 : ℕ) «hi» ((2 : ℕ) ^ (29 : ℕ)))
attribute [semireducible] M.pointF
noncomputable abbrev M.henon («hi» : ℕ) («a» : (ℕ → ℕ)) («b» : (ℕ → ℕ)) : (ℕ → ℕ) :=
  (have «k» : (ℕ → ℕ) := (fun («p» : ℕ) => (M.sif («p» = (1 : ℕ)) (515396076 : ℕ) (M.sif («p» = (2 : ℕ)) (10737418 : ℕ) (M.sif («p» = (3 : ℕ)) (397284475 : ℕ) (M.sif («p» = (4 : ℕ)) (204010947 : ℕ) (M.sif («p» = (5 : ℕ)) (32212255 : ℕ) (118111601 : ℕ))))))); (M.mac (3 : ℕ) (fun («i» : ℕ) => (M.pointF «hi»)) (fun («i» : ℕ) => (M.sif («i» = (2 : ℕ)) «k» ((M.duo «b» «a») «i»))) (M.duoF (M.Fmt.mk (1 : ℕ) «hi» ((3 : ℕ) * ((2 : ℕ) ^ (29 : ℕ)))) (M.whole (1 : ℕ))) (fun («i» : ℕ) => ((M.duo (M.bump «b» ((4 : ℕ) * ((2 : ℕ) ^ (29 : ℕ)))) (M.fixed (((2 : ℕ) * «i») - (2 : ℕ)))) «i»)) (M.pointF «hi»)))
attribute [semireducible] M.henon
noncomputable abbrev M.power («e» : ℕ) : ℝ :=
  (M.pw ((Nat.cast «e» : ℝ) - (262144 : ℝ)))
attribute [semireducible] M.power

end
end

section -- U.Fix


/-! Signed fixed-point numbers. -/
noncomputable section
namespace M
open Finset
scoped macro "dk" : tactic => `(tactic| decide +kernel)
scoped macro "absl" "[" a:term,* "]" : tactic => `(tactic| (rw [abs_le]; constructor <;> linarith [$a,*]))
def sd (f : Fmt) (a : ℕ → ℕ) (p : ℕ) : ℤ := a p - bias f p
def worth (f : Fmt) (a : ℕ → ℕ) : ℝ := ∑ p ∈ Ico f.lo f.hi, sd f a p / (2 ^ 29) ^ p
abbrev Wf (f : Fmt) (a : ℕ → ℕ) := ∀ p ∈ Ico f.lo f.hi, a p ≤ 2 * bias f p
structure Ap (f : Fmt) (a : ℕ → ℕ) (x : ℝ) (m e : ℚ) : Prop where
  wf : Wf f a
  err : |worth f a - x| ≤ e
  le : |x| ≤ m
open Lean.Parser.Tactic in
scoped macro "digits" "[" a:simpLemma,* "]" l:(location)? : tactic => `(tactic| norm_num [worth, sd, bias, sum_Ico_eq_sum_range, sum_range_succ, $[$a:simpLemma],*] $(l)?)
variable {f g : Fmt} {a b : ℕ → ℕ} {n p t : ℕ} {x y z X Y : ℝ} {m e : ℚ}
theorem ab_add (h : |x| ≤ X) (k : |y| ≤ Y) : |x + y| ≤ X + Y := norm_add_le_of_le (E := ℝ) h k
theorem ab_sub (h : |x| ≤ X) (k : |y| ≤ Y) : |x - y| ≤ X + Y := norm_sub_le_of_le (E := ℝ) h k
theorem ab_mul (h : |x| ≤ X) (k : |y| ≤ Y) : |x * y| ≤ X * Y := norm_mul_le_of_le (α := ℝ) h k
scoped infixl:65 " +| " => ab_add
scoped infixl:65 " -| " => ab_sub
scoped infixl:70 " *| " => ab_mul
theorem ab (x : ℝ) : |x| ≤ |x| := le_rfl
theorem abp (x : ℝ) (h : 0 ≤ x := by positivity) : |x| ≤ x := (abs_of_nonneg h).le
theorem ab_by (h : |x| ≤ X) (e : y = x := by ring) (l : X ≤ Y := by linarith) : |y| ≤ Y := e ▸ h.trans l
theorem ab_sum {s : Finset ℕ} {x X : ℕ → ℝ} (h : ∀ i ∈ s, |x i| ≤ X i) : |∑ i ∈ s, x i| ≤ ∑ i ∈ s, X i := norm_sum_le_of_le (E := ℝ) _ h
theorem gap_eq (a b) : (gap a b : ℝ) = |(a : ℝ) - b| := by simp [gap, max_sub_min_eq_abs']
@[simp] theorem worthOf_eq : worthOf = worth := by
  ext f a
  --> f : Fmt;  a : ℕ → ℕ  ⊢ worthOf f a = worth f a
  rw [worth, sum_Ico_eq_sum_range, worthOf]
  --> ⊢ fold (f.hi - f.lo) (fun i x => x * ↑(2 ^ 29) + ↑(a (f.lo + i)) - ↑(bias f (f.lo + i))) 0 / ↑(2 ^ 29) ^ (f.hi - 1) = ∑ k ∈ range (f.hi - f.lo), ↑(sd f a (f.lo + k)) / (2 ^ 29) ^ (f.lo + k)
  rcases le_or_gt f.hi f.lo with c | c; /-> c : f.hi ≤ f.lo -/ simp [c]
  --> c : f.lo < f.hi
  obtain ⟨n, e⟩ := Nat.exists_eq_add_of_lt c
  --> n : ℕ;  e : f.hi = f.lo + n + 1
  rw [e, Nat.add_sub_cancel, add_assoc, Nat.add_sub_cancel_left]; clear e
  --> ⊢ fold (n + 1) … 0 / ↑(2 ^ 29) ^ (f.lo + n) = ∑ k ∈ range (n + 1), …
  induction n with
  --> ⊢ fold (0 + 1) … 0 / ↑(2 ^ 29) ^ (f.lo + 0) = ∑ k ∈ range (0 + 1), …
  | zero => simp [fold_succ, sd]; /-> ⊢ (↑(a f.lo) - ↑(bias f f.lo)) / 536870912 ^ f.lo = (↑(a f.lo) - ↑(bias f f.lo)) / (2 ^ 29) ^ f.lo -/ norm_num
  --> h : fold (n + 1) (fun i x => x * ↑(2 ^ 29) + ↑(a (f.lo + i)) - ↑(bias f (f.lo + i))) 0 / ↑(2 ^ 29) ^ (f.lo + n) = ∑ k ∈ range (n + 1), ↑(sd f a (f.lo + k)) / (2 ^ 29) ^ (f.lo + k)
  --> ⊢ fold (n + 1 + 1) … 0 / ↑(2 ^ 29) ^ (f.lo + (n + 1)) = ∑ k ∈ range (n + 1 + 1), …
  | succ n h => rw [sum_range_succ, ← h, fold_succ, sd]; push_cast; field_simp; ring
theorem Wf.digit (h : Wf f a) (c : p ∈ Ico f.lo f.hi) : |sd f a p| ≤ bias f p := by
  have := h p c; rw [abs_le, sd]; /-> this : a p ≤ 2 * bias f p  ⊢ -↑(bias f p) ≤ ↑(a p) - ↑(bias f p) ∧ ↑(a p) - ↑(bias f p) ≤ ↑(bias f p) -/ omega
theorem tail_le (h : ∀ k ∈ Ico (p + 1) n, a k ≤ 2 ^ 29) (c : f.lo ≤ p) : |∑ k ∈ Ico (p + 1) n, (sd f a k / (2 ^ 29) ^ k : ℝ)| ≤ 0.501 / (2 ^ 29) ^ p := by
  grw [ab_sum (X := fun k => 2 ^ 28 * (2 ^ 29)⁻¹ ^ k), ← mul_sum, geom_sum_Ico_le_of_lt_one (by simp) (by norm_num), inv_pow, pow_succ _ p]
  --> ⊢ 2 ^ 28 * (((2 ^ 29) ^ p * 2 ^ 29)⁻¹ / (1 - (2 ^ 29)⁻¹)) ≤ 0.501 / (2 ^ 29) ^ p
  · field_simp; /-> ⊢ 2 ^ 28 ≤ (2 ^ 29 - 1) * 0.501 -/ norm_num
  --> ⊢ ∀ i ∈ Ico (p + 1) n, |↑(sd f a i) / (2 ^ 29) ^ i| ≤ 2 ^ 28 * (2 ^ 29)⁻¹ ^ i
  intro k l; have := h k l; rify at this
  --> k : ℕ;  l : k ∈ Ico (p + 1) n;  this : ↑(a k) ≤ 2 ^ 29
  --> ⊢ |↑(sd f a k) / (2 ^ 29) ^ k| ≤ 2 ^ 28 * (2 ^ 29)⁻¹ ^ k
  rw [inv_pow, sd, bias, sif_eq, if_neg (by rg)]; refine ?_ *| abp _; push_cast; /-> ⊢ |↑(a k) - 268435456| ≤ 2 ^ 28 -/ absl [(a k).cast_nonneg (α := ℝ)]
theorem Wf.head (h : Wf f a) (p) (c : f.lo ≤ p ∧ p < f.hi := by decide) : |worth f a - worth ⟨f.lo, p + 1, f.t⟩ a| ≤ 0.501 / (2 ^ 29) ^ p := by
  refine ab_by (tail_le (a := a) (n := f.hi) (fun k l => (h k (by rg)).trans_eq ?_) c.1) (sub_eq_of_eq_add' (sum_Ico_consecutive _ (by omega) c.2).symm)
  --> k : ℕ;  l : k ∈ Ico (p + 1) f.hi  ⊢ 2 * bias f k = 2 ^ 29
  rw [bias, sif_eq, if_neg (by rg)]; /-> ⊢ 2 * 2 ^ 28 = 2 ^ 29 -/ rfl
theorem Wf.lead (h : Wf f a) (k : gap (a f.lo) f.t ≤ n) (c : f.lo < f.hi := by decide) : |worth f a| ≤ (n + 0.501) / (2 ^ 29) ^ f.lo := by
  rw [← Nat.cast_le (α := ℝ), gap_eq] at k
  --> k : |↑(a f.lo) - ↑f.t| ≤ ↑n
  exact ab_by (h.head _ ⟨le_rfl, c⟩ +| k *| abp ((2 ^ 29) ^ f.lo)⁻¹) (by simp [worth, sd, bias]; ring) (le_of_eq (by ring))
def Fmt.size (f : Fmt) : ℚ := ∑ p ∈ Ico f.lo f.hi, bias f p / (2 ^ 29) ^ p
theorem Wf.ap (h : Wf f a) : Ap f a (worth f a) f.size 0 :=
  ⟨h, by simp, by simp only [Fmt.size, Rat.cast_sum, Rat.cast_div, Rat.cast_pow, Rat.cast_ofNat]; /-> ⊢ |worth f a| ≤ ∑ x ∈ Ico f.lo f.hi, ↑↑(bias f x) / (2 ^ 29) ^ x -/ exact ab_sum fun p c => (mod_cast h.digit c) *| abp _⟩
theorem Ap.eq (h : Ap f a x m 0) : worth f a = x := by simpa [sub_eq_zero] using h.err
theorem worth_congr (h : ∀ p ∈ Ico f.lo f.hi, a p = b p) : worth f a = worth f b ∧ (Wf f a ↔ Wf f b) :=
  ⟨sum_congr rfl fun p c => by rw [sd, sd, h p c], forall₂_congr fun p c => by rw [h p c]⟩
theorem ap_fixed (p t n) (h : n ≤ 2 * t := by omega) : Ap ⟨p, p + 1, t⟩ (fixed n) ((n - t) / (2 ^ 29) ^ p) (t / (2 ^ 29) ^ p) 0 := by
  simpa [worth, sd, bias, Fmt.size, fixed] using @Wf.ap ⟨p, p + 1, t⟩ (fixed n) (by simpa [Wf, bias])
theorem ap_one : Ap (whole 1) (fixed 2) 1 1 0 := by convert ap_fixed 0 1 2 <;> norm_num [whole]
theorem ap_neg : Ap (whole 1) (fixed 0) (-1) 1 0 := by simpa using! ap_fixed 0 1 0
theorem Wf.neg (h : Wf f a) : Wf f (minus f a) ∧ worth f (minus f a) = -worth f a := by
  refine ⟨fun _ _ => Nat.sub_le .., (sum_congr rfl fun p c => ?_).trans (sum_neg_distrib _)⟩
  --> p : ℕ;  c : p ∈ Ico f.lo f.hi  ⊢ ↑(sd f (minus f a) p) / (2 ^ 29) ^ p = -(↑(sd f a p) / (2 ^ 29) ^ p)
  simp [sd, minus, h p c]; /-> ⊢ (2 * ↑(bias f p) - ↑(a p) - ↑(bias f p)) / (2 ^ 29) ^ p = -((↑(a p) - ↑(bias f p)) / (2 ^ 29) ^ p) -/ ring
theorem Wf.bumped (h : Wf ⟨1, n + 2, t⟩ a) (x u) (c : 2 * t + x ≤ 2 * u := by omega) : Wf ⟨1, n + 2, u⟩ (bump a x) ∧ worth ⟨1, n + 2, u⟩ (bump a x) = worth ⟨1, n + 2, t⟩ a + (x + t - u) / 2 ^ 29 := by
  refine ⟨fun p l => ?_, by simp [worth, sum_Ico_eq_sum_range, sum_range_succ', sd, bias, bump]; /-> ⊢ ∑ x ∈ range n, (↑(a (1 + (x + 1))) - 268435456) / (2 ^ 29) ^ (1 + (x + 1)) + (↑(a 1) + ↑x - ↑u) / 2 ^ 29 = ∑ x ∈ range n, (↑(a (1 + (x + 1))) - 268435456) / (2 ^ 29) ^ (1 + (x + 1)) + (↑(a 1) - ↑t) / 2 ^ 29 + (↑x + ↑t - ↑u) / 2 ^ 29 -/ ring⟩
  --> p : ℕ;  l : p ∈ Ico { lo := 1, hi := n + 2, t := u }.lo { lo := 1, hi := n + 2, t := u }.hi
  --> ⊢ bump a x p ≤ 2 * bias { lo := 1, hi := n + 2, t := u } p
  have := h p l; simp only [bump, bias, sif_eq] at this ⊢; /-> this : a p ≤ 2 * if p = 1 then t else 2 ^ 28  ⊢ (if p = 1 then a p + x else a p) ≤ 2 * if p = 1 then u else 2 ^ 28 -/ split_ifs at this ⊢ <;> omega

theorem normal_spec {c : ℕ → ℕ → ℕ} {x : ℕ → ℤ} (h : ∀ k u, (c k u : ℤ) % 2 ^ 63 = (u + x k) % 2 ^ 63) (s : ∀ k ≤ f.hi, |x k| ≤ 2 ^ 62 - 2 ^ 34) (l : f.lo < f.hi) (t : f.t ≤ 2 ^ 60)
    (e : ∑ k ∈ Ico f.lo (f.hi + 1), (x k / (2 ^ 29) ^ k : ℝ) = y) (o : normal c f f.lo ≤ 2 * f.t ∨ |y| * (2 ^ 29) ^ f.lo ≤ f.t) :
    Wf f (normal c f) ∧ |worth f (normal c f) - y| ≤ (min |x f.hi| (2 ^ 28) : ℤ) / (2 ^ 29) ^ f.hi := by
  let K (p : ℕ) : ℤ := carry c f.hi (f.hi - p) % 2 ^ 63 / 2 ^ 29 - 2 ^ 33
  have N (k) (n : f.lo < k) : normal c f k = total c k (carry c f.hi (f.hi - k)) % 2 ^ 29 ∧ bias f k = 2 ^ 28 := by simp [normal, bias, n.ne']
  have T (k u) : (total c k u : ℤ) % 2 ^ 63 = _ := h ..
  --> T : ∀ (k u : ℕ), ↑(total c k u) % 2 ^ 63 = (↑(u % 2 ^ 63 / 2 ^ 29 + (2 ^ 62 + 2 ^ 28 - 2 ^ 33)) + x k) % 2 ^ 63
  have I (p) (b : p ≤ f.hi) (a : f.lo ≤ p) : ∑ k ∈ Ico (p + 1) (f.hi + 1), (x k / (2 ^ 29) ^ k : ℝ) = K p / (2 ^ 29) ^ p + ∑ k ∈ Ico (p + 1) (f.hi + 1), (sd f (normal c f) k / (2 ^ 29) ^ k : ℝ) := by
    induction b using Nat.decreasingInduction with
    --> a : f.lo ≤ f.hi
    --> ⊢ ∑ k ∈ Ico (f.hi + 1) (f.hi + 1), ↑(x k) / (2 ^ 29) ^ k = ↑(K f.hi) / (2 ^ 29) ^ f.hi + ∑ k ∈ Ico (f.hi + 1) (f.hi + 1), …
    | self => simp [K, carry]
    | of_succ p b ih =>
      --> b : p < f.hi
      --> ih : f.lo ≤ p + 1 → ∑ k ∈ Ico (p + 1 + 1) (f.hi + 1), ↑(x k) / (2 ^ 29) ^ k = ↑(K (p + 1)) / (2 ^ 29) ^ (p + 1) + ∑ k ∈ Ico (p + 1 + 1) (f.hi + 1), ↑(sd f (normal c f) k) / (2 ^ 29) ^ k
      simp only [sum_eq_sum_Ico_succ_bot (Nat.add_lt_add_right b 1), ih (by omega)]
      --> ⊢ ↑(x (p + 1)) / (2 ^ 29) ^ (p + 1) + (↑(K (p + 1)) / (2 ^ 29) ^ (p + 1) + ∑ k ∈ Ico (p + 1 + 1) (f.hi + 1), …) = ↑(K p) / (2 ^ 29) ^ p + (↑(sd f (normal c f) (p + 1)) / (2 ^ 29) ^ (p + 1) + ∑ k ∈ Ico (p + 1 + 1) (f.hi + 1), ↑(sd f (normal c f) k) / (2 ^ 29) ^ k)
      rw [show x (p + 1) = K p * 2 ^ 29 + sd f (normal c f) (p + 1) - K (p + 1) from ?_]; push_cast; field_simp; /-> ⊢ (↑(K p) * 536870912 + ↑(sd f (normal c f) (p + 1)) - ↑(K (p + 1)) + (↑(K (p + 1)) + (2 ^ 29) ^ (p + 1) * ∑ x ∈ Ico (p + 1 + 1) (f.hi + 1), ↑(sd f (normal c f) x) / (2 ^ 29) ^ x)) * (2 ^ 29) ^ p = ↑(K p) * (2 ^ 29) ^ (p + 1) + (2 ^ 29) ^ p * (↑(sd f (normal c f) (p + 1)) + (2 ^ 29) ^ (p + 1) * ∑ x ∈ Ico (p + 1 + 1) (f.hi + 1), ↑(sd f (normal c f) x) / (2 ^ 29) ^ x) -/ ring
      --> ⊢ x (p + 1) = K p * 2 ^ 29 + sd f (normal c f) (p + 1) - K (p + 1)
      have : carry c f.hi (f.hi - p) = total c (p + 1) (carry c f.hi (f.hi - (p + 1))) := by
        rw [show f.hi - p = f.hi - (p + 1) + 1 by omega, carry, fold_succ, Nat.sub_sub_self b]; /-> ⊢ total c p.succ (fold (f.hi - (p + 1)) (fun i u => total c (f.hi - i) u) (2 ^ 62)) = … -/ rfl
      simp only [K, sd, N (p + 1) (by omega), this]
      --> ⊢ x (p + 1) = (↑(total c (p + 1) (carry c f.hi (f.hi - (p + 1)))) % 2 ^ 63 / 2 ^ 29 - 2 ^ 33) * 2 ^ 29 + (↑(total c (p + 1) (carry c f.hi (f.hi - (p + 1))) % 2 ^ 29) - ↑(2 ^ 28)) - (↑(carry c f.hi (f.hi - (p + 1))) % 2 ^ 63 / 2 ^ 29 - 2 ^ 33)
      have := T (p + 1) (carry c f.hi (f.hi - (p + 1))); have := abs_le.1 (s (p + 1) b); /-> this✝ : ↑(total c (p + 1) (carry c f.hi (f.hi - (p + 1)))) % 2 ^ 63 = (↑(carry c f.hi (f.hi - (p + 1)) % 2 ^ 63 / 2 ^ 29 + (2 ^ 62 + 2 ^ 28 - 2 ^ 33)) + x (p + 1)) % 2 ^ 63;  this : -(2 ^ 62 - 2 ^ 34) ≤ x (p + 1) ∧ x (p + 1) ≤ 2 ^ 62 - 2 ^ 34 -/ omega
  rw [sum_eq_sum_Ico_succ_bot (by omega), I _ l.le le_rfl, ← add_assoc, ← add_div, ← Int.cast_add] at e
  --> e : ↑(x f.lo + K f.lo) / (2 ^ 29) ^ f.lo + ∑ k ∈ Ico (f.lo + 1) (f.hi + 1), ↑(sd f (normal c f) k) / (2 ^ 29) ^ k = y
  replace o := o.imp_right fun o => show |x f.lo + K f.lo| < f.t + 1 by
    have := ab_by (y := (x f.lo + K f.lo : ℤ)) ((ab y -| @tail_le f (normal c f) (f.hi + 1) _ (fun k l => by have := N k (by rg); omega) le_rfl) *| abp ((2 ^ 29) ^ f.lo)) (by simp [← e]) le_rfl
    --> this : |↑(x f.lo + K f.lo)| ≤ (|y| + 0.501 / (2 ^ 29) ^ f.lo) * (2 ^ 29) ^ f.lo
    rw [add_mul, div_mul_cancel₀ _ (by simp)] at this; /-> this : |↑(x f.lo + K f.lo)| ≤ |y| * (2 ^ 29) ^ f.lo + 0.501 -/ exact_mod_cast this.trans_lt (show _ < (f.t + 1 : ℝ) by grw [o]; /-> ⊢ ↑f.t + 0.501 < ↑f.t + 1 -/ norm_num)
  --> o : normal c f f.lo ≤ 2 * f.t ∨ |x f.lo + K f.lo| < ↑f.t + 1
  have k : normal c f f.lo ≤ 2 * bias f f.lo ∧ x f.lo + K f.lo = sd f (normal c f) f.lo := by
    have := h f.lo (carry c f.hi (f.hi - f.lo) % 2 ^ 63 / 2 ^ 29 + (2 ^ 63 + f.t - 2 ^ 33)); have := abs_le.1 (s _ l.le)
    --> this✝ : ↑(c f.lo (carry c f.hi (f.hi - f.lo) % 2 ^ 63 / 2 ^ 29 + (2 ^ 63 + f.t - 2 ^ 33))) % 2 ^ 63 = (↑(carry c f.hi (f.hi - f.lo) % 2 ^ 63 / 2 ^ 29 + (2 ^ 63 + f.t - 2 ^ 33)) + x f.lo) % 2 ^ 63
    --> this : -(2 ^ 62 - 2 ^ 34) ≤ x f.lo ∧ x f.lo ≤ 2 ^ 62 - 2 ^ 34
    simp only [abs_lt, K, sd, bias, normal, sif_eq, if_true] at o ⊢; omega
  refine ⟨fun p l => (mem_Ico.1 l).1.eq_or_lt.elim (· ▸ k.1) fun l => by have := N p l; omega, ?_⟩
  --> ⊢ |worth f (normal c f) - y| ≤ ↑(min |x f.hi| (2 ^ 28)) / (2 ^ 29) ^ f.hi
  rw [← e, k.2, ← sum_eq_sum_Ico_succ_bot (by omega) fun k => (sd f (normal c f) k / (2 ^ 29) ^ k : ℝ), sum_Ico_succ_top l.le, worth, sub_add_cancel_left, abs_neg]
  --> ⊢ |↑(sd f (normal c f) f.hi) / (2 ^ 29) ^ f.hi| ≤ ↑(min |x f.hi| (2 ^ 28)) / (2 ^ 29) ^ f.hi
  refine ?_ *| abp _
  --> ⊢ |↑(sd f (normal c f) f.hi)| ≤ ↑(min |x f.hi| (2 ^ 28))
  have := T f.hi (2 ^ 62); clear o k
  --> this : ↑(total c f.hi (2 ^ 62)) % 2 ^ 63 = (↑(2 ^ 62 % 2 ^ 63 / 2 ^ 29 + (2 ^ 62 + 2 ^ 28 - 2 ^ 33)) + x f.hi) % 2 ^ 63
  simp only [← Int.cast_abs, Int.cast_le, sd, N _ l, Nat.sub_self, carry, fold_zero, Int.abs_eq_natAbs]; /-> ⊢ ↑(↑(total c f.hi (2 ^ 62) % 2 ^ 29) - ↑(2 ^ 28)).natAbs ≤ min (↑(x f.hi).natAbs) (2 ^ 28) -/ omega
theorem fold_mod {F : ℕ → ℕ → ℕ} {x : ℕ → ℤ} (h : ∀ i < n, ∀ u, (F i u : ℤ) % 2 ^ 63 = (u + x i) % 2 ^ 63) : ((M.fold n F t : ℕ) : ℤ) % 2 ^ 63 = (t + ∑ i ∈ range n, x i) % 2 ^ 63 := by
  induction n with
  --> h : ∀ i < 0, ∀ (u : ℕ), ↑(F i u) % 2 ^ 63 = (↑u + x i) % 2 ^ 63
  --> ⊢ ↑(fold 0 F t) % 2 ^ 63 = (↑t + ∑ i ∈ range 0, x i) % 2 ^ 63
  | zero => simp
  --> ih : (∀ i < n, ∀ (u : ℕ), ↑(F i u) % 2 ^ 63 = (↑u + x i) % 2 ^ 63) → ↑(fold n F t) % 2 ^ 63 = (↑t + ∑ i ∈ range n, x i) % 2 ^ 63
  --> h : ∀ i < n + 1, ∀ (u : ℕ), ↑(F i u) % 2 ^ 63 = (↑u + x i) % 2 ^ 63
  --> ⊢ ↑(fold (n + 1) F t) % 2 ^ 63 = (↑t + ∑ i ∈ range (n + 1), x i) % 2 ^ 63
  | succ n ih => have := ih fun i _ => h i (by omega); rw [fold_succ, h n (by simp), sum_range_succ]; /-> this : ↑(fold n F t) % 2 ^ 63 = (↑t + ∑ i ∈ range n, x i) % 2 ^ 63  ⊢ (↑(fold n F t) + x n) % 2 ^ 63 = (↑t + (∑ x_1 ∈ range n, x x_1 + x n)) % 2 ^ 63 -/ omega
section
variable (n) (fa fb : ℕ → Fmt) (f)
def colS (x y : ℕ → ℕ → ℤ) (k : ℕ) := ∑ i ∈ range n, ∑ q ∈ Ico (max (fb i).lo (k + 1 - (fa i).hi)) (min (fb i).hi (k + 1 - (fa i).lo)), x i (k - q) * y i q
def colM := colS n fa fb (fun i p => bias (fa i) p) fun i p => bias (fb i) p
def macErr : ℚ := (min (colM n fa fb f.hi) (2 ^ 28) : ℤ) / (2 ^ 29) ^ f.hi + ∑ k ∈ Ico (f.hi + 1) 13, (colM n fa fb k / (2 ^ 29) ^ k : ℚ)
abbrev macOk := (∀ i < n, f.lo ≤ (fa i).lo + (fb i).lo ∧ (fa i).hi + (fb i).hi < 15 ∧ max (fa i).t (fb i).t < 2 ^ 31) ∧ (∀ k < f.hi + 1, colM n fa fb k ≤ 2 ^ 62 - 2 ^ 34) ∧ f.lo < f.hi ∧ f.hi < 9 ∧ f.t ≤ 2 ^ 60
variable {n fa fb f} {a b : ℕ → ℕ → ℕ} {u v : ℕ → ℝ} {ma ea mb eb : ℕ → ℚ}
theorem ap_mac (m e : ℚ) (ha : ∀ i < n, Ap (fa i) (a i) (u i) (ma i) (ea i)) (hb : ∀ i < n, Ap (fb i) (b i) (v i) (mb i) (eb i)) (hz : ∑ i ∈ range n, u i * v i = z)
    (hm : |z| ≤ m ∨ ∑ i ∈ range n, ma i * mb i ≤ m := by right; dk) (o : mac n fa a fb b f f.lo ≤ 2 * f.t ∨ (m + e) * (2 ^ 29) ^ f.lo ≤ f.t := by right; dk)
    (ok : macOk f n fa fb ∧ macErr f n fa fb + ∑ i ∈ range n, (ea i * (mb i + eb i) + ma i * eb i) ≤ e := by dk) : Ap f (mac n fa a fb b f) z m e := by
  obtain ⟨⟨F, B, l, h, t⟩, E⟩ := ok
  --> E : macErr f n fa fb + ∑ i ∈ range n, (ea i * (mb i + eb i) + ma i * eb i) ≤ e
  --> F : ∀ i < n, f.lo ≤ (fa i).lo + (fb i).lo ∧ (fa i).hi + (fb i).hi < 15 ∧ max (fa i).t (fb i).t < 2 ^ 31
  --> B : ∀ k < f.hi + 1, colM n fa fb k ≤ 2 ^ 62 - 2 ^ 34;  l : f.lo < f.hi;  h : f.hi < 9
  --> t : f.t ≤ 2 ^ 60
  replace hm : |z| ≤ m := hm.elim id fun h => ab_by (ab_sum fun i l => (ha i (by rg)).le *| (hb i (by rg)).le) hz.symm (mod_cast h)
  let x := colS n fa fb (fun i => sd (fa i) (a i)) fun i => sd (fb i) (b i)
  have X (k) : |x k| ≤ colM n fa fb k := by
    simp only [x, colM, colS]; grw [abs_sum_le_sum_abs]; gcongr with i hi; grw [abs_sum_le_sum_abs]; gcongr with q hq
    --> i : ℕ;  hi : i ∈ range n;  q : ℕ
    --> hq : q ∈ Ico (max (fb i).lo (k + 1 - (fa i).hi)) (min (fb i).hi (k + 1 - (fa i).lo))
    --> ⊢ |sd (fa i) (a i) (k - q) * sd (fb i) (b i) q| ≤ ↑(bias (fa i) (k - q)) * ↑(bias (fb i) q)
    grw [abs_mul, (ha i (by rg)).wf.digit (by rg), (hb i (by rg)).wf.digit (by rg)]
  have S : ∑ k ∈ Ico f.lo 13, (x k / (2 ^ 29) ^ k : ℝ) = ∑ i ∈ range n, worth (fa i) (a i) * worth (fb i) (b i) := by
    simp only [x, colS, Int.cast_sum, sum_div]; rw [sum_comm]; refine sum_congr rfl fun i hi => ?_
    --> i : ℕ;  hi : i ∈ range n
    --> ⊢ ∑ x ∈ Ico f.lo 13, ∑ i_1 ∈ Ico (max (fb i).lo (x + 1 - (fa i).hi)) (min (fb i).hi (x + 1 - (fa i).lo)), ↑(sd (fa i) (a i) (x - i_1) * sd (fb i) (b i) i_1) / (2 ^ 29) ^ x = …
    have := F i (by rg)
    --> this : f.lo ≤ (fa i).lo + (fb i).lo ∧ (fa i).hi + (fb i).hi < 15 ∧ max (fa i).t (fb i).t < 2 ^ 31
    rw [sum_comm' (t' := Ico (fb i).lo (fb i).hi) (s' := fun q => Ico ((fa i).lo + q) ((fa i).hi + q)) fun _ _ => by rg]
    --> ⊢ ∑ y ∈ Ico (fb i).lo (fb i).hi, ∑ x ∈ Ico ((fa i).lo + y) ((fa i).hi + y), ↑(sd (fa i) (a i) (x - y) * sd (fb i) (b i) y) / (2 ^ 29) ^ x = …
    simp only [← sum_Ico_add', worth, sum_mul, mul_sum, div_mul_div_comm, ← pow_add]; /-> ⊢ ∑ x ∈ Ico (fb i).lo (fb i).hi, ∑ x_1 ∈ Ico (fa i).lo (fa i).hi, ↑(sd (fa i) (a i) (x_1 + x - x) * sd (fb i) (b i) x) / (2 ^ 29) ^ (x_1 + x) = ∑ x ∈ Ico (fb i).lo (fb i).hi, ∑ x_1 ∈ Ico (fa i).lo (fa i).hi, ↑(sd (fa i) (a i) x_1) * ↑(sd (fb i) (b i) x) / (2 ^ 29) ^ (x_1 + x) -/ simp
  have P : |∑ k ∈ Ico f.lo 13, (x k / (2 ^ 29) ^ k : ℝ) - z| ≤ ∑ i ∈ range n, (ea i * (mb i + eb i) + ma i * eb i : ℝ) := by
    rw [S, ← hz, ← sum_sub_distrib]; refine ab_sum fun i l => ?_
    --> i : ℕ;  l : i ∈ range n
    --> ⊢ |worth (fa i) (a i) * worth (fb i) (b i) - u i * v i| ≤ ↑(ea i) * (↑(mb i) + ↑(eb i)) + ↑(ma i) * ↑(eb i)
    have p := ha i (by rg); have q := hb i (by rg); /-> p : Ap (fa i) (a i) (u i) (ma i) (ea i);  q : Ap (fb i) (b i) (v i) (mb i) (eb i) -/ exact ab_by (p.err *| (q.le +| q.err) +| p.le *| q.err)
  have R := ab_sum (s := Ico (f.hi + 1) 13) fun k _ => (mod_cast X k : |(x k : ℝ)| ≤ colM n fa fb k) *| abp ((2 ^ 29) ^ k)⁻¹
  --> R : |∑ i ∈ Ico (f.hi + 1) 13, ↑(x i) * ((2 ^ 29) ^ i)⁻¹| ≤ ∑ i ∈ Ico (f.hi + 1) 13, ↑(colM n fa fb i) * ((2 ^ 29) ^ i)⁻¹
  rw [← sum_Ico_consecutive _ (n := f.hi + 1) (by omega) (by omega)] at P
  --> P : |∑ i ∈ Ico f.lo (f.hi + 1), ↑(x i) / (2 ^ 29) ^ i + ∑ i ∈ Ico (f.hi + 1) 13, ↑(x i) / (2 ^ 29) ^ i - z| ≤ …
  simp only [← Rat.cast_le (K := ℝ), macErr, Rat.cast_add, Rat.cast_sum, Rat.cast_mul, Rat.cast_div, Rat.cast_pow, Rat.cast_ofNat, Rat.cast_intCast, Rat.cast_natCast, ← div_eq_mul_inv, mac, memo_eq] at E R o ⊢
  --> E : ↑(min (colM n fa fb f.hi) (2 ^ 28)) / (2 ^ 29) ^ f.hi + ∑ x ∈ Ico (f.hi + 1) 13, ↑(colM n fa fb x) / (2 ^ 29) ^ x + ∑ x ∈ range n, (↑(ea x) * (↑(mb x) + ↑(eb x)) + ↑(ma x) * ↑(eb x)) ≤ ↑e
  --> R : |∑ x_1 ∈ Ico (f.hi + 1) 13, ↑(x x_1) / (2 ^ 29) ^ x_1| ≤ ∑ x ∈ Ico (f.hi + 1) 13, ↑(colM n fa fb x) / (2 ^ 29) ^ x
  --> o : normal (fun k start => column n fa a fb b k start) f f.lo ≤ 2 * f.t ∨ (↑m + ↑e) * (2 ^ 29) ^ f.lo ≤ ↑f.t
  --> ⊢ Ap f (fun p => normal (fun k start => column n fa a fb b k start) f p) z m e
  grw [← X f.hi] at E
  --> E : ↑(min |x f.hi| (2 ^ 28)) / (2 ^ 29) ^ f.hi + … + … ≤ ↑e
  refine (fun h => ⟨h.1, ab_by (h.2 +| P -| R), hm⟩) <| normal_spec (x := x) (c := column n fa a fb b) (fun k u => fold_mod fun i hi u => ?_) (fun k _ => (X k).trans (B k (by omega))) l t rfl (o.imp_right (le_trans ?_))
  --> ha : ∀ i < n, Ap (fa i) (a i) (u✝¹ i) (ma i) (ea i);  hz : ∑ i ∈ range n, u✝¹ i * v i = z;  k i : ℕ
  --> hi : i < n;  u : ℕ
  --> ⊢ ↑(have q := max (fb i).lo (k + 1 - (fa i).hi); fold (min (fb i).hi (k + 1 - (fa i).lo) - q) (fun j u => fma u (a i (k - (q + j))) (bias (fa i) (k - (q + j))) (b i (q + j)) (bias (fb i) (q + j))) u) % 2 ^ 63 = (↑u + ∑ q ∈ Ico (max (fb i).lo (k + 1 - (fa i).hi)) (min (fb i).hi (k + 1 - (fa i).lo)), (fun i => sd (fa i) (a i)) i (k - q) * (fun i => sd (fb i) (b i)) i q) % 2 ^ 63
  · rw [sum_Ico_eq_sum_range]; refine fold_mod fun j hj u => ?_
    --> ha : ∀ i < n, Ap (fa i) (a i) (u✝² i) (ma i) (ea i);  hz : ∑ i ∈ range n, u✝² i * v i = z;  j : ℕ
    --> hj : j < min (fb i).hi (k + 1 - (fa i).lo) - max (fb i).lo (k + 1 - (fa i).hi)
    --> ⊢ ↑(fma u (a i (k - (max (fb i).lo (k + 1 - (fa i).hi) + j))) (bias (fa i) (k - (max (fb i).lo (k + 1 - (fa i).hi) + j))) (b i (max (fb i).lo (k + 1 - (fa i).hi) + j)) (bias (fb i) (max (fb i).lo (k + 1 - (fa i).hi) + j))) % 2 ^ 63 = (↑u + (fun i => sd (fa i) (a i)) i (k - (max (fb i).lo (k + 1 - (fa i).hi) + j)) * (fun i => sd (fb i) (b i)) i (max (fb i).lo (k + 1 - (fa i).hi) + j)) % 2 ^ 63
    have k {f a p} (h : Wf f a) (t : f.t < 2 ^ 31) (c : p ∈ Ico f.lo f.hi) : (a p % 2 ^ 32 - bias f p % 2 ^ 32 : ℤ) = sd f a p := by
      have := h p c; simp only [sd, bias, sif_eq] at this ⊢; /-> this : a p ≤ 2 * if p = f.lo then f.t else 2 ^ 28  ⊢ ↑(a p) % 2 ^ 32 - ↑(if p = f.lo then f.t else 2 ^ 28) % 2 ^ 32 = ↑(a p) - ↑(if p = f.lo then f.t else 2 ^ 28) -/ split_ifs at this ⊢ <;> omega
    --> ⊢ ↑(fma u (a i (k✝ - (max (fb i).lo (k✝ + 1 - (fa i).hi) + j))) (bias (fa i) (k✝ - (max (fb i).lo (k✝ + 1 - (fa i).hi) + j))) (b i (max (fb i).lo (k✝ + 1 - (fa i).hi) + j)) (bias (fb i) (max (fb i).lo (k✝ + 1 - (fa i).hi) + j))) % 2 ^ 63 = (↑u + (fun i => sd (fa i) (a i)) i (k✝ - (max (fb i).lo (k✝ + 1 - (fa i).hi) + j)) * (fun i => sd (fb i) (b i)) i (max (fb i).lo (k✝ + 1 - (fa i).hi) + j)) % 2 ^ 63
    have := F i hi
    --> this : f.lo ≤ (fa i).lo + (fb i).lo ∧ (fa i).hi + (fb i).hi < 15 ∧ max (fa i).t (fb i).t < 2 ^ 31
    rw [fma, k (ha i hi).wf (by omega) (by rg), k (hb i hi).wf (by omega) (by rg), Int.toNat_of_nonneg (Int.emod_nonneg _ (by simp)), Int.emod_emod]
  --> ⊢ |∑ k ∈ Ico f.lo (f.hi + 1), ↑(x k) / (2 ^ 29) ^ k| * (2 ^ 29) ^ f.lo ≤ (↑m + ↑e) * (2 ^ 29) ^ f.lo
  · gcongr; /-> ⊢ |∑ k ∈ Ico f.lo (f.hi + 1), ↑(x k) / (2 ^ 29) ^ k| ≤ ↑m + ↑e -/ exact ab_by (P -| R +| hm) (l := by linarith [show (0 : ℝ) ≤ (min |x f.hi| (2 ^ 28) : ℤ) / (2 ^ 29) ^ f.hi by positivity])
end
theorem Ap.cons {b : ℕ → ℕ → ℕ} {y : ℕ → ℝ} {m' e'} (h : Ap f a x m e) (k : ∀ i < n, Ap g (b i) (y i) m' e') (i) (_ : i < n + 1) :
    Ap (duoF f g i) (duo a (b (i - 1)) i) (ite (i = 0) x (y (i - 1))) (ite (i = 0) m m') (ite (i = 0) e e') := by
  cases i; exact h; /-> x✝ : n✝ + 1 < n + 1  ⊢ Ap (duoF f g (n✝ + 1)) (duo a (b (n✝ + 1 - 1)) (n✝ + 1)) (if n✝ + 1 = 0 then x else y (n✝ + 1 - 1)) (if n✝ + 1 = 0 then m else m') (if n✝ + 1 = 0 then e else e') -/ exact k _ (by omega)
theorem Ap.duo {m' e'} (h : Ap f a x m e) (k : Ap g b y m' e') : ∀ i < 2, Ap (duoF f g i) (duo a b i) (ite (i = 0) x y) (ite (i = 0) m m') (ite (i = 0) e e') := h.cons fun _ _ => k
theorem mac_lt {fa a fb b} (h : p ≠ f.lo) : mac n fa a fb b f p < 2 ^ 29 := by simp [mac, normal, h, Nat.mod_lt]
abbrev Wf2 (f : Fmt) (v : ℕ → ℕ → ℕ) := ∀ i < 2, Wf f (v i)
theorem all2 {P : ℕ → Prop} : (∀ i < 2, P i) ↔ P 0 ∧ P 1 := by simp only [Nat.forall_lt_succ_right]; simp
theorem sum2 {α} [AddCommMonoid α] (f : ℕ → α) : ∑ i ∈ range 2, f i = f 0 + f 1 := by simp [sum_range_succ]
theorem half_lt (w p) : half w p < 2 ^ 29 := Nat.mod_lt _ (by simp)
theorem wf_of (h : ∀ p, a p < 2 ^ 29) : Wf ⟨p, n, 2 ^ 28⟩ a := fun p _ => by simpa [bias] using (h p).le
theorem over_iff {v} : M.over f v = 0 ↔ ∀ i < 2, v i f.lo ≤ 2 * f.t := by rw [all2, M.over]; /-> ⊢ max (v 0 f.lo) (v 1 f.lo) - 2 * f.t = 0 ↔ v 0 f.lo ≤ 2 * f.t ∧ v 1 f.lo ≤ 2 * f.t -/ omega
theorem beyond_iff {v} : beyond f v n = 0 ↔ ∀ i < 2, gap (v i f.lo) f.t ≤ n := by rw [all2, beyond]; /-> ⊢ max (gap (v 0 f.lo) f.t) (gap (v 1 f.lo) f.t) - n = 0 ↔ gap (v 0 f.lo) f.t ≤ n ∧ gap (v 1 f.lo) f.t ≤ n -/ omega
theorem val_digit (a p : ℕ) (h : p < 9) : val (a + (262144 - 29 * 1024 * p)) = pw a / (2 ^ 29) ^ p := by
  rw [val_add, val_bits (29 * p) (by omega), pow_mul, mul_one_div]
theorem le_length {T : Tab} {v} (hT : T.Ok) (h : Wf2 f v) (c : f.lo + 2 < f.hi ∧ f.hi < 9 ∧ f.t < 2 ^ 31 := by decide) : |worth f (v 0)| + |worth f (v 1)| ≤ val (length T f v) := by
  unfold length; extract_lets y
  --> y : ℕ → ℕ
  --> ⊢ |worth f (v 0)| + |worth f (v 1)| ≤ val (logOf T (y f.lo * 2 ^ 29 + y (f.lo + 1)) (y (f.lo + 2)) (f.lo + 2))
  have Y (p) (l : p ∈ Ico f.lo f.hi) : y p = gap (v 0 p) (bias f p) + gap (v 1 p) (bias f p) := by
    have S (t a b) (h : a ≤ 2 * b) (k : b < 2 ^ 31) : swing t a b = (t + gap a b) % 2 ^ 63 := by
      unfold swing fma gap
      --> ⊢ ((↑t + (↑a % 2 ^ 32 - ↑b % 2 ^ 32) * (↑((a % 2 ^ 32 + 2 ^ 32 - b) / 2 ^ 32 * 2) % 2 ^ 32 - ↑1 % 2 ^ 32)) % 2 ^ 63).toNat = (t + (max a b - min a b)) % 2 ^ 63
      obtain e | e : (a % 2 ^ 32 + 2 ^ 32 - b) / 2 ^ 32 = 0 ∨ (a % 2 ^ 32 + 2 ^ 32 - b) / 2 ^ 32 = 1 := by omega
      all_goals rw [e]; push_cast; omega
    have b : bias f p < 2 ^ 31 := by rw [bias, sif_eq]; /-> ⊢ (if p = f.lo then f.t else 2 ^ 28) < 2 ^ 31 -/ split_ifs <;> omega
    have u := h 0 two_pos p l; have w := h 1 one_lt_two p l
    --> u : v 0 p ≤ 2 * bias f p;  w : v 1 p ≤ 2 * bias f p
    simp only [y, S _ _ _ u b, S _ _ _ w b]
    --> ⊢ ((0 + gap (v 0 p) (bias f p)) % 2 ^ 63 + gap (v 1 p) (bias f p)) % 2 ^ 63 % 2 ^ 33 = …
    have G {a} (h : a ≤ 2 * bias f p) : gap a (bias f p) < 2 ^ 31 := by unfold gap; /-> ⊢ max a (bias f p) - min a (bias f p) < 2 ^ 31 -/ omega
    have := G u; have := G w; /-> this✝ : gap (v 0 p) (bias f p) < 2 ^ 31;  this : gap (v 1 p) (bias f p) < 2 ^ 31 -/ omega
  have k (n) (l : n < 3) : |worth f (v 0)| + |worth f (v 1)| ≤ ∑ k ∈ range (n + 1), (y (f.lo + k) / (2 ^ 29) ^ (f.lo + k) : ℝ) + 2 * (1 / (2 ^ 29) ^ (f.lo + n)) := by
    have {a} (h : Wf f a) : |worth f a| ≤ ∑ k ∈ range (n + 1), (gap (a (f.lo + k)) (bias f (f.lo + k)) / (2 ^ 29) ^ (f.lo + k) : ℝ) + 1 / (2 ^ 29) ^ (f.lo + n) := by
      refine ab_by (ab (worth ⟨f.lo, f.lo + n + 1, f.t⟩ a) +| h.head (f.lo + n) (by omega)) (l := add_le_add ?_ (by gcongr; /-> ⊢ 0.501 ≤ 1 -/ norm_num))
      --> ⊢ |worth { lo := f.lo, hi := f.lo + n + 1, t := f.t } a| ≤ …
      rw [worth, sum_Ico_eq_sum_range, add_assoc, Nat.add_sub_cancel_left]; refine ab_sum fun k _ => ?_ *| abp _
      --> k : ℕ;  x✝ : k ∈ range (n + 1)
      --> ⊢ |↑(sd { lo := f.lo, hi := f.lo + (n + 1), t := f.t } a ({ lo := f.lo, hi := f.lo + (n + 1), t := f.t }.lo + k))| ≤ …
      rw [gap_eq]; /-> ⊢ … ≤ |↑(a (f.lo + k)) - ↑(bias f (f.lo + k))| -/ simp [sd, bias]
    rw [sum_congr rfl fun k _ => by rw [Y (f.lo + k) (by rg)]]; simp only [Nat.cast_add, add_div, sum_add_distrib]; /-> ⊢ |worth f (v 0)| + |worth f (v 1)| ≤ ∑ x ∈ range (n + 1), ↑(gap (v 0 (f.lo + x)) (bias f (f.lo + x))) / (2 ^ 29) ^ (f.lo + x) + ∑ x ∈ range (n + 1), ↑(gap (v 1 (f.lo + x)) (bias f (f.lo + x))) / (2 ^ 29) ^ (f.lo + x) + 2 * (1 / (2 ^ 29) ^ (f.lo + n)) -/ linarith [this (all2.1 h).1, this (all2.1 h).2]
  clear Y; clear_value y; unfold logOf; extract_lets b
  --> b : ℕ
  --> ⊢ |worth f (v 0)| + |worth f (v 1)| ≤ val (T.lg (max (y f.lo * 2 ^ 29 + y (f.lo + 1)) (min (y f.lo * 2 ^ 29 + y (f.lo + 1)) 64 * 2 ^ 29 + y (f.lo + 2) - b * 2 ^ 40) + 2) + (b * (29 * 1024) + (262144 - 29 * 1024 * (f.lo + 2))))
  rcases le_or_gt 64 (y f.lo * 536870912 + y (f.lo + 1)) with l | l
  --> l : 64 ≤ y f.lo * 536870912 + y (f.lo + 1)
  grw [show b * (29 * 1024) + (262144 - 29 * 1024 * (f.lo + 2)) = 262144 - 29 * 1024 * (f.lo + 1) by omega, val_digit _ _ (by omega), ← hT.lg, ← le_max_left, k 1 (by simp)]; swap
  --> l : y f.lo * 536870912 + y (f.lo + 1) < 64
  grw [show b = 0 by omega, zero_mul, zero_mul, zero_add, val_digit _ _ (by omega), ← hT.lg, ← le_max_right, min_eq_left (by omega), k 2 (by simp)]
  --> ⊢ ∑ k ∈ range (2 + 1), ↑(y (f.lo + k)) / (2 ^ 29) ^ (f.lo + k) + 2 * (1 / (2 ^ 29) ^ (f.lo + 2)) ≤ ↑((y f.lo * 2 ^ 29 + y (f.lo + 1)) * 2 ^ 29 + y (f.lo + 2) - 0 + 2) / (2 ^ 29) ^ (f.lo + 2)
  all_goals apply le_of_eq; simp [sum_range_succ]; field_simp; ring
theorem ap_henon (ha : Wf (pointF 7) a) (hb : Wf (pointF 7) b) (o : henon 7 a b 1 ≤ 2 * 2 ^ 29) :
    Ap (pointF 7) (henon 7 a b) (worth (pointF 7) b * (worth (pointF 7) b + 2) - worth (pointF 7) a - 1 / 25) 9 (1 / 2 ^ 172) := by
  have k := hb.bumped (n := 5) (4 * 2 ^ 29) (3 * 2 ^ 29)
  --> k : Wf { lo := 1, hi := 5 + 2, t := 3 * 2 ^ 29 } (bump b (4 * 2 ^ 29)) ∧ worth { lo := 1, hi := 5 + 2, t := 3 * 2 ^ 29 } (bump b (4 * 2 ^ 29)) = worth { lo := 1, hi := 5 + 2, t := 2 ^ 29 } b + (↑(4 * 2 ^ 29) + ↑(2 ^ 29) - ↑(3 * 2 ^ 29)) / 2 ^ 29
  refine ap_mac (u := fun i => if i = 2 then -1 / 25 else worth (pointF 7) (duo b a i)) (ma := fun _ => (pointF 7).size) (ea := fun i => if i = 2 then 1 / 2 ^ 175 else 0)
    (v := fun i => if i = 0 then worth ⟨1, 7, 3 * 2 ^ 29⟩ (bump b (4 * 2 ^ 29)) else if i = 1 then -1 else 1) (mb := fun i => if i = 0 then Fmt.size ⟨1, 7, 3 * 2 ^ 29⟩ else 1) (eb := 0) _ _
    (fun | 0, _ => hb.ap | 1, _ => ha.ap | 2, _ => ?_) (fun | 0, _ => k.1.ap | 1, _ => ap_neg | 2, _ => ap_one) ?_ (o := .inl o)
  --> x✝ : 2 < 3
  --> ⊢ Ap (pointF 7) (sif (2 = 2) (fun p => sif (p = 1) 515396076 (sif (p = 2) 10737418 (sif (p = 3) 397284475 (sif (p = 4) 204010947 (sif (p = 5) 32212255 118111601))))) (duo b a 2)) (if 2 = 2 then -1 / 25 else worth (pointF 7) (duo b a 2)) (pointF 7).size (if 2 = 2 then 1 / 2 ^ 175 else 0)
  · simp only [sif_eq, if_true]; /-> ⊢ Ap (pointF 7) (fun p => if p = 1 then 515396076 else if p = 2 then 10737418 else if p = 3 then 397284475 else if p = 4 then 204010947 else if p = 5 then 32212255 else 118111601) (-1 / 25) (pointF 7).size (1 / 2 ^ 175) -/ refine ⟨by decide, ?_, ?_⟩ <;> digits [pointF, Fmt.size]
  --> ⊢ (∑ i ∈ range 3, (if i = 2 then -1 / 25 else worth (pointF 7) (duo b a i)) * if i = 0 then worth { lo := 1, hi := 7, t := 3 * 2 ^ 29 } (bump b (4 * 2 ^ 29)) else if i = 1 then -1 else 1) = … - 1 / 25
  · rw [k.2]; norm_num [sum_range_succ, pointF, duo]; /-> ⊢ worth { lo := 1, hi := 7, t := 536870912 } b * (worth { lo := 1, hi := 7, t := 536870912 } b + 2) + -worth { lo := 1, hi := 7, t := 536870912 } a + -(1 / 25) = worth { lo := 1, hi := 7, t := 536870912 } b * (worth { lo := 1, hi := 7, t := 536870912 } b + 2) - worth { lo := 1, hi := 7, t := 536870912 } a - 1 / 25 -/ ring
set_option allowUnsafeReducibility true
attribute [irreducible] mac length

end M
end
end

section -- U.LeafDef


-- Generated from dsl/leaf.py.
noncomputable section
set_option allowUnsafeReducibility true
abbrev M.FC := (M.Fmt.mk (1 : ℕ) (5 : ℕ) ((2 : ℕ) ^ (29 : ℕ)))
abbrev M.FX := (M.Fmt.mk (1 : ℕ) (5 : ℕ) (((2 : ℕ) ^ (29 : ℕ)) + (1024 : ℕ)))
abbrev M.FJ := (M.Fmt.mk (1 : ℕ) (4 : ℕ) ((2 : ℕ) ^ (28 : ℕ)))
noncomputable abbrev M.tier («k» : ℕ) : ℕ :=
  (((1 : ℕ) + (min («k» / (3 : ℕ)) (2 : ℕ))) + (min («k» / (10 : ℕ)) (1 : ℕ)))
attribute [semireducible] M.tier
noncomputable abbrev M.coefF («k» : ℕ) : M.Fmt :=
  (M.Fmt.mk (M.tier «k») (5 : ℕ) ((2 : ℕ) ^ (28 : ℕ)))

-- Left out here: 11 repetitive declarations (chebF, chebNext, chebs, …, coefs).
abbrev M.FV := (M.Fmt.mk (2 : ℕ) (5 : ℕ) ((2 : ℕ) ^ (29 : ℕ)))
abbrev M.FM := (M.Fmt.mk (0 : ℕ) (1 : ℕ) ((2 : ℕ) ^ (28 : ℕ)))
abbrev M.FK := (M.Fmt.mk (1 : ℕ) (3 : ℕ) ((2 : ℕ) * ((2 : ℕ) ^ (29 : ℕ))))

-- Left out here: 6 repetitive declarations (Atlas, Root, rootOf, …, frame).
noncomputable abbrev M.turn («v» : (ℕ → (ℕ → ℕ))) : (ℕ → (ℕ → ℕ)) :=
  (M.duo (M.minus M.FV («v» (1 : ℕ))) («v» (0 : ℕ)))

-- Left out here: 25 repetitive declarations (logAt, leading, leadOf, …, inLeaf).
structure M.Jet where
  («c» : (ℕ → (ℕ → ℕ))) («J» : (ℕ → (ℕ → (ℕ → ℕ)))) («bad» : ℕ)
noncomputable abbrev M.leafJet («rd» : (ℕ → ℕ)) («N» : (ℕ → ℕ)) («t» : (ℕ → (ℕ → ℕ))) : M.Jet :=
  (have «T0» : (ℕ → (ℕ → ℕ)) := (M.chebs («t» (0 : ℕ))); (have «T1» : (ℕ → (ℕ → ℕ)) := (M.chebs («t» (1 : ℕ))); (have «c» : (ℕ → (ℕ → ℕ)) := (fun («o» : ℕ) => (M.series (12 : ℕ) (fun («j» : ℕ) => … (the rest restates the numerics in Lean)
attribute [semireducible] M.leafJet
noncomputable abbrev M.leafMove («A» : M.Atlas) («s» : (ℕ → ℕ)) («key» : ℕ) : (ℕ → ℕ) :=
  (have «T» : M.Tab := (M.Atlas.T «A»); (have «R» : M.Root := (M.rootAt «A» «key»); (have «X» : (ℕ → (ℕ → ℕ)) := (M.charted «R» «s»); (have «dv» : (ℕ → (ℕ → ℕ)) := (M.inChart «R» M.FV (M.side «s» (8 : ℕ))); … (the rest restates the numerics in Lean)
attribute [semireducible] M.leafMove

end
end

section -- U.AtlasDef


-- Generated from dsl/atlas.py.
noncomputable section
set_option allowUnsafeReducibility true
abbrev M.FS := (M.Fmt.mk (1 : ℕ) (6 : ℕ) ((2 : ℕ) ^ (28 : ℕ)))
abbrev M.FI := (M.Fmt.mk (1 : ℕ) (7 : ℕ) ((2 : ℕ) ^ (28 : ℕ)))
noncomputable abbrev M.grade («i» : ℕ) : ℕ :=
  ((((1 : ℕ) + (min («i» / (7 : ℕ)) (1 : ℕ))) + (min («i» / (16 : ℕ)) (1 : ℕ))) + (min («i» / (25 : ℕ)) (1 : ℕ)))
attribute [semireducible] M.grade
noncomputable abbrev M.gradeF («g» : ℕ) : M.Fmt :=
  (M.Fmt.mk «g» (6 : ℕ) ((2 : ℕ) ^ (28 : ℕ)))
attribute [semireducible] M.gradeF
noncomputable abbrev M.basisF («g» : ℕ) : M.Fmt :=
  (M.Fmt.mk (1 : ℕ) ((7 : ℕ) - «g») ((2 : ℕ) * ((2 : ℕ) ^ (29 : ℕ))))
attribute [semireducible] M.basisF
noncomputable abbrev M.partF («g» : ℕ) : M.Fmt :=
  (M.sif («g» = (0 : ℕ)) M.FS (M.Fmt.mk «g» (6 : ℕ) (16 : ℕ)))
attribute [semireducible] M.partF
noncomputable abbrev M.gradeAt («g» : ℕ) : ℕ :=
  (min (((9 : ℕ) * «g») - (11 : ℕ)) (33 : ℕ))

-- Left out here: 54 repetitive declarations (chunk, dotWord, Rows, …, rootOk).
structure M.Advice where
  («spot» : ((ℕ → ℕ) → ℕ → ℕ)) («radix» : (ℕ → ℕ → ℕ → ℕ → ℕ → ℕ → ℕ → ℕ → ℕ → ℕ)) («most» : ℕ)
noncomputable abbrev M.adviceOf («A» : M.Atlas) («V» : M.Advice) («s» : (ℕ → ℕ)) («spot» : ℕ) : ℕ :=
  (have «R» : M.Root := (M.rootAt «A» («spot» % ((2 : ℕ) ^ (27 : ℕ)))); (have «v» : (ℕ → (ℕ → ℕ)) := (M.side «s» (8 : ℕ)); (have «e» : (ℕ → (ℕ → ℕ)) := (M.side «s» (14 : ℕ)); ((M.Advice.radix «V») ((M.Root.E «R») (0 : ℕ)) (M.bend (M.headOf «A» («spot» % ((2 : ℕ) ^ (27 : ℕ)))) (2 : ℕ)) (M.length (M.Atlas.T «A») M.FX (M.inChart «R» M.FV «v»)) (M.length (M.Atlas.T «A») M.FV «v») (M.length (M.Atlas.T «A») M.FV «e») (M.logCross «A» «v» «e») ((M.Tab.lg (M.Atlas.T «A»)) («s» (21 : ℕ))) (M.noise (M.Atlas.T «A») «s») («spot» / ((2 : ℕ) ^ (27 : ℕ)))))))
attribute [semireducible] M.adviceOf
noncomputable abbrev M.pick («x» : ℕ) : (ℕ → ℕ → ℕ) :=
  (fun («a» : ℕ) («b» : ℕ) => (if ((«x» % (2 : ℕ)) = (1 : ℕ)) then «a» else «b»))
attribute [semireducible] M.pick
noncomputable abbrev M.escaped («s» : (ℕ → ℕ)) : Prop :=
  ((644245120 : ℕ) < («s» (4 : ℕ)))

-- Left out here: 9 repetitive declarations (walkStep, seekStep, digitsOf, …, cross).
noncomputable abbrev M.norm1 («a» : (ℕ → ℝ)) : ℝ :=
  ((abs («a» (0 : ℕ))) + (abs («a» (1 : ℕ))))

-- Left out here: 21 repetitive declarations (skew, apart, slack, …, columnOk).
structure M.Test where
  («n» : (ℕ → ℕ)) («m» : ℕ) («k» : ℕ)
noncomputable abbrev M.trialsFor («t» : M.Test) («k» : ℕ) : ℕ :=
  (((M.Test.n «t») «k») * (M.Test.m «t»))
attribute [semireducible] M.trialsFor
noncomputable abbrev M.binomial («n» : ℕ) («k» : ℕ) («p» : ℝ) : ℝ :=
  (∑ «j» ∈ Finset.range «k», ((((fun n k => (Nat.cast (Nat.choose n k) : ℝ)) «n» «j») * («p» ^ «j»)) * (((1 : ℝ) - «p») ^ («n» - «j»))))
attribute [semireducible] M.binomial
noncomputable abbrev M.hope («t» : M.Test) («c» : (ℕ → ℝ)) («p» : ℝ) («k» : ℕ) («n» : ℕ) («j» : ℕ) : ℝ :=
  ((M.binomial «n» «j» «p») + (∑ «i» ∈ Finset.range «k», ((«c» «i») * ((1 : ℝ) - (M.binomial («n» - (M.trialsFor «t» «i»)) («j» - «i») «p»)))))
attribute [semireducible] M.hope
noncomputable abbrev M.stagesOk («t» : M.Test) («c» : (ℕ → ℝ)) («p» : ℝ) : Prop :=
  (∀ «k» : ℕ, «k» < (M.Test.k «t») → (((M.trialsFor «t» «k») ≤ (M.trialsFor «t» («k» + (1 : ℕ)))) ∧ (∀ «j» : ℕ, «j» < («k» + (1 : ℕ)) → ((M.hope «t» «c» «p» «k» (M.trialsFor «t» «k») («k» + (1 : ℕ))) < ((M.hope «t» «c» «p» «k» (M.trialsFor «t» «k») «j») + («c» «k»))))))
noncomputable abbrev M.passing («t» : M.Test) («c» : (ℕ → ℝ)) : ℝ :=
  (∑ «k» ∈ Finset.range (M.Test.k «t»), («c» «k»))
attribute [semireducible] M.passing
noncomputable abbrev M.spread («l» : ℕ) : ℝ :=
  (((Nat.cast ((2 : ℕ) ^ (58 : ℕ)) : ℝ) + (Nat.cast (min «l» ((2 : ℕ) ^ (54 : ℕ))) : ℝ)) / ((Nat.cast ((2 : ℕ) ^ (58 : ℕ)) : ℝ) - ((Nat.cast (min «l» ((2 : ℕ) ^ (54 : ℕ))) : ℝ) / (3.7 : ℝ))))
attribute [semireducible] M.spread
noncomputable abbrev M.stairsOk («s» : M.Test) («r» : M.Test) («n» : ℕ) («p» : (ℕ → ℕ)) («m» : (ℕ → ℕ)) («u» : (ℕ → ℕ → ℝ)) («v» : (ℕ → ℕ → ℝ)) («a» : ℝ) («b» : ℝ) («c» : ℝ) : Prop :=
  ((((«m» (0 : ℕ)) = (0 : ℕ)) ∧ ((M.stagesOk «r» (fun («k» : ℕ) => («v» «n» «k»)) ((Nat.cast («m» «n») : ℝ) / … (the rest restates the numerics in Lean)

end
end

section -- U.Link






/-! The translated program equals its macros. -/
noncomputable section
namespace M
open Numerics Chance
abbrev guarded (c : Prop) [Decidable c] (a b : ℕ) := dite c (fun _ => a) fun _ => b
theorem guarded_eq : @guarded = @ite ℕ := rfl
open Lean Elab Meta in
/-- Like `eqdef%`, without Lean's own equation, which is slow to check. -/
elab "fixdef% " t:term : term => do
  let e ← whnfCore (← Term.elabTermAndSynthesize t none)
  let u := (← delta? e).get!
  let f := (← delta? u).get!
  let h := mkAppN (.const (f.getAppFn.constName!.appendAfter "_eq") f.getAppFn.constLevels!) f.getAppArgs
  let r := (← inferType h).appArg!
  let g ← lambdaTelescope r.appArg! fun xs _ => mkLambdaFVars xs (.app u.appFn! xs[0]!)
  let F ← withTheReader Core.Context ({ · with maxRecDepth := 100000 }) <| Core.transform r.appFn! (post := fun x => pure <| .done <| match x with
    | .app (.app (.app (.app (.app (.const ``dite _) (.const ``Nat _)) c) i) (.lam _ _ a _)) (.lam _ _ b _) =>
      if a.hasLooseBVar 0 || b.hasLooseBVar 0 then x else mkApp4 (.const ``guarded []) c i (a.lowerLooseBVars 1 1) (b.lowerLooseBVars 1 1)
    | _ => x)
  return mkExpectedPropHint h (← mkEq e (.app F g))
theorem fma_eq : rep% 64 fma_ o_ = fma := by
  have P (a b c) : (rep% 4 (plus_ a b) c : ℕ) = (a + b : ℤ) % 2 ^ 63 := by unfold plus_ sum_; /-> ⊢ ↑((18446744073709551615 - (18446744073709551615 - a % 9223372036854775808 - b % 9223372036854775808)) % 9223372036854775808) = (↑a + ↑b) % 2 ^ 63 -/ omega
  have L (a b c) : (rep% 8 (less_ a b) c : ℕ) = (a - b : ℤ) % 2 ^ 63 := by rw [less_, less1_, less2_, P, neg_]; /-> ⊢ (↑a + ↑((9223372036854775808 - b % 9223372036854775808) % 9223372036854775808)) % 2 ^ 63 = (↑a - ↑b) % 2 ^ 63 -/ omega
  ext t a x b y; zify
  --> t a x b y : ℕ
  --> ⊢ ↑(fma_ o_ o_ o_ o_ o_ o_ o_ o_ o_ o_ o_ o_ o_ o_ o_ o_ o_ o_ o_ o_ o_ o_ o_ o_ o_ o_ o_ o_ o_ o_ o_ o_ o_ o_ o_ o_ o_ o_ o_ o_ o_ o_ o_ o_ o_ o_ o_ o_ o_ o_ o_ o_ o_ o_ o_ o_ o_ o_ o_ o_ o_ o_ o_ o_ t a x b y) = ↑(fma t a x b y)
  rw [fma, Int.toNat_of_nonneg (Int.emod_nonneg _ (by simp))]
  --> ⊢ … = (↑t + (↑a % 2 ^ 32 - ↑x % 2 ^ 32) * (↑b % 2 ^ 32 - ↑y % 2 ^ 32)) % 2 ^ 63
  simp only [fma_, mul0_, mul1_, mul2_, P, L, times_, Nat.div_one, Int.add_emod_emod, Int.sub_emod_emod, Int.emod_sub_emod]; push_cast; congr 1; /-> ⊢ ↑t + (↑a % 4294967296 * (↑b % 4294967296) - ↑a % 4294967296 * (↑y % 4294967296) - (↑x % 4294967296 * (↑b % 4294967296) - ↑x % 4294967296 * (↑y % 4294967296))) = ↑t + (↑a % 4294967296 - ↑x % 4294967296) * (↑b % 4294967296 - ↑y % 4294967296) -/ ring
macro "body% " t:term : term => `(swap% fma_eq unf% $t)
abbrev theTab := mkTab dOff dDeg dCut dTerm dRc fEx fLg fAdd
theorem theTab_ok (h : tabFine = 1) : theTab.Ok := …  -- left out, as it's much like another proof
abbrev theAtlas : Atlas := ⟨theTab, fLead, dRoot, tLeaf⟩
abbrev theRows : Rows := ⟨dRowAt, dNode, fun v i w => dS v (2 * i + w), dSig⟩
abbrev theBuild : Build := ⟨theAtlas, theRows, fun q o j i w => tC ((q * 2 + o) * 33 + j) (2 * i + w), fun L o j w => tLine (2 * L + o) (2 * j + w), tLineRoot, dot, head, dCode⟩
abbrev theTraps : Traps := ⟨nNodes - 1, tX, tLo, tHt, dTrap 1⟩
abbrev theSquares : Squares := ⟨colFirst 111412, sqX, sqY, colFirst, colTrap, colA, colB⟩
abbrev advice (aim age : ℕ) : Advice := ⟨fun s l => spot (s 0) (s 1) (s 4) (s 5) l aim, (radix · · · · · · · · · (age + aim * 262144)), dN (31 + aim)⟩
variable (aim n : ℕ) (d : Draw) (s u : ℕ → ℕ) (t g i : ℕ) (x y r : ℝ)
abbrev orbitF := spread% 5 (spread% 12 (orbit n) s) u
abbrev gallopF := (spread% 5 (spread% 12 (gallop n) s) u) t
abbrev walkF := (spread% 23 (walk n d) s) t g aim
abbrev seekF := (spread% 23 (spread% 23 (seek n) s) u) t g i
abbrev finishF := (spread% 23 (spread% 23 finish s) u) n
abbrev bonusF := (spread% 8 bonus s) t aim
abbrev hopF := (spread% 23 (hop n) u) (dN 19) i
abbrev cellF := (spread% 23 cellWord s) i
theorem orbit_eq : orbitF n s u = pointStep advance 1 n s (fun _ => pointEnd s u) fun s => if n - 1 < n then orbitF (n - 1) s u else 0 := by
  rw [← show spread% 5 (spread% 12 ended s) u = pointEnd s u by kexact body% spread% 5 (spread% 12 ended s) u]
  --> ⊢ orbitF n s u = pointStep advance 1 n s (fun x => ended (s 0) (s 1) (s 2) (s 3) (s 4) (s 5) (s 6) (s 7) (s 8) (s 9) (s 10) (s 11) (u 0) (u 1) (u 2) (u 3) (u 4)) …
  kexact swap% fma_eq eqdef% spread% 5 (spread% 12 (orbit n) s) u
theorem gallop_eq : gallopF n s u t = pointStep advance 6 n s (fun _ => orbitF t s u) fun s => if n - 1 < n then gallopF (n - 1) s u t else 0 := by
  kexact swap% fma_eq eqdef% (spread% 5 (spread% 12 (gallop n) s) u) t
theorem walk_eq : walkF aim n d s t g = walkStep theAtlas (advice aim t) s t g (randint d (n + 1)) (bonusF aim) fun a b c => if n - 1 < n then walkF aim (n - 1) d a b c else 0 := by
  kexact swap% guarded_eq swap% fma_eq fixdef% (spread% 23 (walk n d) s) t g aim
theorem seek_eq (h : i < 24) : seekF n s u t g i = seekStep theAtlas (advice 0 0) s u u t g i 0 (finishF i) fun a b c e => if n - 1 < n then seekF (n - 1) a b c e i else 0 := by
  trans seekStep theAtlas (advice 0 0) s u (fun k => (spread% 23 follow s) k (u k) i) t g i (i / 28 - g) (finishF i) fun a b c e => if n - 1 < n then seekF (n - 1) a b c e i else 0
  --> ⊢ seekF n s u t g i = seekStep theAtlas (advice 0 0) s u (fun k => follow (s 0) (s 1) (s 2) (s 3) (s 4) (s 5) (s 6) (s 7) (s 8) (s 9) (s 10) (s 11) (s 12) (s 13) (s 14) (s 15) (s 16) (s 17) (s 18) (s 19) (s 20) (s 21) (s 22) k (u k) i) t g i (i / 28 - g) (finishF i) …
  · kexact swap% fma_eq fixdef% (spread% 23 (spread% 23 (seek n) s) u) t g i
  --> ⊢ (seekStep theAtlas (advice 0 0) s u (fun k => follow (s 0) (s 1) (s 2) (s 3) (s 4) (s 5) (s 6) (s 7) (s 8) (s 9) (s 10) (s 11) (s 12) (s 13) (s 14) (s 15) (s 16) (s 17) (s 18) (s 19) (s 20) (s 21) (s 22) k (u k) i) t g i (i / 28 - g) (finishF i) …) = seekStep theAtlas (advice 0 0) s u u t g i 0 (finishF i) fun a b c e => if n - 1 < n then seekF (n - 1) a b c e i else 0
  · rw [show i / 28 - g = 0 by omega, show (fun k => (spread% 23 follow s) k (u k) i) = u from funext fun _ => if_pos (by omega)]
theorem finish_eq : ∃ x : ℕ → ℕ, ∀ n, finishF n s u = if n < 23 then cellF s n else if 23 < n then x n else fits s (tidy (cellF u)) :=
  ⟨fun n => if n < 28 then (spread% 23 (spread% 23 newton s) u) n else dN 28 - s 20, fun n => by kexact unf% (spread% 23 (spread% 23 finish s) u) n⟩
theorem hop_eq : ∃ s, ∀ u i, hopF n u i = if n < nLabels then seekF (dN 16) s u 0 (dN 19 + 1) i else 0 :=
  ⟨tidy (rep% 2 (boxWord n (middle (boxOf n))) 4611687117939015680), fun u i => by kexact unf% (spread% 23 (hop n) u) (dN 19) i⟩
theorem sample_eq : sample d n = (fun i => (fun a => (fun b => (fun w => (fun s => walkF 1 n d s 0 (forecast (s 0) (s 1) (s 4) (s 5) (dN 20) 0)) (cellFrame (sqX i * 2 ^ 41 + a) (sqY i * 2 ^ 41 + b) w))
    (randint d (n + 2) (2 ^ 58))) (randint d (n + 3) (2 ^ 41))) (randint d (n + 4) (2 ^ 41))) (randint d (n + 5) (colFirst 111412)) := by kexact unf% sample d n
theorem reference_eq : reference d n = (fun x => if safe x = 0 then 1 else walkF 0 n d (tidy (hopF x (fixed 0))) 0 0) (randint d (n + 2) nLabels) := by kexact unf% reference d n
theorem bonus_eq : bonusF aim s t = if aim = 0 then 0 else bonusAt (vec FC (centre s) 0) (vec FC (centre s) 1) (power t) := by kexact unf% (spread% 8 bonus s) t aim
theorem bonusAt_eq : bonusAt x y r = have b := paysNear theTraps (trapNear x y) x y r; have l := if labelAt x y = 0 then 0 else labelAt y x
    if 0 < b then b else if l = 0 then 0 else creditAt (labelAt x y) l x y r := by kexact unf% bonusAt x y r
theorem credit_eq : ∃ s f, ∀ x y r, creditAt t g x y r = creditOf s (fun x u => if safe x = 0 then 0 else hopF x u 23) t g (fun i => sif (i = 0) x y) r a0 f := by
  obtain ⟨a, b, p, q, e⟩ : ∃ a b p q, creditAt t g = fun x y r => creditWith a b p q t g x y r := by delta creditAt; /-> ⊢ ∃ a b p q, (fun z0 z1 r => have t_1 := dN 18; have t_8 := 2 * t_1; have X := creditAt.at t g t_8; have Y := creditAt.at t g (t_8 + 1); have t_11 := dN 17 + t_1; creditWith X Y (probe X Y t t_11 1) (probe Y X g t_11 1) t g z0 z1 r) = … -/ with_reducible exact ⟨_, _, _, _, rfl⟩
  exact ⟨boxWord a b p q, fun a => floorOf (a0 / (a + a0 / (2 ^ 50 : ℕ)) - 0.01) 0 (2 ^ 40), fun x y r => by rw [e]; /-> x y r : ℝ  ⊢ (fun x y r => creditWith a b p q t g x y r) x y r = creditOf (boxWord a b p q) … t g (fun i => sif (i = 0) x y) r a0 fun a => floorOf (a0 / (a + a0 / ↑(2 ^ 50)) - 1e-2) 0 (2 ^ 40) -/ kexact unf% creditWith a b p q t g x y r⟩
theorem line_eq : tLine n i = lineWord theAtlas theRows theBuild.C (tLineRoot (n / 2)) (n / 2) (n % 2) (i / 2) (i % 2) := by kexact body% tLine n i
theorem dot_eq : dot aim n t g i = lineDot theRows theBuild.line aim n t g i := by kexact body% dot aim n t g i
theorem leaf_eq : tLeaf n i = leafWord theAtlas theRows dot (head n) (dCode i) i := by kexact unf% tLeaf n i
theorem lead_eq : fLead n t g i = leadOf theTab n t g i := by kexact unf% fLead n t g i

end M
end
end

section -- U.Leaf


/-! The rounding errors of a leaf. -/
noncomputable section
namespace M
open Finset
set_option maxHeartbeats 300000
def Tk (k i : ℕ) (x : ℝ) : ℝ := (Polynomial.derivative^[k] (Polynomial.Chebyshev.T ℝ i)).eval x
def lser (k l : ℕ) (c : ℕ → ℕ → ℝ) (x y : ℝ) := ∑ j ∈ range (12 - 4 * (k + l)), (∑ i ∈ range (12 - 4 * k - j), c i j * Tk k i x) * Tk l j y
def Mk : ℕ → ℕ → ℕ | 0, _ => 1 | 1, i => i ^ 2 | _, i => (i ^ 4 + 2 - i * i) / 3
variable {x y : ℝ} {n i k : ℕ} {t N rd : ℕ → ℕ} {f : Fmt} {fa fb : ℕ → Fmt} {a b : ℕ → ℕ → ℕ} {u v : ℕ → ℝ} {ma ea mb eb : ℕ → ℚ}
section
open Polynomial Chebyshev
theorem Tk_le (h : |x| ≤ 1) (k i) (c : k < 3 := by omega) : |Tk k i x| ≤ Mk k i := by
  refine (abs_iterate_derivative_T_real_le _ _ h).trans ?_
  --> ⊢ eval 1 ((⇑derivative)^[k] (T ℝ ↑i)) ≤ ↑(Mk k i)
  have := iterate_derivative_T_eval_one (R := ℝ) i k
  --> this : ↑(∏ l ∈ range k, (2 * l + 1)) * eval 1 ((⇑derivative)^[k] (T ℝ ↑i)) = ↑(∏ l ∈ range k, (↑i ^ 2 - ↑l ^ 2))
  generalize eval (1 : ℝ) _ = y at *
  --> y : ℝ;  this : ↑(∏ l ∈ range k, (2 * l + 1)) * y = ↑(∏ l ∈ range k, (↑i ^ 2 - ↑l ^ 2))
  --> ⊢ y ≤ ↑(Mk k i)
  interval_cases k <;> simp [prod_range_succ, Mk] at this ⊢ <;> try linarith
  --> c : 2 < 3;  this : 3 * y = ↑i ^ 2 * (↑i ^ 2 - 1)  ⊢ y ≤ ↑((i ^ 4 + 2 - i * i) / 3)
  have k : i ^ 4 ≤ 3 * ((i ^ 4 + 2 - i * i) / 3) + i * i := by omega
  generalize (_ / 3 : ℕ) = n at *; rify at k; /-> n : ℕ;  k : ↑i ^ 4 ≤ 3 * ↑n + ↑i * ↑i  ⊢ y ≤ ↑n -/ linarith
theorem Tk_pow (h : |x| ≤ 1) (l : i ≤ n) (c : k < 4) : |Tk k i x| ≤ (n ^ 2) ^ k := by
  grw [← l]; refine (abs_iterate_derivative_T_real_le _ _ h).trans ?_
  --> ⊢ eval 1 ((⇑derivative)^[k] (T ℝ ↑i)) ≤ (↑i ^ 2) ^ k
  have := iterate_derivative_T_eval_one (R := ℝ) i k
  --> this : ↑(∏ l ∈ range k, (2 * l + 1)) * eval 1 ((⇑derivative)^[k] (T ℝ ↑i)) = ↑(∏ l ∈ range k, (↑i ^ 2 - ↑l ^ 2))
  generalize eval (1 : ℝ) _ = y at *
  --> y : ℝ;  this : ↑(∏ l ∈ range k, (2 * l + 1)) * y = ↑(∏ l ∈ range k, (↑i ^ 2 - ↑l ^ 2))
  --> ⊢ y ≤ (↑i ^ 2) ^ k
  have a : (i ^ 2 : ℝ) ≤ (i ^ 2) ^ 3 := mod_cast Nat.le_self_pow (by simp) _
  interval_cases k <;> simp [prod_range_succ] at this ⊢ <;> linarith [sq_nonneg (i : ℝ), sq_nonneg (i ^ 2 : ℝ)]
theorem Tk_two {j l} (p : |x| ≤ 1) (q : |y| ≤ 1) (n) (h : i ≤ n ∧ j ≤ n ∧ k + l < 4 := by rg) : |Tk k i x * Tk l j y| ≤ (n ^ 2) ^ (k + l) := by
  rw [pow_add]; /-> ⊢ |Tk k i x * Tk l j y| ≤ (↑n ^ 2) ^ k * (↑n ^ 2) ^ l -/ exact Tk_pow p h.1 (by omega) *| Tk_pow q h.2.1 (by omega)
@[simp] theorem Tk_zero : Tk 0 0 x = 1 ∧ Tk 0 1 x = x ∧ Tk 1 0 x = 0 := by simp [Tk]
theorem Tk_rec : Tk 0 (i + 2) x = 2 * x * Tk 0 (i + 1) x - Tk 0 i x := by simp [Tk]
theorem Tk_one : Tk 1 (i + 1) x = (i + 1) * ∑ j ∈ range (i / 2 + 1), Tk 0 (i - 2 * j) x * (min (i + 1 - 2 * j) 2 : ℕ) := by
  trans (i + 1) * (U ℝ i).eval x; /-> ⊢ Tk 1 (i + 1) x = (↑i + 1) * eval x (U ℝ ↑i) -/ simp [Tk, T_derivative_eq_U]
  --> ⊢ (↑i + 1) * eval x (U ℝ ↑i) = (↑i + 1) * ∑ j ∈ range (i / 2 + 1), Tk 0 (i - 2 * j) x * ↑(min (i + 1 - 2 * j) 2)
  congr 1
  --> ⊢ eval x (U ℝ ↑i) = ∑ j ∈ range (i / 2 + 1), Tk 0 (i - 2 * j) x * ↑(min (i + 1 - 2 * j) 2)
  induction i using Nat.twoStepInduction with
  | zero | one => simp [mul_comm]
  --> h : eval x (U ℝ ↑i) = ∑ j ∈ range (i / 2 + 1), Tk 0 (i - 2 * j) x * ↑(min (i + 1 - 2 * j) 2)
  --> a✝ : eval x (U ℝ ↑(i + 1)) = ∑ j ∈ range ((i + 1) / 2 + 1), Tk 0 (i + 1 - 2 * j) x * ↑(min (i + 1 + 1 - 2 * j) 2)
  --> ⊢ eval x (U ℝ ↑(i + 2)) = ∑ j ∈ range ((i + 2) / 2 + 1), Tk 0 (i + 2 - 2 * j) x * ↑(min (i + 2 + 1 - 2 * j) 2)
  | more i h _ => rw [sum_range_succ', Nat.add_div_right _ two_pos]; simp only [Nat.mul_succ, Nat.add_sub_add_right, add_right_comm i 2, ← h]; push_cast; rw [U_eq_two_mul_T_add_U, min_eq_right (by linarith [i.cast_nonneg (α := ℝ)])]; simp [Tk]; /-> ⊢ 2 * (2 * x * eval x (T ℝ (↑i + 1)) - eval x (T ℝ ↑i)) + eval x (U ℝ ↑i) = eval x (U ℝ ↑i) + (2 * x * eval x (T ℝ (↑i + 1)) - eval x (T ℝ ↑i)) * 2 -/ ring
end
abbrev macTot (f n fa fb) (ma ea mb eb : ℕ → ℚ) := macErr f n fa fb + ∑ i ∈ range n, (ea i * (mb i + eb i) + ma i * eb i)
abbrev macFits (f n fa fb) (ma ea mb eb : ℕ → ℚ) := macOk f n fa fb ∧ (∑ i ∈ range n, ma i * mb i + macTot f n fa fb ma ea mb eb) * (2 ^ 29) ^ f.lo ≤ f.t
theorem ap_auto (f n) (ha : ∀ i < n, Ap (fa i) (a i) (u i) (ma i) (ea i)) (hb : ∀ i < n, Ap (fb i) (b i) (v i) (mb i) (eb i)) (ok : macFits f n fa fb ma ea mb eb) :
    Ap f (mac n fa a fb b f) (∑ i ∈ range n, u i * v i) (∑ i ∈ range n, ma i * mb i) (macTot f n fa fb ma ea mb eb) := ap_mac _ _ ha hb rfl (.inr le_rfl) (.inr ok.2) ⟨ok.1, le_rfl⟩
scoped macro "dkall " h:ident i:ident : tactic => `(tactic| (clear * - $h:ident; revert $i; decide +kernel))
def eT (i : ℕ) : ℚ := ([0, 0, 13, 31, 78, 203, 28, 69, 179, 440, 26, 63].getD i 0 : ℕ) / 10 / (2 ^ 29) ^ (5 - tier i)
theorem ap_chebs (h : Ap FX t x 1 0) : ∀ i < 12, Ap (chebF i 5) (chebs t i) (Tk 0 i x) 1 (eT i) := by
  let t2 := mac1 FX t (whole 2) (fixed 4) ⟨1, 5, 3 * 2 ^ 29⟩
  have d : Ap _ t2 (2 * x) 2 0 := ap_mac _ _ (fun _ _ => h) (fun _ _ => ap_fixed 0 2 4) (by simp; /-> ⊢ x * (4 - 2) = 2 * x -/ ring)
  --> d : Ap { lo := 1, hi := 5, t := 3 * 2 ^ 29 } t2 (2 * x) 2 0
  suffices ∀ n < 11, ∀ i < n + 2, Ap (chebF i 5) (M.fold n (chebNext t2) (duo (fixed 2) t) i) (Tk 0 i x) 1 (eT i) by kexact this 10 (by simp)
  intro n l
  --> n : ℕ;  l : n < 11
  induction n with
  --> l : 0 < 11
  --> ⊢ ∀ i < 0 + 2, Ap (chebF i 5) (fold 0 (chebNext t2) (duo (fixed 2) t) i) (Tk 0 i x) 1 (eT i)
  | zero => exact all2.2 ⟨by simpa [eT] using! ap_one, by simpa [eT] using! h⟩
  | succ n ih =>
    --> ih : n < 11 → ∀ i < n + 2, Ap (chebF i 5) (fold n (chebNext t2) (duo (fixed 2) t) i) (Tk 0 i x) 1 (eT i)
    --> l : n + 1 < 11
    --> ⊢ ∀ i < n + 1 + 2, Ap (chebF i 5) (fold (n + 1) (chebNext t2) (duo (fixed 2) t) i) (Tk 0 i x) 1 (eT i)
    intro i c; specialize ih (by omega); replace l : n < 10 := by omega
    --> ih : ∀ i < n + 2, Ap (chebF i 5) (fold n (chebNext t2) (duo (fixed 2) t) i) (Tk 0 i x) 1 (eT i)
    --> i : ℕ;  c : i < n + 1 + 2
    rw [fold_succ, chebNext]; simp only [sif_eq]
    --> ⊢ Ap (chebF i 5) (if i = n + 2 then mac2 (chebF (n + 1) 5) (fold n (chebNext t2) (duo (fixed 2) t) (n + 1)) { lo := 1, hi := 5, t := 3 * 2 ^ 29 } t2 (chebF n 5) (fold n (chebNext t2) (duo (fixed 2) t) n) (duoF (pointF 2) (whole 1) n) (fixed 0) (chebF (n + 2) 5) else fold n (chebNext t2) (duo (fixed 2) t) i) (Tk 0 i x) 1 (eT i)
    split_ifs with e; swap; /-> e : ¬i = n + 2  ⊢ Ap (chebF i 5) (fold n (chebNext t2) (duo (fixed 2) t) i) (Tk 0 i x) 1 (eT i) -/ exact ih i (by omega)
    --> e : i = n + 2
    --> ⊢ Ap (chebF i 5) (mac2 (chebF (n + 1) 5) … … t2 (chebF n 5) … (duoF (pointF 2) (whole 1) n) (fixed 0) (chebF (n + 2) 5)) (Tk 0 i x) 1 (eT i)
    subst e
    --> c : n + 2 < n + 1 + 2  ⊢ Ap (chebF (n + 2) 5) … (Tk 0 (n + 2) x) 1 (eT (n + 2))
    exact ap_mac _ _ ((ih (n + 1) (by simp)).duo (ih n (by simp))) (d.duo (y := -1) (m' := 1) (e' := 0) (by cases n; (have := ap_fixed 1 (2 ^ 29) 0; norm_num at this; exact this); /-> ih : ∀ i < n✝ + 1 + 2, Ap (chebF i 5) (fold (n✝ + 1) (chebNext t2) (duo (fixed 2) t) i) (Tk 0 i x) 1 (eT i);  l : n✝ + 1 < 10;  c : n✝ + 1 + 2 < n✝ + 1 + 1 + 2  ⊢ Ap (duoF (pointF 2) (whole 1) (n✝ + 1)) (fixed 0) (-1) 1 0 -/ exact ap_neg))
      (by simp [sum2, Tk_rec]; ring) (.inl (by simpa [Mk] using @Tk_le x (mod_cast h.le) 0 (n + 2) (by simp))) (.inr (by dkall l n)) (by dkall l n)
theorem ap_slopes (h : Ap FX t x 1 0) (c : n ≤ 128) (i) (l : i < 7) : Ap (chebF (i + 1) 4) (slopes (chebs t) n i) (n / 2 ^ 13 * Tk 1 (i + 1) x) 1 (1.1 / (2 ^ 29) ^ (4 - tier (i + 1))) := by
  refine ap_mac _ _ (fun j _ => ap_chebs h (i - 2 * j) (by omega)) (fun j _ => ap_fixed 1 (2 ^ 27) _ ?_) ?_ (.inr ?_) (.inr ?_) ?_
  --> j : ℕ;  x✝ : j < i / 2 + 1  ⊢ 2 ^ 27 + n * ((i + 1) * min (i + 1 - 2 * j) 2 * 2 ^ 16) ≤ 2 * 2 ^ 27
  · grw [c, min_le_right, l]; /-> ⊢ 2 ^ 27 + 128 * ((7 + 1) * 2 * 2 ^ 16) ≤ 2 * 2 ^ 27 -/ decide
  --> ⊢ ∑ i_1 ∈ range (i / 2 + 1), Tk 0 (i - 2 * i_1) x * ((↑(2 ^ 27 + n * ((i + 1) * min (i + 1 - 2 * i_1) 2 * 2 ^ 16)) - ↑(2 ^ 27)) / (2 ^ 29) ^ 1) = ↑n / 2 ^ 13 * Tk 1 (i + 1) x
  · rw [Tk_one, mul_sum, mul_sum]; congr! 1; push_cast; /-> a✝ : x✝ ∈ range (i / 2 + 1)  ⊢ Tk 0 (i - 2 * x✝) x * ((134217728 + ↑n * ((↑i + 1) * min (↑(i + 1 - 2 * x✝)) 2 * 65536) - 134217728) / (2 ^ 29) ^ 1) = ↑n / 2 ^ 13 * ((↑i + 1) * (Tk 0 (i - 2 * x✝) x * min (↑(i + 1 - 2 * x✝)) 2)) -/ ring
  --> ⊢ ∑ i ∈ range (i / 2 + 1), 1 * (↑(2 ^ 27) / (2 ^ 29) ^ 1) ≤ 1
  all_goals dkall l i
def leafC (rd : ℕ → ℕ) (o i j : ℕ) := worth (coefF (i + j)) (coefs rd o j i)
theorem leaf_sound {t : ℕ → ℕ → ℕ} (h : ∀ i < 2, Ap FX (t i) (u i) 1 0) (hN : ∀ i, N i ≤ 128) {P} (e : leafJet rd N t = P) (b : P.bad = 0) (o) (l : o < 2) :
    Ap FC (P.c o) (lser 0 0 (leafC rd o) (u 0) (u 1)) 9 (210 / 2 ^ 116) ∧ ∀ i < 2, Wf FJ (P.J o i) ∧ |worth FJ (P.J o i) - N i * lser (1 - i) i (leafC rd o) (u 0) (u 1)| ≤ 1 / 2 ^ 67 := by
  unfold leafJet at e; extract_lets T0 T1 c g at e; subst e
  --> T0 T1 c : ℕ → ℕ → ℕ;  g : ℕ → ℕ → ℕ → ℕ
  --> b : { c := memo c, J := fun o i => mac1 FJ (memo g o i) (whole (2 ^ 13)) (fixed (2 ^ 14)) FJ, bad := max («over» FC (memo c)) (max (beyond FJ (memo g 0) (2 ^ 15 - 1)) (beyond FJ (memo g 1) (2 ^ 15 - 1))) }.bad = 0
  --> ⊢ (long)
  simp only [memo_eq, Nat.max_eq_zero_iff, over_iff, beyond_iff] at b ⊢
  --> b : (∀ i < 2, c i 1 ≤ 2 * 2 ^ 29) ∧ (∀ i < 2, gap (g 0 i 1) (2 ^ 28) ≤ 2 ^ 15 - 1) ∧ ∀ i < 2, gap (g 1 i 1) (2 ^ 28) ≤ 2 ^ 15 - 1
  --> ⊢ Ap FC (c o) (lser 0 0 (leafC rd o) (u 0) (u 1)) 9 (210 / 2 ^ 116) ∧ ∀ i < 2, Wf FJ (mac1 FJ (g o i) (whole (2 ^ 13)) (fixed (2 ^ 14)) FJ) ∧ |worth FJ (mac1 FJ (g o i) (whole (2 ^ 13)) (fixed (2 ^ 14)) FJ) - …| ≤ 1 / 2 ^ 67
  have B : ∀ o < 2, ∀ i < 2, gap (g o i FJ.lo) FJ.t ≤ 2 ^ 15 - 1 := all2.2 b.2
  have O (i) (c : i < 2) : g o i FJ.lo ≤ 2 * FJ.t := by have := B o l i c; simp only [gap] at this ⊢; /-> this : max (g o i 1) (2 ^ 28) - min (g o i 1) (2 ^ 28) ≤ 2 ^ 15 - 1  ⊢ g o i 1 ≤ 2 * 2 ^ 28 -/ omega
  rw [all2] at h
  --> h : Ap FX (t 0) (u 0) 1 0 ∧ Ap FX (t 1) (u 1) 1 0
  have C (j i) : Ap (coefF (i + j)) _ (leafC rd o i j) _ 0 := Wf.ap (wf_of fun _ => half_lt ..)
  --> C : ∀ (j i : ℕ), Ap (coefF (i + j)) (coefs rd o j i) (leafC rd o i j) (coefF (i + j)).size 0
  have R (j) (c : j < 12) := ap_auto (rowF j 5) (12 - j) (fun i _ => C j i) (fun i _ => ap_chebs h.1 i (by omega)) (by dkall c j)
  --> R : ∀ j < 12, Ap (rowF j 5) (mac (12 - j) (fun i => coefF (i + j)) (coefs rd o j) (fun i => chebF i 5) (chebs (t 0)) (rowF j 5)) (∑ i ∈ range (12 - j), leafC rd o i j * Tk 0 i (u 0)) (∑ i ∈ range (12 - j), (coefF (i + j)).size * 1) (macTot (rowF j 5) (12 - j) (fun i => coefF (i + j)) (fun i => chebF i 5) (fun i => (coefF (i + j)).size) (fun i => 0) (fun i => 1) eT)
  have D (j) (c : j < 7) := ap_auto (rowF (j + 1) 4) (8 - j - 1) (fun i _ => C j (i + 1)) (fun i _ => ap_slopes h.1 (hN 0) i (by omega)) (by dkall c j)
  have G : ∀ i < 2, Ap FJ (g o i) (N i / 2 ^ 13 * lser (1 - i) i (leafC rd o) (u 0) (u 1)) 9 (1 / 2 ^ 80) := by
    simp only [all2, g, rowsOf, memo_eq] at O ⊢
    --> O : gradient (coefs rd o) (fun j => series (12 - j) (fun i => coefF (i + j)) (coefs rd o j) T0 (rowF j 5)) T1 (slopes T0 (N 0)) (slopes T1 (N 1)) 0 1 ≤ 2 * 2 ^ 28 ∧ gradient (coefs rd o) (fun j => series (12 - j) (fun i => coefF (i + j)) (coefs rd o j) T0 (rowF j 5)) T1 (slopes T0 (N 0)) (slopes T1 (N 1)) 1 1 ≤ 2 * 2 ^ 28
    --> ⊢ (long)
    refine ⟨ap_mac _ _ D (fun i _ => ap_chebs h.2 i (by omega)) ?_ (o := .inl O.1), ap_mac (n := 7) _ _ (fun j _ => R (j + 1) (by omega)) (ap_slopes h.2 (hN 1)) ?_ (o := .inl O.2)⟩
    --> ⊢ ∑ i ∈ range (8 - 1), (∑ i_1 ∈ range (8 - i - 1), leafC rd o (i_1 + 1) i * (↑(N 0) / 2 ^ 13 * Tk 1 (i_1 + 1) (u 0))) * Tk 0 i (u 1) = ↑(N 0) / 2 ^ 13 * lser (1 - 0) 0 (leafC rd o) (u 0) (u 1)
    all_goals simp [lser, sum_range_succ]; ring
  refine ⟨?_, fun i c => ?_⟩
  --> ⊢ Ap FC (c o) (lser 0 0 (leafC rd o) (u 0) (u 1)) 9 (210 / 2 ^ 116)
  · have := b.1 o l; simp only [c, rowsOf, memo_eq] at this ⊢; /-> this : series 12 (fun j => rowF j 5) (fun j => series (12 - j) (fun i => coefF (i + j)) (coefs rd o j) T0 (rowF j 5)) T1 FC 1 ≤ 2 * 2 ^ 29  ⊢ Ap FC (series 12 (fun j => rowF j 5) (fun j => series (12 - j) (fun i => coefF (i + j)) (coefs rd o j) T0 (rowF j 5)) T1 FC) (lser 0 0 (leafC rd o) (u 0) (u 1)) 9 (210 / 2 ^ 116) -/ exact ap_mac _ _ R (ap_chebs h.2) rfl (o := .inl this)
  --> b : (∀ i < 2, c✝ i 1 ≤ 2 * 2 ^ 29) ∧ …;  i : ℕ;  c : i < 2
  have w := G i c; have k := w.wf.lead (B o l i c); generalize g o i = y at w k
  --> y : ℕ → ℕ;  w : Ap FJ y (↑(N i) / 2 ^ 13 * lser (1 - i) i (leafC rd o) (u 0) (u 1)) 9 (1 / 2 ^ 80)
  --> k : |worth FJ y| ≤ (↑(2 ^ 15 - 1) + 0.501) / (2 ^ 29) ^ FJ.lo
  --> ⊢ Wf FJ (mac1 FJ y (whole (2 ^ 13)) (fixed (2 ^ 14)) FJ) ∧ |worth FJ (mac1 FJ y (whole (2 ^ 13)) (fixed (2 ^ 14)) FJ) - …| ≤ 1 / 2 ^ 67
  have : Ap FJ (mac1 FJ y (whole (2 ^ 13)) (fixed (2 ^ 14)) FJ) (worth FJ y * 2 ^ 13) (1 / 2) 0 :=
    ap_mac _ _ (fun _ _ => w.wf.ap) (fun _ _ => ap_fixed 0 (2 ^ 13) (2 ^ 14)) (by norm_num) (.inl ((k *| abp _).trans (by norm_num)))
  exact ⟨this.wf, ab_by (w.err *| abp (2 ^ 13)) (by rw [this.eq]; ring) (by norm_num)⟩

-- Left out here: 20 repetitive declarations (R2, Kset, neh, …, Kset_fin).
end M
namespace M
def cr (x d : R2) := x.1 * d.2 - x.2 * d.1
def co {K : Type} : ℕ → K × K → K | 0, z => z.1 | _, z => z.2
def n1 (x : R2) := |x.1| + |x.2|
def supp (v e : R2) (l w ε : ℝ) (d : R2) := l * |cr v d| + w * |cr e d| + ε * n1 d
def Narrow (A : Set R2) (r : ℝ) := ∀ z ∈ A, ∀ y ∈ A, |z.2 - y.2| ≤ |z.1 - y.1| → |z.1 - y.1| ≤ r
structure RH (c v : R2) (S : R2 → ℝ) (A : Set R2) (k : ℝ) (F : R2 → R2) : Prop where
  mem : ∀ z ∈ A, ∃ m : ℝ, |m| ≤ 1 ∧ ∀ d, |cr (F z - c - m • v) d| ≤ S d
  slope : ∀ z ∈ A, ∀ y ∈ A, |z.2 - y.2| ≤ |z.1 - y.1| → ∀ m, k * (z.1 - y.1) = m → ∀ d, |cr (F z - F y - m • v) d| ≤ |m| / 3.7 * S d
scoped macro "vsimp" : tactic => `(tactic| simp only [cr, Prod.fst_sub, Prod.snd_sub, Prod.fst_add, Prod.snd_add, Prod.fst_neg, Prod.snd_neg, Prod.smul_fst, Prod.smul_snd, Prod.swap, smul_eq_mul, Function.comp])
scoped macro "vring" : tactic => `(tactic| (vsimp <;> ring1))
variable {c v e c' v' e' x d : R2} {S S' : R2 → ℝ} {A : Set R2} {k l w ε ε' a b X Y : ℝ} {F : R2 → R2}
theorem cr_by (h : |a| ≤ X) (e : b = a := by vring) (l : X ≤ Y := by linarith) : |b| ≤ Y := ab_by h e l
theorem div37 (x : ℝ) : x / 3.7 = 10 / 37 * x := by ring
theorem n1_nn (x) : 0 ≤ n1 x := by unfold n1; positivity
theorem cr_le (h : ‖x‖ ≤ a) (d) : |cr x d| ≤ a * n1 d :=
  ab_by ((max_le_iff.1 h).1 *| ab _ -| (max_le_iff.1 h).2 *| ab _) rfl (by unfold n1; /-> ⊢ a * |d.2| + a * |d.1| ≤ a * (|d.1| + |d.2|) -/ linarith)
theorem le_n1 (x) : ‖x‖ ≤ n1 x := by simp [n1, Prod.norm_def]
@[simp] theorem cr_self : cr v v = 0 := by vring
theorem cr_comm : |cr v e| = |cr e v| := by rw [← abs_neg]; congr; /-> ⊢ -cr v e = cr e v -/ vring
theorem cr_id (v e x d) : cr x d * cr v e = cr x e * cr v d - cr x v * cr e d := by vring
namespace RH
variable (h : RH c v S A k F)
include h
theorem slope' (z) (i : z ∈ A) (y) (j : y ∈ A) (c : |z.2 - y.2| ≤ |z.1 - y.1|) (m) (e : k * (z.1 - y.1) = m) (d) : |cr (F z - F y - m • v) d| ≤ 10 / 37 * (|m| * S d) := (h.slope z i y j c m e d).trans_eq (by ring)
theorem mono (H : ∀ d, |cr (c - c') d| + 3.7 * |cr (v - v') d| + S d ≤ S' d) : RH c' v' S' A k F := by
  refine ⟨fun z i => (h.mem z i).imp fun m ⟨a, b⟩ => ⟨a, fun d => ?_⟩, fun z i y j c m e d => ?_⟩ <;> grw [← H]
  --> h : RH c✝ v S A k F;  H : ∀ (d : R2), |cr (c✝ - c') d| + 3.7 * |cr (v - v') d| + S d ≤ S' d;  z : R2
  --> i : z ∈ A;  y : R2;  j : y ∈ A;  c : |z.2 - y.2| ≤ |z.1 - y.1|;  m : ℝ;  e : k * (z.1 - y.1) = m
  --> d : R2  ⊢ |cr (F z - F y - m • v') d| ≤ |m| / 3.7 * (|cr (c✝ - c') d| + 3.7 * |cr (v - v') d| + S d)
  · grw [← abs_nonneg (cr (_ - c') d), div37]; /-> ⊢ |cr (F z - F y - m • v') d| ≤ 10 / 37 * |m| * (0 + 3.7 * |cr (v - v') d| + S d) -/ exact cr_by (h.slope' z i y j c m e d +| ab m *| ab (cr (v - v') d))
  --> z : R2;  i : z ∈ A;  m : ℝ;  x✝ : |m| ≤ 1 ∧ ∀ (d : R2), |cr (F z - c - m • v) d| ≤ S d;  a : |m| ≤ 1
  --> b : ∀ (d : R2), |cr (F z - c - m • v) d| ≤ S d;  d : R2
  --> ⊢ |cr (F z - c' - m • v') d| ≤ |cr (c - c') d| + 3.7 * |cr (v - v') d| + S d
  · exact cr_by (b d +| ab (cr (c - c') d) +| a *| ab (cr (v - v') d)) (l := by linarith [abs_nonneg (cr (v - v') d)])
theorem rebase (n : cr v e ≠ 0) (p : S e ≤ l * |cr v e|) (q : S v ≤ w * |cr v e|) (r : 0 ≤ ε) : RH c v (supp v e l w ε) A k F := by
  have K {x} (m) (h : ∀ d, |cr x d| ≤ |m| * S d) (d) : |cr x d| ≤ |m| * supp v e l w ε d := by
    apply le_of_mul_le_mul_right _ (abs_pos.2 n)
    --> ⊢ |cr x d| * |cr v e| ≤ |m| * supp v e l w ε d * |cr v e|
    grw [← abs_mul, cr_id, h e *| ab _ -| h v *| ab _, p, q, supp, ← n1_nn]; /-> ⊢ |m| * (l * |cr v e|) * |cr v d| + |m| * (w * |cr v e|) * |cr e d| ≤ |m| * (l * |cr v d| + w * |cr e d| + ε * 0) * |cr v e| -/ linarith
  exact ⟨fun z i => (h.mem z i).imp fun m => .imp_right (by simpa using K 1), fun z i y j c m e => by have := h.slope z i y j c m e; rw [← abs_of_nonneg (a := |m| / _) (by positivity)] at *; exact K _ this⟩
theorem dist {z} (i : z ∈ A) (d) : |cr (F z - c) d| ≤ |cr v d| + S d :=
  have ⟨_, a, b⟩ := h.mem z i; cr_by (b d +| a *| ab (cr v d))
theorem map {G : R2 → R2} {a b p q : R2} (r : |cr v a| + S a + (|cr v b| + S b) ≤ X) (X0 : 0 ≤ X) (e0 : 0 ≤ ε) (o : ‖G c - c'‖ ≤ Y - ε * X) (y : 3.7 * (ε * X) ≤ Y)
    (H : ∀ x y, |cr (x - c) a| + |cr (x - c) b| ≤ X → |cr (y - c) a| + |cr (y - c) b| ≤ X → ‖G x - G y - (cr (x - y) p, cr (x - y) q)‖ ≤ ε * (|cr (x - y) a| + |cr (x - y) b|)) :
    RH c' (cr v p, cr v q) (fun d => S (d.2 • p - d.1 • q) + Y * n1 d) A k (G ∘ F) := by
  have D {z} (i : z ∈ A) := (add_le_add (h.dist i a) (h.dist i b)).trans r
  --> D : ∀ {z : R2}, z ∈ A → |cr (F z - c) a| + |cr (F z - c) b| ≤ X
  refine ⟨fun z i => (h.mem z i).imp fun m => .imp_right fun s d => ?_, fun z i u j c m e d => ?_⟩
  --> z : R2;  i : z ∈ A;  m : ℝ;  s : ∀ (d : R2), |cr (F z - c - m • v) d| ≤ S d;  d : R2
  --> ⊢ |cr ((G ∘ F) z - c' - m • (cr v p, cr v q)) d| ≤ S (d.2 • p - d.1 • q) + Y * n1 d
  · exact cr_by (s (d.2 • p - d.1 • q) +| cr_le o d +| cr_le (a := ε * X) ((H _ c (D i) (by simpa [cr])).trans (by grw [D i])) d)
  --> h : RH c✝ v S A k F;  o : ‖G c✝ - c'‖ ≤ Y - ε * X
  --> H : ∀ (x y : R2), |cr (x - c✝) a| + |cr (x - c✝) b| ≤ X → |cr (y - c✝) a| + |cr (y - c✝) b| ≤ X → …
  --> D : ∀ {z : R2}, z ∈ A → |cr (F z - c✝) a| + |cr (F z - c✝) b| ≤ X;  z : R2;  i : z ∈ A;  u : R2
  --> j : u ∈ A;  c : |z.2 - u.2| ≤ |z.1 - u.1|;  m : ℝ;  e : k * (z.1 - u.1) = m;  d : R2
  --> ⊢ |cr ((G ∘ F) z - (G ∘ F) u - m • (cr v p, cr v q)) d| ≤ |m| / 3.7 * (S (d.2 • p - d.1 • q) + Y * n1 d)
  have s := h.slope' z i u j c m e
  --> s : ∀ (d : R2), |cr (F z - F u - m • v) d| ≤ 10 / 37 * (|m| * S d)
  have t (d) : |cr (F z - F u) d| ≤ |m| * (|cr v d| + S d) := cr_by (s d +| ab m *| ab (cr v d)) (l := by linarith [(abs_nonneg _).trans (s d)])
  have := n1_nn d; grw [← y, div37]
  --> this : 0 ≤ n1 d  ⊢ … ≤ 10 / 37 * |m| * (S (d.2 • p - d.1 • q) + 3.7 * (ε * X) * n1 d)
  exact cr_by (s (d.2 • p - d.1 • q) +| cr_le (a := ε * (|m| * X)) ((H _ _ (D i) (D j)).trans (by grw [t, t, ← mul_add, r])) d)
end RH
theorem RH.round (h : RH c v (supp v e l w ε) A k F) (p : ‖c - c'‖ ≤ a) (q : ‖v - v'‖ ≤ b) (r : ‖e - e'‖ ≤ X) (s : (0 ≤ l ∧ l ≤ 1 / 16) ∧ 0 ≤ w ∧ w ≤ 8) (t : ε + a + 4 * b + 8 * X ≤ ε') :
    RH c' v' (supp v' e' l w ε') A k F := h.mono fun d => by
  --> ⊢ |cr (c - c') d| + 3.7 * |cr (v - v') d| + supp v e l w ε d ≤ supp v' e' l w ε' d
  have K {x y b} (q : ‖x - y‖ ≤ b) : |cr x d| ≤ |cr y d| + b * n1 d := cr_by (ab (cr y d) +| cr_le q d)
  have n := n1_nn d; have m := (abs_nonneg _).trans (cr_le q d); have ⟨⟨_, s⟩, _, u⟩ := s
  --> n : 0 ≤ n1 d;  m : 0 ≤ b * n1 d;  left✝¹ : 0 ≤ l;  s : l ≤ 1 / 16;  left✝ : 0 ≤ w;  u : w ≤ 8
  grw [supp, supp, cr_le p, cr_le q, K q, K r, ← t]; /-> ⊢ a * n1 d + 3.7 * (b * n1 d) + (l * (|cr v' d| + b * n1 d) + w * (|cr e' d| + X * n1 d) + ε * n1 d) ≤ l * |cr v' d| + w * |cr e' d| + (ε + a + 4 * b + 8 * X) * n1 d -/ linarith [mul_le_mul_of_nonneg_left s m, mul_le_mul_of_nonneg_left u ((abs_nonneg _).trans (cr_le r d))]
theorem RH.absorb (h : RH c v' (supp v' e l w ε) A k F) (n : 0 < cr v e) (q : ‖v - v'‖ ≤ ε) (p : ε * n1 e ≤ a * cr v e ∧ ε * n1 v ≤ b * cr v e) (s : a ≤ 1 / 4 ∧ l + 2 * a ≤ X ∧ w + 2 * b ≤ Y) :
    0 < cr v' e ∧ RH c v' (supp v' e X Y 0) A k F := by
  have e0 := (norm_nonneg _).trans q
  --> e0 : 0 ≤ ε
  have K {x a} (p : ε * n1 x ≤ a * cr v e) : 0 ≤ a := nonneg_of_mul_nonneg_left ((mul_nonneg e0 (n1_nn _)).trans p) n
  have a0 := K p.1; have b0 := K p.2; have t := p.1; grw [s.1] at t
  --> a0 : 0 ≤ a;  b0 : 0 ≤ b;  t : ε * n1 e ≤ 1 / 4 * cr v e
  have d : 3 / 4 * cr v e ≤ cr v' e := by linarith [le_of_abs_le (cr_by (b := cr v e - cr v' e) (cr_le q e) (l := t))]
  have m : 0 < cr v' e := by linarith
  have u : 4 * ε ≤ n1 v := by nlinarith only [le_of_abs_le (cr_le (le_n1 v) e), t, n, n1_nn e, n1_nn v, e0]
  have r : n1 v' ≤ 3 / 2 * n1 v := by
    have q : |v.1 - v'.1| ≤ ε ∧ |v.2 - v'.2| ≤ ε := max_le_iff.1 q
    have x := ab v.1 -| q.1; have y := ab v.2 -| q.2; rw [sub_sub_cancel] at x y; unfold n1 at u ⊢; /-> u : 4 * ε ≤ |v.1| + |v.2|;  x : |v'.1| ≤ |v.1| + ε;  y : |v'.2| ≤ |v.2| + ε  ⊢ |v'.1| + |v'.2| ≤ 3 / 2 * (|v.1| + |v.2|) -/ linarith
  refine ⟨m, h.rebase m.ne' ?_ ?_ le_rfl⟩ <;> simp only [supp, cr_self, abs_zero, @cr_comm e v', abs_of_pos m]
  --> ⊢ l * cr v' e + w * 0 + ε * n1 e ≤ X * cr v' e
  · grw [← s.2.1, p.1]; /-> ⊢ l * cr v' e + w * 0 + a * cr v e ≤ (l + 2 * a) * cr v' e -/ nlinarith only [a0, d, n]
  --> ⊢ l * 0 + w * cr v' e + ε * n1 v' ≤ Y * cr v' e
  · grw [← s.2.2, r]; /-> ⊢ l * 0 + w * cr v' e + ε * (3 / 2 * n1 v) ≤ (w + 2 * b) * cr v' e -/ nlinarith only [b0, d, p.2]
theorem part_ex {q : ℕ} (h : |a| ≤ q + 1) : ∃ j < q + 1, |a - (2 * j - q)| ≤ 1 := by
  rw [abs_le] at h
  --> h : -(↑q + 1) ≤ a ∧ a ≤ ↑q + 1
  rcases eq_or_lt_of_le h.2 with e | e; /-> e : a = ↑q + 1 -/ exact ⟨q, by simp, by absl []⟩
  --> e : a < ↑q + 1
  have p : 0 ≤ (a + q + 1) / 2 := by linarith
  exact ⟨_, (Nat.floor_lt p).2 (by push_cast; linarith), by absl [Nat.floor_le p, Nat.lt_floor_add_one ((a + q + 1) / 2)]⟩
theorem RH.cut (h : RH c v (supp v e l w 0) A k F) (n : 0 < cr v e) (k0 : 0 < k) (s : 0 ≤ l ∧ l ≤ X) (x1 : 0 < 3.7 - X) (w0 : 0 ≤ w) (q : ℕ) : ∃ B : ℕ → Set R2, (∀ z ∈ A, ∃ j < q + 1, z ∈ B j) ∧
    ∀ j, B j ⊆ A ∧ Narrow (B j) (2 * ((1 + X) / (1 - X / 3.7)) / (k * (q + 1))) ∧ RH (c + ((2 * j - q) * (1 + l) / (q + 1)) • v) ((q + 1 : ℝ)⁻¹ • v) (supp ((q + 1 : ℝ)⁻¹ • v) e l w 0) (B j) (k * (q + 1)) F := by
  have l0 := s.1
  --> l0 : 0 ≤ l
  choose a E using show ∀ z, ∃ a, cr (F z - c) e = a * ((1 + l) / (q + 1) * cr v e) from fun z => ⟨_, (div_mul_cancel₀ _ (by positivity)).symm⟩
  --> a : R2 → ℝ;  E : ∀ (z : R2), cr (F z - c) e = a z * ((1 + l) / (↑q + 1) * cr v e)
  have Se : supp v e l w 0 e = l * cr v e := by simp [supp, n.le]
  have V (d) : |cr ((q + 1 : ℝ)⁻¹ • v) d| = |cr v d| / |(q + 1 : ℝ)| := by rw [← abs_div]; congr; /-> ⊢ cr ((↑q + 1)⁻¹ • v) d = cr v d / (↑q + 1) -/ vring
  rw [abs_of_pos q.cast_add_one_pos] at V
  --> V : ∀ (d : R2), |cr ((↑q + 1)⁻¹ • v) d| = |cr v d| / (↑q + 1)
  refine ⟨fun j => {z ∈ A | |a z - (2 * j - q)| ≤ 1}, fun z i => (part_ex ?_).imp fun _ p => ⟨p.1, i, p.2⟩, fun j => ⟨fun _ h => h.1, fun z i y j => ?_, fun z i => ⟨_, i.2, fun d => ?_⟩, fun z i y j c m e d => ?_⟩⟩
  --> z : R2;  i : z ∈ A  ⊢ |a z| ≤ ↑q + 1
  · have := h.dist i e
    --> this : |cr (F z - c) e| ≤ |cr v e| + supp v e l w 0 e
    rw [E, Se, abs_mul, abs_of_pos n, abs_of_pos (a := _ * _) (by positivity)] at this; field_simp at this; /-> this : |a z| ≤ ↑q + 1 -/ exact this
  --> z : R2;  i : z ∈ (fun j => {z | z ∈ A ∧ |a z - (2 * ↑j - ↑q)| ≤ 1}) j✝;  y : R2
  --> j : y ∈ (fun j => {z | z ∈ A ∧ |a z - (2 * ↑j - ↑q)| ≤ 1}) j✝
  --> ⊢ |z.2 - y.2| ≤ |z.1 - y.1| → |z.1 - y.1| ≤ 2 * ((1 + X) / (1 - X / 3.7)) / (k * (↑q + 1))
  · intro o
    --> o : |z.2 - y.2| ≤ |z.1 - y.1|
    have t := ab_by (y := k * (z.1 - y.1) * cr v e) ((i.2 -| j.2) *| abp ((1 + l) / (q + 1) * cr v e) -| h.slope z i.1 y j.1 o _ rfl e) (by linear_combination (norm := vring) E z - E y) le_rfl
    --> t : |k * (z.1 - y.1) * cr v e| ≤ (1 + 1) * ((1 + l) / (↑q + 1) * cr v e) + |k * (z.1 - y.1)| / 3.7 * supp v e l w 0 e
    rw [Se, abs_mul, abs_mul, abs_of_pos n, abs_of_pos k0] at t; have := l0.trans s.2; grw [s.2] at t; field_simp at t ⊢; /-> this : 0 ≤ X;  t : k * |z.1 - y.1| * (↑q + 1) * 3.7 ≤ (1 + 1) * (1 + X) * 3.7 + k * |z.1 - y.1| * X * (↑q + 1)  ⊢ k * |z.1 - y.1| * (↑q + 1) * (3.7 - X) ≤ (1 + X) * 3.7 * 2 -/ linarith
  --> j : ℕ;  z : R2;  i : z ∈ (fun j => {z | z ∈ A ∧ |a z - (2 * ↑j - ↑q)| ≤ 1}) j;  d : R2
  --> ⊢ |cr (F z - … - (a z - (2 * ↑j - ↑q)) • (↑q + 1)⁻¹ • v) d| ≤ supp ((↑q + 1)⁻¹ • v) e l w 0 d
  · apply le_of_mul_le_mul_right _ n
    --> ⊢ … * cr v e ≤ supp ((↑q + 1)⁻¹ • v) e l w 0 d * cr v e
    nth_rw 1 [← abs_of_pos n, ← abs_mul]
    --> ⊢ |… * cr v e| ≤ …
    exact ab_by (i.2 *| abp (l / (q + 1) * cr v e) *| ab (cr v d) -| h.dist i.1 v *| ab (cr e d)) (by linear_combination (norm := vring) cr v d * E z) (le_of_eq (by simp [supp, V, @cr_comm e v, abs_of_pos n]; /-> ⊢ l / (↑q + 1) * cr v e * |cr v d| + w * cr v e * |cr e d| = (l * (|cr v d| / (↑q + 1)) + w * |cr e d|) * cr v e -/ ring))
  --> h : RH c✝ v (supp v e✝ l w 0) A k F;  n : 0 < cr v e✝
  --> E : ∀ (z : R2), cr (F z - c✝) e✝ = a z * ((1 + l) / (↑q + 1) * cr v e✝)
  --> Se : supp v e✝ l w 0 e✝ = l * cr v e✝;  z : R2
  --> i : z ∈ (fun j => {z | z ∈ A ∧ |a z - (2 * ↑j - ↑q)| ≤ 1}) j✝;  y : R2
  --> j : y ∈ (fun j => {z | z ∈ A ∧ |a z - (2 * ↑j - ↑q)| ≤ 1}) j✝;  c : |z.2 - y.2| ≤ |z.1 - y.1|;  m : ℝ
  --> e : k * (↑q + 1) * (z.1 - y.1) = m;  d : R2
  --> ⊢ |cr (F z - F y - m • (↑q + 1)⁻¹ • v) d| ≤ |m| / 3.7 * supp ((↑q + 1)⁻¹ • v) e✝ l w 0 d
  · subst e
    --> e : R2;  h : RH c✝ v (supp v e l w 0) A k F;  n : 0 < cr v e
    --> E : ∀ (z : R2), cr (F z - c✝) e = a z * ((1 + l) / (↑q + 1) * cr v e)
    --> Se : supp v e l w 0 e = l * cr v e
    --> ⊢ |cr (F z - F y - (k * (↑q + 1) * (z.1 - y.1)) • (↑q + 1)⁻¹ • v) d| ≤ |k * (↑q + 1) * (z.1 - y.1)| / 3.7 * supp ((↑q + 1)⁻¹ • v) e l w 0 d
    refine ab_by (h.slope z i.1 y j.1 c _ rfl d) (by vsimp; field_simp) ?_
    --> ⊢ |k * (z.1 - y.1)| / 3.7 * supp v e l w 0 d ≤ …
    rw [mul_right_comm, abs_mul _ (_ + _), abs_of_pos (q.cast_add_one_pos (α := ℝ)), mul_div_right_comm, mul_assoc]; gcongr
    --> ⊢ supp v e l w 0 d ≤ (↑q + 1) * supp ((↑q + 1)⁻¹ • v) e l w 0 d
    simp only [supp, V, zero_mul, add_zero]; field_simp; grw [← q.cast_nonneg]; /-> ⊢ l * |cr v d| + w * |cr e d| ≤ l * |cr v d| + w * |cr e d| * (0 + 1) -/ simp

-- Left out here: 9 repetitive declarations (zoom, ent_zoom, ent_mono, …, run).
end M
namespace M
open Finset
def Strip (z : ℂ) := ∃ r : ℝ, |r| ≤ 1 - 6 / 2 ^ 16 ∧ ‖z - r‖ ≤ 1 / 2 ^ 16
variable {B : Rows} {w : ℕ → ℝ} {c z : ℂ} {e m x y : ℝ} {k l i : ℕ} {a s f g : ℕ → ℕ → ℝ}
theorem hermite {S : Finset ℕ} {x : ℕ → ℂ} (h : Set.InjOn x S) (n : S.Nonempty) (p : c - z ≠ 0) (q : ∀ k ∈ S, c - x k ≠ 0) :
    (c - z)⁻¹ - ∑ k ∈ S, (∏ j ∈ S.erase k, (x k - x j)⁻¹ * (z - x j)) * (c - x k)⁻¹ = (∏ k ∈ S, (z - x k)) / (∏ k ∈ S, (c - x k)) / (c - z) := by
  have E (z y) : y = ∑ k ∈ S, (∏ j ∈ S.erase k, (x k - x j)⁻¹ * (z - x j)) * y := by
    simpa [Lagrange.basis, Lagrange.basisDivisor, Polynomial.eval_finset_sum, Polynomial.eval_prod, sum_mul] using congr((Polynomial.eval z $(Lagrange.sum_basis h n)) * y).symm
  rw [E z (_)⁻¹, E c (_ / _), ← sum_sub_distrib]; congr! 1 with k l
  --> k : ℕ;  l : k ∈ S
  --> ⊢ … * (c - z)⁻¹ - (∏ j ∈ S.erase k, (x k - x j)⁻¹ * (z - x j)) * (c - x k)⁻¹ = (∏ j ∈ S.erase k, (x k - x j)⁻¹ * (c - x j)) * (… / (c - z))
  have := q k l; have : ∏ j ∈ S.erase k, (c - x j) ≠ 0 := prod_ne_zero_iff.2 fun j l => q j (mem_of_mem_erase l)
  simp only [← mul_prod_erase S _ l, prod_mul_distrib]; field_simp; /-> ⊢ ((∏ x_1 ∈ S.erase k, 1 / (x k - x x_1)) * ∏ x_1 ∈ S.erase k, (z - x x_1)) * (c - x k - (c - z)) = ((∏ x_1 ∈ S.erase k, 1 / (x k - x x_1)) * ∏ x_1 ∈ S.erase k, (z - x x_1)) * (z - x k) -/ ring
theorem node_le (H : nodesOk B w) (h : k < 72) : ‖(nodeX B k : ℂ)‖ ≤ 1 - 1 / 8192 ∧ nodeX B (71 - k) = -nodeX B k := by
  have ⟨a, b, _⟩ := H.1 k h; have c := (H.1 (71 - k) (by omega)).2.1
  --> a : B.node k + B.node (71 - k) = 2 ^ 17;  b : 8 ≤ B.node k;  right✝ : 0 < w k ∧ w k < nodeW B k
  --> c : 8 ≤ B.node (71 - k)
  rify at a b c; rw [Complex.norm_real, Real.norm_eq_abs]; unfold nodeX; /-> a : ↑(B.node k) + ↑(B.node (71 - k)) = 2 ^ 17;  b : 8 ≤ ↑(B.node k);  c : 8 ≤ ↑(B.node (71 - k))  ⊢ |↑(B.node k) / 65536 - 1| ≤ 1 - 1 / 8192 ∧ ↑(B.node (71 - k)) / 65536 - 1 = -(↑(B.node k) / 65536 - 1) -/ exact ⟨by absl [], by linarith⟩
theorem interp (H : nodesOk B w) (f : ℂ → ℂ) (hM : ∀ z, ‖z‖ ≤ 1.535 → ‖f z - c‖ ≤ m) (he : ∀ k < 72, ‖f (nodeX B k)‖ ≤ e) (s : Strip z) (d : Ent f := by fun_prop) : ‖f z‖ ≤ 3.7 * e + m / 2 ^ 100 := by
  obtain ⟨r, r1, s⟩ := s
  --> r : ℝ;  r1 : |r| ≤ 1 - 6 / 2 ^ 16;  s : ‖z - ↑r‖ ≤ 1 / 2 ^ 16
  obtain ⟨g, g1, g2⟩ := @part_ex (r * 65536) 65529 ((r1 *| abp _).trans (by norm_num))
  --> g : ℕ;  g1 : g < 65529 + 1;  g2 : |r * 65536 - (2 * ↑g - ↑65529)| ≤ 1
  have z1 : ‖z‖ ≤ 1 := norm_by (s +! (Complex.norm_real r).trans_le r1)
  let x (k) : ℂ := nodeX B k
  let G (k) : ℝ := nodeGap B g k / 65536
  let L (k) := ∏ j ∈ (range 72).erase k, (x k - x j)⁻¹ * (z - x j)
  have x1 (k) (l : k ∈ range 72) : ‖x k‖ ≤ 1 := (node_le H (by rg)).1.trans (by simp)
  have G0 (k) : 0 < G k := by unfold G nodeGap; /-> ⊢ 0 < ↑(gap (B.node k) (2 * g + 7) + 2) / 65536 -/ positivity
  have hG (k) : ‖z - x k‖ ≤ G k := norm_by (s +! (Complex.norm_real _).trans_le ((g2 -| (gap_eq (B.node k) (2 * g + 7)).ge) *| abp (1 / 65536)))
    (by simp only [x, nodeX]; push_cast; ring) (by simp only [G, nodeGap]; push_cast; /-> k : ℕ  ⊢ 1 / 2 ^ 16 + (1 + ↑(gap (B.node k) (2 * g + 7))) * (1 / 65536) ≤ (↑(gap (B.node k) (2 * g + 7)) + 2) / 65536 -/ linarith)
  have W (k) (l : k ∈ range 72) : 0 < w k ∧ w k < ∏ j ∈ (range 72).erase k, ‖x k - x j‖ := by
    simpa [nodeW, prod_ite, filter_ne', x, ← Complex.ofReal_sub] using (H.1 k (by rg)).2.2
  have I : Set.InjOn x (range 72) := fun k l j n e => by
    --> he : ∀ k < 72, ‖f ↑(nodeX B k)‖ ≤ e✝;  k : ℕ;  l : k ∈ ↑(range 72);  j : ℕ;  n : j ∈ ↑(range 72)
    --> e : x k = x j  ⊢ k = j
    by_contra c; have := W k l; rw [prod_eq_zero (mem_erase.2 ⟨Ne.symm c, n⟩) (by simp [e])] at this; /-> hM : ∀ (z : ℂ), ‖z‖ ≤ 1.535 → ‖f z - c✝‖ ≤ m;  c : ¬k = j;  this : 0 < w k ∧ w k < 0  ⊢ False -/ linarith
  have P := H.2.2 g g1; have P0 := prod_pos (s := range 72) fun k _ => G0 k
  --> P : (∏ k ∈ range 72, ↑(nodeGap B g k) / 65536) * max (∑ k ∈ range 72, 65536 / (w k * ↑(nodeGap B g k))) (2.9 * 2 ^ 71) < 3.7
  --> P0 : 0 < ∏ i ∈ range 72, G i
  rw [mul_max_of_nonneg _ _ P0.le, max_lt_iff, ← lt_div_iff₀ (c := _ * _) (by positivity)] at P
  --> P : (∏ i ∈ range 72, G i) * ∑ k ∈ range 72, 65536 / (w k * ↑(nodeGap B g k)) < 3.7 ∧ ∏ i ∈ range 72, G i < 3.7 / (2.9 * 2 ^ 71)
  have m0 := (norm_nonneg _).trans (hM 0 (by norm_num)); have e0 := (norm_nonneg _).trans (he 0 (by simp))
  --> m0 : 0 ≤ m;  e0 : 0 ≤ e
  have N {u y : ℂ} (h : u ∈ Metric.sphere 0 1.535) (k : ‖y‖ ≤ 1) : 0.535 ≤ ‖u - y‖ ∧ u - y ≠ 0 := by
    rw [← norm_pos_iff]; /-> ⊢ 0.535 ≤ ‖u - y‖ ∧ 0 < ‖u - y‖ -/ constructor <;> linarith [norm_sub_norm_le u y, mem_sphere_zero_iff_norm.1 h]
  have C {y : ℂ} (k : ‖y‖ ≤ 1) (a) : CircleIntegrable (fun u => a * (u - y)⁻¹ * (f u - c)) 0 1.535 ∧ (∮ u in C(0, 1.535), a * (u - y)⁻¹ * (f u - c)) = 2 * Real.pi * Complex.I * (a * (f y - c)) := by
    refine ⟨ContinuousOn.circleIntegrable (by norm_num) (.mul (.const_mul (.inv₀ (by fun_prop) fun u h => (N h k).2) a) (d.sub_const c).continuous.continuousOn), ?_⟩
    --> ⊢ ∮ (u : ℂ) in C(0, 1.535), a * (u - y)⁻¹ * (f u - c) = 2 * ↑Real.pi * Complex.I * (a * (f y - c))
    simp only [mul_assoc a, circleIntegral.integral_const_mul]; rw [mul_left_comm]
    --> ⊢ a * ∮ (z : ℂ) in C(0, 1.535), (z - y)⁻¹ * (f z - c) = a * (2 * ↑Real.pi * Complex.I * (f y - c))
    exact congr(a * $((d.sub_const c).diffContOnCl.circleIntegral_sub_inv_smul (by simp; linarith)))
  have R := circleIntegral.norm_two_pi_i_inv_smul_integral_le_of_norm_le_const (c := 0) (R := 1.535) (C := 3.7 / (2.9 * 2 ^ 71) / 2 ^ 31 / 0.535 * m)
    (f := fun u => 1 * (u - z)⁻¹ * (f u - c) - ∑ k ∈ range 72, L k * (u - x k)⁻¹ * (f u - c)) (by norm_num) fun u h => by
    --> u : ℂ;  h : u ∈ Metric.sphere 0 1.535
    --> ⊢ ‖1 * (u - z)⁻¹ * (f u - c) - ∑ k ∈ range 72, L k * (u - x k)⁻¹ * (f u - c)‖ ≤ 3.7 / (2.9 * 2 ^ 71) / 2 ^ 31 / 0.535 * m
    have n := mem_sphere_zero_iff_norm.1 h
    --> n : ‖u‖ = 1.535
    have : 2 ^ 31 ≤ ‖∏ k ∈ range 72, (u - x k)‖ := by
      rw [prod_range_add _ 36 36, ← prod_range_reflect fun k => u - x (36 + k), ← prod_mul_distrib, norm_prod]
      --> ⊢ 2 ^ 31 ≤ ∏ b ∈ range 36, ‖(u - x b) * (u - x (36 + (36 - 1 - b)))‖
      refine (H.2.1.le.trans_eq' (by norm_num)).trans (prod_le_prod (fun k l => ?_) fun k l => ?_)
      --> k : ℕ;  l : k ∈ range 36  ⊢ 0 ≤ 1.535 ^ 2 - nodeX B k ^ 2
      · grw [← sq_abs (nodeX ..), ← Real.norm_eq_abs, ← Complex.norm_real, x1 k (by rg)]; /-> ⊢ 0 ≤ 1.535 ^ 2 - 1 ^ 2 -/ norm_num
      --> k : ℕ;  l : k ∈ range 36  ⊢ 1.535 ^ 2 - nodeX B k ^ 2 ≤ ‖(u - x k) * (u - x (36 + (36 - 1 - k)))‖
      rw [show 36 + _ = 71 - k by rg]; refine le_trans (by simp [x, n]) ((norm_sub_norm_le (u ^ 2) (x k ^ 2)).trans_eq (congrArg _ ?_))
      --> ⊢ u ^ 2 - x k ^ 2 = (u - x k) * (u - x (71 - k))
      simp [x, (@node_le _ _ k H (by rg)).2]; /-> ⊢ u ^ 2 - ↑(nodeX B k) ^ 2 = (u - ↑(nodeX B k)) * (u + ↑(nodeX B k)) -/ ring
    grw [← sum_mul, ← sub_mul, one_mul, hermite I (by simp) (N h z1).2 fun k l => (N h (x1 k l)).2, norm_mul, norm_div, norm_div, ← this, ← (N h z1).1, hM u n.le, norm_prod, ← P.2]
    --> ⊢ (∏ b ∈ range 72, ‖z - x b‖) / 2 ^ 31 / 0.535 * m ≤ (∏ i ∈ range 72, G i) / 2 ^ 31 / 0.535 * m
    gcongr; /-> b : ℕ;  a✝ : b ∈ range 72  ⊢ ‖z - x b‖ ≤ G b -/ apply hG
  --> R : ‖(2 * ↑Real.pi * Complex.I)⁻¹ • ∮ (z_1 : ℂ) in C(0, 1.535), 1 * (z_1 - z)⁻¹ * (f z_1 - c) - ∑ k ∈ range 72, L k * (z_1 - x k)⁻¹ * (f z_1 - c)‖ ≤ 1.535 * (3.7 / (2.9 * 2 ^ 71) / 2 ^ 31 / 0.535 * m)
  rw [circleIntegral.integral_sub (C z1 _).1 (.fun_sum _ fun k l => (C (x1 k l) _).1), circleIntegral.integral_fun_sum fun k l => (C (x1 k l) _).1, (C z1 _).2, sum_congr rfl fun k l => (C (x1 k l) _).2,
    ← mul_sum, ← mul_sub, smul_eq_mul, inv_mul_cancel_left₀ (by simp)] at R
  --> R : ‖1 * (f z - c) - ∑ i ∈ range 72, L i * (f (x i) - c)‖ ≤ 1.535 * (3.7 / (2.9 * 2 ^ 71) / 2 ^ 31 / 0.535 * m)
  have E : ∑ k ∈ range 72, L k = 1 := by
    simpa [Lagrange.basis, Lagrange.basisDivisor, Polynomial.eval_finset_sum, Polynomial.eval_prod] using congr(Polynomial.eval z $(Lagrange.sum_basis I (by simp)))
  have : ‖∑ k ∈ range 72, L k * f (x k)‖ ≤ 3.7 * e := by
    grw [← P.1, mul_sum, sum_mul]; refine norm_sum_le_of_le _ fun k l => ?_ *! he k (by rg)
    --> k : ℕ;  l : k ∈ range 72  ⊢ ‖L k‖ ≤ (∏ i ∈ range 72, G i) * (65536 / (w k * ↑(nodeGap B g k)))
    have ⟨p, q⟩ := W k l; have : (0 : ℝ) < nodeGap B g k := by linarith [show (0 : ℝ) < _ / _ from G0 k]
    --> p : 0 < w k;  q : w k < ∏ j ∈ (range 72).erase k, ‖x k - x j‖
    simp only [L, norm_prod, norm_mul, prod_mul_distrib, norm_inv, prod_inv_distrib]
    --> ⊢ (∏ b ∈ (range 72).erase k, ‖x k - x b‖)⁻¹ * ∏ b ∈ (range 72).erase k, ‖z - x b‖ ≤ …
    grw [← q, hG, ← mul_prod_erase _ _ l, show G k = _ / _ from rfl]; apply le_of_eq; /-> ⊢ (w k)⁻¹ * ∏ b ∈ (range 72).erase k, G b = (↑(nodeGap B g k) / 65536 * ∏ x ∈ (range 72).erase k, G x) * (65536 / (w k * ↑(nodeGap B g k))) -/ field_simp
  exact norm_by (R +! this) (by simp [mul_sub, ← sum_mul, E]) (by norm_num; /-> ⊢ 307 / 200 * (925 / 1966759906254097916422135023140864 * m) + 37 / 10 * e ≤ 37 / 10 * e + m / 1267650600228229401496703205376 -/ linarith)

def Tc (k i : ℕ) (z : ℂ) : ℂ := (Polynomial.derivative^[k] (Polynomial.Chebyshev.T ℝ i)).aeval z
def serC (k l : ℕ) (a : ℕ → ℕ → ℝ) (z : C2) := ∑ j ∈ range 33, ∑ i ∈ range 33, a i j * (Tc k i z.1 * Tc l j z.2)
def ser (k l : ℕ) (a : ℕ → ℕ → ℝ) (z : R2) := total2 a fun i j => Tk k i z.1 * Tk l j z.2
def up (z : R2) : C2 := (z.1, z.2)
@[fun_prop] theorem ent_Tc : Ent (Tc k i) := Polynomial.differentiable_aeval _
@[fun_prop] theorem ent_serC : Ent (serC k l a) := by unfold serC; /-> ⊢ Ent fun z => ∑ j ∈ range 33, ∑ i ∈ range 33, ↑(a i j) * (Tc k i z.1 * Tc l j z.2) -/ fun_prop
theorem serC_up (z) : serC k l a (up z) = ser k l a z := by
  have (k i) (x : ℝ) : Tc k i x = Tk k i x := Polynomial.aeval_algebraMap_apply_eq_algebraMap_eval x _
  simp [serC, ser, total2, up, this]
theorem dd_serC (v z) : dd v (serC k l a) z = serC (k + 1) l a z * v.1 + serC k (l + 1) a z * v.2 := by
  have E (k i z) : deriv (Tc k i) z = Tc (k + 1) i z := by unfold Tc; /-> ⊢ deriv (fun z => (Polynomial.aeval z) ((⇑Polynomial.derivative)^[k] (Polynomial.Chebyshev.T ℝ ↑i))) z = (Polynomial.aeval z) ((⇑Polynomial.derivative)^[k + 1] (Polynomial.Chebyshev.T ℝ ↑i)) -/ rw [Function.iterate_succ_apply', Polynomial.deriv_aeval]
  unfold serC; diff [dd_sum, dd_app ent_Tc, E, sum_mul, ← sum_add_distrib]; congr! 2; /-> a✝¹ : x✝¹ ∈ range 33;  a✝ : x✝ ∈ range 33  ⊢ ↑(a x✝ x✝¹) * (Tc k x✝ z.1 * (Tc (l + 1) x✝¹ z.2 * v.2) + Tc l x✝¹ z.2 * (Tc (k + 1) x✝ z.1 * v.1)) = ↑(a x✝ x✝¹) * (Tc (k + 1) x✝ z.1 * Tc l x✝¹ z.2) * v.1 + ↑(a x✝ x✝¹) * (Tc k x✝ z.1 * Tc (l + 1) x✝¹ z.2) * v.2 -/ ring
theorem total2_le (h : ∀ i j, |a i j| ≤ s i j) (k : ∀ i j, |f i j| ≤ g i j) : |total2 a f| ≤ total2 s g := ab_sum fun j _ => ab_sum fun i _ => h i j *| k i j
theorem norm_real_le (h : |x| ≤ y) : ‖(x : ℂ)‖ ≤ y := by simpa
theorem mvt1 {f : C2 → ℂ} {X x y : R2} (d : Ent f) (h : ∀ u, n1 (u - X) ≤ m → ‖dx f (up u) - c‖ ≤ e ∧ ‖dy f (up u) - z‖ ≤ e) (p : n1 (x - X) ≤ m) (q : n1 (y - X) ≤ m) :
    ‖f (up x) - f (up y) - (c * (x - y).1 + z * (x - y).2)‖ ≤ e * n1 (x - y) := by
  refine norm_of (norm_image_sub_le_of_norm_deriv_le_segment_01' (fun t _ => ((line d (up y) (up (x - y)) t).sub (hasDerivAt_mul_const (c * (x - y).1 + z * (x - y).2))).comp_ofReal.hasDerivWithinAt) fun t l => ?_) (by simp [up]; /-> ⊢ f (↑x.1, ↑x.2) - f (↑y.1, ↑y.2) - (c * (↑x.1 - ↑y.1) + z * (↑x.2 - ↑y.2)) = f (↑x.1, ↑x.2) - (c * (↑x.1 - ↑y.1) + z * (↑x.2 - ↑y.2)) - f (↑y.1, ↑y.2) -/ ring)
  --> t : ℝ;  l : t ∈ Set.Ico 0 1
  --> ⊢ ‖dd (up (x - y)) f (up y + ↑t • up (x - y)) - (c * ↑(x - y).1 + z * ↑(x - y).2)‖ ≤ e * n1 (x - y)
  have K (a b c : ℝ) : |b + t * (a - b) - c| ≤ t * |a - c| + (1 - t) * |b - c| := ab_by (abp t l.1 *| ab (a - c) +| abp (1 - t) (by linarith [l.2]) *| ab (b - c))
  have := h (y + t • (x - y)) ((add_le_add (K ..) (K ..)).trans (by simp [n1] at p q; /-> p : |x.1 - X.1| + |x.2 - X.2| ≤ m;  q : |y.1 - X.1| + |y.2 - X.2| ≤ m  ⊢ t * |x.1 - X.1| + (1 - t) * |y.1 - X.1| + (t * |x.2 - X.2| + (1 - t) * |y.2 - X.2|) ≤ m -/ nlinarith [l.1, l.2]))
  --> this : ‖dx f (up (y + t • (x - y))) - c‖ ≤ e ∧ ‖dy f (up (y + t • (x - y))) - z‖ ≤ e
  refine norm_by (this.1 *! norm_real_le (ab (x - y).1) +! this.2 *! norm_real_le (ab (x - y).2)) ?_ (by unfold n1; /-> ⊢ e * |(x - y).1| + e * |(x - y).2| ≤ e * (|(x - y).1| + |(x - y).2|) -/ linarith)
  --> ⊢ … = (dx f (up (y + t • (x - y))) - c) * ↑(x - y).1 + (dy f (up (y + t • (x - y))) - z) * ↑(x - y).2
  rw [dd_lin]; simp [up]; /-> ⊢ dx f (↑y.1 + ↑t * (↑x.1 - ↑y.1), ↑y.2 + ↑t * (↑x.2 - ↑y.2)) * (↑x.1 - ↑y.1) + dy f (↑y.1 + ↑t * (↑x.1 - ↑y.1), ↑y.2 + ↑t * (↑x.2 - ↑y.2)) * (↑x.2 - ↑y.2) - (c * (↑x.1 - ↑y.1) + z * (↑x.2 - ↑y.2)) = (dx f (↑y.1 + ↑t * (↑x.1 - ↑y.1), ↑y.2 + ↑t * (↑x.2 - ↑y.2)) - c) * (↑x.1 - ↑y.1) + (dy f (↑y.1 + ↑t * (↑x.1 - ↑y.1), ↑y.2 + ↑t * (↑x.2 - ↑y.2)) - z) * (↑x.2 - ↑y.2) -/ ring
theorem fit_near (H : nodesOk B w) (f : C2 → ℂ) (d : Ent f) (hM : ∀ z ∈ box 1.535 1.535, ‖f z - c‖ ≤ m) (he : ∀ i < 72, ∀ j < 72, ‖f (up (nodeX B i, nodeX B j)) - ser 0 0 a (nodeX B i, nodeX B j)‖ ≤ e)
    (h : ∀ i j, |a i j| ≤ s i j) (hx : 13.7 * e + 4.7 * (m + total2 s fun i j => if i + j = 0 then 0 else 3.4 ^ (i + j)) / 2 ^ 100 ≤ x)
    {X u : R2} (hX : ‖X‖ ≤ 1 - 7 / 2 ^ 16) (hu : n1 (u - X) ≤ 1 / 2 ^ 16) :
    ‖f (up u) - ser 0 0 a u‖ ≤ x ∧ ∀ y, (∀ k l, k + l = 2 → |ser k l a X| + jerk s ≤ y) → ∀ l < 2, ‖dd (co l ((1, 0), 0, 1)) f (up u) - ser (1 - l) l a X‖ ≤ 65536 * x + y * n1 (u - X) := by
  have T {z} (h : ‖z‖ ≤ 1.535) (i) : ‖Tc 0 i z‖ ≤ 3.4 ^ i := by
    induction i using Nat.twoStepInduction with
    | zero | one => simp [Tc] <;> linarith
    --> p : ‖Tc 0 i z‖ ≤ 3.4 ^ i;  q : ‖Tc 0 (i + 1) z‖ ≤ 3.4 ^ (i + 1)  ⊢ ‖Tc 0 (i + 2) z‖ ≤ 3.4 ^ (i + 2)
    | more i p q => exact norm_by ((h +! h) *! q -! p) (by simp [Tc, two_mul]) (by rw [pow_add, pow_add]; /-> ⊢ (1.535 + 1.535) * (3.4 ^ i * 3.4 ^ 1) + 3.4 ^ i ≤ 3.4 ^ i * 3.4 ^ 2 -/ linarith [(norm_nonneg _).trans p])
  have M (z) (b : z ∈ box 1.535 1.535) : ‖f z - serC 0 0 a z - (c - a 0 0)‖ ≤ m + total2 s fun i j => if i + j = 0 then 0 else 3.4 ^ (i + j) :=
    norm_of (hM z b -! norm_sum_le_of_le _ fun j _ => norm_sum_le_of_le _ fun i _ => norm_real_le (h i j) *! show ‖Tc 0 i z.1 * Tc 0 j z.2 - if i + j = 0 then 1 else 0‖ ≤ _ by
      beta_reduce; split_ifs with c; simp at c; simp [c, Tc]; rw [sub_zero, pow_add]; exact T b.1 i *! T b.2 j) (by simp [mul_sub, serC, ite_and]; /-> z : C2;  b : z ∈ box 1.535 1.535  ⊢ f z - ∑ j ∈ range 33, ∑ i ∈ range 33, ↑(a i j) * (Tc 0 i z.1 * Tc 0 j z.2) - (c - ↑(a 0 0)) = f z - c - (∑ x ∈ range 33, ∑ x_1 ∈ range 33, ↑(a x_1 x) * (Tc 0 x_1 z.1 * Tc 0 x z.2) - ↑(a 0 0)) -/ ring)
  have S {v : C2} (b : v ∈ box 1 1) (t : ℂ) (n : ‖t‖ ≤ 1 / 2 ^ 16) : ‖f (up u + t • v) - serC 0 0 a (up u + t • v)‖ ≤ x := by
    have ⟨p, q⟩ := max_le_iff.1 (show ‖u‖ ≤ 1 - 6 / 2 ^ 16 by linarith [le_n1 (u - X), norm_sub_norm_le u X])
    --> p : ‖u.1‖ ≤ 1 - 6 / 2 ^ 16;  q : ‖u.2‖ ≤ 1 - 6 / 2 ^ 16
    have N {k} (l : k < 72) : ‖(nodeX B k : ℂ)‖ ≤ 1.535 := norm_by (node_le H l).1
    refine (interp H (fun z => f (z, u.2 + t * v.2) - serC 0 0 a (z, u.2 + t * v.2)) (fun z l => M _ ⟨l, norm_by (norm_real_le q +! n *! b.2)⟩)
      (fun i l => interp (e := e) H (fun z => f (nodeX B i, z) - serC 0 0 a (nodeX B i, z)) (fun z k => M _ ⟨N l, k⟩) (fun j k => norm_of (he i l j k) (by rw [← serC_up]; rfl)) ⟨_, q, norm_by (n *! b.2)⟩)
      (z := u.1 + t * v.1) ⟨_, p, norm_by (n *! b.1)⟩).trans ?_
    --> ⊢ 3.7 * (3.7 * e + (m + total2 s fun i j => if i + j = 0 then 0 else 3.4 ^ (i + j)) / 2 ^ 100) + (m + total2 s fun i j => if i + j = 0 then 0 else 3.4 ^ (i + j)) / 2 ^ 100 ≤ x
    linarith [(norm_nonneg _).trans (he 0 (by simp) 0 (by simp))]
  refine ⟨by simpa [serC_up] using @S 0 (by simp [box]) 0 (by simp), fun y hy l n => ?_⟩
  --> y : ℝ;  hy : ∀ (k l : ℕ), k + l = 2 → |ser k l a X| + jerk s ≤ y;  l : ℕ;  n : l < 2
  have W {r e} (D : ∀ z, n1 (z - X) ≤ 1 / 2 ^ 16 → ∀ k l, k + l = r + 1 → ‖serC k l a (up z)‖ ≤ e) {u} (hu) (k l) (c : k + l = r) :=
    @mvt1 0 0 e (1 / 2 ^ 16) (serC k l a) X u X ent_serC (fun z h => by simpa [dd_serC] using And.intro (D z h (k + 1) l (by omega)) (D z h k (l + 1) (by omega))) hu (by simp [n1])
  --> W : ∀ {r : ℕ} {e : ℝ}, (∀ (z : R2), n1 (z - X) ≤ 1 / 2 ^ 16 → ∀ (k l : ℕ), k + l = r + 1 → ‖serC k l a (up z)‖ ≤ e) → ∀ {u : R2}, n1 (u - X) ≤ 1 / 2 ^ 16 → ∀ (k l : ℕ), k + l = r → ‖serC k l a (up u) - serC k l a (up X) - (0 * ↑(u - X).1 + 0 * ↑(u - X).2)‖ ≤ e * n1 (u - X)
  have D (z) (h' : n1 (z - X) ≤ 1 / 2 ^ 16) (k l) (c : k + l = 2 + 1) : ‖serC k l a (up z)‖ ≤ total2 s fun i j => ((i + j) ^ 6 : ℕ) :=
    have ⟨p, q⟩ := max_le_iff.1 (show ‖z‖ ≤ 1 by linarith [le_n1 (z - X), norm_sub_norm_le z X])
    serC_up z ▸ norm_real_le (total2_le h fun i j => (Tk_two p q (i + j)).trans (by simp [c, ← pow_mul]))
  have V := @W 1 y (fun z h k l c => norm_by (W D h k l c +! norm_real_le (ab (ser k l a X))) (by simp [serC_up]) (by
    --> hM : ∀ z ∈ box 1.535 1.535, ‖f z - c✝‖ ≤ m
    --> M : ∀ z ∈ box 1.535 1.535, ‖f z - serC 0 0 a z - (c✝ - ↑(a 0 0))‖ ≤ …;  n : l✝ < 2;  z : R2
    --> h : n1 (z - X) ≤ 1 / 2 ^ 16;  k : ℕ;  c : k + l = 1 + 1
    --> ⊢ (total2 s fun i j => ↑((i + j) ^ 6)) * n1 (z - X) + |ser k l a X| ≤ y
    have := (norm_nonneg _).trans (D z h 3 0 rfl); grw [h, ← hy k l c, jerk]; linarith)) u hu (1 - l) l (by omega)
  --> V : ‖serC (1 - l) l a (up u) - serC (1 - l) l a (up X) - (0 * ↑(u - X).1 + 0 * ↑(u - X).2)‖ ≤ y * n1 (u - X)
  refine norm_by (cauchy (f := fun z => f z - serC 0 0 a z) (by fun_prop) (by simp) (@S (co l ((1, 0), 0, 1)) (by cases l <;> simp [co, box])) +! V) ?_ (by norm_num; /-> ⊢ x / (1 / 65536) ≤ 65536 * x -/ linarith)
  --> ⊢ … = dd (co l ((1, 0), 0, 1)) (fun z => f z - serC 0 0 a z) (up u) + (serC (1 - l) l a (up u) - serC (1 - l) l a (up X) - (0 * ↑(u - X).1 + 0 * ↑(u - X).2))
  rw [dd_sub d ent_serC, dd_serC]; /-> ⊢ … = dd (co l ((1, 0), 0, 1)) f (up u) - (serC (0 + 1) 0 a (up u) * (co l ((1, 0), 0, 1)).1 + serC 0 (0 + 1) a (up u) * (co l ((1, 0), 0, 1)).2) + … -/ interval_cases l <;> simp [co, serC_up]

end M
end
end

section -- U.Dot

/-! Re-expanding a Chebyshev series on part of its interval. -/
noncomputable section
namespace M
open Finset
set_option maxHeartbeats 300000
variable {B : Rows} {a b : ℕ → ℕ → ℕ} {t u : ℕ → ℕ} {i g n N k l v w al : ℕ} {y : ℕ → ℝ} {x be : ℝ} {P S c s : ℕ → ℕ → ℝ} {z : R2}
theorem wf_stored : Wf (gradeF g) (stored t) := wf_of fun p => by
  --> ⊢ stored t p < 2 ^ 29
  simp only [stored, sif_eq]; split_ifs; omega; /-> h✝ : ¬p = 5  ⊢ half (t (p / 3)) p < 2 ^ 29 -/ apply half_lt
theorem grade_mem (i) : 1 ≤ grade i ∧ grade i ≤ 4 := by unfold grade; /-> ⊢ 1 ≤ 1 + min (i / 7) 1 + min (i / 16) 1 + min (i / 25) 1 ∧ 1 + min (i / 7) 1 + min (i / 16) 1 + min (i / 25) 1 ≤ 4 -/ omega
theorem by_grade (f : ℕ → ℝ) : M.fold 4 (fun g x => if grade i = g + 1 then f (g + 1) else x) 0 = f (grade i) := by
  have ⟨a, b⟩ := grade_mem i; /-> a : 1 ≤ grade i;  b : grade i ≤ 4 -/ interval_cases grade i <;> rfl
theorem coefOf_eq (h : ∀ w < 2, t w = u w) : coefOf t i = worth (gradeF (grade i)) (stored u) := by
  rw [coefOf, by_grade fun g => worthOf (gradeF g) _, worthOf_eq]
  --> ⊢ worth (gradeF (grade i)) (stored t) = worth (gradeF (grade i)) (stored u)
  exact (worth_congr fun p l => by simp [stored, h 1, h (p / 3) (by unfold gradeF at l; rg)]).1
def Wide (b : ℕ → ℕ → ℕ) (y : ℕ → ℝ) := ∀ i < 33, Ap (basisF (grade i)) (wideStored (b i)) (y i) 2.001 (1 / 2 ^ (144 - 22 * grade i))
theorem dot_near (H : Wide b y) (h : 0 < dotWord a b g w) (l : 1 ≤ g ∧ g ≤ 4) : |worth (gradeF g) (stored (dotWord a b g)) - ∑ i ∈ range 33, coefOf (a i) i * y i| ≤ 5 / 2 ^ 122 := by
  let I (g u) := Ap (partF g) u (∑ i ∈ Ico (gradeAt (g + 1)) 33, coefOf (a i) i * y i) (10 / (2 ^ 29) ^ g) ((if g = 0 then 40 else 4 - g) / 10 / 2 ^ 122)
  have C (g) (l : g < 4) {u} (h : I (g + 1) u) (o : g = 0 → chunk a b (g + 1) u 1 ≤ 2 ^ 29) : I g (chunk a b (g + 1) u) := by
    have G (i) (c : i < gradeAt (g + 1 + 1) - gradeAt (g + 1)) : gradeAt (g + 1) + i < 33 ∧ grade (gradeAt (g + 1) + i) = g + 1 := by clear * - c l; revert i; /-> ⊢ ∀ i < gradeAt (g + 1 + 1) - gradeAt (g + 1), gradeAt (g + 1) + i < 33 ∧ grade (gradeAt (g + 1) + i) = g + 1 -/ dkall l g
    refine ap_mac _ _ (h.cons fun i _ => (@wf_stored (a (gradeAt (g + 1) + i)) (g + 1)).ap) (ap_one.cons (b := fun i => wideStored (b (gradeAt (g + 1) + i))) (y := fun i => y (gradeAt (g + 1) + i))
      (m' := 2.001) (e' := 1 / 2 ^ (144 - 22 * (g + 1))) fun i c => by simpa only [G i c] using H _ (G i c).1) ?_ (.inr (by dkall l g)) ((em (g = 0)).imp (by rintro rfl; exact o rfl) (by dkall l g)) (by dkall l g)
    --> ⊢ (∑ i ∈ range (gradeAt (g + 1 + 1) - gradeAt (g + 1) + 1), (if i = 0 then ∑ i ∈ Ico (gradeAt (g + 1 + 1)) 33, coefOf (a i) i * y i else worth (gradeF (g + 1)) (stored (a (gradeAt (g + 1) + (i - 1))))) * if i = 0 then 1 else y (gradeAt (g + 1) + (i - 1))) = ∑ i ∈ Ico (gradeAt (g + 1)) 33, coefOf (a i) i * y i
    rw [← sum_Ico_consecutive _ (m := gradeAt (g + 1)) (n := gradeAt (g + 1 + 1)) (by dkall l g) (by dkall l g), sum_Ico_eq_sum_range _ (gradeAt (g + 1)), sum_range_succ']
    simp only [Nat.add_one_ne_zero, if_true, if_false, mul_one, Nat.add_sub_cancel]; congr! 3 with i c
    --> i : ℕ;  c : i ∈ range (gradeAt (g + 1 + 1) - gradeAt (g + 1))
    --> ⊢ worth (gradeF (g + 1)) (stored (a (gradeAt (g + 1) + i))) = coefOf (a (gradeAt (g + 1) + i)) (gradeAt (g + 1) + i)
    rw [coefOf_eq fun _ _ => rfl, (G i (mem_range.1 c)).2]
  have D := C 0 (by simp) (C 1 (by simp) (C 2 (by simp) (C 3 (by simp) (u := fun p => bias (partF 4) p) ⟨by decide, by simp [worth, sd, gradeAt], by simp [gradeAt]; positivity⟩ nofun) nofun) nofun)
  --> D : (0 = 0 → chunk a b (0 + 1) (chunk a b (1 + 1) (chunk a b (2 + 1) (chunk a b (3 + 1) fun p => bias (partF 4) p))) 1 ≤ 2 ^ 29) → I 0 (chunk a b (0 + 1) (chunk a b (1 + 1) (chunk a b (2 + 1) (chunk a b (3 + 1) fun p => bias (partF 4) p))))
  unfold dotWord at h ⊢; simp only [Nat.reduceAdd] at D h ⊢
  --> D : (True → chunk a b 1 (chunk a b 2 (chunk a b 3 (chunk a b 4 fun p => bias (partF 4) p))) 1 ≤ 2 ^ 29) → I 0 (chunk a b 1 (chunk a b 2 (chunk a b 3 (chunk a b 4 fun p => bias (partF 4) p))))
  --> ⊢ (long)
  generalize e : chunk a b 1 _ = d at *
  --> d : ℕ → ℕ;  e : chunk a b 1 (chunk a b 2 (chunk a b 3 (chunk a b 4 fun p => bias (partF 4) p))) = d
  --> h : 0 < if (d 1 < 2 ^ 29 ∧ (g < 2 ∨ d 1 = 2 ^ 28)) ∧ (g < 3 ∨ d 2 = 2 ^ 28) ∧ (g < 4 ∨ d 3 = 2 ^ 28) then store d w else 0
  --> D : (True → d 1 ≤ 2 ^ 29) → I 0 d
  --> ⊢ |worth (gradeF g) (stored fun w => if (d 1 < 2 ^ 29 ∧ (g < 2 ∨ d 1 = 2 ^ 28)) ∧ (g < 3 ∨ d 2 = 2 ^ 28) ∧ (g < 4 ∨ d 3 = 2 ^ 28) then store d w else 0) - …| ≤ 5 / 2 ^ 122
  have L (p) (c : p ≠ 1) : d p < 2 ^ 29 := e ▸ mac_lt c
  split_ifs at h ⊢ with c; swap; /-> c : ¬((d 1 < 2 ^ 29 ∧ (g < 2 ∨ d 1 = 2 ^ 28)) ∧ (g < 3 ∨ d 2 = 2 ^ 28) ∧ (g < 4 ∨ d 3 = 2 ^ 28));  h : 0 < 0  ⊢ |worth (gradeF g) (stored fun w => 0) - ∑ i ∈ range 33, coefOf (a i) i * y i| ≤ 5 / 2 ^ 122 -/ omega
  --> c : (d 1 < 2 ^ 29 ∧ (g < 2 ∨ d 1 = 2 ^ 28)) ∧ (g < 3 ∨ d 2 = 2 ^ 28) ∧ (g < 4 ∨ d 3 = 2 ^ 28)
  --> h : 0 < store d w
  --> ⊢ |worth (gradeF g) (stored fun w => store d w) - ∑ i ∈ range 33, coefOf (a i) i * y i| ≤ 5 / 2 ^ 122
  have E (p) (a : 1 ≤ p) (b : p < 6) : stored (fun w => store d w) p = if p = 5 then d 5 - d 5 % 2 ^ 23 else d p := by
    have := And.intro (L 2) (L 3); have := And.intro (L 4) (L 5); have := c.1.1; clear c h
    --> this✝¹ : (2 ≠ 1 → d 2 < 2 ^ 29) ∧ (3 ≠ 1 → d 3 < 2 ^ 29)
    --> this✝ : (4 ≠ 1 → d 4 < 2 ^ 29) ∧ (5 ≠ 1 → d 5 < 2 ^ 29);  this : d 1 < 2 ^ 29
    interval_cases p <;> simp only [stored, store, join, half, sif_eq, Nat.reduceEqDiff, Nat.reduceDiv, reduceIte, Nat.reduceMod, Nat.reduceMul, Nat.reduceAdd] <;> omega
  refine ab_by ((D fun _ => c.1.1.le).err -| (show |((d 5 % 2 ^ 23 : ℕ) : ℝ)| ≤ 2 ^ 23 by norm_cast; omega) *| abp (1 / 2 ^ 145)) ?_ (by norm_num)
  --> ⊢ … = worth (partF 0) d - ∑ i ∈ Ico (gradeAt (0 + 1)) 33, coefOf (a i) i * y i - ↑(d 5 % 2 ^ 23) * (1 / 2 ^ 145)
  generalize stored _ = u at E
  --> u : ℕ → ℕ;  E : ∀ (p : ℕ), 1 ≤ p → p < 6 → u p = if p = 5 then d 5 - d 5 % 2 ^ 23 else d p
  --> ⊢ worth (gradeF g) u - … = …
  have a : worth (gradeF g) u = ∑ p ∈ Ico 1 6, (u p - 2 ^ 28 : ℝ) / (2 ^ 29) ^ p := sum_subset_zero_on_sdiff (Ico_subset_Ico_left l.1) (fun p n => by
    --> p : ℕ;  n : p ∈ Ico 1 6 \ Ico (gradeF g).lo (gradeF g).hi  ⊢ (↑(u p) - 2 ^ 28) / (2 ^ 29) ^ p = 0
    simp only [mem_sdiff, mem_Ico, gradeF] at n
    --> n : (1 ≤ p ∧ p < 6) ∧ ¬(g ≤ p ∧ p < 6)
    rw [E p n.1.1 n.1.2, if_neg (by omega), show d p = 2 ^ 28 by obtain ⟨⟨_, _⟩, _⟩ := n; interval_cases p <;> omega]; norm_num) fun p _ => by norm_num [sd, bias, gradeF]
  --> ⊢ worth (gradeF g) u - ∑ i ∈ range 33, coefOf (a✝ i) i * y i = worth (partF 0) d - ∑ i ∈ Ico (gradeAt (0 + 1)) 33, coefOf (a✝ i) i * y i - ↑(d 5 % 2 ^ 23) * (1 / 2 ^ 145)
  rw [a, sum_congr rfl fun p n => by rw [E p (by rg) (by rg)], show Ico (gradeAt 1) 33 = range 33 by decide, show partF 0 = FS from rfl]
  --> ⊢ ∑ p ∈ Ico 1 6, (↑(if p = 5 then d 5 - d 5 % 2 ^ 23 else d p) - 2 ^ 28) / (2 ^ 29) ^ p - … = worth FS d - ∑ i ∈ range 33, coefOf (a✝ i) i * y i - ↑(d 5 % 2 ^ 23) * (1 / 2 ^ 145)
  have := Nat.mod_le (d 5) (2 ^ 23); clear * - this; generalize d 5 % _ = x at *; generalize ∑ i ∈ range 33, (_ : ℝ) = y
  --> a : ℕ → ℕ → ℕ;  x : ℕ;  this : x ≤ d 5;  y : ℝ
  --> ⊢ ∑ p ∈ Ico 1 6, (↑(if p = 5 then d 5 - x else d p) - 2 ^ 28) / (2 ^ 29) ^ p - y = worth FS d - y - ↑x * (1 / 2 ^ 145)
  digits [this]; ring
set_option allowUnsafeReducibility true
attribute [irreducible] Tk
def Row1 (B : Rows) (v n N : ℕ) (al be : ℝ) (S : ℕ → ℕ → ℝ) := (∀ i < 33, ∀ k t, ∑ a ∈ range 33, S i a * Tk k a t = (al / N) ^ k * Tk k i ((al * t + be) / N)) ∧
  (∀ a < n, Wide (B.S (v + a)) (S · a)) ∧ (n = 1 ∨ ∀ i < 33, ∀ a < 13, ∑ k ∈ Ico a 33, |S i k| ≤ B.sig N i a) ∧ (al = 0 → ∀ i a, S i (a + 1) = 0)
theorem row_sound (E : ∀ i a, P i a = expansion P al be N i a) (h : rowOk B P v n N) (p : 0 < N) : ∃ S, Row1 B v n N al be S := by
  have Z {i a} (l : i < a) : P i a = 0 := by rw [E, expansion, if_pos l]
  have R (i a) : P (i + 1) a = (2 * be * P i a + al * (P i (a + 1) + (if a = 0 then a else if a = 1 then 2 else 1 : ℕ) * P i (a - 1))) / (if i = 0 then 2 else 1) - if i = 0 then 0 else N * N * P (i - 1) a := by
    by_cases l : i + 1 < a; simp (disch := omega) [Z]; rw [E]; /-> l : ¬i + 1 < a  ⊢ expansion P al be N (i + 1) a = … -/ simp [expansion, l]
  have K (p : ℕ → ℝ) (t n) : ∑ a ∈ range (n + 2), (p (a + 1) + (if a = 0 then a else if a = 1 then 2 else 1 : ℕ) * p (a - 1)) * Tk 0 a t
      = 2 * t * ∑ a ∈ range (n + 2), p a * Tk 0 a t + p (n + 2) * Tk 0 (n + 1) t - p (n + 1) * Tk 0 (n + 2) t := by
    induction n with
    --> h : rowOk B P v n N
    --> ⊢ ∑ a ∈ range (0 + 2), … = 2 * t * ∑ a ∈ range (0 + 2), p a * Tk 0 a t + p (0 + 2) * Tk 0 (0 + 1) t - p (0 + 1) * Tk 0 (0 + 2) t
    | zero => simp [sum2, @Tk_rec t 0]; /-> ⊢ p 1 + (p 2 + 2 * p 0) * t = 2 * t * (p 0 + p 1 * t) + p 2 * t - p 1 * (2 * t * t - 1) -/ ring
    --> h : ∑ a ∈ range (n + 2), (p (a + 1) + ↑(if a = 0 then a else if a = 1 then 2 else 1) * p (a - 1)) * Tk 0 a t = 2 * t * ∑ a ∈ range (n + 2), p a * Tk 0 a t + p (n + 2) * Tk 0 (n + 1) t - p (n + 1) * Tk 0 (n + 2) t
    --> ⊢ ∑ a ∈ range (n + 1 + 2), … = 2 * t * ∑ a ∈ range (n + 1 + 2), p a * Tk 0 a t + p (n + 1 + 2) * Tk 0 (n + 1 + 1) t - p (n + 1 + 1) * Tk 0 (n + 1 + 2) t
    | succ n h => rw [sum_range_succ, h, sum_range_succ _ (n + 2), @Tk_rec t (n + 1)]; simp; /-> ⊢ 2 * t * ∑ a ∈ range (n + 2), p a * Tk 0 a t + p (n + 2) * Tk 0 (n + 1) t - p (n + 1) * Tk 0 (n + 2) t + (p (n + 2 + 1) + p (n + 1)) * Tk 0 (n + 2) t = 2 * t * (∑ a ∈ range (n + 2), p a * Tk 0 a t + p (n + 2) * Tk 0 (n + 2) t) + p (n + 1 + 2) * Tk 0 (n + 1 + 1) t - p (n + 1 + 1) * (2 * t * Tk 0 (n + 1 + 1) t - Tk 0 (n + 1) t) -/ ring
  refine ⟨fun i a => P i a / N ^ i, fun i l k => ?_, fun a c i l => ?_, h.2.imp_right fun h i l a c => ?_, fun e i => ?_⟩
  --> i : ℕ;  l : i < 33;  k : ℕ
  --> ⊢ ∀ (t : ℝ), ∑ a ∈ range 33, (fun i a => P i a / ↑N ^ i) i a * Tk k a t = (↑al / ↑N) ^ k * Tk k i ((↑al * t + be) / ↑N)
  · induction k with intro t
    | zero =>
      --> t : ℝ
      --> ⊢ ∑ a ∈ range 33, (fun i a => P i a / ↑N ^ i) i a * Tk 0 a t = (↑al / ↑N) ^ 0 * Tk 0 i ((↑al * t + be) / ↑N)
      simp only [div_mul_eq_mul_div, ← sum_div]; rw [div_eq_iff (by positivity), pow_zero, one_mul]
      --> ⊢ ∑ i_1 ∈ range 33, P i i_1 * Tk 0 i_1 t = Tk 0 i ((↑al * t + be) / ↑N) * ↑N ^ i
      have z : ∑ a ∈ range 33, P 0 a * Tk 0 a t = 1 := by rw [sum_range_succ', E 0 0]; /-> ⊢ ∑ k ∈ range 32, P 0 (k + 1) * Tk 0 (k + 1) t + expansion P al be N 0 0 * Tk 0 0 t = 1 -/ simp [Z, expansion]
      have S (i) (l : i < 32) : ∑ a ∈ range 33, P (i + 1) a * Tk 0 a t = 2 * (al * t + be) * (∑ a ∈ range 33, P i a * Tk 0 a t) / (if i = 0 then 2 else 1) - if i = 0 then 0 else N * N * ∑ a ∈ range 33, P (i - 1) a * Tk 0 a t := by
        simp only [R, sub_mul, sum_sub_distrib, div_mul_eq_mul_div, ← sum_div, add_mul (_ * _), sum_add_distrib, mul_assoc, ← mul_sum, K _ t 31]
        simp [mul_assoc, ← mul_sum, Z l, Z (Nat.lt_succ_of_lt l), mul_add]; /-> ⊢ ((2 * (be * ∑ i_1 ∈ range 33, P i i_1 * Tk 0 i_1 t) + ↑al * (2 * (t * ∑ a ∈ range 33, P i a * Tk 0 a t))) / if i = 0 then 2 else 1) = (2 * (↑al * (t * ∑ a ∈ range 33, P i a * Tk 0 a t)) + 2 * (be * ∑ a ∈ range 33, P i a * Tk 0 a t)) / if i = 0 then 2 else 1 -/ ring
      induction i using Nat.twoStepInduction with
      --> l : 0 < 33  ⊢ ∑ i ∈ range 33, P 0 i * Tk 0 i t = Tk 0 0 ((↑al * t + be) / ↑N) * ↑N ^ 0
      | zero => simpa
      --> l : 1 < 33  ⊢ ∑ i ∈ range 33, P 1 i * Tk 0 i t = Tk 0 1 ((↑al * t + be) / ↑N) * ↑N ^ 1
      | one => simp [S 0, z]; /-> ⊢ ↑al * t + be = (↑al * t + be) / ↑N * ↑N -/ field_simp
      --> a : i < 33 → ∑ i_1 ∈ range 33, P i i_1 * Tk 0 i_1 t = Tk 0 i ((↑al * t + be) / ↑N) * ↑N ^ i
      --> b : i + 1 < 33 → ∑ i_1 ∈ range 33, P (i + 1) i_1 * Tk 0 i_1 t = Tk 0 (i + 1) ((↑al * t + be) / ↑N) * ↑N ^ (i + 1)
      --> l : i + 2 < 33
      --> ⊢ ∑ i_1 ∈ range 33, P (i + 2) i_1 * Tk 0 i_1 t = Tk 0 (i + 2) ((↑al * t + be) / ↑N) * ↑N ^ (i + 2)
      | more i a b => rw [S _ (by omega)]; simp [a (by omega), b (by omega), @Tk_rec _ i]; field_simp; /-> ⊢ ↑N * (2 * (↑al * t + be) * Tk 0 (i + 1) ((↑al * t + be) / ↑N) * ↑N ^ (i + 1) - ↑N ^ 2 * Tk 0 i ((↑al * t + be) / ↑N) * ↑N ^ i) = (2 * (↑al * t + be) * Tk 0 (i + 1) ((↑al * t + be) / ↑N) - ↑N * Tk 0 i ((↑al * t + be) / ↑N)) * ↑N ^ (i + 2) -/ ring
    | succ k h =>
      --> h : ∀ (t : ℝ), ∑ a ∈ range 33, (fun i a => P i a / ↑N ^ i) i a * Tk k a t = (↑al / ↑N) ^ k * Tk k i ((↑al * t + be) / ↑N)
      --> t : ℝ
      --> ⊢ ∑ a ∈ range 33, (fun i a => P i a / ↑N ^ i) i a * Tk (k + 1) a t = (↑al / ↑N) ^ (k + 1) * Tk (k + 1) i ((↑al * t + be) / ↑N)
      have D (i t) : HasDerivAt (Tk k i) (Tk (k + 1) i t) t := by unfold Tk; rw [Function.iterate_succ_apply']; /-> ⊢ HasDerivAt (fun x => Polynomial.eval x ((⇑Polynomial.derivative)^[k] (Polynomial.Chebyshev.T ℝ ↑i))) (Polynomial.eval t (Polynomial.derivative ((⇑Polynomial.derivative)^[k] (Polynomial.Chebyshev.T ℝ ↑i)))) t -/ apply Polynomial.hasDerivAt
      refine ((HasDerivAt.fun_sum fun a _ => (D a t).const_mul _).unique (by rw [funext h]; exact ((D i _).comp t (((hasDerivAt_const_mul _).add_const be).div_const _)).const_mul _)).trans (by ring)
  --> a : ℕ;  c : a < n;  i : ℕ;  l : i < 33
  --> ⊢ Ap (basisF (grade i)) (wideStored (B.S (v + a) i)) ((fun x => (fun i a => P i a / ↑N ^ i) x a) i) 2.001 (1 / 2 ^ (144 - 22 * grade i))
  · have e := ((lt_div_iff₀ (by simp)).2 (h.1 i l a c)).le
    --> e : |P i a / ↑N ^ i - fold 4 (fun g x => if grade i = g + 1 then worthOf (basisF (g + 1)) (wideStored fun w => B.S (v + a) i w) else x) 0| ≤ 1 / 2 ^ (144 - 22 * grade i)
    rw [by_grade fun g => worthOf (basisF g) _, worthOf_eq, abs_sub_comm] at e
    --> e : |worth (basisF (grade i)) … - P i a / ↑N ^ i| ≤ 1 / 2 ^ (144 - 22 * grade i)
    have w : Wf (basisF (grade i)) (wideStored (B.S (v + a) i)) := fun p _ => by
      --> p : ℕ;  x✝ : p ∈ Ico (basisF (grade i)).lo (basisF (grade i)).hi
      --> ⊢ wideStored (B.S (v + a) i) p ≤ 2 * bias (basisF (grade i)) p
      have := half_lt (B.S (v + a) i (p / 3)) p; rw [show bias (basisF _) p = if p = 1 then 2 ^ 30 else 2 ^ 28 from sif_eq ..]; simp only [wideStored, stored, sif_eq]; /-> this : half (B.S (v + a) i (p / 3)) p < 2 ^ 29  ⊢ (if p = 1 then B.S (v + a) i 0 / 2 ^ 33 % 2 ^ 31 else if p = 2 then B.S (v + a) i 0 % 2 ^ 29 else if p = 5 then B.S (v + a) i 1 / 2 ^ 29 % 64 * 2 ^ 23 else half (B.S (v + a) i (p / 3)) p) ≤ 2 * if p = 1 then 2 ^ 30 else 2 ^ 28 -/ split_ifs <;> omega
    replace e := e.trans_eq (show _ = ((1 / 2 ^ (144 - 22 * grade i) : ℚ) : ℝ) by simp)
    --> e : … ≤ ↑(1 / 2 ^ (144 - 22 * grade i))
    exact ⟨w, e, ab_by (w.ap.le -| e) (l := by rw [← Rat.cast_add, Rat.cast_le]; /-> ⊢ (basisF (grade i)).size + 1 / 2 ^ (144 - 22 * grade i) ≤ 2.001 -/ dkall l i)⟩
  --> h : ∀ i < 33, ∀ a < 12 + 1, ∑ k ∈ range (33 - a), |P i (a + k)| < B.sig N i a * ↑N ^ i;  i : ℕ
  --> l : i < 33;  a : ℕ;  c : a < 13  ⊢ ∑ k ∈ Ico a 33, |(fun i a => P i a / ↑N ^ i) i k| ≤ B.sig N i a
  · simpa [abs_div, ← sum_div, sum_Ico_eq_sum_range, div_le_iff₀, p] using (h i l a c).le
  --> e : ↑al = 0;  i : ℕ  ⊢ ∀ (a : ℕ), (fun i a => P i a / ↑N ^ i) i (a + 1) = 0
  · suffices ∀ a, P i (a + 1) = 0 by simp [this]
    induction i using Nat.twoStepInduction with intro a
    --> a : ℕ  ⊢ P 0 (a + 1) = 0
    | zero => simp [Z]
    --> a : ℕ  ⊢ P 1 (a + 1) = 0
    | one => simp [R, e, Z]
    --> c : ∀ (a : ℕ), P i (a + 1) = 0;  b : ∀ (a : ℕ), P (i + 1) (a + 1) = 0;  a : ℕ
    --> ⊢ P (i + 2) (a + 1) = 0
    | more i c b => rw [R]; /-> ⊢ (((2 * be * P (i + 1) (a + 1) + ↑al * (P (i + 1) (a + 1 + 1) + ↑(if a + 1 = 0 then a + 1 else if a + 1 = 1 then 2 else 1) * P (i + 1) (a + 1 - 1))) / if i + 1 = 0 then 2 else 1) - if i + 1 = 0 then 0 else ↑N * ↑N * P (i + 1 - 1) (a + 1)) = 0 -/ simp [c, b, e]
theorem total2_swap {S T : Finset ℕ} {f g : ℕ → ℕ → ℝ} : ∑ b ∈ T, ∑ a ∈ S, total2 c (fun i j => f i a * g j b) = total2 c fun i j => (∑ a ∈ S, f i a) * ∑ b ∈ T, g j b := by
  simp only [total2, sum_mul, mul_sum, sum_comm (s := S), sum_comm (s := T) (t := range 33)]
theorem tail_sum {R : Root} (h : ∀ i j, |c i j| ≤ s i j) (p : ∀ i < 33, ∀ a < 13, ∑ k ∈ Ico a 33, |P i k| ≤ B.sig (R.N 0) i a) (q : ∀ i < 33, ∀ a < 13, ∑ k ∈ Ico a 33, |S i k| ≤ B.sig (Root.N R 1) i a) (d) (l : d < 13) :
    ∑ b ∈ range 33, ∑ a ∈ range 33, (if d ≤ a + b then |total2 c fun i j => P i a * S j b| else 0) ≤ tailOf B R s d := by
  have T (a b) := total2_le h fun i j => ab (P i a) *| ab (S j b)
  --> T : ∀ (a b : ℕ), |total2 c fun i j => P i a * S j b| ≤ total2 s fun i j => |P i a| * |S j b|
  have s0 (i j) := (abs_nonneg _).trans (h i j)
  --> s0 : ∀ (i j : ℕ), 0 ≤ s i j
  trans ∑ b ∈ range 33, ∑ a ∈ range 33, ∑ k ∈ range (d + 1), total2 s fun i j => (if k ≤ a then |P i a| else 0) * if d - k ≤ b then |S j b| else 0
  --> ⊢ … ≤ ∑ b ∈ range 33, ∑ a ∈ range 33, ∑ k ∈ range (d + 1), total2 s fun i j => (if k ≤ a then |P i a| else 0) * if d - k ≤ b then |S j b| else 0
  · gcongr with b _ a
    --> b : ℕ;  a✝¹ : b ∈ range 33;  a : ℕ;  a✝ : a ∈ range 33
    --> ⊢ (if d ≤ a + b then |total2 c fun i j => P i a * S j b| else 0) ≤ …
    refine le_trans ?_ (single_le_sum (a := min a d) (fun k _ => sum_nonneg fun j _ => sum_nonneg fun i _ => by have := s0 i j; positivity) (by rg))
    --> ⊢ … ≤ ∑ i ∈ range 33, ∑ i_1 ∈ range 33, s i_1 i * (fun i j => (if min a d ≤ a then |P i a| else 0) * if d - min a d ≤ b then |S j b| else 0) i_1 i
    simp only [min_le_left, show d - min a d ≤ b ↔ d ≤ a + b by omega]; split_ifs; apply T; /-> h✝ : ¬d ≤ a + b  ⊢ 0 ≤ ∑ x ∈ range 33, ∑ x_1 ∈ range 33, s x_1 x * (|P x_1 a| * 0) -/ simp [total2]
  --> ⊢ (∑ b ∈ range 33, ∑ a ∈ range 33, ∑ k ∈ range (d + 1), total2 s fun i j => (if k ≤ a then |P i a| else 0) * if d - k ≤ b then |S j b| else 0) ≤ tailOf B R s d
  simp only [sum_comm (t := range (d + 1)), total2_swap, ← sum_filter, show ∀ k, {a ∈ range 33 | k ≤ a} = Ico k 33 by grind]
  --> ⊢ (∑ x ∈ range (d + 1), total2 s fun i j => (∑ x ∈ Ico x 33, |P i x|) * ∑ x ∈ Ico (d - x) 33, |S j x|) ≤ tailOf B R s d
  simp only [tailOf, total2, sum_comm (s := range (d + 1)), ← mul_sum]
  --> ⊢ ∑ x ∈ range 33, ∑ x_1 ∈ range 33, s x_1 x * ∑ i ∈ range (d + 1), (∑ x ∈ Ico i 33, |P x_1 x|) * ∑ x_2 ∈ Ico (d - i) 33, |S x x_2| ≤ ∑ x ∈ range 33, ∑ x_1 ∈ range 33, s x_1 x * if 0 < s x_1 x then ∑ k ∈ range (d + 1), B.sig (R.N 0) x_1 k * B.sig (R.N 1) x (d - k) else 0
  gcongr 2 with j _ i
  --> j : ℕ;  a✝¹ : j ∈ range 33;  i : ℕ;  a✝ : i ∈ range 33
  --> ⊢ s i j * ∑ i_1 ∈ range (d + 1), (∑ x ∈ Ico i_1 33, |P i x|) * ∑ x ∈ Ico (d - i_1) 33, |S j x| ≤ s i j * if 0 < s i j then ∑ k ∈ range (d + 1), B.sig (R.N 0) i k * B.sig (R.N 1) j (d - k) else 0
  rcases (s0 i j).eq_or_lt with e | e; /-> e : 0 = s i j -/ simp [← e]
  --> e : 0 < s i j
  rw [if_pos e]; gcongr 2 with k; /-> k : ℕ;  a✝ : k ∈ range (d + 1)  ⊢ (∑ x ∈ Ico k 33, |P i x|) * ∑ x ∈ Ico (d - k) 33, |S j x| ≤ B.sig (R.N 0) i k * B.sig (R.N 1) j (d - k) -/ exact mul_le_mul_of_nonneg (p i (by rg) k (by rg)) (q j (by rg) _ (by omega)) (by positivity) ((q j (by rg) _ (by omega)).trans' (by positivity))
def lsq (n : ℕ) (f : ℕ → ℕ → ℝ) := ∑ j ∈ range n, ∑ i ∈ range (n - j), f i j
theorem trunc_le (p : |z.1| ≤ 1) (q : |z.2| ≤ 1) (h : ∀ i j, i + j < 12 → |s i j - c i j| ≤ 6 / 2 ^ 116) {T : ℕ → ℝ} (t : ∀ d < 13, ∑ j ∈ range 33, ∑ i ∈ range 33, (if d ≤ i + j then |c i j| else 0) ≤ T d)
    (k l) (n : k + l < 3) : |ser k l c z - (if k + l < 2 then 1 else 0) * lser k l s z.1 z.2| ≤ lsq (13 - 4 * (k + l)) (fun i j => if i + j < 16 - 8 * (k + l) then 0 else |s i j| * (Mk k i * Mk l j)) +
      121 ^ (k + l) * (6 / 2 ^ 116) * (78 : ℕ) + (if k + l = 0 then 0 else 121 ^ (k + l)) * T (min (13 - 4 * (k + l)) 12) + 1024 ^ (k + l) * T 12 := by
  have F (n m) (f : ℕ → ℝ) (l : n ≤ 33) : ∑ i ∈ range (n - m), f i = ∑ i ∈ range 33, (if i < n - m then 1 else 0) * f i := by simp [← sum_filter]; congr; /-> ⊢ range (n - m) = {a ∈ range 33 | a < n - m} -/ grind
  grw [← t _ (by omega), ← t 12 (by simp), show 78 = ∑ j ∈ range 33, ∑ i ∈ range 33, if i + j < 12 then 1 else 0 by dk]
  --> ⊢ … ≤ (… + 121 ^ (k + l) * (6 / 2 ^ 116) * ↑(∑ j ∈ range 33, ∑ i ∈ range 33, if i + j < 12 then 1 else 0) + … * ∑ j ∈ range 33, ∑ i ∈ range 33, if min (13 - 4 * (k + l)) 12 ≤ i + j then |c i j| else 0) + 1024 ^ (k + l) * ∑ j ∈ range 33, ∑ i ∈ range 33, if 12 ≤ i + j then |c i j| else 0
  simp only [lser, lsq, Nat.sub_sub, F, Nat.reduceLeDiff, ser, total2, Nat.cast_sum, mul_sum, sum_mul, ← sum_add_distrib, ← sum_sub_distrib]
  refine ab_sum fun j b => ab_sum fun i a => ?_
  --> j : ℕ;  b : j ∈ range 33;  i : ℕ;  a : i ∈ range 33
  --> ⊢ |c i j * (Tk k i z.1 * Tk l j z.2) - (if k + l < 2 then 1 else 0) * ((if j < 12 - 4 * (k + l) then 1 else 0) * ((if i < 12 - (4 * k + j) then 1 else 0) * (s i j * Tk k i z.1) * Tk l j z.2))| ≤ ((if j < 13 - 4 * (k + l) then 1 else 0) * ((if i < 13 - (4 * (k + l) + j) then 1 else 0) * …) + 121 ^ (k + l) * (6 / 2 ^ 116) * ↑(if i + j < 12 then 1 else 0) + … * …) + 1024 ^ (k + l) * if 12 ≤ i + j then |c i j| else 0
  have := abs_nonneg (c i j); have : 0 ≤ |s i j| * (Mk k i * Mk l j) := by positivity
  by_cases d : i + j < 12; swap
  --> d : ¬i + j < 12
  refine ab_by (ab (c i j) *| @Tk_two _ _ i k j l p q 32 (by rg)) (by simp [show ¬i < 12 - (4 * k + j) by omega]) ?_; swap
  --> d : i + j < 12
  have m := @Tk_two _ _ i k j l p q 11 (by omega)
  --> m : |Tk k i z.1 * Tk l j z.2| ≤ (↑11 ^ 2) ^ (k + l)
  by_cases e : k + l < 2 ∧ j < 12 - 4 * (k + l) ∧ i < 12 - (4 * k + j)
  --> e : k + l < 2 ∧ j < 12 - 4 * (k + l) ∧ i < 12 - (4 * k + j)
  refine ab_by ((abp 0 -| h i j d) *| m) (by simp only [e, if_true]; ring) ?_; swap
  --> e : ¬(k + l < 2 ∧ j < 12 - 4 * (k + l) ∧ i < 12 - (4 * k + j))
  by_cases w : i + j < 13 - 4 * (k + l)
  --> w : i + j < 13 - 4 * (k + l)
  refine ab_by (ab (s i j) *| (Tk_le p k i *| Tk_le q l j) -| h i j d *| m) (by split_ifs <;> first | omega | ring1) ?_; swap
  --> w : ¬i + j < 13 - 4 * (k + l)
  refine ab_by (ab (c i j) *| m) (by split_ifs <;> first | omega | ring1) ?_
  --> ⊢ |c i j| * (↑11 ^ 2) ^ (k + l) ≤ …
  all_goals clear h t F; interval_cases f : k + l <;> simp (disch := omega) only [if_pos, if_neg, if_true] <;> (try split_ifs) <;> push_cast <;> first | linarith | omega
theorem le_sizeAt {a g p} (w : Wf ⟨g, 5, 2 ^ 28⟩ a) (h : 2 ≤ p ∧ p ≤ 3 ∧ p - 1 ≤ g ∧ g ≤ 4) : |worth ⟨g, 5, 2 ^ 28⟩ a| ≤ sizeAt a g p / (2 ^ 29) ^ p := by
  have W (q) (l : g ≤ q) (n : q < 5) : 0 ≤ (a q : ℝ) ∧ (a q : ℝ) ≤ 2 ^ 29 := mod_cast by simpa [bias] using w q (by rg)
  obtain ⟨_, _, _, _⟩ := h; have x := W 3; have y := W 4
  --> left✝² : 2 ≤ p;  left✝¹ : p ≤ 3;  left✝ : p - 1 ≤ g;  right✝ : g ≤ 4
  --> x : g ≤ 3 → 3 < 5 → 0 ≤ ↑(a 3) ∧ ↑(a 3) ≤ 2 ^ 29;  y : g ≤ 4 → 4 < 5 → 0 ≤ ↑(a 4) ∧ ↑(a 4) ≤ 2 ^ 29
  rw [sizeAt, Nat.cast_succ, gap_eq, add_div]
  --> ⊢ … ≤ |↑(digitAt a g (p - 1) * 2 ^ 29 + digitAt a g p) - ↑(2 ^ 28 * 2 ^ 29 + 2 ^ 28)| / (2 ^ 29) ^ p + 1 / (2 ^ 29) ^ p
  refine ab_by (ab _ *| abp _ +| ab _) (add_sub_cancel ..).symm (add_le_add le_rfl ?_)
  --> ⊢ |… - (… - ↑(2 ^ 28 * 2 ^ 29 + 2 ^ 28)) * ((2 ^ 29) ^ p)⁻¹| ≤ 1 / (2 ^ 29) ^ p
  interval_cases p <;> simp only [Nat.reduceSub] at * <;> interval_cases g <;> simp only [Nat.reduceLeDiff, Nat.reduceLT, true_implies] at x y <;> digits [digitAt] <;> absl []
theorem le_bendSum {rd o k l} (n : 0 < k + l ∧ k + l < 3) : lsq (13 - 4 * (k + l)) (fun i j => if i + j < 16 - 8 * (k + l) then 0 else |leafC rd o i j| * (Mk k i * Mk l j)) ≤ bendSum rd o k l / (2 ^ 29) ^ (4 - (k + l)) := by
  have e : markov = Mk := by ext (_ | _ | k) i <;> simp [markov, Mk, sq]
  simp only [lsq, bendSum, Nat.cast_sum, sum_div, e]; gcongr with j _ i; split_ifs; /-> j : ℕ;  a✝¹ : j ∈ range (13 - 4 * (k + l));  i : ℕ;  a✝ : i ∈ range (13 - 4 * (k + l) - j);  h✝ : i + j < 16 - 8 * (k + l)  ⊢ 0 ≤ ↑0 / (2 ^ 29) ^ (4 - (k + l)) -/ simp
  --> j : ℕ;  a✝¹ : j ∈ range (13 - 4 * (k + l));  i : ℕ;  a✝ : i ∈ range (13 - 4 * (k + l) - j)
  --> h✝ : ¬i + j < 16 - 8 * (k + l)
  --> ⊢ … ≤ ↑(sizeAt (coefs rd o j i) (tier (i + j)) (4 - (k + l)) * (Mk k i * Mk l j)) / (2 ^ 29) ^ (4 - (k + l))
  push_cast; rw [mul_div_right_comm]; gcongr 1; /-> ⊢ |leafC rd o i j| ≤ ↑(sizeAt (coefs rd o j i) (tier (i + j)) (4 - (k + l))) / (2 ^ 29) ^ (4 - (k + l)) -/ exact le_sizeAt (wf_of fun _ => half_lt ..) (by unfold tier; /-> ⊢ 2 ≤ 4 - (k + l) ∧ 4 - (k + l) ≤ 3 ∧ 4 - (k + l) - 1 ≤ 1 + min ((i + j) / 3) 2 + min ((i + j) / 10) 1 ∧ 1 + min ((i + j) / 3) 2 + min ((i + j) / 10) 1 ≤ 4 -/ omega)

end M
end
end

section -- U.Step



/-! The three moves of a frame. -/
noncomputable section
namespace M
open Finset
set_option maxHeartbeats 300000
def pt (f : Fmt) (v : ℕ → ℕ → ℕ) : R2 := (worth f (v 0), worth f (v 1))
def mid (c : ℕ → ℕ → ℕ) : R2 := (worth FC (c 0) + 1 / 2, worth FC (c 1) + 1 / 2)
def row (R : Root) (i : ℕ) : R2 := (-matrix R i 1, matrix R i 0)
def org (R : Root) : R2 := (origin R 0, origin R 1)
def nc (R : Root) (x : R2) := |cr x (row R 0)| + |cr x (row R 1)|
structure Approx (R : Root) (b : ℕ) (z : R2) (P : Jet) (o : ℕ) : Prop where
  wf : Wf FC (P.c o) ∧ Wf2 FJ (P.J o)
  value : |co o (hen^[R.n] z) - (worth FC (P.c o) + 1 / 2)| ≤ val (R.E 0) - 48 / 2 ^ 116 ∧ 700 / 2 ^ 116 ≤ val (R.E 0)
  slope (h x y) : h ≤ 1 / 2 ^ 16 → nc R (x - z) ≤ h → nc R (y - z) ≤ h →
    |co o (hen^[R.n] x) - co o (hen^[R.n] y) - cr (x - y) (worth FJ (P.J o 0) • row R 0 + worth FJ (P.J o 1) • row R 1)| ≤ (val (bend b 1) + val (bend b 2) * h) * nc R (x - y)
def LeafOk (R : Root) (key : ℕ) (rd : ℕ → ℕ) := ∀ z t, (∀ i < 2, |cr (z - org R) (row R i)| ≤ 1 - 7 / 2 ^ 16) →
  (∀ i < 2, Ap FX (t i) (R.N i * cr (z - org R) (row R i) - (2 * leafNo key i + 1 - R.N i)) 1 0) → (leafJet rd R.N t).bad = 0 → ∀ o < 2, Approx R (rd 0) z (leafJet rd R.N t) o
structure Atlas.Ok (X : Atlas) : Prop extends X.T.Ok where
  lead : X.lead = leadOf X.T
  leaf (key) : X.leaf (slotOf X key) 0 % 2 ^ 28 = key + 2 ^ 27 → LeafOk (rootAt X key) key (X.leaf (slotOf X key))
structure Tidy (c v e : ℕ → ℕ → ℕ) (w : ℕ) : Prop where
  (c : Wf2 FC c) (v : Wf2 FV v) (e : Wf2 FV e) (w : w ≤ 2 ^ 61)
def Holds (c v e : ℕ → ℕ → ℕ) (l w : ℕ) (ε : ℝ) (A k F) := l ≤ 2 ^ 54 → Tidy c v e w ∧ (0 < ε ∨ 0 < cr (pt FV v) (pt FV e)) ∧
  RH (mid c) (pt FV v) (supp (pt FV v) (pt FV e) (l / 2 ^ 58) (w / 2 ^ 58) ε) A k F
def Hs (s : ℕ → ℕ) := Holds (centre s) (side s 8) (side s 14) (s 20) (s 21)
variable {c v e c' v' e' : ℕ → ℕ → ℕ} {l w n a b D t : ℕ} {ε k x y : ℝ} {A : Set R2} {F : R2 → R2} {s u : ℕ → ℕ} {X : Atlas} {T : Tab} {f : Fmt}
def Same (f : Fmt) (v e : ℕ → ℕ → ℕ) := ∀ i < 2, ∀ p ∈ Ico f.lo f.hi, v i p = e i p
scoped macro "same" : tactic => `(tactic| (intro i a p b; obtain ⟨b, c⟩ := mem_Ico.1 b; dsimp only at b c; interval_cases i <;> interval_cases p))
theorem Same.eq (h : Same f v e) : worth f (v 0) = worth f (e 0) ∧ worth f (v 1) = worth f (e 1) ∧ (Wf2 f v ↔ Wf2 f e) :=
  ⟨(worth_congr (all2.1 h).1).1, (worth_congr (all2.1 h).2).1, forall₂_congr fun i c => (worth_congr (h i c)).2⟩
theorem Holds.same (h : Holds c v e l w ε A k F) (p : Same FC c' c ∧ Same FV v' v ∧ Same FV e' e) : Holds c' v' e' l w ε A k F := fun g =>
  (h g).imp (fun t => ⟨p.1.eq.2.2.2 t.c, p.2.1.eq.2.2.2 t.v, p.2.2.eq.2.2.2 t.e, t.w⟩) (by simp only [pt, mid, p.1.eq, p.2.1.eq, p.2.2.eq, imp_self])
theorem frame_same (h : frame c v e l w n = s) : Same FC (centre s) c ∧ Same FV (side s 8) v ∧ Same FV (side s 14) e := by
  subst h; /-> ⊢ Same FC (centre (frame c v e l w n)) c ∧ Same FV (side (frame c v e l w n) 8) v ∧ Same FV (side (frame c v e l w n) 14) e -/ and_intros <;> same <;> rfl
theorem Holds.hs (h : Holds c v e l w ε A k F) : Hs (frame c v e l w n) ε A k F := h.same (frame_same rfl)
theorem wf_turn (h : Wf2 FV v) : Wf2 FV (turn v) ∧ worth FV (turn v 0) = -worth FV (v 1) ∧ turn v 1 = v 0 :=
  have h := all2.1 h; ⟨all2.2 ⟨h.2.neg.1, h.1⟩, h.2.neg.2, rfl⟩
theorem logCross_spec (H : X.Ok) (p : Wf2 FV v) (q : Wf2 FV e) : 0 < logCross X v e → val (logCross X v e) ≤ cr (pt FV v) (pt FV e) ∧ cr (pt FV v) (pt FV e) ≤ val (logCross X v e + 16) := by
  generalize E : cr _ _ = x
  --> x : ℝ;  E : cr (pt FV v) (pt FV e) = x
  --> ⊢ 0 < logCross X v e → val (logCross X v e) ≤ x ∧ x ≤ val (logCross X v e + 16)
  let P (D) := 0 < D → val D ≤ x ∧ x ≤ val (D + 16)
  change P _; unfold logCross; extract_lets d
  --> d : ℕ → ℕ  ⊢ P (X.lead (d 4) (d 5) (d 6) (d 7))
  have h : Ap _ d x (3 / 2 ^ 58) (1 / 2 ^ 203) := ap_mac _ _ (fun i c => ((wf_turn p).1 i c).ap) (fun i c => (q i c).ap) (by simp only [sum2, (wf_turn p).2, ← E, pt]; /-> ⊢ -worth FV (v 1) * worth FV (e 0) + worth FV (v 0) * worth FV (e 1) = cr (worth FV (v 0), worth FV (v 1)) (worth FV (e 0), worth FV (e 1)) -/ vring)
  --> h : Ap { lo := 4, hi := 8, t := 2 ^ 60 } d x (3 / 2 ^ 58) (1 / 2 ^ 203)
  clear_value d
  let I (n p : ℕ) := ∃ X : ℤ, n = (X + 1).toNat ∧ worth ⟨4, p + 1, 2 ^ 60⟩ d = X / (2 ^ 29) ^ p
  have L {n p} (c : 4 ≤ p ∧ p < 8) : I n p → P (logAt X.T n p) := by
    rintro ⟨y, a, b⟩; unfold logAt; extract_lets L; split_ifs with g; swap; /-> y : ℤ;  a : n = (y + 1).toNat;  b : worth { lo := 4, hi := p + 1, t := 2 ^ 60 } d = ↑y / (2 ^ 29) ^ p;  L : ℕ;  g : ¬X.T.ex L + 3 ≤ n  ⊢ P 0 -/ simp [P]
    --> y : ℤ;  a : n = (y + 1).toNat;  b : worth { lo := 4, hi := p + 1, t := 2 ^ 60 } d = ↑y / (2 ^ 29) ^ p
    --> L : ℕ;  g : X.T.ex L + 3 ≤ n  ⊢ P (L + (262144 - 29 * 1024 * p))
    replace a : (n : ℝ) = y + 1 := mod_cast (by omega : n = y + 1)
    have := h.wf.head p c -| h.err.trans (show _ ≤ (1 / (2 ^ 29) ^ p : ℝ) by grw [Nat.le_of_lt_succ c.2] <;> norm_num)
    --> this : |worth { lo := 4, hi := 8, t := 2 ^ 60 } d - worth { lo := { lo := 4, hi := 8, t := 2 ^ 60 }.lo, hi := p + 1, t := { lo := 4, hi := 8, t := 2 ^ 60 }.t } d - (worth { lo := 4, hi := 8, t := 2 ^ 60 } d - x)| ≤ 0.501 / (2 ^ 29) ^ p + 1 / (2 ^ 29) ^ p
    rw [b, sub_sub_sub_cancel_left, abs_le] at this; rify at g
    --> this : -(0.501 / (2 ^ 29) ^ p + 1 / (2 ^ 29) ^ p) ≤ x - ↑y / (2 ^ 29) ^ p ∧ x - ↑y / (2 ^ 29) ^ p ≤ …
    --> g : ↑(X.T.ex L) + 3 ≤ ↑n
    intro _; grw [add_right_comm, val_digit _ _ (by omega), val_digit _ _ (by omega), ← show X.T.lg (n + 1) ≤ L + 16 from le_tsub_add, ← H.lg, H.ex, Nat.cast_succ]
    --> a✝ : 0 < L + (262144 - 29 * 1024 * p)  ⊢ ↑(X.T.ex L) / (2 ^ 29) ^ p ≤ x ∧ x ≤ (↑n + 1) / (2 ^ 29) ^ p
    have B : (0 : ℝ) < (2 ^ 29) ^ p := by simp
    generalize (2 ^ 29 : ℝ) ^ p = z at *; field_simp at this ⊢; /-> z : ℝ;  b : worth { lo := 4, hi := p + 1, t := 2 ^ 60 } d = ↑y / z;  B : 0 < z;  this : -(0.501 + 1) ≤ z * x - ↑y ∧ z * x - ↑y ≤ 0.501 + 1  ⊢ ↑(X.T.ex L) ≤ z * x ∧ z * x ≤ ↑n + 1 -/ constructor <;> linarith
  have S {n p k} (c : 4 ≤ p ∧ p < 7) (i : I n p) (K : ∀ n, I n (p + 1) → P (k n)) : P (leading X.T (d (p + 1)) n p k) := by
    unfold leading; split_ifs; /-> h✝ : 2 ^ 16 < n  ⊢ P (logAt X.T n p) -/ exact L (by omega) i
    --> h✝ : ¬2 ^ 16 < n  ⊢ P (k (n * 2 ^ 29 + d (p + 1) + 1 - (2 ^ 29 + 2 ^ 28)))
    obtain ⟨y, a, b⟩ := i
    --> y : ℤ;  a : n = (y + 1).toNat;  b : worth { lo := 4, hi := p + 1, t := 2 ^ 60 } d = ↑y / (2 ^ 29) ^ p
    have := h.wf (p + 1) (by rg); simp [bias, show p ≠ 3 by omega] at this
    --> this : d (p + 1) ≤ 536870912
    refine K _ ⟨y * 2 ^ 29 + d (p + 1) - 2 ^ 28, by omega, (sum_Ico_succ_top (by rg) _).trans (congr($b + _).trans ?_)⟩
    --> ⊢ ↑y / (2 ^ 29) ^ p + ↑(sd { lo := 4, hi := p + 1 + 1, t := 2 ^ 60 } d (p + 1)) / (2 ^ 29) ^ (p + 1) = ↑(y * 2 ^ 29 + ↑(d (p + 1)) - 2 ^ 28) / (2 ^ 29) ^ (p + 1)
    rw [sd, bias, sif_eq, if_neg (by rg)]; push_cast; field_simp; /-> ⊢ ↑y * (2 ^ 29) ^ (p + 1) + (2 ^ 29) ^ p * (↑(d (p + 1)) - 268435456) = (2 ^ 29) ^ p * (↑y * 536870912 + ↑(d (p + 1)) - 268435456) -/ ring
  rw [H.lead]
  --> ⊢ P (leadOf X.T (d 4) (d 5) (d 6) (d 7))
  unfold leadOf
  --> ⊢ P (leading X.T (d 5) (d 4 + 1 - 2 ^ 60) 4 fun x => leading X.T (d 6) x 5 fun y => leading X.T (d 7) y 6 fun z => logAt X.T z 7)
  refine @S _ 4 _ (by simp) ⟨d 4 - 2 ^ 60, by omega, by digits []⟩ fun _ i => @S _ 5 _ (by simp) i fun _ i => @S _ 6 _ (by simp) i fun n => @L n 7 (by simp)
theorem le_upTo (H : T.Ok) {r} (h : upTo T t ≤ 2 ^ 61) (p : x ≤ val n) (q : val D ≤ y) (c : r + n - D ≤ (t : ℝ)) : pw r * x ≤ upTo T t * y := by
  have := pw_pos r; have := val_pos D
  --> this✝ : 0 < pw r;  this : 0 < val D
  unfold upTo at *; split_ifs at h ⊢; swap; /-> h✝ : ¬t < 62 * 1024;  h : 2 ^ 62 ≤ 2 ^ 61  ⊢ pw r * x ≤ ↑(2 ^ 62) * y -/ omega
  --> h✝ : t < 62 * 1024;  h : T.ex t ≤ 2 ^ 61  ⊢ pw r * x ≤ ↑(T.ex t) * y
  grw [p, ← q, ← H.ex, val, val, ← pw_add, ← pw_add]; apply pw_le; /-> ⊢ r + (↑n - 262144) ≤ ↑t + (↑D - 262144) -/ linarith
theorem le_blur (H : T.Ok) (h : upTo T (blur a n D) ≤ 2 ^ 61) (p : x ≤ val n) (q : val D ≤ y) : 2 ^ 58 * val a * x ≤ upTo T (blur a n D) * y := by
  rw [← pw_nat _ rfl, val, ← pw_add]; refine le_upTo H h p q ?_; refine le_trans ?_ (cast_sub_ge ..); push_cast; /-> ⊢ 58 * 1024 + (↑a - 262144) + ↑n - ↑D ≤ ↑a + ↑n + 59392 - (↑D + 262144) -/ linarith
theorem le_ratio (H : T.Ok) (h : upTo T (T.lg w + n - D) ≤ 2 ^ 61) (p : x ≤ val n) (q : val D ≤ y) : w * x ≤ upTo T (T.lg w + n - D) * y := by
  have := val_pos n; grw [p, H.lg w]; /-> this : 0 < val n  ⊢ pw ↑(T.lg w) * val n ≤ ↑(upTo T (T.lg w + n - D)) * y -/ exact le_upTo H h le_rfl q (by grw [← cast_sub_ge]; /-> ⊢ ↑(T.lg w) + ↑n - ↑D ≤ ↑(T.lg w + n) - ↑D -/ simp)
theorem lw_le (g : l ≤ 2 ^ 54) (h : w ≤ 2 ^ 61) : (0 ≤ (l / 2 ^ 58 : ℝ) ∧ (l / 2 ^ 58 : ℝ) ≤ 1 / 16) ∧ 0 ≤ (w / 2 ^ 58 : ℝ) ∧ (w / 2 ^ 58 : ℝ) ≤ 8 := by
  rify at g h; /-> g : ↑l ≤ 2 ^ 54;  h : ↑w ≤ 2 ^ 61 -/ and_intros <;> first | positivity | linarith
def Room (v e : R2) (a b : ℕ) := ∃ ε, 1 / 2 ^ 107 ≤ ε ∧ ‖v‖ ≤ 2 ^ 48 * ε ∧ 2 ^ 58 * ε * n1 e ≤ a * cr v e ∧ 2 ^ 58 * ε * n1 v ≤ b * cr v e
def Sharp (s : ℕ → ℕ) (a b A k F) := s 20 ≤ 2 ^ 54 → Room (pt FV (side s 8)) (pt FV (side s 14)) a b ∧ Hs s 0 A k F
theorem Sharp.of (h : l ≤ 2 ^ 54 → Room (pt FV v) (pt FV e) a b ∧ Holds c v e l w 0 A k F) : Sharp (frame c v e l w n) a b A k F := fun g =>
  have p := (@frame_same c v e l w n _ rfl).2; (h g).imp (by simp only [pt, p.1.eq, p.2.eq, imp_self]) .hs
theorem Hs.sharp (H : X.Ok) (h : Hs s (val (s 22)) A k F) {re} (r : re = (fun a _ => a) ∨ re = fun _ b => b) : Sharp (sharpen X s re) (slip X s re) (swell X s re) A k F := by
  have ⟨⟨N0, N1⟩, N2⟩ := (max_le_iff.1 (le_refl (noise X.T s))).imp_left max_le_iff.1
  --> N0 : s 22 ≤ noise X.T s;  N1 : 262144 - 107 * 1024 ≤ noise X.T s
  --> N2 : length X.T FV (side s 8) - 48 * 1024 ≤ noise X.T s
  unfold sharpen slip swell; extract_lets T v nv ne D D2 w l
  --> T : Tab;  v : ℕ → ℕ → ℕ;  nv ne D D2 w l : ℕ
  --> ⊢ Sharp (frame (centre s) v (fun i p => re (turn v i p) (side s 14 i p)) (if 0 < min D D2 ∧ w ≤ 8 * 2 ^ 58 then min l (2 ^ 58) else 2 ^ 58) (min w (8 * 2 ^ 58)) 0) (upTo X.T (blur (noise X.T s) (re (length X.T FV (side s 8)) (length X.T FV (side s 14))) (spanned X s re))) (upTo X.T (blur (noise X.T s) (length X.T FV (side s 8)) (spanned X s re))) A k F
  refine .of fun g => ?_
  --> g : (if 0 < min D D2 ∧ w ≤ 8 * 2 ^ 58 then min l (2 ^ 58) else 2 ^ 58) ≤ 2 ^ 54
  --> ⊢ Room (pt FV v) (pt FV fun i p => re (turn v i p) (side s 14 i p)) … … ∧ Holds (centre s) v (fun i p => re (turn v i p) (side s 14 i p)) (if 0 < min D D2 ∧ w ≤ 8 * 2 ^ 58 then min l (2 ^ 58) else 2 ^ 58) (min w (8 * 2 ^ 58)) 0 A k F
  split_ifs at g ⊢ with c; swap; /-> c : ¬(0 < min D D2 ∧ w ≤ 8 * 2 ^ 58);  g : 2 ^ 58 ≤ 2 ^ 54  ⊢ … ∧ Holds (centre s) v … (2 ^ 58) (min w (8 * 2 ^ 58)) 0 A k F -/ omega
  --> c : 0 < min D D2 ∧ w ≤ 8 * 2 ^ 58;  g : min l (2 ^ 58) ≤ 2 ^ 54
  --> ⊢ … ∧ Holds (centre s) v … (min l (2 ^ 58)) (min w (8 * 2 ^ 58)) 0 A k F
  replace g : l ≤ 2 ^ 54 := by omega
  rw [min_eq_left c.2, min_eq_left (by omega)]; rw [lt_min_iff] at c
  --> c : (0 < D ∧ 0 < D2) ∧ w ≤ 8 * 2 ^ 58  ⊢ … ∧ Holds (centre s) v … l w 0 A k F
  have g0 : s 20 ≤ 2 ^ 54 := by rcases r with rfl | rfl <;> simp only [l] at g <;> omega
  obtain ⟨t, -, h⟩ := h g0
  --> t : Tidy (centre s) (side s 8) (side s 14) (s 21)
  --> h : RH (mid (centre s)) (pt FV (side s 8)) (supp (pt FV (side s 8)) (pt FV (side s 14)) (↑(s 20) / 2 ^ 58) (↑(s 21) / 2 ^ 58) (val (s 22))) A k F
  set E := fun i p => re (turn v i p) (side s 14 i p)
  --> ⊢ Room (pt FV v) (pt FV E) … … ∧ Holds (centre s) v E l w 0 A k F
  have V := le_length H.1 t.v; have W := le_length H.1 t.e; have U := @wf_turn v t.v
  --> V : |worth FV (side s 8 0)| + |worth FV (side s 8 1)| ≤ val (length X.T FV (side s 8))
  --> W : |worth FV (side s 14 0)| + |worth FV (side s 14 1)| ≤ val (length X.T FV (side s 14))
  --> U : Wf2 FV (turn v) ∧ worth FV (turn v 0) = -worth FV (v 1) ∧ turn v 1 = v 0
  have ⟨wE, nE⟩ : Wf2 FV E ∧ n1 (pt FV E) ≤ val (re nv ne) := by
    rcases r with rfl | rfl; /-> ⊢ Wf2 FV E ∧ n1 (pt FV E) ≤ val ((fun a x => a) nv ne) -/ exacts [⟨U.1, V.trans_eq' (by simp [n1, pt, E, U.2, add_comm]; rfl)⟩, ⟨t.e, W⟩]
  have d := @logCross_spec v _ _ H t.v t.e c.1.1
  --> d : val (logCross X v (side s 14)) ≤ cr (pt FV v) (pt FV (side s 14)) ∧ cr (pt FV v) (pt FV (side s 14)) ≤ val (logCross X v (side s 14) + 16)
  have d2 : val D2 ≤ cr (pt FV v) (pt FV E) := by rcases r with rfl | rfl <;> exact (logCross_spec H t.v wE c.1.2).1
  have p := (val_pos _).trans_le d2
  --> p : 0 < cr (pt FV v) (pt FV E)
  have a := le_blur (a := noise T s) H.1 ((le_of_add_le_right g).trans (by decide)) nE d2
  --> a : 2 ^ 58 * val (noise T s) * n1 (pt FV E) ≤ ↑(upTo X.T (blur (noise T s) (re (length X.T FV (side s 8)) (length X.T FV (side s 14))) (spanned X s re))) * cr (pt FV v) (pt FV E)
  have b := le_blur H.1 (le_of_add_le_right c.2) V d2
  --> b : 2 ^ 58 * val (noise X.T s) * (|worth FV (side s 8 0)| + |worth FV (side s 8 1)|) ≤ ↑(upTo X.T (blur (noise X.T s) (length X.T FV (side s 8)) (spanned X s re))) * cr (pt FV v) (pt FV E)
  have : s 20 * cr (pt FV v) (pt FV E) + s 21 * |cr (pt FV (side s 14)) (pt FV E)| ≤ re (s 20 + upTo T (T.lg (s 21) + lmul ne nv - D2)) (s 20) * cr (pt FV v) (pt FV E) ∧
      s 21 * |cr (pt FV (side s 14)) (pt FV v)| ≤ re (upTo T (T.lg (s 21) + (D + 16) - D2)) (s 21) * cr (pt FV v) (pt FV E) := by
    rw [@cr_comm _ (pt FV v), abs_of_nonneg (val_nn.trans d.1)]
    --> ⊢ … ∧ ↑(s 21) * cr (pt FV v) (pt FV (side s 14)) ≤ …
    rcases r with rfl | rfl; swap; exact ⟨by rw [show cr (pt FV (side s 14)) (pt FV E) = 0 from cr_self, abs_zero, mul_zero, add_zero], le_rfl⟩
    --> nE : n1 (pt FV E) ≤ val ((fun a x => a) nv ne)
    --> a : … ≤ ↑(upTo X.T (blur (noise T s) ((fun a x => a) (length X.T FV (side s 8)) (length X.T FV (side s 14))) (spanned X s fun a x => a))) * cr (pt FV v) (pt FV E)
    --> b : … ≤ ↑(upTo X.T (blur (noise X.T s) (length X.T FV (side s 8)) (spanned X s fun a x => a))) * cr (pt FV v) (pt FV E)
    --> ⊢ … ≤ ↑((fun a x => a) … (s 20)) * cr (pt FV v) (pt FV E) ∧ … ≤ ↑((fun a x => a) … (s 21)) * cr (pt FV v) (pt FV E)
    refine ⟨?_, le_ratio H.1 (le_of_add_le_left c.2) d.2 d2⟩
    --> ⊢ ↑(s 20) * cr (pt FV v) (pt FV E) + ↑(s 21) * |cr (pt FV (side s 14)) (pt FV E)| ≤ ↑((fun a x => a) (s 20 + upTo T (T.lg (s 21) + lmul ne nv - D2)) (s 20)) * cr (pt FV v) (pt FV E)
    rw [Nat.cast_add, add_mul, add_le_add_iff_left]
    --> ⊢ … ≤ ↑(upTo T (T.lg (s 21) + lmul ne nv - D2)) * cr (pt FV v) (pt FV E)
    exact le_ratio H.1 ((le_of_add_le_right (le_of_add_le_left g)).trans (by decide)) ((cr_le (le_n1 _) _).trans (@le_lmul _ _ ne nv W nE (n1_nn _))) d2
  refine ⟨⟨_, (val_le N1).trans_eq' (val_bits 107 (by norm_num)), ?_, a, b⟩, fun _ => ⟨⟨t.c, t.v, wE, c.2⟩, .inr p,
    (h.round (ε' := val (noise T s)) (a := 0) (b := 0) (X := 0) (e' := pt FV (side s 14)) (by simp) (by simp [v]) (by simp) (lw_le g0 t.w) (by simpa using val_le N0)).rebase p.ne' ?_ ?_ le_rfl⟩⟩
  --> ⊢ ‖pt FV v‖ ≤ 2 ^ 48 * val (noise X.T s)
  · have := (le_vsub ((le_n1 (pt FV v)).trans V)).trans (val_le N2); rw [rad_nat 48 rfl] at this; /-> this : ‖pt FV v‖ * (1 / 2 ^ 48) ≤ val (noise X.T s) -/ linarith only [this]
  --> ⊢ supp (pt FV v) (pt FV (side s 14)) (↑(s 20) / 2 ^ 58) (↑(s 21) / 2 ^ 58) (val (noise T s)) (pt FV E) ≤ ↑l / 2 ^ 58 * |cr (pt FV v) (pt FV E)|
  all_goals simp only [supp, show side s 8 = v from rfl, abs_of_pos p, cr_self, abs_zero, l, w, Nat.cast_add, T] at this ⊢
  --> this : … ≤ ↑(re (s 20 + upTo X.T (X.T.lg (s 21) + lmul ne nv - D2)) (s 20)) * cr (pt FV v) (pt FV E) ∧ … ≤ ↑(re (upTo X.T (X.T.lg (s 21) + (D + 16) - D2)) (s 21)) * cr (pt FV v) (pt FV E)
  --> ⊢ ↑(s 20) / 2 ^ 58 * cr (pt FV v) (pt FV E) + ↑(s 21) / 2 ^ 58 * |cr (pt FV (side s 14)) (pt FV E)| + val (noise X.T s) * n1 (pt FV E) ≤ (↑(re (s 20 + upTo X.T (X.T.lg (s 21) + lmul ne nv - D2)) (s 20)) + ↑(upTo X.T (blur (noise X.T s) (re (length X.T FV v) (length X.T FV (side s 14))) (spanned X s re)))) / 2 ^ 58 * cr (pt FV v) (pt FV E)
  linarith [this.1]; linarith [this.2, show _ * n1 (pt FV v) ≤ upTo _ (blur _ nv _) * _ from b]
theorem twoDigits_spec (t) (h : n ≤ 2 ^ 30 * t) : Wf ⟨1, 3, t⟩ (twoDigits n) ∧ worth ⟨1, 3, t⟩ (twoDigits n) = n / 2 ^ 58 - t / 2 ^ 29 := by
  refine ⟨fun p _ => by simp only [twoDigits, bias, sif_eq]; split_ifs <;> omega, ?_⟩
  --> ⊢ worth { lo := 1, hi := 3, t := t } (twoDigits n) = ↑n / 2 ^ 58 - ↑t / 2 ^ 29
  have := congr(($(Nat.div_add_mod (n + 268435456) 536870912) : ℝ)); push_cast at this
  --> this : 536870912 * ↑((n + 268435456) / 536870912) + ↑((n + 268435456) % 536870912) = ↑n + 268435456
  rw [show ∀ a, worth ⟨1, 3, t⟩ a = (a 1 - t) / 2 ^ 29 + (a 2 - 2 ^ 28) / 2 ^ 58 by digits [], twoDigits, twoDigits, sif_eq, sif_eq]; push_cast; /-> ⊢ (↑((n + 268435456) / 536870912) - ↑t) / 2 ^ 29 + (↑((n + 268435456) % 536870912) - 2 ^ 28) / 2 ^ 58 = ↑n / 2 ^ 58 - ↑t / 2 ^ 29 -/ linarith
theorem div_near (a b : ℕ) : |(a / b : ℝ) - (a / b : ℕ)| ≤ 1 := by
  rw [← Nat.floor_div_eq_div (K := ℝ)]; exact Nat.abs_sub_floor_le (by positivity)
theorem spread_eq (n) : ∃ x, x = (min n (2 ^ 54) : ℕ) / (2 ^ 58 : ℝ) ∧ 0 < 3.7 - x ∧ spread n = (1 + x) / (1 - x / 3.7) := by
  have := min_le_right n (2 ^ 54); unfold spread; generalize min n _ = m at *; rify at this
  --> m : ℕ;  this : ↑m ≤ 2 ^ 54
  --> ⊢ ∃ x, x = ↑m / 2 ^ 58 ∧ 0 < 3.7 - x ∧ (↑(2 ^ 58) + ↑m) / (↑(2 ^ 58) - ↑m / 3.7) = (1 + x) / (1 - x / 3.7)
  exact ⟨_, rfl, by linarith, by push_cast; /-> ⊢ (288230376151711744 + ↑m) / (288230376151711744 - ↑m / 3.7) = (1 + ↑m / 2 ^ 58) / (1 - ↑m / 2 ^ 58 / 3.7) -/ rw [div37, div37, div_eq_div_iff] <;> linarith⟩
theorem spread_ge (n) : 1 ≤ spread n := by
  obtain ⟨x, a, b, e⟩ := spread_eq n; rw [e, div37, one_le_div (by linarith)]; /-> x : ℝ;  a : x = ↑(min n (2 ^ 54)) / 2 ^ 58;  b : 0 < 3.7 - x;  e : spread n = (1 + x) / (1 - x / 3.7)  ⊢ 1 - 10 / 37 * x ≤ 1 + x -/ linarith [show 0 ≤ x by rw [a]; /-> ⊢ 0 ≤ ↑(min n (2 ^ 54)) / 2 ^ 58 -/ positivity]
theorem Sharp.cut {dl dw} (h : Sharp s dl dw A k F) (G : s 20 ≤ min n (2 ^ 54)) (k0 : 0 < k) (q : ℕ) : ∃ B : ℕ → Set R2, (∀ z ∈ A, ∃ j < q + 1, z ∈ B j) ∧
    ∀ j < q + 1, B j ⊆ A ∧ Narrow (B j) (2 * spread n / (k * (q + 1))) ∧ Hs (cutMove s dl dw (q + 1) j) 0 (B j) (k * (q + 1)) F := by
  have g := G.trans (min_le_right ..); obtain ⟨x, a, b, e⟩ := spread_eq n; rw [e]
  --> g : s 20 ≤ 2 ^ 54;  x : ℝ;  a : x = ↑(min n (2 ^ 54)) / 2 ^ 58;  b : 0 < 3.7 - x
  --> e : spread n = (1 + x) / (1 - x / 3.7)
  --> ⊢ ∃ B, (∀ z ∈ A, ∃ j < q + 1, z ∈ B j) ∧ ∀ j < q + 1, B j ⊆ A ∧ Narrow (B j) (2 * ((1 + x) / (1 - x / 3.7)) / (k * (↑q + 1))) ∧ …
  obtain ⟨⟨ε, e0, e1, ha, hb⟩, h⟩ := h g
  --> h : Hs s 0 A k F;  ε : ℝ;  e0 : 1 / 2 ^ 107 ≤ ε;  e1 : ‖pt FV (side s 8)‖ ≤ 2 ^ 48 * ε
  --> ha : 2 ^ 58 * ε * n1 (pt FV (side s 14)) ≤ ↑dl * cr (pt FV (side s 8)) (pt FV (side s 14))
  --> hb : 2 ^ 58 * ε * n1 (pt FV (side s 8)) ≤ ↑dw * cr (pt FV (side s 8)) (pt FV (side s 14))
  obtain ⟨t, p, h⟩ := h g
  --> t : Tidy (centre s) (side s 8) (side s 14) (s 21)
  --> p : 0 < 0 ∨ 0 < cr (pt FV (side s 8)) (pt FV (side s 14))
  --> h : RH (mid (centre s)) (pt FV (side s 8)) (supp (pt FV (side s 8)) (pt FV (side s 14)) (↑(s 20) / 2 ^ 58) (↑(s 21) / 2 ^ 58) 0) A k F
  replace p := p.resolve_left (lt_irrefl _)
  --> p : 0 < cr (pt FV (side s 8)) (pt FV (side s 14))
  have L := lw_le g t.w
  --> L : (0 ≤ ↑(s 20) / 2 ^ 58 ∧ ↑(s 20) / 2 ^ 58 ≤ 1 / 16) ∧ 0 ≤ ↑(s 21) / 2 ^ 58 ∧ ↑(s 21) / 2 ^ 58 ≤ 8
  refine (h.cut p k0 ⟨L.1.1, by rw [a]; gcongr⟩ b L.2.1 q).imp fun B => .imp_right fun h j l => (h j).imp_right <| .imp_right fun h => ?_
  --> B : ℕ → Set R2
  --> h✝ : ∀ (j : ℕ), B j ⊆ A ∧ Narrow (B j) (2 * ((1 + x) / (1 - x / 3.7)) / (k * (↑q + 1))) ∧ RH (mid (centre s) + ((2 * ↑j - ↑q) * (1 + ↑(s 20) / 2 ^ 58) / (↑q + 1)) • pt FV (side s 8)) ((↑q + 1)⁻¹ • pt FV (side s 8)) (supp ((↑q + 1)⁻¹ • pt FV (side s 8)) (pt FV (side s 14)) (↑(s 20) / 2 ^ 58) (↑(s 21) / 2 ^ 58) 0) (B j) (k * (↑q + 1)) F
  --> j : ℕ;  l : j < q + 1
  --> h : RH (mid (centre s) + ((2 * ↑j - ↑q) * (1 + ↑(s 20) / 2 ^ 58) / (↑q + 1)) • pt FV (side s 8)) ((↑q + 1)⁻¹ • pt FV (side s 8)) (supp ((↑q + 1)⁻¹ • pt FV (side s 8)) (pt FV (side s 14)) (↑(s 20) / 2 ^ 58) (↑(s 21) / 2 ^ 58) 0) (B j) (k * (↑q + 1)) F
  --> ⊢ Hs (cutMove s dl dw (q + 1) j) 0 (B j) (k * (↑q + 1)) F
  clear a b e G
  unfold cutMove; extract_lets k v w' l' c u
  --> h✝³ : Sharp s dl dw A k✝ F;  k0 : 0 < k✝;  h✝² : Hs s 0 A k✝ F
  --> h✝¹ : RH (mid (centre s)) (pt FV (side s 8)) (supp (pt FV (side s 8)) (pt FV (side s 14)) (↑(s 20) / 2 ^ 58) (↑(s 21) / 2 ^ 58) 0) A k✝ F
  --> h✝ : ∀ (j : ℕ), B j ⊆ A ∧ Narrow (B j) (2 * ((1 + x) / (1 - x / 3.7)) / (k✝ * (↑q + 1))) ∧ RH … ((↑q + 1)⁻¹ • pt FV (side s 8)) … (B j) (k✝ * (↑q + 1)) F
  --> h : RH … ((↑q + 1)⁻¹ • pt FV (side s 8)) … (B j) (k✝ * (↑q + 1)) F;  k : ℕ → ℕ;  v : ℕ → ℕ → ℕ
  --> w' l' : ℕ;  c u : ℕ → ℕ → ℕ
  --> ⊢ Hs (frame (memo c) (memo u) (side s 14) (if max (max («over» FC (memo c)) («over» FV (memo u))) (w' - 8 * 2 ^ 58) = 0 then l' else 2 ^ 58) w' 0) 0 (B j) (k✝ * (↑q + 1)) F
  refine Holds.hs fun g' => ?_
  --> g' : (if max (max («over» FC (memo c)) («over» FV (memo u))) (w' - 8 * 2 ^ 58) = 0 then l' else 2 ^ 58) ≤ 2 ^ 54
  --> ⊢ Tidy (memo c) (memo u) (side s 14) w' ∧ (0 < 0 ∨ 0 < cr (pt FV (memo u)) (pt FV (side s 14))) ∧ RH (mid (memo c)) (pt FV (memo u)) (supp (pt FV (memo u)) (pt FV (side s 14)) (↑… / 2 ^ 58) (↑w' / 2 ^ 58) 0) (B j) (k✝ * (↑q + 1)) F
  simp only [memo_eq] at g' ⊢; split_ifs at g' ⊢ with o; swap; /-> o : ¬max (max («over» FC c) («over» FV u)) (w' - 8 * 2 ^ 58) = 0;  g' : 2 ^ 58 ≤ 2 ^ 54  ⊢ Tidy c u (side s 14) w' ∧ (0 < 0 ∨ 0 < cr (pt FV u) (pt FV (side s 14))) ∧ RH (mid c) (pt FV u) (supp (pt FV u) (pt FV (side s 14)) (↑(2 ^ 58) / 2 ^ 58) (↑w' / 2 ^ 58) 0) (B j) (k✝ * (↑q + 1)) F -/ omega
  --> o : max (max («over» FC c) («over» FV u)) (w' - 8 * 2 ^ 58) = 0;  g' : l' ≤ 2 ^ 54
  --> ⊢ Tidy c u (side s 14) w' ∧ (0 < 0 ∨ 0 < cr (pt FV u) (pt FV (side s 14))) ∧ RH (mid c) (pt FV u) (supp (pt FV u) (pt FV (side s 14)) (↑l' / 2 ^ 58) (↑w' / 2 ^ 58) 0) (B j) (k✝ * (↑q + 1)) F
  rw [Nat.max_eq_zero_iff, Nat.max_eq_zero_iff, over_iff, over_iff] at o; obtain ⟨o, ow⟩ := o
  --> o : (∀ i < 2, c i FC.lo ≤ 2 * FC.t) ∧ ∀ i < 2, u i FV.lo ≤ 2 * FV.t;  ow : w' - 8 * 2 ^ 58 = 0
  have S (a b) : scaled a b (q + 1) = a * b / (q + 1) := by
    rw [scaled, ← Nat.mul_add_div (by simp), mul_left_comm, ← mul_add, Nat.div_add_mod]
  have K : Wf FK k ∧ worth FK k = _ := twoDigits_spec _ (by
    --> ⊢ scaled (2 * j + 1) (2 ^ 58 + s 20) (q + 1) + (2 ^ 58 - s 20) ≤ 2 ^ 30 * (2 * 2 ^ 29)
    rw [S]; have : (2 * j + 1) * (2 ^ 58 + s 20) / (q + 1) ≤ 2 * (2 ^ 58 + s 20) := Nat.div_le_of_le_mul (by rw [← mul_assoc]; gcongr 1; /-> ⊢ 2 * j + 1 ≤ (q + 1) * 2 -/ omega)
    --> ⊢ (2 * j + 1) * (2 ^ 58 + s 20) / (q + 1) + (2 ^ 58 - s 20) ≤ 2 ^ 30 * (2 * 2 ^ 29)
    omega)
  --> K : Wf FK k ∧ worth FK k = ↑(scaled (2 * j + 1) (2 ^ 58 + s 20) (q + 1) + (2 ^ 58 - s 20)) / 2 ^ 58 - ↑(2 * 2 ^ 29) / 2 ^ 29
  have Q := @twoDigits_spec (2 * 2 ^ 58 + 2 ^ 58 / (q + 1)) (2 * 2 ^ 29) (by grw [Nat.div_le_self]; /-> ⊢ 2 * 2 ^ 58 + 2 ^ 58 ≤ 2 ^ 30 * (2 * 2 ^ 29) -/ decide)
  --> Q : Wf { lo := 1, hi := 3, t := 2 * 2 ^ 29 } (twoDigits (2 * 2 ^ 58 + 2 ^ 58 / (q + 1))) ∧ worth { lo := 1, hi := 3, t := 2 * 2 ^ 29 } (twoDigits (2 * 2 ^ 58 + 2 ^ 58 / (q + 1))) = ↑(2 * 2 ^ 58 + 2 ^ 58 / (q + 1)) / 2 ^ 58 - ↑(2 * 2 ^ 29) / 2 ^ 29
  have C (i l) : Ap FC (c i) _ 2 (1 / 2 ^ 116) := ap_mac _ _ ((t.v i l).ap.duo (t.c i l).ap) (K.1.ap.duo ap_one) rfl (o := .inl (o.1 i l))
  --> C : ∀ i < 2, Ap FC (c i) (∑ i_1 ∈ range 2, (if i_1 = 0 then worth FV (side s 8 i) else worth FC (centre s i)) * if i_1 = 0 then worth FK k else 1) 2 (1 / 2 ^ 116)
  have U (i l) : Ap FV (u i) _ 2 (1 / 2 ^ 116) := ap_mac _ _ (fun _ _ => (t.v i l).ap) (fun _ _ => Q.1.ap) rfl (o := .inl (o.2 i l))
  --> U : ∀ i < 2, Ap FV (u i) (∑ i_1 ∈ range 1, worth FV (side s 8 i) * worth { lo := 1, hi := 3, t := 2 * 2 ^ 29 } (twoDigits (2 * 2 ^ 58 + 2 ^ 58 / (q + 1)))) 2 (1 / 2 ^ 116)
  have Z : 2 ^ 48 * ε * 1 * (1 / 2 ^ 58) + (1 / 2 ^ 116 : ℚ) ≤ ε / 320 := by push_cast; /-> ⊢ 2 ^ 48 * ε * 1 * (1 / 2 ^ 58) + 1 / 2 ^ 116 ≤ ε / 320 -/ linarith only [e0]
  have C1 (x : ℝ) (v e) : cr (x • v) e = x * cr v e := by vring
  have C2 (v) : n1 ((q + 1 : ℝ)⁻¹ • v) = n1 v / (q + 1) := by simp [n1, abs_of_pos (q.cast_add_one_pos (α := ℝ))]; /-> ⊢ (↑q + 1)⁻¹ * |v.1| + (↑q + 1)⁻¹ * |v.2| = (|v.1| + |v.2|) / (↑q + 1) -/ ring
  have V := (all2 (P := fun i => |worth FV (side s 8 i)| ≤ _)).2 (max_le_iff.1 e1)
  --> V : ∀ i < 2, |worth FV (side s 8 i)| ≤ 2 ^ 48 * ε
  have c := all2.1 fun i l => V i l *| div_near ((2 * j + 1) * (2 ^ 58 + s 20)) (q + 1) *| abp (1 / 2 ^ 58) -| (C i l).err
  --> o : (∀ i < 2, c✝ i FC.lo ≤ 2 * FC.t) ∧ ∀ i < 2, u i FV.lo ≤ 2 * FV.t
  --> C : ∀ i < 2, Ap FC (c✝ i) … 2 (1 / 2 ^ 116)
  --> ⊢ Tidy c✝ u (side s 14) w' ∧ … ∧ RH (mid c✝) (pt FV u) … (B j) (k✝ * (↑q + 1)) F
  have u := all2.1 fun i l => V i l *| div_near (2 ^ 58) (q + 1) *| abp (1 / 2 ^ 58) -| (U i l).err
  --> o : (∀ i < 2, c✝ i FC.lo ≤ 2 * FC.t) ∧ ∀ i < 2, u✝ i FV.lo ≤ 2 * FV.t
  --> U : ∀ i < 2, Ap FV (u✝ i) … 2 (1 / 2 ^ 116)
  --> ⊢ Tidy c✝ u✝ (side s 14) w' ∧ (0 < 0 ∨ 0 < cr (pt FV u✝) (pt FV (side s 14))) ∧ RH (mid c✝) (pt FV u✝) (supp (pt FV u✝) (pt FV (side s 14)) (↑l' / 2 ^ 58) (↑w' / 2 ^ 58) 0) (B j) (k✝ * (↑q + 1)) F
  suffices N : ‖(q + 1 : ℝ)⁻¹ • pt FV (side s 8) - pt FV ‹ℕ → ℕ → ℕ›‖ ≤ ε / 320 by
    --> N : ‖(↑q + 1)⁻¹ • pt FV (side s 8) - pt FV u✝‖ ≤ ε / 320
    refine ⟨⟨(C · · |>.wf), (U · · |>.wf), t.e, by omega⟩, ((h.round (ε' := ε / 64) (a := ε / 320) (max_le (ab_by c.1 ?_ Z) (ab_by c.2 ?_ Z)) N (X := 0) (by simp) L (by linarith only [e0])).absorb
      (a := dl * (q + 1) / 2 ^ 64) (b := dw / 2 ^ 64) (by rw [C1]; clear * - p; positivity) (N.trans (by linarith only [e0])) ?_ ?_).imp_left .inr⟩
    --> ⊢ (mid (centre s) + ((2 * ↑j - ↑q) * (1 + ↑(s 20) / 2 ^ 58) / (↑q + 1)) • pt FV (side s 8) - mid c✝).1 = worth FV (side s 8 0) * (↑((2 * j + 1) * (2 ^ 58 + s 20)) / ↑(q + 1) - ↑((2 * j + 1) * (2 ^ 58 + s 20) / (q + 1))) * (1 / 2 ^ 58) - (worth FC (c✝ 0) - ∑ i ∈ range 2, (if i = 0 then worth FV (side s 8 0) else worth FC (centre s 0)) * if i = 0 then worth FK k else 1)
    iterate 2 (simp only [Nat.cast_add, Nat.cast_sub (show s 20 ≤ 2 ^ 58 by omega), sum2, sum_range_one, K.2, Q.2, S, pt, mid]; vsimp; push_cast; generalize worth FC = a, worth FV = b; clear * -; field_simp; ring1)
    --> ⊢ ε / 64 * n1 (pt FV (side s 14)) ≤ ↑dl * (↑q + 1) / 2 ^ 64 * cr ((↑q + 1)⁻¹ • pt FV (side s 8)) (pt FV (side s 14)) ∧ ε / 64 * n1 ((↑q + 1)⁻¹ • pt FV (side s 8)) ≤ ↑dw / 2 ^ 64 * cr ((↑q + 1)⁻¹ • pt FV (side s 8)) (pt FV (side s 14))
    · rw [C1, C2]; clear * - ha hb; field_simp; /-> k : ℝ  ⊢ ε * n1 (pt FV (side s 14)) * 2 ^ 64 ≤ 64 * ↑dl * cr (pt FV (side s 8)) (pt FV (side s 14)) ∧ ε * 2 ^ 64 * n1 (pt FV (side s 8)) ≤ 64 * cr (pt FV (side s 8)) (pt FV (side s 14)) * ↑dw -/ constructor <;> linarith
    --> ⊢ ↑dl * (↑q + 1) / 2 ^ 64 ≤ 1 / 4 ∧ ↑(s 20) / 2 ^ 58 + 2 * (↑dl * (↑q + 1) / 2 ^ 64) ≤ ↑l' / 2 ^ 58 ∧ ↑(s 21) / 2 ^ 58 + 2 * (↑dw / 2 ^ 64) ≤ ↑w' / 2 ^ 58
    have a : dl * (q + 1) = 2 ^ 26 * (dl / 2 ^ 26 * (q + 1)) + dl % 2 ^ 26 * (q + 1) := by rw [← mul_assoc, ← add_mul, Nat.div_add_mod]
    have b := (min_choice (dl / 2 ^ 26) (2 ^ 34 - 1)).imp (congrArg fun x => x * (q + 1)) (congrArg fun x => x * (q + 1))
    --> b : min (dl / 2 ^ 26) (2 ^ 34 - 1) * (q + 1) = dl / 2 ^ 26 * (q + 1) ∨ min (dl / 2 ^ 26) (2 ^ 34 - 1) * (q + 1) = (2 ^ 34 - 1) * (q + 1)
    beta_reduce at b
    have : 32 * s 20 + dl * (q + 1) ≤ 32 * l' ∧ 32 * s 21 + dw ≤ 32 * w' := by clear * - a b g'; /-> k : ℝ -/ omega
    clear_value l' w'; clear * - this g'; rify at this g'; /-> k : ℝ;  this : 32 * ↑(s 20) + ↑dl * (↑q + 1) ≤ 32 * ↑l' ∧ 32 * ↑(s 21) + ↑dw ≤ 32 * ↑w';  g' : ↑l' ≤ 2 ^ 54 -/ and_intros <;> linarith [(s 20).cast_nonneg (α := ℝ)]
  refine max_le (ab_by u.1 ?_ Z) (ab_by u.2 ?_ Z)
  --> ⊢ ((↑q + 1)⁻¹ • pt FV (side s 8) - pt FV u✝).1 = worth FV (side s 8 0) * (↑(2 ^ 58) / ↑(q + 1) - ↑(2 ^ 58 / (q + 1))) * (1 / 2 ^ 58) - (worth FV (u✝ 0) - ∑ i ∈ range 1, worth FV (side s 8 0) * worth { lo := 1, hi := 3, t := 2 * 2 ^ 29 } (twoDigits (2 * 2 ^ 58 + 2 ^ 58 / (q + 1))))
  all_goals simp only [Nat.cast_add, Nat.cast_sub (show s 20 ≤ 2 ^ 58 by omega), sum2, sum_range_one, K.2, Q.2, S, pt, mid]; vsimp; push_cast; generalize worth FC = a, worth FV = b; clear * -; field_simp; ring1
theorem le_reach (H : T.Ok) (p : x ≤ val a) (q : y ≤ val b) (g : l ≤ 2 ^ 54) : x + l / 2 ^ 58 * x + w / 2 ^ 58 * y ≤ val (reach T a b w) := by
  refine H.add ?_ ((le_vsub (H.nmul w q)).trans_eq' (by rw [rad_nat 58 rfl]; /-> ⊢ ↑w * y * (1 / 2 ^ 58) = ↑w / 2 ^ 58 * y -/ ring))
  --> ⊢ x + ↑l / 2 ^ 58 * x ≤ val (a + 96)
  have := val_pos a
  --> this : 0 < val a
  grw [p, g, add_comm a, val_add, pw, ← Real.add_one_le_exp, ← Real.log_two_gt_d9]; push_cast; /-> ⊢ val a + 18014398509481984 / 2 ^ 58 * val a ≤ (0.6931471803 * (96 / 1024) + 1) * val a -/ linarith
theorem worth_FM (R : Root) (i j) : worth FM (R.M i j) = matrix R i j := by digits [matrix]
attribute [local irreducible] leafJet in
theorem Hs.leaf (H : X.Ok) (h : Hs s 0 A k F) (key) : Hs (leafMove X s key) (val (leafMove X s key 22)) A k (hen^[(rootAt X key).n] ∘ F) := by
  have K {c v e l w n F} : Holds c v e l w (val n) A k F → Hs (frame c v e l w n) (val (frame c v e l w n 22)) A k F := Holds.hs
  generalize E : leafMove X s key = u
  --> u : ℕ → ℕ;  E : leafMove X s key = u  ⊢ Hs u (val (u 22)) A k (hen^[(rootAt X key).n] ∘ F)
  unfold leafMove at E; extract_lets T R Z dv de t P r cv go bad at E; subst E
  --> T : Tab;  R : Root;  Z dv de t : ℕ → ℕ → ℕ;  P : Jet;  r cv : ℕ;  go : (ℕ → ℕ → ℕ) → ℕ → ℕ → ℕ
  --> bad : ℕ
  --> ⊢ Hs (frame P.c (go dv) (go de) (if bad = 0 then s 20 else 2 ^ 58) (s 21) (max (T.ladd (R.E 0) cv) (2 * 1024 + cv))) (val (frame P.c (go dv) (go de) (if bad = 0 then s 20 else 2 ^ 58) (s 21) (max (T.ladd (R.E 0) cv) (2 * 1024 + cv)) 22)) A k (hen^[(rootAt X key).n] ∘ F)
  refine K fun g => ?_
  --> g : (if bad = 0 then s 20 else 2 ^ 58) ≤ 2 ^ 54
  --> ⊢ Tidy P.c (go dv) (go de) (s 21) ∧ (0 < val … ∨ 0 < cr (pt FV (go dv)) (pt FV (go de))) ∧ RH (mid P.c) (pt FV (go dv)) (supp (pt FV (go dv)) (pt FV (go de)) (↑(if bad = 0 then s 20 else 2 ^ 58) / 2 ^ 58) (↑(s 21) / 2 ^ 58) (val …)) A k (hen^[(rootAt X key).n] ∘ F)
  split_ifs at g ⊢ with b; swap; /-> b : ¬bad = 0;  g : 2 ^ 58 ≤ 2 ^ 54  ⊢ Tidy P.c (go dv) (go de) (s 21) ∧ … ∧ RH (mid P.c) (pt FV (go dv)) (supp (pt FV (go dv)) (pt FV (go de)) (↑(2 ^ 58) / 2 ^ 58) (↑(s 21) / 2 ^ 58) …) A k (hen^[(rootAt X key).n] ∘ F) -/ omega
  --> b : bad = 0;  g : s 20 ≤ 2 ^ 54
  --> ⊢ Tidy P.c (go dv) (go de) (s 21) ∧ … ∧ RH (mid P.c) (pt FV (go dv)) (supp (pt FV (go dv)) (pt FV (go de)) (↑(s 20) / 2 ^ 58) (↑(s 21) / 2 ^ 58) …) A k (hen^[(rootAt X key).n] ∘ F)
  obtain ⟨w, -, h⟩ := h g
  --> w : Tidy (centre s) (side s 8) (side s 14) (s 21)
  --> h : RH (mid (centre s)) (pt FV (side s 8)) (supp (pt FV (side s 8)) (pt FV (side s 14)) (↑(s 20) / 2 ^ 58) (↑(s 21) / 2 ^ 58) 0) A k F
  have Y {a b} := (@Nat.max_eq_zero_iff a b).1
  --> Y : ∀ {a b : ℕ}, max a b = 0 → a = 0 ∧ b = 0
  have ⟨⟨hd, hr⟩, bZ, bt⟩ := (Y (Y b).1).imp Y Y; have ⟨bP, ov, oe⟩ := (Y (Y b).2).imp_right Y
  --> hd : gap (X.leaf (slotOf X key) 0 % 2 ^ 28) (key + 2 ^ 27) = 0;  hr : r - (262144 - 16 * 1024) = 0
  --> bZ : beyond FX Z (2 ^ 29 - 2 ^ 16) = 0;  bt : beyond FX t (2 ^ 29 - 1) = 0;  bP : P.bad = 0
  --> ov : «over» FV (go dv) = 0;  oe : «over» FV (go de) = 0
  rw [beyond_iff] at bZ bt; rw [over_iff] at ov oe
  --> bZ : ∀ i < 2, gap (Z i FX.lo) FX.t ≤ 2 ^ 29 - 2 ^ 16;  bt : ∀ i < 2, gap (t i FX.lo) FX.t ≤ 2 ^ 29 - 1
  --> ov : ∀ i < 2, go dv i FV.lo ≤ 2 * FV.t;  oe : ∀ i < 2, go de i FV.lo ≤ 2 * FV.t
  have m (i j) (_ : j < 2) := @Wf.ap FM (R.M i j) (wf_of fun _ => half_lt ..)
  --> m : ∀ (i j : ℕ), j < 2 → Ap FM (R.M i j) (worth FM (R.M i j)) FM.size 0
  have aZ (i) (l : i < 2) : Ap FX (Z i) (cr (mid (centre s) - org R) (row R i)) (2 ^ 30) 0 := by
    have B (j l) := (w.c j l).bumped (n := 3) (R.o j) (2 ^ 29 + 2 ^ 28) (by have : R.o j < _ := half_lt ..; /-> j : ℕ;  l : j < 2;  this : R.o j < 2 ^ 29  ⊢ 2 * 2 ^ 29 + R.o j ≤ 2 * (2 ^ 29 + 2 ^ 28) -/ omega)
    --> B : ∀ j < 2, Wf { lo := 1, hi := 3 + 2, t := 2 ^ 29 + 2 ^ 28 } (bump (centre s j) (R.o j)) ∧ worth { lo := 1, hi := 3 + 2, t := 2 ^ 29 + 2 ^ 28 } (bump (centre s j) (R.o j)) = worth { lo := 1, hi := 3 + 2, t := 2 ^ 29 } (centre s j) + (↑(R.o j) + ↑(2 ^ 29) - ↑(2 ^ 29 + 2 ^ 28)) / 2 ^ 29
    have := bZ i l; simp only [Z, charted, inChart, memo_eq, dot2, gap] at this ⊢
    --> this : max (mac 2 (fun i => { lo := 1, hi := 5, t := 2 ^ 29 + 2 ^ 28 }) (fun j => bump (centre s j) (R.o j)) (fun i => FM) (R.M i) FX 1) (2 ^ 29 + 1024) - min (mac 2 (fun i => { lo := 1, hi := 5, t := 2 ^ 29 + 2 ^ 28 }) (fun j => bump (centre s j) (R.o j)) (fun i => FM) (R.M i) FX 1) (2 ^ 29 + 1024) ≤ 2 ^ 29 - 2 ^ 16
    --> ⊢ Ap FX (mac 2 (fun i => { lo := 1, hi := 5, t := 2 ^ 29 + 2 ^ 28 }) (fun j => bump (centre s j) (R.o j)) (fun i => FM) (R.M i) FX) … (2 ^ 30) 0
    refine ap_mac _ _ (B · · |>.1.ap) (m i) ?_ (o := .inl (by dsimp only; /-> ⊢ mac 2 … … (fun i => FM) (R.M i) FX 1 ≤ 2 * (2 ^ 29 + 1024) -/ omega))
    --> ⊢ ∑ i_1 ∈ range 2, worth { lo := 1, hi := 3 + 2, t := 2 ^ 29 + 2 ^ 28 } (bump (centre s i_1) (R.o i_1)) * worth FM (R.M i i_1) = cr (mid (centre s) - org R) (row R i)
    simp only [sum2, worth_FM, (B 0 two_pos).2, (B 1 one_lt_two).2, mid, org, row, origin, FC]; push_cast; vring
  have at_ (i) (l : i < 2) : Ap FX (t i) (R.N i * cr (mid (centre s) - org R) (row R i) - (2 * leafNo key i + 1 - R.N i)) (2 ^ 40) 0 := by
    have n : R.N i ≤ 128 ∧ leafNo key i < 128 := by constructor <;> exact Nat.mod_lt _ (by simp)
    have := bt i l; simp only [t, inLeaf, memo_eq, mac2, gap] at this ⊢
    --> ⊢ Ap FX (mac 2 (duoF FX { lo := 0, hi := 1, t := 256 }) (duo (Z i) (fixed (255 + R.N i - 2 * leafNo key i))) (duoF (whole 128) { lo := 1, hi := 2, t := 2 ^ 29 }) (duo (fixed (128 + R.N i)) (fixed (2 * 2 ^ 29))) FX) … (2 ^ 40) 0
    refine ap_mac _ _ ((aZ i l).duo (ap_fixed 0 256 _)) ((ap_fixed 0 128 _).duo (ap_fixed 1 _ _)) ?_ (o := .inl (by dsimp only; /-> ⊢ mac 2 … … … … FX 1 ≤ 2 * (2 ^ 29 + 1024) -/ omega))
    --> ⊢ (∑ i_1 ∈ range 2, (if i_1 = 0 then … else (↑(255 + R.N i - 2 * leafNo key i) - ↑256) / (2 ^ 29) ^ 0) * if i_1 = 0 then (↑(128 + R.N i) - ↑128) / (2 ^ 29) ^ 0 else (↑(2 * 2 ^ 29) - ↑(2 ^ 29)) / (2 ^ 29) ^ 1) = ↑(R.N i) * cr (mid (centre s) - org R) (row R i) - …
    rw [sum2, Nat.cast_sub (by omega)]; push_cast; /-> ⊢ … * ((128 + ↑(R.N i) - 128) / (2 ^ 29) ^ 0) + (255 + ↑(R.N i) - 2 * ↑(leafNo key i) - 256) / (2 ^ 29) ^ 0 * ((1073741824 - 536870912) / (2 ^ 29) ^ 1) = … -/ ring
  have J : ∀ o < 2, Approx R (headOf X key) _ P o := H.leaf key (by unfold gap at hd; omega) (mid (centre s)) t (fun i l => ab_by ((aZ i l).wf.lead (bZ i l)) (aZ i l).eq.symm (by norm_num))
    (fun i l => { at_ i l with le := ab_by ((at_ i l).wf.lead (bt i l)) (at_ i l).eq.symm (by norm_num) }) bP
  --> J : ∀ o < 2, Approx R (headOf X key) (mid (centre s)) P o
  have G {v} (w : Wf2 FV v) (o : ∀ i < 2, go (inChart R FV v) i FV.lo ≤ 2 * FV.t) : nc R (pt FV v) ≤ val (length T FX (inChart R FV v)) ∧
      ∀ o < 2, Ap FV (go (inChart R FV v) o) (cr (pt FV v) (worth FJ (P.J o 0) • row R 0 + worth FJ (P.J o 1) • row R 1)) 2 (4 / 2 ^ 116) := by
    have a (i) : Ap FX (inChart R FV v i) (cr (pt FV v) (row R i)) 1.000001 0 := by
      simp only [inChart, memo_eq]; /-> ⊢ Ap FX (dot2 FV v FM (R.M i) FX) (cr (pt FV v) (row R i)) 1.000001 0 -/ exact ap_mac _ _ (w · · |>.ap) (m i) (by simp only [sum2, worth_FM, pt, row]; /-> ⊢ worth FV (v 0) * matrix R i 0 + worth FV (v 1) * matrix R i 1 = cr (worth FV (v 0), worth FV (v 1)) (-matrix R i 1, matrix R i 0) -/ vring)
    refine ⟨by simpa only [(a _).eq] using! le_length H.1 fun i _ => (a i).wf, fun i l => ?_⟩
    --> i : ℕ;  l : i < 2
    --> ⊢ Ap FV (go (inChart R FV v) i) (cr (pt FV v) (worth FJ (P.J i 0) • row R 0 + worth FJ (P.J i 1) • row R 1)) 2 (4 / 2 ^ 116)
    simp only [go, memo_eq] at o ⊢
    --> o : ∀ i < 2, dot2 FJ (P.J i) FX (inChart R FV v) FV 2 ≤ 2 * 2 ^ 29
    --> ⊢ Ap FV (dot2 FJ (P.J i) FX (inChart R FV v) FV) … 2 (4 / 2 ^ 116)
    exact ap_mac _ _ ((J i l).wf.2 · · |>.ap) (fun i _ => a i) (by rw [sum2]; vring) (o := .inl (o i l))
  have ⟨v1, v2⟩ := G w.v ov; have ⟨e1, e2⟩ := G w.e oe
  --> v1 : nc R (pt FV (side s 8)) ≤ val (length T FX (inChart R FV (side s 8)))
  --> v2 : ∀ o < 2, Ap FV (go (inChart R FV (side s 8)) o) (cr (pt FV (side s 8)) (worth FJ (P.J o 0) • row R 0 + worth FJ (P.J o 1) • row R 1)) 2 (4 / 2 ^ 116)
  --> e1 : nc R (pt FV (side s 14)) ≤ val (length T FX (inChart R FV (side s 14)))
  --> e2 : ∀ o < 2, Ap FV (go (inChart R FV (side s 14)) o) (cr (pt FV (side s 14)) (worth FJ (P.J o 0) • row R 0 + worth FJ (P.J o 1) • row R 1)) 2 (4 / 2 ^ 116)
  have N {v} {x : ℕ → ℝ} (h : ∀ o < 2, Ap FV (v o) (x o) 2 (4 / 2 ^ 116)) : ‖(x 0, x 1) - pt FV v‖ ≤ (4 / 2 ^ 116 : ℚ) := by
    rw [norm_sub_rev]; /-> ⊢ ‖pt FV v - (x 0, x 1)‖ ≤ ↑(4 / 2 ^ 116) -/ simpa only [pt, Prod.mk_sub_mk, Prod.norm_mk, Real.norm_eq_abs] using max_le (h 0 two_pos).err (h 1 one_lt_two).err
  have s : val r ≤ 1 / 2 ^ 16 := (val_le (Nat.le_of_sub_eq_zero hr)).trans_eq (val_bits 16 (by norm_num))
  --> ⊢ Tidy P.c (go dv) (go de) (s✝ 21) ∧ … ∧ RH (mid P.c) (pt FV (go dv)) (supp (pt FV (go dv)) (pt FV (go de)) (↑(s✝ 20) / 2 ^ 58) (↑(s✝ 21) / 2 ^ 58) …) A k (hen^[(rootAt X key).n] ∘ F)
  have ⟨J0, J1⟩ := all2.1 J
  --> J0 : Approx R (headOf X key) (mid (centre s✝)) P 0
  --> J1 : Approx R (headOf X key) (mid (centre s✝)) P 1
  rw [show rootAt X key = R from rfl]; clear G ov oe b bP aZ at_ bZ bt hd hr; clear_value bad go P t Z R
  --> ⊢ Tidy P.c (go dv) (go de) (s✝ 21) ∧ … ∧ RH (mid P.c) (pt FV (go dv)) … A k (hen^[R.n] ∘ F)
  let κ := val (bend (headOf X key) 1) + val (bend (headOf X key) 2) * val r
  refine ⟨⟨(J · · |>.wf.1), (v2 · · |>.wf), (e2 · · |>.wf), w.w⟩, .inl (val_pos _), ((h.map (X := val r) (ε := κ) (G := hen^[R.n]) (a := row R 0) (b := row R 1) (c' := mid P.c) (Y := max (val (R.E 0) - 48 / 2 ^ 116 + κ * val r) _) ?_ val_nn (by unfold κ val pw; /-> ⊢ 0 ≤ Real.exp (Real.log 2 * ((↑(bend (headOf X key) 1) - 262144) / 1024)) + Real.exp (Real.log 2 * ((↑(bend (headOf X key) 2) - 262144) / 1024)) * Real.exp (Real.log 2 * ((↑r - 262144) / 1024)) -/ positivity)
    (le_trans (max_le J0.value.1 J1.value.1) (le_sub_iff_add_le.2 (le_max_left ..))) (le_max_right ..)
    fun x y p q => max_le (J0.slope _ x y s p q) (J1.slope _ x y s p q)).mono fun d => le_of_eq ?_).round (ε := max (val (R.E 0) - 48 / 2 ^ 116 + κ * val r) (3.7 * (κ * val r))) (c := mid P.c) (a := 0) (by simp) (N v2) (N e2) (lw_le g w.w) ?_⟩
  --> ⊢ |cr (pt FV (side s✝ 8)) (row R 0)| + supp (pt FV (side s✝ 8)) (pt FV (side s✝ 14)) (↑(s✝ 20) / 2 ^ 58) (↑(s✝ 21) / 2 ^ 58) 0 (row R 0) + (|cr (pt FV (side s✝ 8)) (row R 1)| + supp (pt FV (side s✝ 8)) (pt FV (side s✝ 14)) (↑(s✝ 20) / 2 ^ 58) (↑(s✝ 21) / 2 ^ 58) 0 (row R 1)) ≤ val r
  · refine (le_reach H.1 v1 e1 g).trans_eq' ?_; unfold supp nc; ring
  --> d : R2  ⊢ (long)
  · have (v p q : R2) : cr v (d.2 • p - d.1 • q) = cr (cr v p, cr v q) d := by vring
    simp [supp, this, -smul_add, show cr 0 d = 0 by simp [cr]]
  --> ⊢ max (val (R.E 0) - 48 / 2 ^ 116 + κ * val r) (3.7 * (κ * val r)) + 0 + 4 * ↑(4 / 2 ^ 116) + 8 * ↑(4 / 2 ^ 116) ≤ …
  · have a : κ * val r ≤ val cv := le_lmul (H.add le_rfl (le_lmul le_rfl le_rfl val_nn)) le_rfl val_nn
    have b := J0.value.2; have c := H.add (le_refl (val (R.E 0))) (le_refl (val cv))
    --> b : 700 / 2 ^ 116 ≤ val (R.E 0);  c : val (R.E 0) + val cv ≤ val (X.T.ladd (R.E 0) cv)
    grw [a, Monotone.map_max fun _ _ => val_le, val_add, pw_nat 2 (by norm_num), ← c]; clear * - b; push_cast; simp only [max_def]; /-> s : ℕ → ℕ  ⊢ (if val (R.E 0) - 48 / 2 ^ 116 + val cv ≤ 3.7 * val cv then 3.7 * val cv else val (R.E 0) - 48 / 2 ^ 116 + val cv) + 0 + 4 * (4 / 2 ^ 116) + 8 * (4 / 2 ^ 116) ≤ if val (R.E 0) + val cv ≤ 2 ^ 2 * val cv then 2 ^ 2 * val cv else val (R.E 0) + val cv -/ split_ifs <;> linarith

end M
end
end

section -- U.Orbit


/-! The orbits of a root's disc and of its nodes. -/
noncomputable section
namespace M
open Finset
set_option maxHeartbeats 300000
def unchart (R : Root) (z : C2) : C2 := (origin R 0 + inverse R 0 0 * z.1 + inverse R 0 1 * z.2, origin R 1 + inverse R 1 0 * z.1 + inverse R 1 1 * z.2)
def chart (R : Root) (z : R2) : R2 := (cr (z - org R) (row R 0), cr (z - org R) (row R 1))
def fo (R : Root) (i : ℕ) (z : C2) := (hen^[i] (unchart R z)).1
variable {R : Root} {T : Tab} {v : VM} {mem err ok a b t : ℕ → ℕ} {i e Y J : ℕ} {y : ℝ}
@[fun_prop] theorem ent_unchart : Ent (unchart R) := by unfold unchart; /-> ⊢ Ent fun z => (↑(origin R 0) + ↑(inverse R 0 0) * z.1 + ↑(inverse R 0 1) * z.2, ↑(origin R 1) + ↑(inverse R 1 0) * z.1 + ↑(inverse R 1 1) * z.2) -/ fun_prop
@[fun_prop] theorem ent_fo : Ent (fo R i) := ((ent_hen.iterate i).comp ent_unchart).fst
theorem fo_rec : fo R (i + 2) = fun z => fo R (i + 1) z ^ 2 + fo R (i + 1) z + 21 / 100 - fo R i z := by
  ext; /-> x✝ : C2  ⊢ fo R (i + 2) x✝ = fo R (i + 1) x✝ ^ 2 + fo R (i + 1) x✝ + 21 / 100 - fo R i x✝ -/ simp only [fo, Function.iterate_succ_apply', hen]
theorem wr_fo (d : detOf R ≠ 0) (i z) : wr (fo R i) (fo R (i + 1)) z = (detOf R)⁻¹ := by
  induction i with
  --> ⊢ wr (fo R 0) (fo R (0 + 1)) z = ↑(detOf R)⁻¹
  | zero => unfold fo; diff [wr, Nat.iterate, hen, unchart]; norm_cast; simp [inverse]; field_simp; unfold detOf; /-> ⊢ matrix R 1 1 * matrix R 0 0 - matrix R 0 1 * matrix R 1 0 = matrix R 0 0 * matrix R 1 1 - matrix R 0 1 * matrix R 1 0 -/ ring
  --> h : wr (fo R i) (fo R (i + 1)) z = ↑(detOf R)⁻¹
  --> ⊢ wr (fo R (i + 1)) (fo R (i + 1 + 1)) z = ↑(detOf R)⁻¹
  | succ i h => rw [← h, fo_rec]; diff [wr]; /-> ⊢ dx (fo R (i + 1)) z * (↑2 * fo R (i + 1) z ^ (2 - 1) * dy (fo R (i + 1)) z + dy (fo R (i + 1)) z - dy (fo R i) z) - dy (fo R (i + 1)) z * (↑2 * fo R (i + 1) z ^ (2 - 1) * dx (fo R (i + 1)) z + dx (fo R (i + 1)) z - dx (fo R i) z) = dx (fo R i) z * dy (fo R (i + 1)) z - dy (fo R i) z * dx (fo R (i + 1)) z -/ ring
theorem fo_chart (d : detOf R ≠ 0) (n z) : ∀ o < 2, fo R (n + o) (up (chart R z)) = co (K := ℝ) o (hen^[n] z) := by
  have a : unchart R (up (chart R z)) = up z := by
    ext <;> simp only [unchart, up, chart] <;> norm_cast <;> simp [inverse] <;> field_simp <;> unfold detOf org row <;> vring
  have b := Function.Semiconj.iterate_right (f := up) (ga := hen) (gb := hen) (fun z => by simp [up, hen]) n z
  --> b : up (hen^[n] z) = hen^[n] (up z)
  simp only [all2, fo, a, Function.iterate_succ_apply', add_zero, ← b]; /-> ⊢ (up (hen^[n] z)).1 = ↑(co 0 (hen^[n] z)) ∧ (hen (up (hen^[n] z))).1 = ↑(co 1 (hen^[n] z)) -/ exact ⟨rfl, rfl⟩
theorem orbit_bound (H : Mach T v mem err (R.n + 2)) (o : orbitOk T R v mem err ok Y J)
    (L : ∀ k < 2, v.ins k = ⟨2, 1, 1353, 0, 0, 0, 0, 0, 0, 0⟩ ∧ (v.poly k).d = 2 ∧ (v.poly k).n0 = 3 ∧ err k = 192512) (i) (l : i < R.n + 2) :
    (∃ c, ∀ z ∈ box 1.535 1.535, ‖fo R i z - c‖ ≤ val (nrm mem (v.poly i) 1)) ∧ val (nrm mem (v.poly i) 1) ≤ val Y := by
  obtain ⟨⟨-, ld, d, j⟩, r⟩ := o
  --> r : henRun T v mem err 0 R.n 1 1353 { mx := Y, my := Y, D := min (J + 262144 - (Y + 8 * 1024)) (Y - 5 * 1024), J := J } (5 * 1024)
  --> ld : ∀ k < 2, ∀ m < 3, (fun k m => if loadOk R v mem k m then 1 else 0) k m = 1;  d : 0 < |detOf R|
  --> j : power J * |detOf R| < 2.56
  have P (b) : rad b ^ 1024 = 1 / 2 ^ b := by rw [← rad_mul, rad_nat b rfl]
  have Q (b) (p q : ℚ) (h : p ^ 1024 ≤ 1 / 2 ^ b ∧ 1 / 2 ^ b ≤ q ^ 1024 ∧ 0 ≤ q) : p ≤ rad b ∧ rad b ≤ q := by
    simp only [← Rat.cast_le (K := ℝ)] at h; push_cast at h; rw [← P] at h
    --> h : ↑p ^ 1024 ≤ rad b ^ 1024 ∧ rad b ^ 1024 ≤ ↑q ^ 1024 ∧ 0 ≤ ↑q
    exact ⟨le_of_pow_le_pow_left₀ (by simp) (rad_pos b).le h.1, le_of_pow_le_pow_left₀ (by simp) h.2.2 h.2.1⟩
  have q1 := Q 1353 0.4 0.5 (by dk); have q2 := Q 60 0 0.9609 (by dk); have q3 := Q 1413 0.384 1 (by dk); push_cast at q1 q2 q3; clear P Q
  --> q1 : 0.4 ≤ rad 1353 ∧ rad 1353 ≤ 0.5;  q2 : 0 ≤ rad 60 ∧ rad 60 ≤ 0.9609
  --> q3 : 0.384 ≤ rad 1413 ∧ rad 1413 ≤ 1
  have E (z) (b : z ∈ dom 1 1353) (k) (l : k < 2) : Encl T v mem err 1 1353 z k (origin R k + inverse R k 0 * (4 * z.1) + inverse R k 1 * (4 * z.2)) := by
    have w := H.wf (H.get (k := k) (by omega) (by simp [L k l])); simp only [L k l] at w
    --> w : WF T mem 1 1353 (v.poly k)
    have C (m) (c : m < 3) : ‖((cf mem (v.poly k) m - if m = 0 then origin R k else 4 * inverse R k (m - 1) : ℝ) : ℂ)‖ ≤ 1 / 2 ^ 69 := by
      have a := abs_lt.1 ((lt_div_iff₀ (by simp)).2 (un (ld k l m c))); apply norm_real_le
      --> a : (-(1 / 2 ^ 70) < ↑(dig mem (v.poly k) m 0) / ↑(2 ^ 53) + ↑(dig mem (v.poly k) m 1) / 2 ^ 107 - 1 - if m = 0 then origin R k else 4 * inverse R k (m - 1)) ∧ (↑(dig mem (v.poly k) m 0) / ↑(2 ^ 53) + ↑(dig mem (v.poly k) m 1) / 2 ^ 107 - 1 - if m = 0 then origin R k else 4 * inverse R k (m - 1)) < 1 / 2 ^ 70
      --> ⊢ |cf mem (v.poly k) m - if m = 0 then origin R k else 4 * inverse R k (m - 1)| ≤ 1 / 2 ^ 69
      rw [cf_eq, (L k l).2.2.1, if_pos c, num]; push_cast at a; /-> a : (-(1 / 2 ^ 70) < ↑(dig mem (v.poly k) m 0) / 9007199254740992 + ↑(dig mem (v.poly k) m 1) / 2 ^ 107 - 1 - …) ∧ (↑(dig mem (v.poly k) m 0) / 9007199254740992 + ↑(dig mem (v.poly k) m 1) / 2 ^ 107 - 1 - …) < 1 / 2 ^ 70  ⊢ |↑(dig mem (v.poly k) m 0) / 2 ^ 53 + ↑(dig mem (v.poly k) m 1) / 2 ^ 107 + (↑(dig mem (v.poly k) m 2) + 1) / 2 ^ 161 - 1 - …| ≤ 1 / 2 ^ 69 -/ absl [(@digs_dig mem (v.poly k) m).real 2]
    replace b : z ∈ box 0.5 0.5 := box_le b
    refine ⟨w, norm_sub_rev (E := ℂ) .. ▸ norm_by (C 0 (by simp) +! C 1 (by simp) *! b.1 +! C 2 (by simp) *! b.2) ?_ (by rw [(L k l).2.2.2, val_bits 68]; /-> ⊢ 1 / 2 ^ 69 + 1 / 2 ^ 69 * 0.5 + 1 / 2 ^ 69 * 0.5 ≤ 1 / 2 ^ 68 -/ norm_num)⟩
    --> ⊢ ev T mem 1 (v.poly k) (v.poly k).d z - … = ↑(cf mem (v.poly k) 0 - if 0 = 0 then origin R k else 4 * inverse R k (0 - 1)) + ↑(cf mem (v.poly k) 1 - if 1 = 0 then origin R k else 4 * inverse R k (1 - 1)) * z.1 + ↑(cf mem (v.poly k) 2 - if 2 = 0 then origin R k else 4 * inverse R k (2 - 1)) * z.2
    simp [ev, hom, L k l, sum2, @Tab.Wt.succ _ _ 0 w.toWt (by simp), w.facts.1, mono]; /-> ⊢ ↑(cf mem (v.poly k) 0) + (↑(cf mem (v.poly k) 1) * z.1 + ↑(cf mem (v.poly k) 2) * z.2) - … = ↑(cf mem (v.poly k) 0) - ↑(origin R k) + (↑(cf mem (v.poly k) 1) - 4 * ↑(inverse R k 0)) * z.1 + (↑(cf mem (v.poly k) 2) - 4 * ↑(inverse R k 1)) * z.2 -/ ring
  have K (z : C2) (b : z ∈ box 1.535 1.535) := H.run (F := fun z => unchart R (4 * z.1, 4 * z.2)) (δ := 60) (z := (z.1 / 4, z.2 / 4)) r (by simp) (by fun_prop) (fun z => by
    --> z✝ : C2;  b : z✝ ∈ box 1.535 1.535;  z : C2
    --> ⊢ val { mx := Y, my := Y, D := min (J + 262144 - (Y + 8 * 1024)) (Y - 5 * 1024), J := J }.J ≤ ‖wr (fun z => (unchart R (4 * z.1, 4 * z.2)).1) (fun x => (unchart R (4 * x.1, 4 * x.2)).2) z‖ * rad (1353 + 1353 * 1)
    rw [show wr _ _ z = 16 * wr (fo R 0) (fo R 1) z by unfold fo; diff [wr, Nat.iterate, hen, unchart]; ring, wr_fo (abs_pos.1 d), rad_add, mul_one]; have := rad_pos 1353
    --> this : 0 < rad 1353  ⊢ … ≤ ‖16 * ↑(detOf R)⁻¹‖ * (rad 1353 * rad 1353)
    grw [← q1.1]; simp; field_simp; /-> ⊢ val J * |detOf R| ≤ 16 * 0.4 * rad 1353 -/ linarith [show val J * _ < _ from j])
    (fun z b => all2.1 (E z b)) (by rw [rad_nat 5 rfl]; linarith) (by constructor <;> simp <;> linarith [b.1, b.2]) i l
  simp only [zero_add, mul_div_cancel₀ _ (show (4 : ℂ) ≠ 0 by norm_num)] at K
  --> K : ∀ z ∈ box 1.535 1.535, WF T mem 1 1353 (v.poly i) ∧ ‖(hen^[i] (unchart R (z.1, z.2))).1 - ev T mem 1 (v.poly i) (v.poly i).d (z.1 / 4, z.2 / 4)‖ ≤ val (wrErr T { mx := Y, my := Y, D := min (J + 262144 - (Y + 8 * 1024)) (Y - 5 * 1024), J := J } (slope T mem (v.poly i) 1) (slope T mem (v.poly i) 1)) ∧ ∃ y ∈ dom 1 1353, (hen^[i] (unchart R (z.1, z.2))).1 = ev T mem 1 (v.poly i) (v.poly i).d y
  refine ⟨⟨ev T mem 1 (v.poly i) 1 0, fun z b => ?_⟩, ?_⟩
  --> z : C2;  b : z ∈ box 1.535 1.535
  --> ⊢ ‖fo R i z - ev T mem 1 (v.poly i) 1 0‖ ≤ val (nrm mem (v.poly i) 1)
  · obtain ⟨w, -, y, b, e⟩ := K z b
    --> w : WF T mem 1 1353 (v.poly i);  y : C2;  b : y ∈ dom 1 1353
    --> e : (hen^[i] (unchart R (z.1, z.2))).1 = ev T mem 1 (v.poly i) (v.poly i).d y
    exact norm_of (w.trunc b (d := 1) (by simp)) (by rw [fo, e]; /-> ⊢ ev T mem 1 (v.poly i) (v.poly i).d y - ev T mem 1 (v.poly i) 1 0 = ev T mem 1 (v.poly i) (v.poly i).d y - ev T mem 1 (v.poly i) 1 y -/ simp [ev, hom, mono])
  --> ⊢ val (nrm mem (v.poly i) 1) ≤ val Y
  by_cases c : 1 < (v.poly i).d; swap; /-> c : ¬1 < (v.poly i).d -/ exact val_le (by simp [nrm, c])
  --> c : 1 < (v.poly i).d
  refine le_trans ?_ ((H.sum fun _ _ => le_rfl).trans (val_le (r.2.2 i l).1))
  --> ⊢ val (nrm mem (v.poly i) 1) ≤ ∑ i_1 ∈ range ((v.poly (0 + i)).d - 1), val (nrm mem (v.poly (0 + i)) (1 + i_1))
  exact (single_le_sum (a := 0) (fun _ _ => val_nn) (by simpa)).trans_eq' (by simp)
theorem ends_near (w : Wf (pointF 7) a) (h : endsAt a t e = 0) : |worth (pointF 7) a - worth (gradeF 1) (stored t)| ≤ (e + 0.6) / 2 ^ 116 := by
  unfold endsAt at h; extract_lets d at h
  --> d : ℕ → ℕ
  --> h : max (max (gap (d 1) (2 * 2 ^ 29)) (gap (d 2) (2 ^ 28))) (max (gap (d 3) (2 ^ 28)) (gap (d 4) (2 ^ 28) - e)) = 0
  have ⟨p, q⟩ : (d 1 = 2 ^ 30 ∧ d 2 = 2 ^ 28 ∧ d 3 = 2 ^ 28) ∧ d 4 ≤ 2 ^ 28 + e ∧ 2 ^ 28 ≤ d 4 + e := by unfold gap at h; /-> h : max (max (max (d 1) (2 * 2 ^ 29) - min (d 1) (2 * 2 ^ 29)) (max (d 2) (2 ^ 28) - min (d 2) (2 ^ 28))) (max (max (d 3) (2 ^ 28) - min (d 3) (2 ^ 28)) (max (d 4) (2 ^ 28) - min (d 4) (2 ^ 28) - e)) = 0 -/ omega
  have : Ap _ d _ 2 (0.6 / 2 ^ 116) := ap_mac _ _ (w.ap.duo (@wf_stored t 1).ap) (ap_one.duo ap_neg) rfl (o := .inl (p.1.trans_le (by decide)))
  --> this : Ap { lo := 1, hi := 5, t := 2 * 2 ^ 29 } d (∑ i ∈ range 2, (if i = 0 then worth (pointF 7) a else worth (gradeF 1) (stored t)) * if i = 0 then 1 else -1) 2 (0.6 / 2 ^ 116)
  have := abs_le.1 this.err
  --> this : (-↑(0.6 / 2 ^ 116) ≤ worth … d - ∑ i ∈ range 2, …) ∧ (worth { lo := 1, hi := 5, t := 2 * 2 ^ 29 } d - ∑ i ∈ range 2, (if i = 0 then worth (pointF 7) a else worth (gradeF 1) (stored t)) * if i = 0 then 1 else -1) ≤ ↑(0.6 / 2 ^ 116)
  rw [sum2, show worth _ d = (d 4 - 2 ^ 28) / 2 ^ 116 by digits [p]] at this; push_cast at this; rify at q; /-> this : -(0.6 / 2 ^ 116) ≤ (↑(d 4) - 2 ^ 28) / 2 ^ 116 - (worth (pointF 7) a * 1 + worth (gradeF 1) (stored t) * -1) ∧ (↑(d 4) - 2 ^ 28) / 2 ^ 116 - (worth (pointF 7) a * 1 + worth (gradeF 1) (stored t) * -1) ≤ 0.6 / 2 ^ 116;  q : ↑(d 4) ≤ 2 ^ 28 + ↑e ∧ 2 ^ 28 ≤ ↑(d 4) + ↑e -/ absl []
def Steps (g : (ℕ → ℕ) → ℕ → ℕ) (P : (ℕ → ℕ) → Prop) : ℕ → (ℕ → ℕ) → Prop | 0, s => P s | n + 1, s => g s 6 ≤ 2 * 2 ^ 29 ∧ Steps g P n (g s)
theorem steps_of {g J P k} {run : ℕ → (ℕ → ℕ) → ℕ} {f : _ → ℕ} (E : ∀ n s, run n s = pointStep g J n s (fun _ => f s) fun u => if n - 1 < n then run (n - 1) u else 0) (c : J = 1 ∨ J = 6)
    (F : ∀ s, f s = 1 → Steps g P k s) (n s) (h : run n s = 1) : Steps g P (k + J * n) s := by
  induction n generalizing s with rw [E] at h
  --> h : (pointStep g J 0 s (fun x => f s) fun u => if 0 - 1 < 0 then run (0 - 1) u else 0) = 1
  --> ⊢ Steps g P (k + J * 0) s
  | zero => exact F s h
  | succ n ih =>
  --> ih : ∀ (s : ℕ → ℕ), run n s = 1 → Steps g P (k + J * n) s
  --> h : (pointStep g J (n + 1) s (fun x => f s) fun u => if n + 1 - 1 < n + 1 then run (n + 1 - 1) u else 0) = 1
  --> ⊢ Steps g P (k + J * (n + 1)) s
  obtain ⟨a, h⟩ := ite_one.1 (Eq.trans (if_neg (t := f s) n.succ_ne_zero).symm h)
  --> a : fold J (fun i y => max y (ahead g s (i + 1) 6)) 0 ≤ 2 * 2 ^ 29
  --> h : (if n + 1 - 1 < n + 1 then run (n + 1 - 1) (ahead g s J) else 0) = 1
  replace h := ih _ (ite_one.1 h).2
  --> h : Steps g P (k + J * n) (ahead g s J)
  have A (i) (l : i < 7) : ahead g s i = g^[i] s := by interval_cases i <;> rfl
  rw [mul_add, ← add_assoc]
  --> ⊢ Steps g P (k + J * n + J * 1) s
  rcases c with rfl | rfl <;> simp [fold_succ, A] at a h <;> simp [Steps, a, h]
def Runs (run : ℕ → (ℕ → ℕ) → (ℕ → ℕ) → ℕ) := ∀ n s t, run n s t = 1 → Steps advance (pointEnd · t = 1) n s
theorem node_orbit {B w inv run p q} (H : nodesOk B w) (r : Runs run) (ho : ∀ i, R.o i ≤ 2 ^ 29) (hm : ∀ i j, |matrix R i j| ≤ 2 ^ 28) (d : 0 < |detOf R|) (bd : ∀ i < R.n + 2, ∃ c, ∀ z ∈ box 1.535 1.535, ‖fo R i z - c‖ ≤ val Y)
    (hy : y = 1 + 4 * val Y * |detOf R| * R.n / 2 ^ 56) (sm : 4 * val Y * y < 2 ∧ y < (2 ^ 60 : ℕ)) (I : ∀ i < 2, ∀ j < 2, invOk R inv i j) (lp : p < 72) (lq : q < 72) (h : nodeRun B R inv run t p q = 1) :
    ∀ o < 2, 0 < t (2 * o) ∧ ‖fo R (R.n + o) (up (nodeX B p, nodeX B q)) - 1 / 2 - worth (gradeF 1) (stored fun w => t (w + 2 * o))‖ ≤ (t 4 + 2.6) / 2 ^ 116 := by
  have Y0 := val_pos Y; have d0 := abs_pos.1 d
  --> Y0 : 0 < val Y;  d0 : detOf R ≠ 0
  have L (i) (l : i < R.n + 2) : Lip (fo R i) 1 1 (val Y / 0.5) (val Y / 0.5) := (bd i l).elim fun c h =>
    ⟨ent_fo, fun z b => by simpa [dd_sub ent_fo] using And.intro (cauchy_x (r := 0.5) h (box_le b)) (cauchy_y (r := 0.5) h (box_le b))⟩
  set X := up (nodeX B p, nodeX B q)
  --> ⊢ ∀ o < 2, 0 < t (2 * o) ∧ ‖fo R (R.n + o) X - 1 / 2 - …‖ ≤ (↑(t 4) + 2.6) / 2 ^ 116
  let ρ (i : ℕ) := (1 + 4 * val Y * |detOf R| * i / 2 ^ 56) / 2 ^ 116
  have bX : X ∈ box _ _ := ⟨(node_le H lp).1, (node_le H lq).1⟩
  --> bX : X ∈ box (1 - 1 / 8192) (1 - 1 / 8192)
  have sρ {i} (l : i ≤ R.n) : ρ i ≤ 1 / 8192 := by unfold ρ; grw [l, ← hy, sm.2]; /-> ⊢ ↑(2 ^ 60) / 2 ^ 116 ≤ 1 / 8192 -/ norm_num
  let St (i) (s : ℕ → ℕ → ℕ) := Wf2 (pointF 7) s ∧ ∃ v ∈ box (ρ i) (ρ i), worth (pointF 7) (s 0) + 1 / 2 = fo R i (X + v) ∧ worth (pointF 7) (s 1) + 1 / 2 = fo R (i + 1) (X + v)
  have P {i a b} (h : St i (duo a b)) : St i (pointOf (pair a b)) := by
    simpa only [St, @Same.eq (pointOf (pair a b)) (duo a b) (pointF 7) (by unfold pointF; /-> ⊢ Same { lo := 1, hi := 7, t := 2 ^ 29 } (pointOf (pair a b)) (duo a b) -/ same <;> rfl)]
  have K (k i s) (l : i + k = R.n) (a : St i (pointOf s)) (h : Steps advance (pointEnd · t = 1) k s) : ∃ s, St R.n (pointOf s) ∧ pointEnd s t = 1 := by
    induction k generalizing i s with
    --> l : i + 0 = R.n;  h : Steps advance (fun x => pointEnd x t = 1) 0 s
    | zero => exact ⟨s, l ▸ a, h⟩
    | succ k ih =>
    --> ih : ∀ (i : ℕ) (s : ℕ → ℕ), i + k = R.n → St i (pointOf s) → Steps advance (fun x => pointEnd x t = 1) k s → ∃ s, St R.n (pointOf s) ∧ pointEnd s t = 1
    --> l : i + (k + 1) = R.n;  h : Steps advance (fun x => pointEnd x t = 1) (k + 1) s
    obtain ⟨w, v, b, e0, e1⟩ := a; rw [Wf2, all2] at w; rw [Steps, advance, memo_eq] at h
    --> H : nodesOk B w✝
    --> h : pair (pointOf s 1) (henon 7 (pointOf s 0) (pointOf s 1)) 6 ≤ 2 * 2 ^ 29 ∧ Steps advance (fun x => pointEnd x t = 1) k (pair (pointOf s 1) (henon 7 (pointOf s 0) (pointOf s 1)))
    --> w : Wf (pointF 7) (pointOf s 0) ∧ Wf (pointF 7) (pointOf s 1);  v : C2;  b : v ∈ box (ρ i) (ρ i)
    --> e0 : ↑(worth (pointF 7) (pointOf s 0)) + 1 / 2 = fo R i (X + v)
    --> e1 : ↑(worth (pointF 7) (pointOf s 1)) + 1 / 2 = fo R (i + 1) (X + v)
    have c := ap_henon w.1 w.2 h.1
    --> c : Ap (pointF 7) (henon 7 (pointOf s 0) (pointOf s 1)) (worth (pointF 7) (pointOf s 1) * (worth (pointF 7) (pointOf s 1) + 2) - worth (pointF 7) (pointOf s 0) - 1 / 25) 9 (1 / 2 ^ 172)
    have E : ρ (i + 1) = ρ i + 2 * (val Y / 0.5) / |detOf R|⁻¹ * (1 / 2 ^ 172) := by simp [ρ]; /-> ⊢ (1 + 4 * val Y * |detOf R| * (↑i + 1) / 2 ^ 56) / 2 ^ 116 = (1 + 4 * val Y * |detOf R| * ↑i / 2 ^ 56) / 2 ^ 116 + 2 * (val Y / 0.5) * |detOf R| * (2 ^ 172)⁻¹ -/ ring
    have := @sρ (i + 1) (by omega)
    --> this : ρ (i + 1) ≤ 1 / 8192
    obtain ⟨u, n, e⟩ := onto (R := 1) (z := X + v) (e := 1 / 2 ^ 172) (α := worth (pointF 7) (pointOf s 1) + 1 / 2) (β := worth (pointF 7) (henon 7 (pointOf s 0) (pointOf s 1)) + 1 / 2)
      (L (i + 1) (by omega)) (L (i + 2) (by omega)) (inv_pos.2 d) (by positivity) (by positivity) le_rfl (fun z _ => by norm_num [wr_fo d0 (i + 1), d0])
      (by simp only [fo_rec, ← e0, ← e1, sub_self, norm_zero, zero_add]; exact norm_by (norm_real_le c.err) (by push_cast; ring) (by simp)) ⟨norm_by (bX.1 +! b.1) rfl, norm_by (bX.2 +! b.2) rfl⟩
    --> u : C2
    --> n : u ∈ box (2 * (val Y / 0.5) / |detOf R|⁻¹ * (1 / 2 ^ 172)) (2 * (val Y / 0.5) / |detOf R|⁻¹ * (1 / 2 ^ 172))
    --> e : ↑(worth (pointF 7) (pointOf s 1)) + 1 / 2 = fo R (i + 1) (X + v + u) ∧ ↑(worth (pointF 7) (henon 7 (pointOf s 0) (pointOf s 1))) + 1 / 2 = fo R (i + 2) (X + v + u)
    exact ih (i + 1) _ (by omega) (P ⟨all2.2 ⟨w.2, c.wf⟩, v + u, E ▸ ⟨b.1 +! n.1, b.2 +! n.2⟩, add_assoc X v u ▸ e⟩) h.2
  unfold nodeRun at h; extract_lets z at h; rw [ite_one, max_le_iff] at h
  --> z : ℕ → ℕ → ℕ;  h : (z 0 1 ≤ 2 * 2 ^ 29 ∧ z 1 1 ≤ 2 * 2 ^ 29) ∧ run R.n (pair (z 0) (z 1)) t = 1
  have Z (i) (l : i < 2) : Ap (pointF 7) (z i) (origin R i - 1 / 2 + worth FI (invOf inv i 0) * nodeX B p + worth FI (invOf inv i 1) * nodeX B q) 2 (1 / 2 ^ 172) := by
    have V (j) := @Wf.ap FI (invOf inv i j) (wf_of fun _ => Nat.mod_lt _ (by simp))
    --> V : ∀ (j : ℕ), Ap FI (invOf inv i j) (worth FI (invOf inv i j)) FI.size 0
    have N {k} (l : k < 72) := ap_fixed 1 (2 ^ 29) (B.node k * 2 ^ 13) (by have := (H.1 k l).1; /-> k : ℕ;  l : k < 72;  this : B.node k + B.node (71 - k) = 2 ^ 17  ⊢ B.node k * 2 ^ 13 ≤ 2 * 2 ^ 29 -/ omega)
    --> N : ∀ {k : ℕ}, k < 72 → Ap { lo := 1, hi := 1 + 1, t := 2 ^ 29 } (fixed (B.node k * 2 ^ 13)) ((↑(B.node k * 2 ^ 13) - ↑(2 ^ 29)) / (2 ^ 29) ^ 1) (↑(2 ^ 29) / (2 ^ 29) ^ 1) 0
    have O := ap_fixed 1 (2 ^ 28) (R.o i) (ho i)
    --> O : Ap { lo := 1, hi := 1 + 1, t := 2 ^ 28 } (fixed (R.o i)) ((↑(R.o i) - ↑(2 ^ 28)) / (2 ^ 29) ^ 1) (↑(2 ^ 28) / (2 ^ 29) ^ 1) 0
    exact ap_mac _ _ (O.cons fun j _ => V j) (ap_neg.cons fun j _ => @N (sif (j = 0) p q) (by cases j; exact lp; exact lq)) (by simp [sum_range_succ, origin, nodeX]; ring) (o := .inl (by interval_cases i; exact h.1.1; exact h.1.2))
  obtain ⟨s, ⟨w, v, b, e⟩, h⟩ := K _ 0 _ (by simp) (P (by
    --> ⊢ St 0 (duo (z 0) (z 1))
    rw [all2] at Z; let x : R2 := (worth (pointF 7) (z 0) + 1 / 2, worth (pointF 7) (z 1) + 1 / 2)
    --> Z : Ap (pointF 7) (z 0) (origin R 0 - 1 / 2 + worth FI (invOf inv 0 0) * nodeX B p + worth FI (invOf inv 0 1) * nodeX B q) 2 (1 / 2 ^ 172) ∧ Ap (pointF 7) (z 1) (origin R 1 - 1 / 2 + worth FI (invOf inv 1 0) * nodeX B p + worth FI (invOf inv 1 1) * nodeX B q) 2 (1 / 2 ^ 172)
    refine ⟨all2.2 ⟨Z.1.wf, Z.2.wf⟩, up (chart R x) - X, (all2 (P := fun i => ‖co i (up (chart R x) - X)‖ ≤ ρ 0)).1 fun i l => ?_, by simpa [co, x, duo, eq_comm] using all2.1 (fo_chart d0 0 x)⟩
    --> i : ℕ;  l : i < 2  ⊢ ‖co i (up (chart R x) - X)‖ ≤ ρ 0
    have V (j k) := norm_real_le ((lt_div_iff₀ (by simp)).2 (I i l j k)).le
    --> V : ∀ j < 2, ‖↑(∑ k ∈ range 2, matrix R i k * worthOf FI (invOf inv k j) - ↑(if i = j then 1 else 0))‖ ≤ 1 / 2 ^ 118
    refine norm_by (V 0 two_pos *! bX.1 +! V 1 one_lt_two *! bX.2 +! norm_real_le (hm i 0 *| Z.1.err +| hm i 1 *| Z.2.err)) ?_ (by norm_num [ρ])
    interval_cases i <;> simp [co, up, chart, cr, org, row, sum2, X, x] <;> ring)) (r _ _ _ h.2)
  --> H : nodesOk B w✝;  s : ℕ → ℕ;  h : pointEnd s t = 1;  w : Wf2 (pointF 7) (pointOf s);  v : C2
  --> b : v ∈ box (ρ R.n) (ρ R.n)
  --> e : ↑(worth (pointF 7) (pointOf s 0)) + 1 / 2 = fo R R.n (X + v) ∧ ↑(worth (pointF 7) (pointOf s 1)) + 1 / 2 = fo R (R.n + 1) (X + v)
  intro o l
  --> o : ℕ;  l : o < 2
  have k : 0 < t (2 * o) ∧ endsAt (pointOf s o) (fun w => t (w + 2 * o)) (t 4) = 0 := by
    unfold pointEnd at h; /-> h : min (min (min (t 0) (t 1)) (min (t 2) (t 3))) 1 - max (endsAt (pointOf s 0) t (t 4)) (endsAt (pointOf s 1) (fun w => t (w + 2)) (t 4)) = 1 -/ interval_cases o <;> simp only [mul_zero, add_zero, mul_one] <;> (try eta_reduce) <;> omega
  have := sρ le_rfl
  --> this : ρ R.n ≤ 1 / 8192
  refine ⟨k.1, norm_by (norm_real_le (ends_near (w o l) k.2) -! (L (R.n + o) (by omega)).mvt (z' := X + v) ⟨norm_by (bX.1 +! b.1) rfl, norm_by (bX.2 +! b.2) rfl⟩ (box_le bX) (norm_of b.1 (by simp)) (norm_of b.2 (by simp))) ?_ ?_⟩
  --> ⊢ … = ↑(worth (pointF 7) (pointOf s o) - worth (gradeF 1) (stored fun w => t (w + 2 * o))) - (fo R (R.n + o) (X + v) - fo R (R.n + o) X)
  · interval_cases o <;> simp only [add_zero, ← e.1, ← e.2] <;> push_cast <;> ring
  --> ⊢ (↑(t 4) + 0.6) / 2 ^ 116 + (val Y / 0.5 * ρ R.n + val Y / 0.5 * ρ R.n) ≤ (↑(t 4) + 2.6) / 2 ^ 116
  · simp only [ρ, ← hy]; norm_num; /-> ⊢ (↑(t 4) + 3 / 5) / 83076749736557242056487941267521536 + (val Y / (1 / 2) * (y / 83076749736557242056487941267521536) + val Y / (1 / 2) * (y / 83076749736557242056487941267521536)) ≤ (↑(t 4) + 13 / 5) / 83076749736557242056487941267521536 -/ linarith

end M
end
end

section -- U.Atlas

/-! The table of leaves is correct. -/
noncomputable section
namespace M
open Finset
set_option maxHeartbeats 300000
structure Build.Ok (G : Build) : Prop extends G.A.T.Ok where
  line (L j) : ∀ o < 2, ∀ w < 2, G.line L o j w = lineWord G.A G.B G.C (G.lineRoot L) L o j w
  dot : G.dot = lineDot G.B G.line
  nodes : ∃ w, nodesOk G.B w
  node : ∀ k < 72, ∃ S, Row1 G.B k 1 65536 (0 : ℕ) (G.B.node k - (65536 : ℕ)) S
  part : ∀ N < 129, ∀ k < N, G.B.rowAt N = 0 ∨ ∃ S, Row1 G.B (G.B.rowAt N + 12 * k) 12 N (1 : ℕ) ((2 * k + 1 : ℕ) - N) S
def RootOk (G : Build) (r : ℕ) (R : Root) := linesOk G r ∧ detOf R ≠ 0 ∧ ∃ x, x + tailOf G.B R (coefSize G r) 12 + 726 / 2 ^ 116 < val (R.E 0) ∧
  65536 * x + (max (R.N 0) (R.N 1) : ℕ) * (121 * tailOf G.B R (coefSize G r) 9 + 1024 * tailOf G.B R (coefSize G r) 12) + 1 / 2 ^ 66 < val (R.E 1) ∧
  jerk (coefSize G r) + (max (R.N 0) (R.N 1) ^ 2 : ℕ) * (14641 * tailOf G.B R (coefSize G r) 5 + (2 ^ 20 : ℕ) * tailOf G.B R (coefSize G r) 12) + 1 / 2 ^ 66 < val (R.E 2) ∧
  ∀ o < 2, ∀ X u, ‖X‖ ≤ 1 - 7 / 2 ^ 16 → n1 (u - X) ≤ 1 / 2 ^ 16 → ‖fo R (R.n + o) (up u) - 1 / 2 - ser 0 0 (rootC G r o) u‖ ≤ x ∧
    ∀ y, (∀ k l, k + l = 2 → |ser k l (rootC G r o) X| + jerk (coefSize G r) ≤ y) → ∀ l < 2, ‖dd (co l ((1, 0), 0, 1)) (fo R (R.n + o) · - 1 / 2) (up u) - ser (1 - l) l (rootC G r o) X‖ ≤ 65536 * x + y * n1 (u - X)
variable {G : Build} {r o : ℕ}
theorem rootC_le (l : o < 2) (i j) : |rootC G r o i j| ≤ coefSize G r i j := single_le_sum (f := (|rootC G r · i j|)) (by simp) (mem_range.2 l)
theorem Build.Ok.dot2 (H : G.Ok) (L : linesOk G r) (l : o < 2) {m v g w x y} (h : 0 < G.dot (lineAt G.A r + m) o v g w) (c : m < 72 + 12 * (rootNo G.A r).N 0)
    (p : Wide (G.B.S (if m < 72 then m else G.B.rowAt ((rootNo G.A r).N 0) + (m - 72))) x) (q : Wide (G.B.S v) y) (b : 1 ≤ g ∧ g ≤ 4) :
    |worth (gradeF g) (stored (G.dot (lineAt G.A r + m) o v g)) - total2 (rootC G r o) (x · * y ·)| ≤ 5.3 / 2 ^ 116 := by
  rw [H.dot] at *
  --> h : 0 < lineDot G.B G.line (lineAt G.A r + m) o v g w
  --> ⊢ |worth (gradeF g) (stored (lineDot G.B G.line (lineAt G.A r + m) o v g)) - …| ≤ 5.3 / 2 ^ 116
  have ⟨e, L⟩ := L.2 m c
  --> e : G.lineRoot (lineAt G.A r + m) = r
  --> L : ∀ o < 2, ∀ j < 33, ∀ w < 2, 0 < G.line (lineAt G.A r + m) o j w
  have K (j) (n : j ∈ range 33) : |coefOf (G.line (lineAt G.A r + m) o j) j - ∑ i ∈ range 33, rootC G r o i j * x i| ≤ 5 / 2 ^ 122 := by
    have a := L o l j (by rg) 0 two_pos; have E := H.line (lineAt G.A r + m) j o l
    --> a : 0 < G.line (lineAt G.A r + m) o j 0
    --> E : ∀ w < 2, G.line (lineAt G.A r + m) o j w = lineWord G.A G.B G.C (G.lineRoot (lineAt G.A r + m)) (lineAt G.A r + m) o j w
    rw [e] at E; rw [E 0 two_pos] at a; rw [coefOf_eq E]; /-> a : 0 < lineWord G.A G.B G.C r (lineAt G.A r + m) o j 0;  E : ∀ w < 2, G.line (lineAt G.A r + m) o j w = lineWord G.A G.B G.C r (lineAt G.A r + m) o j w  ⊢ |worth (gradeF (grade j)) (stored (lineWord G.A G.B G.C r (lineAt G.A r + m) o j)) - …| ≤ 5 / 2 ^ 122 -/ exact dot_near (by rwa [Nat.add_sub_cancel_left]) a (grade_mem j)
  refine ab_by (dot_near q h b +| ab_sum fun j n => K j n *| (q j (by rg)).le) ?_ (by norm_num)
  --> ⊢ (… - …) = worth (gradeF g) (stored (dotWord (fun j k => G.line (lineAt G.A r + m) o j k) (G.B.S v) g)) - ∑ i ∈ range 33, coefOf (fun k => G.line (lineAt G.A r + m) o i k) i * y i + ∑ i ∈ range 33, (coefOf (G.line (lineAt G.A r + m) o i) i - ∑ i_1 ∈ range 33, rootC G r o i_1 i * x i_1) * y i
  simp only [total2, sub_mul, sum_sub_distrib, sum_mul, mul_assoc, sub_add_sub_cancel]; /-> ⊢ … - ∑ x_1 ∈ range 33, ∑ x_2 ∈ range 33, rootC G r o x_2 x_1 * (x x_2 * y x_1) = … - ∑ x_1 ∈ range 33, ∑ x_2 ∈ range 33, rootC G r o x_2 x_1 * (x x_2 * y x_1) -/ rfl
theorem root_sound {At P mem err ok Y J e inv run} (h : rootOk G r (orbitVM At P) mem err ok Y J e inv run = 1) (H : G.Ok) (U : Runs run)
    (em : ∀ p, ∃ rd ld, (∀ i < p, rd i = mem i) ∧ mem p = orbitEntry G.A.T (orbitVM At P) rd ld p) (ee : ∀ k, err k = orbitErr G.A.T (orbitVM At P) mem k)
    (eo : ∀ k, ok k = 1 → valid G.A.T (orbitVM At P) mem k = 1) : RootOk G r (rootNo G.A r) := by
  obtain ⟨⟨L, O, I, N⟩, h⟩ := ite_one.1 h
  --> h : errorsOk G.B (rootNo G.A r) (fun i j => coefSize G r i j) Y (max (nrm mem ((orbitVM At P).poly (rootNo G.A r).n) 1) (nrm mem ((orbitVM At P).poly ((rootNo G.A r).n + 1)) 1)) e = 1
  --> L : tst (linesOk G r);  O : tst (orbitOk G.A.T (rootNo G.A r) (orbitVM At P) mem err ok Y J)
  --> I : ∀ i < 2, ∀ j < 2, (fun i j => if invOk (rootNo G.A r) inv i j then 1 else 0) i j = 1
  --> N : ∀ x < 72, ∀ y < 72, (fun x y => nodeRun G.B (rootNo G.A r) inv run (fun w => sif (w < 4) (G.dot (lineAt G.A r + x) (w / 2) y 1 (w % 2)) e) x y) x y = 1
  replace L := un L; replace O := un O; obtain ⟨sm, e0, e1, e2⟩ := un h
  --> L : linesOk G r;  O : orbitOk G.A.T (rootNo G.A r) (orbitVM At P) mem err ok Y J
  --> sm : 4 * power Y * (1 + 4 * power Y * |detOf (rootNo G.A r)| * ↑(rootNo G.A r).n / 2 ^ 56) < 2 ∧ 1 + 4 * power Y * |detOf (rootNo G.A r)| * ↑(rootNo G.A r).n / 2 ^ 56 < ↑(2 ^ 60)
  --> e0 : 13.7 * ↑(e + 8) / 2 ^ 116 + 4.7 * (power (max (nrm mem ((orbitVM At P).poly (rootNo G.A r).n) 1) (nrm mem ((orbitVM At P).poly ((rootNo G.A r).n + 1)) 1)) + total2 (fun i j => coefSize G r i j) fun i j => if i + j = 0 then 0 else 3.4 ^ (i + j)) / 2 ^ 100 + tailOf G.B (rootNo G.A r) (fun i j => coefSize G r i j) 12 + 726 / 2 ^ 116 < power ((rootNo G.A r).E 0)
  --> e2 : (jerk fun i j => coefSize G r i j) + ↑(max ((rootNo G.A r).N 0) ((rootNo G.A r).N 1) ^ 2) * (14641 * tailOf G.B (rootNo G.A r) (fun i j => coefSize G r i j) 5 + ↑(2 ^ 20) * tailOf G.B (rootNo G.A r) (fun i j => coefSize G r i j) 12) + 1 / 2 ^ 66 < power ((rootNo G.A r).E 2)
  have M : Mach G.A.T (orbitVM At P) mem err ((rootNo G.A r).n + 2) := by
    refine ⟨H.1, fun p => (em p).imp fun _ => .imp fun _ => .imp_right (·.trans ?_), fun k => ⟨err, ?_⟩, fun k l => eo k (O.1.1 k l), fun _ => Nat.succ_pos _⟩
    swap
    --> p : ℕ;  x✝ : mem p = orbitEntry G.A.T (orbitVM At P) x✝² x✝¹ p
    --> ⊢ orbitEntry G.A.T (orbitVM At P) x✝² x✝¹ p = entry G.A.T (orbitVM At P) x✝² x✝¹ p
    · have this (k) : ((orbitVM At P).ins k).kind ≠ 0 ∧ ((orbitVM At P).ins k).w = 1 ∧ ((orbitVM At P).ins k).b = 1353 ∧ ((orbitVM At P).poly k).n2 = 0 := by simp [orbitVM]; /-> ⊢ ¬(if k ≤ 1 then 2 else 1) = 0 -/ split_ifs <;> simp
      simp +contextual only [orbitEntry, entry, orbitWord, word, this, sif_eq, reduceIte, Nat.reduceEqDiff, add_zero, Nat.not_lt_zero, zero_add]
    --> k : ℕ
    --> ⊢ err k = errEntry G.A.T (orbitVM At P) mem (before err k) (fun k => if ((orbitVM At P).ins k).kind = 1 then henDefect G.A.T (orbitVM At P) mem k else 0) err k
    · by_cases c : k ≤ 1 <;> simp [errEntry, ee k, orbitErr, orbitVM, c]
  have B := orbit_bound M O fun k l => by simp only [ee, orbitErr, orbitVM, l]; /-> k : ℕ;  l : k < 2  ⊢ (long) -/ simp
  --> B : ∀ i < (rootNo G.A r).n + 2, (∃ c, ∀ z ∈ box 1.535 1.535, ‖fo (rootNo G.A r) i z - c‖ ≤ val (nrm mem ((orbitVM At P).poly i) 1)) ∧ val (nrm mem ((orbitVM At P).poly i) 1) ≤ val Y
  obtain ⟨w, W⟩ := H.nodes
  --> w : ℕ → ℝ;  W : nodesOk G.B w
  have S {k} (l : k < 72) : Wide (G.B.S k) (Tk 0 · (nodeX G.B k)) := fun i c => by
    --> k : ℕ;  l : k < 72;  i : ℕ;  c : i < 33
    --> ⊢ Ap (basisF (grade i)) (wideStored (G.B.S k i)) ((fun x => Tk 0 x (nodeX G.B k)) i) 2.001 (1 / 2 ^ (144 - 22 * grade i))
    obtain ⟨S, e, w, -, z⟩ := H.node k l
    --> h✝ : rootOk G r (orbitVM At P) mem err ok Y J e✝ inv run = 1
    --> h : errorsOk G.B (rootNo G.A r) (fun i j => coefSize G r i j) Y … e✝ = 1
    --> N : ∀ x < 72, ∀ y < 72, (fun x y => nodeRun G.B (rootNo G.A r) inv run (fun w => sif (w < 4) … e✝) x y) x y = 1
    --> e0 : 13.7 * ↑(e✝ + 8) / 2 ^ 116 + … + … + 726 / 2 ^ 116 < power ((rootNo G.A r).E 0)
    --> W : nodesOk G.B w✝;  S : ℕ → ℕ → ℝ
    --> e : ∀ i < 33, ∀ (k_1 : ℕ) (t : ℝ), ∑ a ∈ range 33, S i a * Tk k_1 a t = (↑0 / ↑65536) ^ k_1 * Tk k_1 i ((↑0 * t + (↑(G.B.node k) - ↑65536)) / ↑65536)
    --> w : ∀ a < 1, Wide (G.B.S (k + a)) fun x => S x a;  z : ↑0 = 0 → ∀ (i a : ℕ), S i (a + 1) = 0
    specialize e i c 0 0; rw [sum_range_succ'] at e; simp [z, sub_div] at e
    --> e : S i 0 = Tk 0 i (↑(G.B.node k) / 65536 - 1)
    simpa only [e] using! w 0 one_pos i c
  refine ⟨L, abs_pos.1 O.1.2.2.1, _, e0, e1, e2, fun o l X u p q => ?_⟩
  --> o : ℕ;  l : o < 2;  X u : R2;  p : ‖X‖ ≤ 1 - 7 / 2 ^ 16;  q : n1 (u - X) ≤ 1 / 2 ^ 16  ⊢ (long)
  obtain ⟨c, C⟩ := (B _ (Nat.add_lt_add_left l _)).1
  --> c : ℂ
  --> C : ∀ z ∈ box 1.535 1.535, ‖fo (rootNo G.A r) ((rootNo G.A r).n + o) z - c‖ ≤ val (nrm mem ((orbitVM At P).poly ((rootNo G.A r).n + o)) 1)
  --> ⊢ (long)
  refine (fit_near (c := c - 1 / 2) (e := (e + 8 : ℕ) / 2 ^ 116) (m := power (max (nrm mem ((orbitVM At P).poly (rootNo G.A r).n) 1) (nrm mem ((orbitVM At P).poly ((rootNo G.A r).n + 1)) 1)))
    W (fo _ (_ + o) · - 1 / 2) (by fun_prop) (fun z b => norm_by (C z b) (l := val_le (by interval_cases o <;> simp))) (fun i a j b => ?_) (rootC_le l) (le_of_eq (by rw [← mul_div_assoc])) p q)
  --> i : ℕ;  a : i < 72;  j : ℕ;  b : j < 72
  --> ⊢ ‖fo (rootNo G.A r) ((rootNo G.A r).n + o) (up (nodeX G.B i, nodeX G.B j)) - 1 / 2 - ↑(ser 0 0 (rootC G r o) (nodeX G.B i, nodeX G.B j))‖ ≤ ↑(e + 8) / 2 ^ 116
  have ⟨p, q⟩ := node_orbit W U (fun _ => (half_lt ..).le) (fun i j => by have : (rootNo G.A r).M i j 0 < 2 ^ 29 := half_lt ..; rify at this; unfold matrix; push_cast; absl [((rootNo G.A r).M i j 0).cast_nonneg (α := ℝ)]) O.1.2.2.1
    (fun i l => (B i l).1.imp fun _ h z b => (h z b).trans (B i l).2) rfl sm (fun i a j b => un (I i a j b)) a b (N i a j b) o l
  --> p : 0 < sif (2 * o < 4) (G.dot (lineAt G.A r + i) (2 * o / 2) j 1 (2 * o % 2)) e
  --> q : ‖fo (rootNo G.A r) ((rootNo G.A r).n + o) (up (nodeX G.B i, nodeX G.B j)) - 1 / 2 - ↑(worth (gradeF 1) (stored fun w => sif (w + 2 * o < 4) (G.dot (lineAt G.A r + i) ((w + 2 * o) / 2) j 1 ((w + 2 * o) % 2)) e))‖ ≤ (↑(sif (4 < 4) (G.dot (lineAt G.A r + i) (4 / 2) j 1 (4 % 2)) e) + 2.6) / 2 ^ 116
  have E (w) (c : w < 2) : sif (w + 2 * o < 4) (G.dot (lineAt G.A r + i) ((w + 2 * o) / 2) j 1 ((w + 2 * o) % 2)) e = G.dot (lineAt G.A r + i) o j 1 w := by interval_cases o <;> interval_cases w <;> rfl
  rw [show worth (gradeF 1) _ = worth (gradeF 1) _ from (coefOf_eq (i := 0) fun _ _ => rfl).symm.trans (coefOf_eq E)] at q
  --> q : ‖… - ↑(worth (gradeF 1) (stored (G.dot (lineAt G.A r + i) o j 1)))‖ ≤ …
  exact norm_by (q +! norm_real_le (H.dot2 L l (E 0 two_pos ▸ (zero_add (2 * o)).symm ▸ p) (by omega) (by rw [if_pos a]; exact S a) (S b) (by simp))) (by unfold ser; push_cast; ring) (by simp; /-> ⊢ (↑e + 2.6) / 2 ^ 116 + 5.3 / 2 ^ 116 ≤ (↑e + 8) / 2 ^ 116 -/ linarith)
attribute [local irreducible] leafJet in
theorem atlas_sound {n} (H : G.Ok) (ld : G.A.lead = leadOf G.A.T) (el : ∀ s p, G.A.leaf s p = leafWord G.A G.B G.dot (G.head s) (G.code p) p) (C : codeOk G.code)
    (F : ∀ s, leafOk G.A n s (G.head s) (bent G.A s (G.head s))) (Q : ∀ r < n, RootOk G r (rootNo G.A r)) : G.A.Ok := by
  refine ⟨H.1, ld, fun key h z t hz ht bad o l => ?_⟩
  --> key : ℕ;  h : G.A.leaf (slotOf G.A key) 0 % 2 ^ 28 = key + 2 ^ 27;  z : R2;  t : ℕ → ℕ → ℕ
  --> hz : ∀ i < 2, |cr (z - org (rootAt G.A key)) (row (rootAt G.A key) i)| ≤ 1 - 7 / 2 ^ 16
  --> ht : ∀ i < 2, Ap FX (t i) (↑((rootAt G.A key).N i) * cr (z - org (rootAt G.A key)) (row (rootAt G.A key) i) - (2 * ↑(leafNo key i) + 1 - ↑((rootAt G.A key).N i))) 1 0
  --> bad : (leafJet (G.A.leaf (slotOf G.A key)) (rootAt G.A key).N t).bad = 0;  o : ℕ;  l : o < 2
  --> ⊢ Approx (rootAt G.A key) (G.A.leaf (slotOf G.A key) 0) z (leafJet (G.A.leaf (slotOf G.A key)) (rootAt G.A key).N t) o
  generalize slotOf G.A key = s at *
  --> s : ℕ;  h : G.A.leaf s 0 % 2 ^ 28 = key + 2 ^ 27
  --> bad : (leafJet (G.A.leaf s) (rootAt G.A key).N t).bad = 0
  --> ⊢ Approx (rootAt G.A key) (G.A.leaf s 0) z (leafJet (G.A.leaf s) (rootAt G.A key).N t) o
  rw [el, leafWord, if_pos (.inl rfl)] at h ⊢
  --> h : G.head s % 2 ^ 28 = key + 2 ^ 27
  --> ⊢ Approx (rootAt G.A key) (G.head s) z (leafJet (G.A.leaf s) (rootAt G.A key).N t) o
  have ⟨h0, hk⟩ : G.head s ≠ 0 ∧ G.head s % 2 ^ 27 = key := by omega
  obtain ⟨r, lk, pos, bd⟩ := hk ▸ (F s).resolve_left h0
  --> r : key / 2 ^ 14 < n;  lk : ∀ i < 2, leafNo key i < (rootAt G.A key).N i
  --> pos : ∀ p < 200, 0 < G.A.leaf s p
  --> bd : ∀ o < 2, ∀ k < 3, ∀ l < 3 - k, k + l = 0 ∨ bent G.A s (G.head s) o k l = 1
  obtain ⟨L, d, x, e0, e1, e2, Q⟩ : RootOk G _ (rootAt G.A key) := Q _ r
  --> L : linesOk G (key / 2 ^ 14);  d : detOf (rootAt G.A key) ≠ 0;  x : ℝ
  --> e0 : x + tailOf G.B (rootAt G.A key) (coefSize G (key / 2 ^ 14)) 12 + 726 / 2 ^ 116 < val ((rootAt G.A key).E 0)
  --> e1 : 65536 * x + ↑(max ((rootAt G.A key).N 0) ((rootAt G.A key).N 1)) * (121 * tailOf G.B (rootAt G.A key) (coefSize G (key / 2 ^ 14)) 9 + 1024 * tailOf G.B (rootAt G.A key) (coefSize G (key / 2 ^ 14)) 12) + 1 / 2 ^ 66 < val ((rootAt G.A key).E 1)
  --> e2 : jerk (coefSize G (key / 2 ^ 14)) + ↑(max ((rootAt G.A key).N 0) ((rootAt G.A key).N 1) ^ 2) * (14641 * tailOf G.B (rootAt G.A key) (coefSize G (key / 2 ^ 14)) 5 + ↑(2 ^ 20) * tailOf G.B (rootAt G.A key) (coefSize G (key / 2 ^ 14)) 12) + 1 / 2 ^ 66 < val ((rootAt G.A key).E 2)
  have hN (i) : (rootAt G.A key).N i ≤ 128 := Nat.mod_lt _ (by simp)
  have N0 (i) : (0 : ℝ) < (rootAt G.A key).N i := Nat.cast_pos.2 (Nat.succ_pos _)
  obtain ⟨⟨P, p⟩, S, q⟩ := all2.1 fun i c => (H.part _ (Nat.lt_succ_of_le (hN i)) _ (lk i c)).resolve_left (L.1 i c).ne'
  --> P : ℕ → ℕ → ℝ
  --> p : Row1 G.B (G.B.rowAt ((rootAt G.A key).N 0) + 12 * leafNo key 0) 12 ((rootAt G.A key).N 0) (↑1) (↑(2 * leafNo key 0 + 1) - ↑((rootAt G.A key).N 0)) P
  --> S : ℕ → ℕ → ℝ
  --> q : Row1 G.B (G.B.rowAt ((rootAt G.A key).N 1) + 12 * leafNo key 1) 12 ((rootAt G.A key).N 1) (↑1) (↑(2 * leafNo key 1 + 1) - ↑((rootAt G.A key).N 1)) S
  have ts := tail_sum (@rootC_le G (key / 2 ^ 14) o l) (p.2.2.1.resolve_left (by simp)) (q.2.2.1.resolve_left (by simp))
  --> ts : ∀ d < 13, (∑ b ∈ range 33, ∑ a ∈ range 33, if d ≤ a + b then |total2 (rootC G (key / 2 ^ 14) o) fun i j => P i a * S j b| else 0) ≤ tailOf G.B (rootAt G.A key) (coefSize G (key / 2 ^ 14)) d
  have t0 (d l) := le_trans (a := 0) (by clear * -; positivity) (ts d l)
  --> t0 : ∀ d < 13, 0 ≤ tailOf G.B (rootAt G.A key) (coefSize G (key / 2 ^ 14)) d
  have T := trunc_le (z := (_, _)) ((all2.1 ht).1.le.trans_eq Rat.cast_one) ((all2.1 ht).2.le.trans_eq Rat.cast_one) (s := leafC (G.A.leaf s) o) (fun i j c => ?_)
    ts
  swap
  --> i j : ℕ;  c : i + j < 12
  --> ⊢ |leafC (G.A.leaf s) o i j - total2 (rootC G (key / 2 ^ 14) o) fun i_1 j_1 => P i_1 i * S j_1 j| ≤ 6 / 2 ^ 116
  · have E (w) (a : w < 2) (b : 6 * w + (6 - (i + j)) ≠ 0) : G.A.leaf s (place o j i w) = coefWord G.A G.B G.dot key o j i w ∧ 0 < G.A.leaf s (place o j i w) := by
      have C := (C o l j (by omega) i (by omega) w a).resolve_left b
      --> C : place o j i w < 200 ∧ G.code (place o j i w) = o + 2 * w + 4 * i + 64 * j
      refine ⟨?_, pos _ C.1⟩
      --> ⊢ G.A.leaf s (place o j i w) = coefWord G.A G.B G.dot key o j i w
      rw [el, leafWord, if_neg (not_or.2 ⟨show place o j i w ≠ 0 from Nat.succ_ne_zero _, h0⟩), hk, C.2]; clear * - a c l; /-> ⊢ coefWord G.A G.B G.dot key ((o + 2 * w + 4 * i + 64 * j) % 2) ((o + 2 * w + 4 * i + 64 * j) / 64) ((o + 2 * w + 4 * i + 64 * j) / 4 % 16) ((o + 2 * w + 4 * i + 64 * j) / 2 % 2) = coefWord G.A G.B G.dot key o j i w -/ refine congr(coefWord _ _ _ _ $(?_) $(?_) $(?_) $(?_)) <;> omega
    have b : 1 ≤ tier (i + j) ∧ tier (i + j) ≤ 4 := by unfold tier; /-> ⊢ 1 ≤ 1 + min ((i + j) / 3) 2 + min ((i + j) / 10) 1 ∧ 1 + min ((i + j) / 3) 2 + min ((i + j) / 10) 1 ≤ 4 -/ omega
    have e := E 1 one_lt_two (by omega)
    --> e : G.A.leaf s (place o j i 1) = coefWord G.A G.B G.dot key o j i 1 ∧ 0 < G.A.leaf s (place o j i 1)
    refine ab_by (H.dot2 L l (e.1 ▸ e.2) (by have : _ < (rootNo ..).N 0 := lk 0 two_pos; omega) (by simpa [add_assoc] using! p.2.1 i (by omega)) (add_assoc (G := ℕ) .. ▸ q.2.1 j (by omega)) b -|
      (@wf_stored (coefWord G.A G.B G.dot key o j i) _).head 4 ⟨b.2, show 4 < 6 by simp⟩) (Eq.trans (congrArg (· - _) (worth_congr fun p n => ?_).1) (sub_sub_sub_cancel_left ..).symm) (by norm_num)
    --> F : ∀ (s : ℕ), leafOk G.A n✝ s (G.head s) (bent G.A s (G.head s))
    --> Q✝ : ∀ r < n✝, RootOk G r (rootNo G.A r);  r : key / 2 ^ 14 < n✝;  p : ℕ
    --> n : p ∈ Ico (coefF (i + j)).lo (coefF (i + j)).hi
    --> ⊢ coefs (G.A.leaf s) o j i p = stored (coefWord G.A G.B G.dot key o j i) p
    simp only [coefF, tier, mem_Ico] at n
    --> n : 1 + min ((i + j) / 3) 2 + min ((i + j) / 10) 1 ≤ p ∧ p < 5
    rw [stored, sif_eq, if_neg (by omega), ← (E _ (by omega) (by omega)).1]; /-> ⊢ coefs (G.A.leaf s) o j i p = half (G.A.leaf s (place o j i (p / 3))) p -/ rfl
  have ⟨V, J⟩ := leaf_sound ht hN rfl bad o l
  --> V : Ap FC ((leafJet (G.A.leaf s) (rootAt G.A key).N t).c o) (lser 0 0 (leafC (G.A.leaf s) o) (↑((rootAt G.A key).N 0) * cr (z - org (rootAt G.A key)) (row (rootAt G.A key) 0) - (2 * ↑(leafNo key 0) + 1 - ↑((rootAt G.A key).N 0))) (↑((rootAt G.A key).N 1) * cr (z - org (rootAt G.A key)) (row (rootAt G.A key) 1) - (2 * ↑(leafNo key 1) + 1 - ↑((rootAt G.A key).N 1)))) 9 (210 / 2 ^ 116)
  replace bd (o a k b l c) := (bd o a k b l c).imp_right un
  --> bd : ∀ o < 2, ∀ k < 3, ∀ l < 3 - k, k + l = 0 ∨ bendOk G.A.T (rootAt G.A (G.head s % 2 ^ 27)) (fun p => G.A.leaf s p) (G.head s) o k l
  clear F el C pos; dsimp only [bendOk] at bd; rw [hk] at bd; generalize rootAt G.A key = R at *
  --> R : Root;  hz : ∀ i < 2, |cr (z - org R) (row R i)| ≤ 1 - 7 / 2 ^ 16
  --> ht : ∀ i < 2, Ap FX (t i) (↑(R.N i) * cr (z - org R) (row R i) - (2 * ↑(leafNo key i) + 1 - ↑(R.N i))) 1 0
  --> bad : (leafJet (G.A.leaf s) R.N t).bad = 0;  lk : ∀ i < 2, leafNo key i < R.N i;  d : detOf R ≠ 0
  --> e0 : x + tailOf G.B R (coefSize G (key / 2 ^ 14)) 12 + 726 / 2 ^ 116 < val (R.E 0)
  --> e1 : 65536 * x + ↑(max (R.N 0) (R.N 1)) * (121 * tailOf G.B R (coefSize G (key / 2 ^ 14)) 9 + 1024 * tailOf G.B R (coefSize G (key / 2 ^ 14)) 12) + 1 / 2 ^ 66 < val (R.E 1)
  --> e2 : jerk (coefSize G (key / 2 ^ 14)) + ↑(max (R.N 0) (R.N 1) ^ 2) * (14641 * tailOf G.B R (coefSize G (key / 2 ^ 14)) 5 + ↑(2 ^ 20) * tailOf G.B R (coefSize G (key / 2 ^ 14)) 12) + 1 / 2 ^ 66 < val (R.E 2)
  --> hN : ∀ (i : ℕ), R.N i ≤ 128;  N0 : ∀ (i : ℕ), 0 < ↑(R.N i)
  --> p : Row1 G.B (G.B.rowAt (R.N 0) + 12 * leafNo key 0) 12 (R.N 0) (↑1) (↑(2 * leafNo key 0 + 1) - ↑(R.N 0)) P
  --> q : Row1 G.B (G.B.rowAt (R.N 1) + 12 * leafNo key 1) 12 (R.N 1) (↑1) (↑(2 * leafNo key 1 + 1) - ↑(R.N 1)) S
  --> ts : ∀ d < 13, … ≤ tailOf G.B R (coefSize G (key / 2 ^ 14)) d
  --> t0 : ∀ d < 13, 0 ≤ tailOf G.B R (coefSize G (key / 2 ^ 14)) d
  --> V : Ap FC ((leafJet (G.A.leaf s) R.N t).c o) (lser 0 0 (leafC (G.A.leaf s) o) (↑(R.N 0) * cr (z - org R) (row R 0) - (2 * ↑(leafNo key 0) + 1 - ↑(R.N 0))) (↑(R.N 1) * cr (z - org R) (row R 1) - (2 * ↑(leafNo key 1) + 1 - ↑(R.N 1)))) 9 (210 / 2 ^ 116)
  --> J : ∀ i < 2, Wf FJ ((leafJet (G.A.leaf s) R.N t).J o i) ∧ |worth FJ ((leafJet (G.A.leaf s) R.N t).J o i) - ↑(R.N i) * lser (1 - i) i (leafC (G.A.leaf s) o) (↑(R.N 0) * cr (z - org R) (row R 0) - (2 * ↑(leafNo key 0) + 1 - ↑(R.N 0))) (↑(R.N 1) * cr (z - org R) (row R 1) - (2 * ↑(leafNo key 1) + 1 - ↑(R.N 1)))| ≤ 1 / 2 ^ 67
  --> bd : ∀ o < 2, ∀ k < 3, ∀ l < 3 - k, k + l = 0 ∨ G.A.T.ladd (R.E (k + l)) (G.A.T.lg (R.N 0 ^ k * R.N 1 ^ l * bendSum (fun p => G.A.leaf s p) o k l) + (262144 - 29 * 1024 * (4 - (k + l)))) ≤ bend (G.head s) (k + l)
  --> ⊢ Approx R (G.head s) z (leafJet (G.A.leaf s) R.N t) o
  have E (k l) : ser k l (rootC G (key / 2 ^ 14) o) (chart R z) = R.N 0 ^ k * R.N 1 ^ l * ser k l (fun a b => total2 (rootC G (key / 2 ^ 14) o) (P · a * S · b))
      (R.N 0 * cr (z - org R) (row R 0) - (2 * leafNo key 0 + 1 - R.N 0), R.N 1 * cr (z - org R) (row R 1) - (2 * leafNo key 1 + 1 - R.N 1)) := by
    have K (c a b x y) : total2 c (P · a * S · b) * (x * y) = total2 c fun i j => P i a * x * (S j b * y) := by simp only [total2, sum_mul]; congr! 2; /-> e0 : x✝² + tailOf G.B R (coefSize G (key / 2 ^ 14)) 12 + 726 / 2 ^ 116 < val (R.E 0);  e1 : 65536 * x✝² + … + 1 / 2 ^ 66 < val (R.E 1);  Q : ∀ o < 2, ∀ (X u : R2), ‖X‖ ≤ 1 - 7 / 2 ^ 16 → n1 (u - X) ≤ 1 / 2 ^ 16 → … ≤ x✝² ∧ ∀ (y : ℝ), … → ∀ l < 2, … ≤ 65536 * x✝² + y * n1 (u - X);  a✝¹ : x✝¹ ∈ range 33;  a✝ : x✝ ∈ range 33  ⊢ c x✝ x✝¹ * (P x✝ a * S x✝¹ b) * (x * y) = c x✝ x✝¹ * (P x✝ a * x * (S x✝¹ b * y)) -/ ring
    rw [ser, ser, total2.eq_1 fun _ _ => total2 ..]; simp only [K, total2_swap]; simp only [total2, mul_sum _ _ (_ * _)]; congr! 2 with j _ i
    --> j : ℕ;  a✝¹ : j ∈ range 33;  i : ℕ;  a✝ : i ∈ range 33
    --> ⊢ rootC G (key / 2 ^ 14) o i j * (Tk k i (chart R z).1 * Tk l j (chart R z).2) = ↑(R.N 0) ^ k * ↑(R.N 1) ^ l * (rootC G (key / 2 ^ 14) o i j * ((∑ a ∈ range 33, P i a * Tk k a (↑(R.N 0) * cr (z - org R) (row R 0) - …)) * ∑ b ∈ range 33, S j b * Tk l b (↑(R.N 1) * cr (z - org R) (row R 1) - …)))
    rw [p.1 i (by rg), q.1 j (by rg)]; have := N0 0; have := N0 1; simp [chart, (N0 _).ne']; /-> this✝ : 0 < ↑(R.N 0);  this : 0 < ↑(R.N 1)  ⊢ rootC G (key / 16384) o i j * (Tk k i (cr (z - org R) (row R 0)) * Tk l j (cr (z - org R) (row R 1))) = ↑(R.N 0) ^ k * ↑(R.N 1) ^ l * (rootC G (key / 16384) o i j * ((↑(R.N 0) ^ k)⁻¹ * Tk k i (cr (z - org R) (row R 0)) * ((↑(R.N 1) ^ l)⁻¹ * Tk l j (cr (z - org R) (row R 1))))) -/ field_simp
  replace Q (u) := Q o l (chart R z) u (max_le (all2.1 hz).1 (all2.1 hz).2)
  have re {x y : ℝ} (h : ‖(x : ℂ)‖ ≤ y) : |x| ≤ y := by simpa using h
  have ch (x y) : chart R x - chart R y = (cr (x - y) (row R 0), cr (x - y) (row R 1)) := by unfold chart; /-> ⊢ (cr (x - org R) (row R 0), cr (x - org R) (row R 1)) - (cr (y - org R) (row R 0), cr (y - org R) (row R 1)) = … -/ ext <;> vring
  have m : (max (R.N 0) (R.N 1) : ℕ) ≤ (128 : ℝ) := mod_cast max_le (hN 0) (hN 1)
  have B (k j) (n : 0 < k + j ∧ k + j < 3) : |ser k j (rootC G (key / 2 ^ 14) o) (chart R z) - R.N 0 ^ k * R.N 1 ^ j * ((if k + j < 2 then 1 else 0) * lser k j (leafC (G.A.leaf s) o) (R.N 0 * cr (z - org R) (row R 0) - (2 * leafNo key 0 + 1 - R.N 0)) (R.N 1 * cr (z - org R) (row R 1) - (2 * leafNo key 1 + 1 - R.N 1)))| ≤
      val (bend (G.head s) (k + j)) - val (R.E (k + j)) + 128 ^ (k + j) * 121 ^ (k + j) * 468 / 2 ^ 116 + (max (R.N 0) (R.N 1) : ℕ) ^ (k + j) * (121 ^ (k + j) * tailOf G.B R (coefSize G (key / 2 ^ 14)) (13 - 4 * (k + j)) + 1024 ^ (k + j) * tailOf G.B R (coefSize G (key / 2 ^ 14)) 12) := by
    refine ab_by (abp (R.N 0 ^ k * R.N 1 ^ j) (by clear * -; positivity) *| T k j n.2) (by rw [E, ← mul_sub]) ?_
    have := (H.add le_rfl (H.nmul _ (val_bits (29 * (4 - (k + j))) (by omega)).ge)).trans (val_le ((bd o l k (by omega) j (by omega)).resolve_left n.1.ne'))
    --> this : val (R.E (k + j)) + ↑(R.N 0 ^ k * R.N 1 ^ j * bendSum (fun p => G.A.leaf s p) o k j) * (1 / 2 ^ (29 * (4 - (k + j)))) ≤ val (bend (G.head s) (k + j))
    --> ⊢ (long)
    have u : (R.N 0 ^ k * R.N 1 ^ j : ℝ) ≤ (max (R.N 0) (R.N 1) : ℕ) ^ (k + j) := by clear * -; rw [pow_add]; /-> ⊢ ↑(R.N 0) ^ k * ↑(R.N 1) ^ j ≤ ↑(max (R.N 0) (R.N 1)) ^ k * ↑(max (R.N 0) (R.N 1)) ^ j -/ gcongr <;> simp
    have a := t0 (13 - 4 * (k + j)) (by omega); have b := t0 12 (by simp); clear * - this u a b n m
    --> a : 0 ≤ tailOf G.B R (coefSize G (key / 2 ^ 14)) (13 - 4 * (k + j))
    --> b : 0 ≤ tailOf G.B R (coefSize G (key / 2 ^ 14)) 12  ⊢ (long)
    grw [le_bendSum n, if_neg n.1.ne', min_eq_left (by omega), ← this, ← m, ← u, pow_mul]; push_cast; apply le_of_eq; ring
  have Q0 := (Q (chart R z) (by simp [n1])).1
  --> Q0 : ‖fo R (R.n + o) (up (chart R z)) - 1 / 2 - ↑(ser 0 0 (rootC G (key / 2 ^ 14) o) (chart R z))‖ ≤ x
  refine ⟨⟨V.wf, (J · · |>.1)⟩, ⟨re (norm_by (Q0 +! norm_real_le (T 0 0 (by simp) -| V.err)) (by rw [fo_chart d _ _ o l, E]; push_cast; ring) (by
    --> ⊢ x + ((lsq (13 - 4 * (0 + 0)) fun i j => if i + j < 16 - 8 * (0 + 0) then 0 else |leafC (G.A.leaf s) o i j| * (↑(Mk 0 i) * ↑(Mk 0 j))) + 121 ^ (0 + 0) * (6 / 2 ^ 116) * ↑78 + (if 0 + 0 = 0 then 0 else 121 ^ (0 + 0)) * tailOf G.B R (coefSize G (key / 2 ^ 14)) (min (13 - 4 * (0 + 0)) 12) + 1024 ^ (0 + 0) * tailOf G.B R (coefSize G (key / 2 ^ 14)) 12 + ↑(210 / 2 ^ 116)) ≤ val (R.E 0) - 48 / 2 ^ 116
    rw [show lsq _ _ = 0 from sum_eq_zero fun _ _ => sum_eq_zero fun _ _ => if_pos (by rg)]; push_cast; linarith only [e0])), by linarith only [e0, t0 12 (by simp), (norm_nonneg _).trans Q0]⟩, fun h a b c ha hb => ?_⟩
  --> h : ℝ;  a b : R2;  c : h ≤ 1 / 2 ^ 16;  ha : nc R (a - z) ≤ h;  hb : nc R (b - z) ≤ h
  --> ⊢ |co o (hen^[R.n] a) - co o (hen^[R.n] b) - cr (a - b) (worth FJ ((leafJet (G.A.leaf s) R.N t).J o 0) • row R 0 + worth FJ ((leafJet (G.A.leaf s) R.N t).J o 1) • row R 1)| ≤ (val (bend (G.head s) 1) + val (bend (G.head s) 2) * h) * nc R (a - b)
  refine re (norm_by (mvt1 (f := (fo R (R.n + o) · - 1 / 2)) (e := val (bend (G.head s) 1) + val (bend (G.head s) 2) * h) (by fun_prop) (fun u hu => (all2 (P := fun i => ‖dd (co i ((1, 0), 0, 1)) (fo R (R.n + o) · - 1 / 2) (up u) - worth FJ ((leafJet (G.A.leaf s) R.N t).J o i)‖ ≤ val (bend (G.head s) 1) + val (bend (G.head s) 2) * h)).1 fun i n => ?_)
    ((congrArg n1 (ch a z)).trans_le ha) ((congrArg n1 (ch b z)).trans_le hb)) (by simp only [fo_chart d _ _ o l, ch]; vsimp; push_cast; ring) (by rw [ch]; /-> ⊢ … * n1 (cr (a - b) (row R 0), cr (a - b) (row R 1)) ≤ (val (bend (G.head s) 1) + val (bend (G.head s) 2) * h) * nc R (a - b) -/ rfl))
  --> Q✝ : ∀ r < n✝, RootOk G r (rootNo G.A r);  r : key / 2 ^ 14 < n✝;  u : R2
  --> hu : n1 (u - chart R z) ≤ h;  i : ℕ;  n : i < 2
  --> ⊢ ‖dd (co i ((1, 0), 0, 1)) (fun x => fo R (R.n + o) x - 1 / 2) (up u) - ↑(worth FJ ((leafJet (G.A.leaf s) R.N t).J o i))‖ ≤ val (bend (G.head s) 1) + val (bend (G.head s) 2) * h
  have T := B (1 - i) i (by omega); rw [show 1 - i + i = 1 by omega] at T
  refine norm_by ((Q u (hu.trans c)).2 (val (bend (G.head s) 2)) (fun k j e => ?_) i n +! norm_real_le (T -| (J i n).2)) (by interval_cases i <;> push_cast <;> ring) (by
    --> ⊢ 65536 * x + val (bend (G.head s) 2) * n1 (u - chart R z) + (val (bend (G.head s) 1) - val (R.E 1) + 128 ^ 1 * 121 ^ 1 * 468 / 2 ^ 116 + ↑(max (R.N 0) (R.N 1)) ^ 1 * (121 ^ 1 * tailOf G.B R (coefSize G (key / 2 ^ 14)) (13 - 4 * 1) + 1024 ^ 1 * tailOf G.B R (coefSize G (key / 2 ^ 14)) 12) + 1 / 2 ^ 67) ≤ …
    have := mul_le_mul_of_nonneg_left hu (@val_nn (bend (G.head s) 2)); simp only [Nat.reduceMul, Nat.reduceSub]; /-> this : val (bend (G.head s) 2) * n1 (u - chart R z) ≤ val (bend (G.head s) 2) * h  ⊢ … + (… + ↑(max (R.N 0) (R.N 1)) ^ 1 * (121 ^ 1 * tailOf G.B R (coefSize G (key / 2 ^ 14)) 9 + …) + 1 / 2 ^ 67) ≤ … -/ linarith only [e1, this])
  --> k j : ℕ;  e : k + j = 2
  --> ⊢ |ser k j (rootC G (key / 2 ^ 14) o) (chart R z)| + jerk (coefSize G (key / 2 ^ 14)) ≤ val (bend (G.head s) 2)
  have := B k j (by omega); simp only [e, lt_irrefl, if_false, zero_mul, mul_zero, sub_zero, Nat.reduceMul, Nat.reduceSub] at this; push_cast at this e2; linarith only [this, e2]

end M
end
end

section -- U.Prob


/-! Lower bounds on the chance that a trial fails, and the two tests. -/
noncomputable section
namespace M
open Finset Chance MeasureTheory ProbabilityTheory
abbrev past {β : Type} [m : MeasurableSpace β] (f : ℕ → Draw → β) (n : ℕ) := ⨆ j ∈ Set.Iio n, m.comap (f j)
variable {n q m : ℕ} {p x : ℝ} {f g : Draw → ℕ}
theorem past_le {β} [MeasurableSpace β] {f : ℕ → Draw → β} (h : ∀ j, Measurable (f j)) : past f n ≤ .pi := iSup₂_le fun j _ => (h j).comap_le
theorem past_step {β} [MeasurableSpace β] {f : ℕ → Draw → β} (h : ∀ j, Measurable (f j)) (I : iIndepFun f law) {φ : β → ℕ} (m : Measurable φ) (l : ∀ x, φ x < q) {G : ℕ → Set Draw}
    (g : ∀ j < q, MeasurableSet[past f n] (G j)) {S} (e : ∀ d, d ∈ S ↔ d ∈ G (φ (f n d))) :
    MeasurableSet[past f (n + 1)] S ∧ law.real S = ∑ j ∈ range q, law.real (f n ⁻¹' (φ ⁻¹' {j})) * law.real (G j) := by
  rw [show S = ⋃ j ∈ range q, f n ⁻¹' (φ ⁻¹' {j}) ∩ G j by ext; /-> x✝ : Draw  ⊢ x✝ ∈ S ↔ x✝ ∈ ⋃ j ∈ range q, f n ⁻¹' φ ⁻¹' {j} ∩ G j -/ simp [e, l]]
  --> ⊢ MeasurableSet (⋃ j ∈ range q, f n ⁻¹' φ ⁻¹' {j} ∩ G j) ∧ law.real (⋃ j ∈ range q, f n ⁻¹' φ ⁻¹' {j} ∩ G j) = …
  have a (j) := comap_measurable (f n) (m (.singleton j))
  --> a : ∀ (j : ℕ), MeasurableSet (f n ⁻¹' φ ⁻¹' {j})
  have b (j) (c : j ∈ range q) : MeasurableSet[past f (n + 1)] (f n ⁻¹' (φ ⁻¹' {j}) ∩ G j) :=
    .inter ((show _ ≤ past f (n + 1) from le_iSup₂ n (by simp)) _ (a j)) ((show past f n ≤ _ from biSup_mono fun _ => Nat.lt_succ_of_lt) _ (g j (mem_range.1 c)))
  refine ⟨measurableSet_biUnion _ b, (measureReal_biUnion_finset (fun i _ j _ c => Set.disjoint_left.2 fun _ p q => c (p.1.symm.trans q.1)) fun j c => past_le h _ (b j c)).trans (sum_congr rfl fun j c => ?_)⟩
  --> j : ℕ;  c : j ∈ range q
  --> ⊢ law.real (f n ⁻¹' φ ⁻¹' {j} ∩ G j) = law.real (f n ⁻¹' φ ⁻¹' {j}) * law.real (G j)
  exact congr($((Indep_iff ..).1 (indep_iSup_of_disjoint (h · |>.comap_le) I (S := {n}) (T := .Iio n) (by simp)) _ _ (by rw [_root_.iSup_singleton]; exact a j) (g j (mem_range.1 c))).toReal).trans ENNReal.toReal_mul
def Fails (n : ℕ) (f : Draw → ℕ) (p : ℝ) := ∃ G, MeasurableSet[past (fun j d => uniform d j) n] G ∧ law.real G = p ∧ ∀ d ∈ G, f d = 0
theorem Fails.zero : Fails n f 0 := ⟨∅, by simp⟩
theorem Fails.one : Fails n (fun _ => 0) 1 := ⟨.univ, by simp⟩
theorem Fails.nn : Fails n f p → 0 ≤ p | ⟨_, _, e, _⟩ => e ▸ measureReal_nonneg
theorem Fails.split {f : ℕ → Draw → ℕ} {p : ℕ → ℝ} (h : ∀ j < q, Fails n (f j) (p j)) : ∃ x, Fails (n + 1) (fun d => f (randint d n q) d) x ∧ ∑ j ∈ range q, p j = q * x := by
  rcases q.eq_zero_or_pos with rfl | c; /-> h : ∀ j < 0, Fails n (f j) (p j)  ⊢ ∃ x, Fails (n + 1) (fun d => f (randint d n 0) d) x ∧ ∑ j ∈ range 0, p j = ↑0 * x -/ exact ⟨0, .zero, by simp⟩
  --> c : q > 0
  choose! G m e z using h
  --> G : ℕ → Set Draw;  m : ∀ j < q, MeasurableSet (G j);  e : ∀ j < q, law.real (G j) = p j
  --> z : ∀ j < q, ∀ d ∈ G j, f j d = 0
  have ⟨a, b⟩ := … (left out)
  --> a : MeasurableSet {d | d ∈ G (randint d n q)}
  refine ⟨_, ⟨_, a, b, fun d => z _ (randint_lt _ _ c) d⟩, ?_⟩
  rw [mul_sum]; congr! 1 with j l; rw [mem_range] at l; erw [law_randint n l, e j l]; /-> j : ℕ;  l : j < q  ⊢ p j = ↑q * (1 / ↑q * p j) -/ field_simp
def Test.Pass (t : Test) (f : Draw → ℕ) (d) := ∃ k < t.k, ∑ i ∈ range (trialsFor t k), (1 - f (part d i)) ≤ k
def Rare (Q : Draw → Prop) (y : ℝ) := ∃ S, MeasurableSet S ∧ (∀ d, Q d → d ∈ S) ∧ law.real S ≤ y
theorem Fails.test {t : Test} {c} (h : Fails m f p) (o : stagesOk t c x) (b : x ≤ p) (a : 0 ≤ x) : Rare (t.Pass f) (passing t c) := by
  classical
  obtain ⟨G, g, e, z⟩ := h
  --> G : Set Draw;  g : MeasurableSet G;  e : law.real G = p;  z : ∀ d ∈ G, f d = 0
  replace g := past_le measurable_uniform _ g
  let φ (d) := if d ∈ G then 1 else 0
  let S (s n k) := {d | (∃ j < s, ∑ i ∈ range (trialsFor t j), φ (part d i) ≤ j) ∨ ∑ i ∈ range n, φ (part d i) < k}
  let B (x : ℝ) (n k : ℕ) := ∑ j ∈ range k, n.choose j * x ^ j * (1 - x) ^ (n - j)
  have P (x n k) : B x (n + 1) k = (1 - x) * B x n k + x * B x n (k - 1) := by
    rcases k with _ | k; /-> ⊢ B x (n + 1) 0 = (1 - x) * B x n 0 + x * B x n (0 - 1) -/ simp [B]
    --> ⊢ B x (n + 1) (k + 1) = (1 - x) * B x n (k + 1) + x * B x n (k + 1 - 1)
    simp only [B, sum_range_succ' _ k, Nat.add_sub_cancel, mul_add, mul_sum, add_right_comm _ (_ * _), ← sum_add_distrib]; congr 1; swap; /-> ⊢ ↑((n + 1).choose 0) * x ^ 0 * (1 - x) ^ (n + 1 - 0) = (1 - x) * (↑(n.choose 0) * x ^ 0 * (1 - x) ^ (n - 0)) -/ simp [pow_succ']
    --> ⊢ ∑ k ∈ range k, ↑((n + 1).choose (k + 1)) * x ^ (k + 1) * (1 - x) ^ (n + 1 - (k + 1)) = ∑ x_1 ∈ range k, ((1 - x) * (↑(n.choose (x_1 + 1)) * x ^ (x_1 + 1) * (1 - x) ^ (n - (x_1 + 1))) + x * (↑(n.choose x_1) * x ^ x_1 * (1 - x) ^ (n - x_1)))
    congr! 1 with j; rw [Nat.choose_succ_succ', Nat.add_sub_add_right]
    --> j : ℕ;  a✝ : j ∈ range k
    --> ⊢ ↑(n.choose j + n.choose (j + 1)) * x ^ (j + 1) * (1 - x) ^ (n - j) = (1 - x) * (↑(n.choose (j + 1)) * x ^ (j + 1) * (1 - x) ^ (n - (j + 1))) + x * (↑(n.choose j) * x ^ j * (1 - x) ^ (n - j))
    rcases lt_or_ge n (j + 1) with c | c; simp [Nat.choose_eq_zero_of_lt c]; /-> o : stagesOk t c✝ x✝;  c : n < j + 1  ⊢ ↑(n.choose j) * x ^ (j + 1) * (1 - x) ^ (n - j) = x * (↑(n.choose j) * x ^ j * (1 - x) ^ (n - j)) -/ ring
    --> o : stagesOk t c✝ x✝;  c : j + 1 ≤ n
    rw [show n - j = n - (j + 1) + 1 by omega]; push_cast; /-> ⊢ (↑(n.choose j) + ↑(n.choose (j + 1))) * x ^ (j + 1) * (1 - x) ^ (n - (j + 1) + 1) = … + x * (↑(n.choose j) * x ^ j * (1 - x) ^ (n - (j + 1) + 1)) -/ ring
  let I (s n) := (∀ i < s, trialsFor t i ≤ n) ∧ ∀ k, MeasurableSet[past (fun i d => part d i) n] (S s n k) ∧ law.real (S s n k) ≤ hope t c x s n k
  replace P (n k) : binomial (n + 1) k x = (1 - x) * binomial n k x + x * binomial n (k - 1) x := by simpa [binomial, B] using P x n k
  have step (s n) (h : I s n) : I s (n + 1) := by
    refine ⟨fun i l => (h.1 i l).step, fun k => (past_step measurable_part indep_part (φ := φ) (q := 2) (.ite g (by simp) (by simp)) (by clear * -; grind) (fun j _ => (h.2 (k - j)).1) fun d => by simp [S, sum_range_succ, lt_tsub_iff_right]).imp_right fun E => ?_⟩
    --> k : ℕ
    --> E : law.real (S s (n + 1) k) = ∑ j ∈ range 2, law.real ((fun x => part x n) ⁻¹' φ ⁻¹' {j}) * law.real (S s n (k - j))
    --> ⊢ law.real (S s (n + 1) k) ≤ hope t c x s (n + 1) k
    have u : 0 ≤ 1 - x := by linarith [show p ≤ 1 by simp [← e]]
    have v : law.real (S s n (k - 1)) ≤ law.real (S s n k) := measureReal_mono fun d => Or.imp_right (by omega)
    have w : hope t c x s (n + 1) k = (1 - x) * hope t c x s n k + x * hope t c x s n (k - 1) := by
      simp only [hope, mul_add]; rw [add_add_add_comm, ← P, mul_sum (range s), mul_sum (range s), ← sum_add_distrib]; congr! 2 with i l
      --> i : ℕ;  l : i ∈ range s
      --> ⊢ c i * (1 - binomial (n + 1 - trialsFor t i) (k - i) x) = (1 - x) * (c i * (1 - binomial (n - trialsFor t i) (k - i) x)) + x * (c i * (1 - binomial (n - trialsFor t i) (k - 1 - i) x))
      rw [Nat.sub_add_comm (h.1 i (mem_range.1 l)), P, Nat.sub_right_comm]; push_cast; /-> ⊢ c i * (1 - ((1 - x) * … + x * …)) = (1 - x) * (c i * (1 - binomial (n - trialsFor t i) (k - i) x)) + x * (c i * (1 - binomial (n - trialsFor t i) (k - 1 - i) x)) -/ ring
    rw [E, w, sum2, show φ ⁻¹' {0} = Gᶜ by ext; simp [φ], show φ ⁻¹' {1} = G by ext; simp [φ], Set.preimage_compl, probReal_compl_eq_one_sub (measurable_part n g), (law_part n).measureReal_preimage g.nullMeasurableSet, e]
    --> ⊢ (1 - p) * law.real (S s n (k - 0)) + p * law.real (S s n (k - 1)) ≤ (1 - x) * hope t c x s n k + x * hope t c x s n (k - 1)
    grw [← (h.2 _).2, ← (h.2 _).2, Nat.sub_zero]; /-> ⊢ (1 - p) * law.real (S s n k) + p * law.real (S s n (k - 1)) ≤ (1 - x) * law.real (S s n k) + x * law.real (S s n (k - 1)) -/ nlinarith only [v, b]
  have go {s n m} (h : I s n) (l : n ≤ m) : I s m := Nat.le_induction h (fun _ _ => step _ _) m l
  suffices ∀ s ≤ t.k, I s (trialsFor t s) from
    have h := (this _ le_rfl).2 0
    ⟨_, past_le measurable_part _ h.1, fun d ⟨k, l, h⟩ => .inl ⟨k, l, h.trans' (sum_le_sum fun i _ => by by_cases c : part d i ∈ G <;> simp [φ, c, z])⟩, by simpa [hope, binomial, passing] using h.2⟩
  --> ⊢ ∀ s ≤ t.k, I s (trialsFor t s)
  intro s l; induction s with
  --> l : 0 ≤ t.k  ⊢ I 0 (trialsFor t 0)
  | zero => exact go ⟨by simp, fun k => by cases k <;> simp [S, hope, binomial, sum_range_succ']⟩ (Nat.zero_le _)
  | succ s h =>
  --> s : ℕ;  h : s ≤ t.k → I s (trialsFor t s);  l : s + 1 ≤ t.k  ⊢ I (s + 1) (trialsFor t (s + 1))
  replace h := h (by omega)
  --> h : I s (trialsFor t s)
  refine go ⟨Nat.forall_lt_succ_right.2 ⟨h.1, le_rfl⟩, fun k => ?_⟩ (o s l).1
  --> k : ℕ
  --> ⊢ MeasurableSet (S (s + 1) (trialsFor t s) k) ∧ law.real (S (s + 1) (trialsFor t s) k) ≤ hope t c x (s + 1) (trialsFor t s) k
  rw [show S (s + 1) (trialsFor t s) k = S s (trialsFor t s) (max (s + 1) k) by simp only [S, Nat.exists_lt_succ_right, lt_max_iff, or_assoc]; /-> ⊢ {d | (∃ m < s, ∑ i ∈ range (trialsFor t m), φ (part d i) ≤ m) ∨ ∑ i ∈ range (trialsFor t s), φ (part d i) ≤ s ∨ ∑ i ∈ range (trialsFor t s), φ (part d i) < k} = {d | (∃ j < s, ∑ i ∈ range (trialsFor t j), φ (part d i) ≤ j) ∨ ∑ i ∈ range (trialsFor t s), φ (part d i) < s + 1 ∨ ∑ i ∈ range (trialsFor t s), φ (part d i) < k} -/ simp only [Nat.lt_succ_iff]]
  --> ⊢ MeasurableSet (S s (trialsFor t s) (max (s + 1) k)) ∧ law.real (S s (trialsFor t s) (max (s + 1) k)) ≤ …
  refine (h.2 _).imp_right (le_trans · ?_)
  --> x✝ : law.real (S s (trialsFor t s) (max (s + 1) k)) ≤ hope t c x s (trialsFor t s) (max (s + 1) k)
  --> ⊢ hope t c x s (trialsFor t s) (max (s + 1) k) ≤ hope t c x (s + 1) (trialsFor t s) k
  rw [hope.eq_1 _ _ _ (s + 1), sum_range_succ, ← add_assoc, Nat.sub_self]
  --> ⊢ … ≤ binomial (trialsFor t s) k x + ∑ x_1 ∈ range s, c x_1 * (1 - binomial (trialsFor t s - trialsFor t x_1) (k - x_1) x) + c s * (1 - binomial 0 (k - s) x)
  rcases lt_or_ge k (s + 1) with d | d
  --> d : k < s + 1
  · rw [max_eq_left d.le, show k - s = 0 by omega]; /-> ⊢ hope t c x s (trialsFor t s) (s + 1) ≤ … + c s * (1 - binomial 0 0 x) -/ exact ((o s l).2 k d).le.trans_eq (congrArg _ (by simp [binomial]))
  --> d : s + 1 ≤ k
  · rw [max_eq_right d, show k - s = k - s - 1 + 1 by omega]; /-> ⊢ hope t c x s (trialsFor t s) k ≤ … + c s * (1 - binomial 0 (k - s - 1 + 1) x) -/ exact le_add_of_nonneg_right (by simp [binomial, sum_range_succ'])
theorem stairs {s r : Test} {P N U V a b c} (F : Fails n f p) (G : Fails m g x) (h : stairsOk s r q P N U V a b c) (a0 : 0 ≤ a) (b0 : 0 ≤ b)
    (l : 1 / 10 ^ 9 < law.real {d | s.Pass f (part d 0) ∧ r.Pass g (part d 1)}) : a * p + b * x ^ 2 < c := by
  have K {y z} (u : Rare (s.Pass f) y) (v : Rare (r.Pass g) z) : 1 / 10 ^ 9 < y * z := by
    obtain ⟨S, ms, is, bs⟩ := u; obtain ⟨R, mr, ir, br⟩ := v
    --> S : Set Draw;  ms : MeasurableSet S;  is : ∀ (d : Draw), s.Pass f d → d ∈ S;  bs : law.real S ≤ y
    --> R : Set Draw;  mr : MeasurableSet R;  ir : ∀ (d : Draw), r.Pass g d → d ∈ R;  br : law.real R ≤ z
    replace l := l.trans_le (measureReal_mono (s₂ := (part · 0) ⁻¹' S ∩ (part · 1) ⁻¹' R) fun d => .imp (is _) (ir _))
    --> l : 1 / 10 ^ 9 < law.real ((fun x => part x 0) ⁻¹' S ∩ (fun x => part x 1) ⁻¹' R)
    rw [Measure.real, (indep_part.indepFun zero_ne_one).measure_inter_preimage_eq_mul _ _ ms mr, (law_part 0).measure_preimage ms.nullMeasurableSet, (law_part 1).measure_preimage mr.nullMeasurableSet, ENNReal.toReal_mul] at l
    --> l : 1 / 10 ^ 9 < (law S).toReal * (law R).toReal
    exact l.trans_le (mul_le_mul bs br measureReal_nonneg (measureReal_nonneg.trans bs))
  obtain ⟨⟨z, o, e⟩, h⟩ := h; have x0 := G.nn
  --> h : ∀ i < q, stagesOk s (fun k => U i k) (↑(P i) / ↑(2 ^ 50)) ∧ stagesOk r (fun k => V i k) (↑(N i) / ↑(2 ^ 50)) ∧ ((passing s fun k => U i k) * passing r fun k => V i k) * ↑(10 ^ 9) < 1 ∧ a * (↑(P i) / ↑(2 ^ 50)) + b * (↑(N (i + 1)) / ↑(2 ^ 50)) ^ 2 < c
  --> z : N 0 = 0;  o : stagesOk r (fun k => V q k) (↑(N q) / ↑(2 ^ 50))
  --> e : (passing r fun k => V q k) * ↑(10 ^ 9) < 1;  x0 : 0 ≤ x
  replace e : x < N q / (2 ^ 50 : ℕ) := by
    by_contra! c; have := K (y := 1) ⟨.univ, by simp⟩ (G.test o c (by positivity)); push_cast at e; /-> h : ∀ i < q, … ∧ … ∧ … ∧ … < c✝;  e : (passing r fun k => V q k) * 1000000000 < 1;  c : ↑(N q) / ↑(2 ^ 50) ≤ x;  this : 1 / 10 ^ 9 < 1 * passing r fun k => V q k  ⊢ False -/ linarith
  clear o; induction q with
  --> h : ∀ i < 0, stagesOk s (fun k => U i k) (↑(P i) / ↑(2 ^ 50)) ∧ stagesOk r (fun k => V i k) (↑(N i) / ↑(2 ^ 50)) ∧ ((passing s fun k => U i k) * passing r fun k => V i k) * ↑(10 ^ 9) < 1 ∧ a * (↑(P i) / ↑(2 ^ 50)) + b * (↑(N (i + 1)) / ↑(2 ^ 50)) ^ 2 < c
  --> e : x < ↑(N 0) / ↑(2 ^ 50)
  | zero => simp [z] at e; /-> e : x < 0 -/ linarith
  | succ q ih =>
  --> ih : (∀ i < q, stagesOk s (fun k => U i k) (↑(P i) / ↑(2 ^ 50)) ∧ stagesOk r (fun k => V i k) (↑(N i) / ↑(2 ^ 50)) ∧ ((passing s fun k => U i k) * passing r fun k => V i k) * ↑(10 ^ 9) < 1 ∧ a * (↑(P i) / ↑(2 ^ 50)) + b * (↑(N (i + 1)) / ↑(2 ^ 50)) ^ 2 < c) → x < ↑(N q) / ↑(2 ^ 50) → a * p + b * x ^ 2 < c
  --> h : ∀ i < q + 1, …;  e : x < ↑(N (q + 1)) / ↑(2 ^ 50)
  refine (lt_or_ge _ _).elim (ih fun i _ => h i (by omega)) fun u => ?_
  --> u : ↑(N q) / ↑(2 ^ 50) ≤ x
  have ⟨o, o', v, w⟩ := h q (by simp)
  --> o : stagesOk s (fun k => U q k) (↑(P q) / ↑(2 ^ 50))
  --> o' : stagesOk r (fun k => V q k) (↑(N q) / ↑(2 ^ 50))
  --> v : ((passing s fun k => U q k) * passing r fun k => V q k) * ↑(10 ^ 9) < 1
  --> w : a * (↑(P q) / ↑(2 ^ 50)) + b * (↑(N (q + 1)) / ↑(2 ^ 50)) ^ 2 < c
  refine lt_of_le_of_lt ?_ w; gcongr
  --> ⊢ p ≤ ↑(P q) / ↑(2 ^ 50)
  by_contra! c; have := K (F.test o c.le (by clear a0 b0 x0; positivity)) (G.test o' u (by positivity))
  --> ih : (∀ i < q, … ∧ … ∧ … ∧ … < c✝) → x < ↑(N q) / ↑(2 ^ 50) → a * p + b * x ^ 2 < c✝
  --> h : ∀ i < q + 1, … ∧ … ∧ … ∧ … < c✝
  --> w : a * (↑(P q) / ↑(2 ^ 50)) + b * (↑(N (q + 1)) / ↑(2 ^ 50)) ^ 2 < c✝;  c : ↑(P q) / ↑(2 ^ 50) < p
  --> this : 1 / 10 ^ 9 < (passing s fun k => U q k) * passing r fun k => V q k  ⊢ False
  push_cast at v this; /-> v : ((passing s fun k => U q k) * passing r fun k => V q k) * 1000000000 < 1 -/ linarith

end M
end
end

section -- U.Env


/-! Almost every trapped orbit is bounded both ways, and lies in the envelope. -/
noncomputable section
namespace M
open MeasureTheory Function
def Kfwd : Set R2 := {z | ∀ n, ‖hen^[n] z‖ ≤ 2}
def K2 : Set R2 := {z | z ∈ Kfwd ∧ z.swap ∈ Kfwd}
variable {z : R2}
theorem K2_swap (h : z ∈ K2) : z.swap ∈ K2 := h.symm
theorem norm_swap : ‖z.swap‖ = ‖z‖ := max_comm ..
theorem K2_hen (h : z ∈ K2) : hen z ∈ K2 :=
  ⟨fun n => h.1 (n + 1), fun | 0 => norm_swap.trans_le (h.1 1) | n + 1 => by simpa [hen, Prod.swap] using h.2 n⟩
theorem K2_iter (h : z ∈ K2) (n) : hen^[n] z ∈ K2 := Set.MapsTo.iterate (fun _ => K2_hen) n h
theorem K2_pre : hen ⁻¹' K2 = K2 := Set.ext fun z => ⟨fun h => neh_hen z ▸ K2_swap (K2_hen (K2_swap h)), K2_hen⟩
theorem Kfwd_closed : IsClosed Kfwd := by
  rw [Kfwd, Set.setOf_forall]; /-> ⊢ IsClosed (⋂ i, {x | ‖hen^[i] x‖ ≤ 2}) -/ exact isClosed_iInter fun n => isClosed_le (by fun_prop) (by fun_prop)
theorem K2_compact : IsCompact K2 :=
  (isCompact_closedBall 0 2).of_isClosed_subset (Kfwd_closed.inter (Kfwd_closed.preimage continuous_swap)) fun z h => by simpa using h.1 0
theorem value_le : value ≤ 6.25 * volume.real K2 := by
  have m := Kfwd_closed.measurableSet
  --> m : MeasurableSet Kfwd
  have (n : ℕ) : neh^[n] ⁻¹' Kfwd =ᵐ[volume] Kset := by
    have k : NullMeasurableSet (neh^[n] ⁻¹' Kfwd) := (m.preimage (by fun_prop)).nullMeasurableSet
    refine ae_eq_of_subset_of_measure_ge (fun z h => hen_neh.iterate n z ▸ Kset_iter.2 ⟨2, h⟩) ?_ k Kset_fin
    --> ⊢ volume Kset ≤ volume (neh^[n] ⁻¹' Kfwd)
    rw [← (mp_hen.iterate n).measure_preimage k, (neh_hen.iterate n).preimage_preimage]; /-> ⊢ volume Kset ≤ volume Kfwd -/ exact Kset_le m fun _ _ h => h
  rw [value_eq]; gcongr 1
  --> ⊢ volume.real Kset ≤ volume.real K2
  refine ENNReal.toReal_mono K2_compact.measure_ne_top (measure_mono_ae ((ae_all_iff.2 this).mono fun z h k => ⟨(h 0).mpr k, fun n => ?_⟩))
  --> z : R2;  h : ∀ (i : ℕ), (neh^[i] ⁻¹' Kfwd) z = Kset z;  k : Kset z;  n : ℕ
  --> ⊢ ‖hen^[n] (Prod.swap z)‖ ≤ 2
  rw [← Semiconj.iterate_right (f := Prod.swap) (ga := neh) (gb := hen) (fun _ => rfl) n z, norm_swap]; /-> ⊢ ‖neh^[n] z‖ ≤ 2 -/ exact (h n).mpr k 0
theorem K2_le (h : z ∈ K2) : z.2 ≤ 0.7 := by
  obtain ⟨u, k, m⟩ := K2_compact.exists_isMaxOn ⟨z, h⟩ continuous_snd.continuousOn
  --> u : R2;  k : u ∈ K2;  m : IsMaxOn Prod.snd K2 u
  have := And.intro (m h) (And.intro (m (K2_swap k)) (m (K2_hen k)))
  --> this : z ∈ {x | (fun x => x.2 ≤ u.2) x} ∧ Prod.swap u ∈ {x | (fun x => x.2 ≤ u.2) x} ∧ hen u ∈ {x | (fun x => x.2 ≤ u.2) x}
  simp [hen] at this; /-> this : z.2 ≤ u.2 ∧ u.1 ≤ u.2 ∧ u.2 ^ 2 + u.2 + 21 / 100 ≤ u.2 + u.1 -/ nlinarith
theorem K2_ge (h : z ∈ K2) : -1 < z.2 := by
  have := K2_le (K2_hen (K2_swap h)); simp [hen] at this; /-> this : z.1 ^ 2 + z.1 + 21 / 100 ≤ 0.7 + z.2 -/ linarith [sq_nonneg (z.1 + 1 / 2)]
def Row (f : ℕ → ℕ) := ∀ z ∈ K2, ∀ k : ℕ, k ≤ 65536 * (z.2 + 1) → f k < 65536 * (z.1 + 1)
theorem Row.above {f k j} (r : Row f) (a : above f k j) (h : z ∈ K2) (l : 65536 * (z.1 + 1) ≤ k) : 65536 * (z.2 + 1) < j := by
  rcases a with rfl | ⟨-, a⟩
  --> ⊢ 65536 * (z.2 + 1) < ↑111412
  · push_cast; /-> ⊢ 65536 * (z.2 + 1) < 111412 -/ linarith [K2_le h]
  --> a : k ≤ f j
  · by_contra! c; rify at a; /-> c : ↑j ≤ 65536 * (z.2 + 1);  a : ↑k ≤ ↑(f j)  ⊢ False -/ linarith [r z h j c]
theorem K2_cell (h : z ∈ K2) : ∃ k < 111412, ⌊65536 * (z.2 + 1)⌋₊ = k ∧ k ≤ 65536 * (z.2 + 1) ∧ 65536 * (z.2 + 1) ≤ (k + 1 : ℕ) :=
  ⟨_, (Nat.floor_lt' (by simp)).2 (by push_cast; linarith [K2_le h]), rfl, Nat.floor_le (by linarith [K2_ge h]), (Nat.lt_succ_floor _).le⟩
theorem K2_under {k j : ℕ} (h : z ∈ K2) (a : k ≤ 65536 * (z.2 + 1)) (b : 65536 * (z.2 + 1) ≤ (k + 1 : ℕ)) (u : 65536 * ((hen z).2 + 1) < j) : under k j < 65536 * (z.1 + 1) := by
  obtain e | e : under k j = 0 ∨ 6553600 * (under k j + j + k + 1) ≤ 100 * k * k + 221 * 2 ^ 32 := by unfold under; /-> ⊢ (100 * k * k + 221 * 65536 * 65536) / (100 * 65536) - (j + k + 1) = 0 ∨ 6553600 * ((100 * k * k + 221 * 65536 * 65536) / (100 * 65536) - (j + k + 1) + j + k + 1) ≤ 100 * k * k + 221 * 2 ^ 32 -/ omega
  all_goals rify at e b
  --> e : ↑(under k j) = 0;  b : 65536 * (z.2 + 1) ≤ ↑k + 1
  · linarith [show -1 < z.1 from K2_ge (K2_swap h)]
  --> e : 6553600 * (↑(under k j) + ↑j + ↑k + 1) ≤ 100 * ↑k * ↑k + 221 * 2 ^ 32
  --> b : 65536 * (z.2 + 1) ≤ ↑k + 1
  · simp only [hen] at u; /-> u : 65536 * (z.2 ^ 2 + z.2 + 21 / 100 - z.1 + 1) < ↑j -/ linarith [mul_self_le_mul_self k.cast_nonneg a]
theorem env_sound {f inv n} (c : envOk f inv n) : Row (f n) := by
  induction n with (intro z h k l; obtain ⟨j, lt, e, a, b⟩ := K2_cell h; replace l := e ▸ Nat.le_floor l)
  --> c : envOk f inv 0;  z : R2;  h : z ∈ K2;  k j : ℕ;  lt : j < 111412;  e : ⌊65536 * (z.2 + 1)⌋₊ = j
  --> a : ↑j ≤ 65536 * (z.2 + 1);  b : 65536 * (z.2 + 1) ≤ ↑(j + 1);  l : k ≤ j
  --> ⊢ ↑(f 0 k) < 65536 * (z.1 + 1)
  | zero => rw [c.1 k (by omega)]; push_cast; /-> ⊢ 0 < 65536 * (z.1 + 1) -/ linarith [show -1 < z.1 from K2_ge (K2_swap h)]
  | succ n ih =>
    --> ih : envOk f inv n → Row (f n);  c : envOk f inv (n + 1);  z : R2;  h : z ∈ K2;  k j : ℕ
    --> lt : j < 111412;  e : ⌊65536 * (z.2 + 1)⌋₊ = j;  a : ↑j ≤ 65536 * (z.2 + 1)
    --> b : 65536 * (z.2 + 1) ≤ ↑(j + 1);  l : k ≤ j  ⊢ ↑(f (n + 1) k) < 65536 * (z.1 + 1)
    have C := c.2 n (by simp)
    --> C : ∀ k < 111412, cellOk (fun j => f n j) (fun j => f (n + 1) j) k (inv n (k + 1))
    induction l using Nat.decreasingInduction with
    --> h✝ : k < j;  ih : ↑(f (n + 1) (k + 1)) < 65536 * (z.1 + 1)
    | of_succ k _ ih => exact ih.trans_le' (Nat.cast_le.2 (C (k + 1) (by omega)).2.1)
    | self =>
    --> ⊢ ↑(f (n + 1) j) < 65536 * (z.1 + 1)
    have u := (ih ⟨c.1, fun i _ => c.2 i (by omega)⟩).above (C j lt).1 (K2_hen h) b
    --> u : 65536 * ((hen z).2 + 1) < ↑(inv n (j + 1))
    rcases (C j lt).2.2 with e | e
    --> e : inv n (j + 1) = 0
    · rify at e; /-> e : ↑(inv n (j + 1)) = 0 -/ linarith [K2_ge (K2_hen h)]
    --> e : (fun j => f (n + 1) j) j ≤ under j (inv n (j + 1))
    · exact (K2_under h a b u).trans_le' (Nat.cast_le.2 e)

end M
end
end

section -- U.Debt



/-! An orbit earns `g` and spends 1 at each step.  The points whose balance is ever positive have area at most `∫ g`. -/
noncomputable section
namespace M
open Finset MeasureTheory
def vK := volume.restrict K2
instance : IsFiniteMeasure vK := isFiniteMeasure_restrict.2 K2_compact.measure_ne_top
variable {A B C : Set R2} {x y : ℝ} {g : R2 → ℝ} {D b n : ℕ} {z c v e : R2} {S T : R2 → ℕ → Prop}
theorem vK_le (h : volume A ≤ .ofReal x) (p : 0 ≤ x) : vK.real A ≤ x := ENNReal.toReal_le_of_le_ofReal p ((Measure.restrict_apply_le ..).trans h)
def wealth (g : R2 → ℝ) : ℕ → R2 → ℝ | 0, _ => 0 | n + 1, z => g z + (wealth g n (hen z) - min (wealth g n (hen z)) 1)
def Poor (g : R2 → ℝ) (D : ℕ) := {z ∈ K2 | ∀ n, wealth g n z < D + 1}
theorem Poor.le (h : z ∈ Poor g D) (k : b ≤ g z) : b ≤ D := Nat.le_of_lt_succ (by rify; /-> ⊢ ↑b < ↑D + 1 -/ exact k.trans_lt (by simpa [wealth] using h.2 1))
theorem Poor.step (h : z ∈ Poor g D) (p : 0 ≤ g) (k : b ≤ g z) (n) : hen^[n + 1] z ∈ Poor g (D - b + (n + 1)) := by
  have K {z D b} (h : z ∈ Poor g D) (k : (b : ℕ) ≤ g z) : hen z ∈ Poor g (D - b + 1) := ⟨K2_hen h.1, fun n => by
    --> h✝ : z✝ ∈ Poor g D✝;  k✝ : ↑b✝ ≤ g z✝  ⊢ wealth g n (hen z) < ↑(D - b + 1) + 1
    have := h.2 (n + 1); grw [wealth, min_le_right] at this; push_cast [Poor.le h k]; /-> this : g z + (wealth g n (hen z) - 1) < ↑D + 1  ⊢ wealth g n (hen z) < ↑D - ↑b + 1 + 1 -/ linarith⟩
  induction n with
  --> ⊢ hen^[0 + 1] z ∈ Poor g (D - b + (0 + 1))
  | zero => exact K h k
  --> h : hen^[n + 1] z ∈ Poor g (D - b + (n + 1))  ⊢ hen^[n + 1 + 1] z ∈ Poor g (D - b + (n + 1 + 1))
  | succ n h => rw [Function.iterate_succ_apply']; /-> ⊢ hen (hen^[n + 1] z) ∈ Poor g (D - b + (n + 1 + 1)) -/ exact @K _ _ 0 h (by simpa using p _)
theorem Poor.zero : Poor 0 D = K2 := Set.sep_eq_self_iff_mem_true.2 fun z _ n => by
  --> ⊢ wealth 0 n z < ↑D + 1
  rw [show ∀ z, wealth 0 n z = 0 by induction n <;> simp [wealth, *]]; /-> ⊢ 0 < ↑D + 1 -/ positivity
theorem garsia (i : Integrable g vK) (p : 0 ≤ g) : volume.real K2 ≤ vK.real (Poor g 0) + ∫ z, g z ∂vK := by
  have m : MeasurePreserving hen vK vK := by simpa [K2_pre, vK] using mp_hen.restrict_preimage K2_compact.measurableSet
  have J {f : R2 → ℝ} (h : Integrable f vK) : Integrable (fun z => min (f z) 1) vK := h.inf (integrable_const _)
  have I (n) : Integrable (wealth g n) vK := by induction n; exact integrable_const _; /-> a✝ : Integrable (wealth g n✝) vK  ⊢ Integrable (wealth g (n✝ + 1)) vK -/ exact i.add (m.integrable_comp_of_integrable (.sub ‹_› (J ‹_›)))
  have M : Monotone (wealth g) := monotone_nat_of_le_succ fun n => by
    --> n : ℕ  ⊢ wealth g n ≤ wealth g (n + 1)
    induction n with intro z
    --> z : R2  ⊢ wealth g 0 z ≤ wealth g (0 + 1) z
    | zero => simpa [wealth] using p z
    --> h : wealth g n ≤ wealth g (n + 1);  z : R2  ⊢ wealth g (n + 1) z ≤ wealth g (n + 1 + 1) z
    | succ n h => have := h (hen z); rw [wealth, wealth]; /-> this : wealth g n (hen z) ≤ wealth g (n + 1) (hen z)  ⊢ g z + (wealth g n (hen z) - min (wealth g n (hen z)) 1) ≤ g z + (wealth g (n + 1) (hen z) - min (wealth g (n + 1) (hen z)) 1) -/ grind
  let S (n) := {z | 1 ≤ wealth g n z}
  grw [← measureReal_restrict_apply_self, ← vK, measureReal_mono (s₂ := Poor g 0 ∪ ⋃ n, S n) fun z h => by simp [Poor, h, S, or_iff_not_imp_left], measureReal_union_le, add_le_add_iff_left]
  --> ⊢ vK.real (⋃ n, S n) ≤ ∫ (z : R2), g z ∂vK
  refine le_of_tendsto' ((ENNReal.tendsto_toReal (measure_ne_top vK _)).comp (tendsto_measure_iUnion_atTop fun a b c z h => le_trans h (M c z))) fun n => ?_
  --> n : ℕ  ⊢ (ENNReal.toReal ∘ ⇑vK ∘ S) n ≤ ∫ (z : R2), g z ∂vK
  have a := mul_meas_ge_le_integral_of_nonneg (.of_forall fun z => le_min (M n.zero_le z) zero_le_one) (J (I n)) 1
  --> a : 1 * vK.real {x | 1 ≤ min (wealth g n x) 1} ≤ ∫ (x : R2), min (wealth g n x) 1 ∂vK
  have b := integral_mono (I _) (I _) (M n.le_succ); have k := (I n).sub (J (I n))
  --> b : ∫ (x : R2), wealth g n x ∂vK ≤ ∫ (x : R2), wealth g n.succ x ∂vK
  --> k : Integrable (wealth g n - fun z => min (wealth g n z) 1) vK
  erw [integral_add i (m.integrable_comp_of_integrable k), ← integral_map m.aemeasurable (m.map_eq.symm ▸ k.1), m.map_eq, integral_sub (I n) (J (I n))] at b
  --> b : ∫ (x : R2), wealth g n x ∂vK ≤ ∫ (a : R2), g a ∂vK + (∫ (a : R2), wealth g n a ∂vK - ∫ (a : R2), min (wealth g n a) 1 ∂vK)
  simp at a; /-> a : vK.real {x | 1 ≤ wealth g n x} ≤ ∫ (x : R2), min (wealth g n x) 1 ∂vK -/ exact a.trans (by linarith)
def Debt (S : R2 → ℕ → Prop) (x : ℝ) := ∃ g : R2 → ℝ, Integrable g vK ∧ 0 ≤ g ∧ ∫ z, g z ∂vK ≤ x ∧ ∀ z ∈ K2, ∀ b, 0 < b → S z b → b ≤ g z
theorem Debt.of (h : ∀ z ∈ K2, ∀ b, 0 < b → S z b → b = n ∧ z ∈ A) (k : vK.real A * n ≤ x) : Debt S x :=
  have m := measurableSet_toMeasurable vK A
  ⟨_, (integrable_const (n : ℝ)).indicator m, Set.indicator_nonneg (by simp), by simpa [m, Measure.real] using k, fun z a b c d => by simp [h z a b c d, subset_toMeasurable vK A (h z a b c d).2]⟩
theorem Debt.when {P : Prop} (p : 0 ≤ x) (h : ∀ z b, 0 < b → S z b → P) (k : P → Debt S x) : Debt S x :=
  (em P).elim k fun c => @of ∅ _ 0 _ (fun z _ b p q => (c (h z b p q)).elim) (by simpa)
theorem Debt.add : Debt S x → Debt T y → Debt (fun z b => S z b ∨ T z b) (x + y) := fun ⟨f, i, p, a, h⟩ ⟨g, j, q, b, k⟩ =>
  ⟨f + g, i.add j, add_nonneg p q, (integral_add i j).trans_le (add_le_add a b), fun z m b c => Or.rec (fun s => le_add_of_le_of_nonneg (h z m b c s) (q z)) (le_add_of_nonneg_of_le (p z) <| k z m b c ·)⟩
theorem Debt.sum {S : ℕ → R2 → ℕ → Prop} {x : ℕ → ℝ} (n) (h : ∀ i, Debt (S i) (x i)) : Debt (fun z b => ∃ i < n, S i z b) (∑ i ∈ range n, x i) := by
  induction n with
  --> ⊢ Debt (fun z b => ∃ i < 0, S i z b) (∑ i ∈ range 0, x i)
  | zero => exact .when le_rfl (by simp) False.elim
  --> k : Debt (fun z b => ∃ i < n, S i z b) (∑ i ∈ range n, x i)
  --> ⊢ Debt (fun z b => ∃ i < n + 1, S i z b) (∑ i ∈ range (n + 1), x i)
  | succ n k => simpa only [sum_range_succ, Nat.exists_lt_succ_right] using k.add (h n)
def Trap (D : Traps) (i : ℕ) (z : R2) (p : ℕ) := ∃ x y a b, p = pays D i x y a b ∧ (z.1 + 1 / 2) * 2 ^ 46 ∈ Set.Icc x y ∧ (z.2 + 1 / 2) * 2 ^ 46 ∈ Set.Icc a b
theorem ite_pos' {P : Prop} {_ : Decidable P} (p : 0 < b) (e : b = if P then n else 0) : b = n ∧ P := by grind
theorem trap_debt (D i) : Debt (Trap D i) (D.P i * width D i * (D.ht i + D.ht (i + 1) : ℕ) / 2 ^ 93) := by
  refine .when (P := D.x i < D.x (i + 1)) (by positivity) (fun z p c ⟨x, y, a, b, e, _⟩ => ?_) fun l => ?_
  --> z : R2;  p : ℕ;  c : 0 < p;  x✝ : Trap D i z p;  x y a b : ℝ;  e : p = pays D i x y a b
  --> right✝ : (z.1 + 1 / 2) * 2 ^ 46 ∈ Set.Icc x y ∧ (z.2 + 1 / 2) * 2 ^ 46 ∈ Set.Icc a b
  --> ⊢ D.x i < D.x (i + 1)
  · obtain ⟨⟨p, q⟩, r, -⟩ := (ite_pos' c e).2.2.1
    --> c : 0 < p✝;  x✝ : Trap D i z p✝;  e : p✝ = pays D i x y a b;  p : ↑(D.x i) ≤ x
    --> q : x ≤ ↑(D.x (i + 1));  r : edge D D.lo i x < a * ↑(width D i)
    refine (Nat.cast_le.1 (p.trans q)).lt_of_ne fun e => ?_; /-> e : D.x i = D.x (i + 1)  ⊢ False -/ simp [edge, blend, width, e, q.antisymm (e ▸ p)] at r
  --> l : D.x i < D.x (i + 1)
  have w : (0 : ℝ) < width D i := Nat.cast_pos.2 (Nat.sub_pos_of_lt l)
  let F (f) (t : ℝ) := edge D f i ((t + 1 / 2) * 2 ^ 46) / width D i / 2 ^ 46 - 1 / 2
  refine .of (A := regionBetween (F D.lo) (F (roof D)) (.Icc (D.x i / 2 ^ 46 - 1 / 2) (D.x (i + 1) / 2 ^ 46 - 1 / 2))) (fun z _ p c ⟨x, y, a, b, e, X, Y⟩ => (ite_pos' c e).imp_right fun ⟨_, p, q⟩ => ?_) ?_
  --> z : R2;  x✝² : z ∈ K2;  c : 0 < p✝;  x✝¹ : Trap D i z p✝;  x y a b : ℝ;  e : p✝ = pays D i x y a b
  --> X : (z.1 + 1 / 2) * 2 ^ 46 ∈ Set.Icc x y;  Y : (z.2 + 1 / 2) * 2 ^ 46 ∈ Set.Icc a b
  --> x✝ : i < D.n ∧ spans D i x a b ∧ spans D i y a b;  left✝ : i < D.n;  p : spans D i x a b
  --> q : spans D i y a b
  --> ⊢ z ∈ regionBetween (F D.lo) (F (roof D)) (Set.Icc (↑(D.x i) / 2 ^ 46 - 1 / 2) (↑(D.x (i + 1)) / 2 ^ 46 - 1 / 2))
  · have K (f) : edge D f i ((z.1 + 1 / 2) * 2 ^ 46) ∈ Set.uIcc (edge D f i x) (edge D f i y) :=
      Set.mem_uIcc.2 (by refine (le_total (f i : ℝ) (f (i + 1))).imp ?_ ?_ <;> intro h <;> unfold edge blend <;> constructor <;> nlinarith only [X.1, X.2, h])
    have := (lt_div_iff₀ w).2 ((lt_min p.2.2 q.2.2).trans_le (K (roof D)).1); have := (div_lt_iff₀ w).2 ((K _).2.trans_lt (max_lt p.2.1 q.2.1))
    --> this✝ : b < edge D (roof D) i ((z.1 + 1 / 2) * 2 ^ 46) / ↑(width D i)
    --> this : edge D D.lo i ((z.1 + 1 / 2) * 2 ^ 46) / ↑(width D i) < a
    refine ⟨⟨by linarith [X.1, p.1], by linarith [X.2, q.1]⟩, ?_, ?_⟩ <;> unfold F <;> linarith [Y.1, Y.2]
  --> ⊢ vK.real (regionBetween (F D.lo) (F (roof D)) (Set.Icc (↑(D.x i) / 2 ^ 46 - 1 / 2) (↑(D.x (i + 1)) / 2 ^ 46 - 1 / 2))) * ↑(D.P i) ≤ … / 2 ^ 93
  grw [@vK_le _ (width D i * (D.ht i + D.ht (i + 1) : ℕ) / 2 ^ 93) _ (by positivity)]; /-> ⊢ ↑(width D i) * ↑(D.ht i + D.ht (i + 1)) / 2 ^ 93 * ↑(D.P i) ≤ … -/ linarith
  --> ⊢ volume … ≤ ENNReal.ofReal (↑(width D i) * ↑(D.ht i + D.ht (i + 1)) / 2 ^ 93)
  have I (f a b) : IntegrableOn (F f) (.Icc a b) := Continuous.integrableOn_Icc (by unfold F edge blend; /-> f : ℕ → ℕ;  a b : ℝ  ⊢ Continuous fun t => (↑(f i) * (↑(D.x (i + 1)) - (t + 1 / 2) * 2 ^ 46) + ↑(f (i + 1)) * ((t + 1 / 2) * 2 ^ 46 - ↑(D.x i))) / ↑(width D i) / 2 ^ 46 - 1 / 2 -/ fun_prop)
  rw [Measure.volume_eq_prod, volume_regionBetween_eq_integral (I ..) (I ..) measurableSet_Icc, integral_Icc_eq_integral_Ioc, ← intervalIntegral.integral_of_le (by gcongr)]
  --> ⊢ ENNReal.ofReal (∫ (x : ℝ) in ↑(D.x i) / 2 ^ 46 - 1 / 2..↑(D.x (i + 1)) / 2 ^ 46 - 1 / 2, (F (roof D) - F D.lo) x) ≤ …
  · gcongr; simp (disch := (apply Continuous.intervalIntegrable; fun_prop)) [F, edge, blend, roof, intervalIntegral.integral_sub, intervalIntegral.integral_add]
    rw [show D.x (i + 1) = D.x i + width D i by unfold width; omega]; apply le_of_eq; push_cast; field_simp; ring
  --> ⊢ ∀ x ∈ Set.Icc (↑(D.x i) / 2 ^ 46 - 1 / 2) (↑(D.x (i + 1)) / 2 ^ 46 - 1 / 2), F D.lo x ≤ F (roof D) x
  · intro t ⟨a, b⟩; unfold F edge blend roof; /-> t : ℝ;  a : ↑(D.x i) / 2 ^ 46 - 1 / 2 ≤ t;  b : t ≤ ↑(D.x (i + 1)) / 2 ^ 46 - 1 / 2  ⊢ (↑(D.lo i) * (↑(D.x (i + 1)) - (t + 1 / 2) * 2 ^ 46) + ↑(D.lo (i + 1)) * ((t + 1 / 2) * 2 ^ 46 - ↑(D.x i))) / ↑(width D i) / 2 ^ 46 - 1 / 2 ≤ (↑(D.lo i + D.ht i) * (↑(D.x (i + 1)) - (t + 1 / 2) * 2 ^ 46) + ↑(D.lo (i + 1) + D.ht (i + 1)) * ((t + 1 / 2) * 2 ^ 46 - ↑(D.x i))) / ↑(width D i) / 2 ^ 46 - 1 / 2 -/ gcongr <;> first | omega | linarith

inductive Cov : Set R2 → ℝ → Prop
  | base {A : Set R2} {y : ℝ} : Narrow A y → 0 ≤ y → Cov A y
  | union {A B C : Set R2} {x y : ℝ} : Cov A x → Cov B y → C ⊆ A ∪ B → Cov C (x + y)
theorem Cov.nn (h : Cov A x) : 0 ≤ x := by induction h <;> positivity
theorem Cov.empty (h : ∀ z, z ∉ A) : Cov A 0 := .base (fun z i => (h z i).elim) le_rfl
theorem Cov.sum {B : ℕ → Set R2} {x : ℕ → ℝ} (h : ∀ i < n, Cov (B i) (x i)) (k : ∀ z ∈ A, ∃ i < n, z ∈ B i) : Cov A (∑ i ∈ range n, x i) := by
  induction n generalizing A with
  --> h : ∀ i < 0, Cov (B i) (x i);  k : ∀ z ∈ A, ∃ i < 0, z ∈ B i  ⊢ Cov A (∑ i ∈ range 0, x i)
  | zero => exact .empty fun z i => by simpa using k z i
  --> ih : ∀ {A : Set R2}, (∀ i < n, Cov (B i) (x i)) → (∀ z ∈ A, ∃ i < n, z ∈ B i) → Cov A (∑ i ∈ range n, x i)
  --> h : ∀ i < n + 1, Cov (B i) (x i);  k : ∀ z ∈ A, ∃ i < n + 1, z ∈ B i
  --> ⊢ Cov A (∑ i ∈ range (n + 1), x i)
  | succ n ih => rw [sum_range_succ]; /-> ⊢ Cov A (∑ x_1 ∈ range n, x x_1 + x n) -/ exact (@ih {z | ∃ i < n, z ∈ B i} (fun i _ => h i (by omega)) fun _ => id).union (h n (by simp)) fun z i => Nat.exists_lt_succ_right.1 (k z i)
theorem vol_swap : volume (A ∩ .swap ⁻¹' B) = volume (B ∩ .swap ⁻¹' A) := by
  rw [Set.inter_comm]; /-> ⊢ volume (Prod.swap ⁻¹' B ∩ A) = volume (B ∩ Prod.swap ⁻¹' A) -/ exact (Measure.measurePreserving_swap (μ := volume) (ν := volume)).measure_preimage_equiv (f := .prodComm) (B ∩ .swap ⁻¹' A)
theorem Narrow.slab (h : Narrow A x) (k : Narrow B y) (p : 0 ≤ x) (l : x ≤ y) : volume (A ∩ .swap ⁻¹' B) ≤ .ofReal (x * y) := by
  have D {S : Set ℝ} {x} (h : ∀ a ∈ S, ∀ b ∈ S, |a - b| ≤ x) := (Real.volume_le_diam S).trans (Metric.ediam_le_of_forall_dist_le h)
  --> D : ∀ {S : Set ℝ} {x : ℝ}, (∀ a ∈ S, ∀ b ∈ S, |a - b| ≤ x) → volume S ≤ ENNReal.ofReal x
  set S := A ∩ .swap ⁻¹' B
  --> ⊢ volume S ≤ ENNReal.ofReal (x * y)
  have C {f : R2 → R2 → ℝ} (h : ∀ a ∈ S, ∀ b ∈ S, f a b ≤ 0) {a b} (i : a ∈ closure S) (j : b ∈ closure S) (c : Continuous f.uncurry := by fun_prop) : f a b ≤ 0 := by
    simpa using map_mem_closure₂ (u := .Iic 0) c i j h
  grw [subset_closure (s := S), Measure.volume_eq_prod, Measure.prod_apply_symm measurableSet_closure, ENNReal.ofReal_mul p, ← @D (Prod.snd '' closure S) y, ← lintegral_indicator_const_le]
  --> ⊢ ∫⁻ (y : ℝ), volume ((fun x => (x, y)) ⁻¹' closure S) ≤ ∫⁻ (a : ℝ), (Prod.snd '' closure S).indicator (fun x_1 => ENNReal.ofReal x) a
  · refine lintegral_mono fun t => Set.le_indicator_apply (fun _ => D fun a i b j => ?_) fun c => ?_
    --> t : ℝ;  x✝ : t ∈ Prod.snd '' closure S;  a : ℝ;  i : a ∈ (fun x => (x, t)) ⁻¹' closure S;  b : ℝ
    --> j : b ∈ (fun x => (x, t)) ⁻¹' closure S  ⊢ |a - b| ≤ x
    · have := @C (fun a b => |a.1 - b.1| - max |a.2 - b.2| x) (fun a i b j => sub_nonpos.2 (le_max_iff.2 ((le_total ..).imp_right (h a i.1 b j.1)))) _ _ i j (by fun_prop)
      --> this : |((fun x => (x, t)) a).1 - ((fun x => (x, t)) b).1| - max |((fun x => (x, t)) a).2 - ((fun x => (x, t)) b).2| x ≤ 0
      simpa [p] using this
    --> t : ℝ;  c : t ∉ Prod.snd '' closure S  ⊢ volume ((fun x => (x, t)) ⁻¹' closure S) ≤ 0
    rw [Set.eq_empty_of_forall_notMem (s := (·, t) ⁻¹' _) fun a i => c ⟨_, i, rfl⟩, measure_empty]
  --> ⊢ ∀ a ∈ Prod.snd '' closure S, ∀ b ∈ Prod.snd '' closure S, |a - b| ≤ y
  · rintro _ ⟨a, i, rfl⟩ _ ⟨b, j, rfl⟩
    --> a : ℝ × ℝ;  i : a ∈ closure S;  b : ℝ × ℝ;  j : b ∈ closure S  ⊢ |a.2 - b.2| ≤ y
    exact sub_nonpos.1 (C (f := fun a b => |a.2 - b.2| - y) (fun a i b j => sub_nonpos.2 ((le_total ..).elim (k _ i.2 _ j.2) fun c => (c.trans (h a i.1 b j.1 c)).trans l)) i j)
theorem Cov.slab (h : Cov A x) (k : Cov B y) : volume (A ∩ .swap ⁻¹' B) ≤ .ofReal (x * y) := by
  have K {A x} (h : Cov A x) {S y} (p : 0 ≤ y) (k : ∀ A x, Narrow A x → 0 ≤ x → volume (A ∩ S) ≤ .ofReal (x * y)) : volume (A ∩ S) ≤ .ofReal (x * y) := by
    induction h with
    --> h : Cov A✝¹ x✝;  k✝ : Cov B y✝¹;  a : Narrow A✝ y✝;  b : 0 ≤ y✝
    --> ⊢ volume (A✝ ∩ S) ≤ ENNReal.ofReal (y✝ * y)
    | base a b => exact k _ _ a b
    --> h : Cov A✝¹ x✝¹;  k✝ : Cov B y✝¹;  a : Cov A✝ x✝;  b : Cov B✝ y✝;  c : C✝ ⊆ A✝ ∪ B✝
    --> i : volume (A✝ ∩ S) ≤ ENNReal.ofReal (x✝ * y);  j : volume (B✝ ∩ S) ≤ ENNReal.ofReal (y✝ * y)
    --> ⊢ volume (C✝ ∩ S) ≤ ENNReal.ofReal ((x✝ + y✝) * y)
    | union a b c i j => grw [c, Set.union_inter_distrib_right, measure_union_le, i, j, add_mul, ENNReal.ofReal_add (mul_nonneg a.nn p) (mul_nonneg b.nn p)]
  refine K h k.nn fun A x h p => ?_; rw [vol_swap, mul_comm]
  --> h✝ : Cov A✝ x✝;  h : Narrow A x;  p : 0 ≤ x  ⊢ volume (B ∩ Prod.swap ⁻¹' A) ≤ ENNReal.ofReal (y * x)
  refine K k p fun B y k q => (le_total y x).elim (k.slab h q) ?_; rw [vol_swap, mul_comm]; /-> k✝ : Cov B✝ y✝;  k : Narrow B y;  q : 0 ≤ y  ⊢ x ≤ y → volume (A ∩ Prod.swap ⁻¹' B) ≤ ENNReal.ofReal (x * y) -/ exact h.slab k p
def plane (c v e z : R2) := c + (z.1 • v - z.2 • e)
def pull (c v e : R2) (A : Set R2) := {z | ‖z‖ ≤ 1 ∧ plane c v e z ∈ A}
theorem narrow_pull (h : 2 ≤ x) : Narrow (pull c v e A) x := fun z i y j _ => (ab_by ((max_le_iff.1 i.1).1 -| (max_le_iff.1 j.1).1))
theorem Cov.area (h : Cov A x) (k : Cov B y) : vK.real (plane c v e '' (A ∩ .swap ⁻¹' B)) ≤ |cr v e| * (x * y) := by
  refine vK_le ?_ (by have := h.nn; have := k.nn; /-> this✝ : 0 ≤ x;  this : 0 ≤ y  ⊢ 0 ≤ |cr v e| * (x * y) -/ positivity)
  --> ⊢ volume (plane c v e '' (A ∩ Prod.swap ⁻¹' B)) ≤ ENNReal.ofReal (|cr v e| * (x * y))
  rw [show plane c v e = (c + ·) ∘ Matrix.toLin (.finTwoProd ℝ) (.finTwoProd ℝ) !![v.1, -e.1; v.2, -e.2] by ext <;> simp [Matrix.toLin_finTwoProd_apply, plane] <;> ring]
  --> ⊢ volume ((fun x => c + x) ∘ ⇑((Matrix.toLin (Module.Basis.finTwoProd ℝ) (Module.Basis.finTwoProd ℝ)) !![v.1, -e.1; v.2, -e.2]) '' (A ∩ Prod.swap ⁻¹' B)) ≤ ENNReal.ofReal (|cr v e| * (x * y))
  grw [Set.image_comp, Set.image_add_left, measure_preimage_add, Measure.addHaar_image_linearMap, h.slab k, ← ENNReal.ofReal_mul (abs_nonneg _), cr_comm]
  --> ⊢ ENNReal.ofReal (|LinearMap.det …| * (x * y)) ≤ ENNReal.ofReal (|cr e v| * (x * y))
  simp [cr]; ring_nf; /-> ⊢ ENNReal.ofReal |-(v.1 * e.2) + e.1 * v.2| * ENNReal.ofReal (x * y) ≤ ENNReal.ofReal |-(v.1 * e.2) + e.1 * v.2| * ENNReal.ofReal (x * y) -/ rfl

end M
end
end

section -- U.Walk




/-! The chance that a walk fails bounds the total width of narrow sets that cover the poor points of its frame. -/
noncomputable section
namespace M
open Finset Chance MeasureTheory
set_option maxHeartbeats 300000
def In (s : ℕ → ℕ) (P A : Set R2) (k : ℝ) := ∃ F, Hs s (val (s 22)) A k F ∧ ∀ z ∈ A, F z ∈ P
variable {L : ℕ}
def Walks (L : ℕ) (n f) (Q : Set R2 → ℝ → Prop) := ∃ p, Fails n f p ∧ ∀ A k, 0 < k → Narrow A (2 * spread L / k) → Q A k → Cov A (2 * spread L / k * p)
variable {X : Atlas} {V : Advice} {g : R2 → ℝ} {n q : ℕ} {f : Draw → ℕ} {Q R : Set R2 → ℝ → Prop} {s u C : ℕ → ℕ} {A P : Set R2} {k c : ℝ} {bn : (ℕ → ℕ) → ℕ → ℕ}
theorem Walks.zero : Walks L n (fun _ => 0) Q := ⟨1, .one, fun _ _ _ h _ => .base (by simpa) (by have := spread_ge L; /-> this : 1 ≤ spread L  ⊢ 0 ≤ 2 * spread L / x✝² * 1 -/ positivity)⟩
theorem Walks.empty (h : ∀ A k, Q A k → ∀ z, z ∉ A) : Walks L n f Q := ⟨0, .zero, fun A k _ _ q => by simpa using Cov.empty (h A k q)⟩
def Earns (g : R2 → ℝ) (bn : (ℕ → ℕ) → ℕ → ℕ) := 0 ≤ g ∧ ∀ s h, ∀ z ∈ K2, ‖z - mid (centre s)‖ ≤ val h → bn s h ≤ g z
theorem Hs.dist {F z} (h : Hs s 0 A k F) (g : s 20 ≤ 2 ^ 54) (i : z ∈ A) : ‖F z - mid (centre s)‖ ≤ ‖pt FV (side s 8)‖ + s 20 / 2 ^ 58 * ‖pt FV (side s 8)‖ + s 21 / 2 ^ 58 * ‖pt FV (side s 14)‖ := by
  have this (d) := (h g).2.2.dist i d
  --> this : ∀ (d : R2), |cr (F z - mid (centre s)) d| ≤ |cr (pt FV (side s 8)) d| + supp (pt FV (side s 8)) (pt FV (side s 14)) (↑(s 20) / 2 ^ 58) (↑(s 21) / 2 ^ 58) 0 d
  replace this (d) : |cr (F z - mid (centre s)) d| ≤ ‖pt FV (side s 8)‖ * n1 d + (s 20 / 2 ^ 58 * (‖pt FV (side s 8)‖ * n1 d) + s 21 / 2 ^ 58 * (‖pt FV (side s 14)‖ * n1 d) + 0 * n1 d) := by
    grw [this, supp, cr_le le_rfl, cr_le le_rfl]
  exact max_le (by simpa [cr, n1, add_assoc] using this (0, 1)) (by simpa [cr, n1, add_assoc] using this (-1, 0))
theorem cut_le {a b j} (h : cutMove s a b q j 20 ≤ 2 ^ 54) : s 20 ≤ 2 ^ 54 := by
  have K {c v e n w x} {P : Prop} [Decidable P] (h : frame c v e (if P then s 20 + x else 2 ^ 58) w n 20 ≤ 2 ^ 54) : s 20 ≤ 2 ^ 54 := by
    change ite P _ _ ≤ _ at h; /-> h : (if P then s 20 + x else 2 ^ 58) ≤ 2 ^ 54 -/ split_ifs at h <;> omega
  unfold cutMove at h; with_reducible exact K h
attribute [local irreducible] leafMove cutMove sharpen adviceOf rootAt
theorem walk_step (H : X.Ok) (G : Earns g bn) {K : Draw → (ℕ → ℕ) → ℕ → ℕ → ℕ} (W : ∀ u D l, Walks V.most n (K · u D l) (In u (Poor g D))) (s D l) : Walks V.most (n + 1) (fun d => walkStep X V s D l (randint d n) bn (K d)) (In s (Poor g D)) := by
  unfold walkStep; extract_lets spot key x q re a t
  --> spot key x q : ℕ;  re : ℕ → ℕ → ℕ;  a : ℕ → ℕ;  t : ℕ
  --> ⊢ Walks V.most (n + 1) (fun d => have b := trim X s re q (if q = 1 then 0 else randint d n q); have u := leafMove X b key; have g := if spot / 2 ^ 27 = 1 ∧ b 20 ≤ 2 ^ 54 then bn b (radius X.T b) else 0; if min V.most (2 ^ 54) < a 20 then 0 else if escaped a ∨ D < g then 1 else if u 20 ≤ 2 ^ 54 then K d u (D - g + t) (spot / 2 ^ 27 - t) else 0) (In s (Poor g D))
  by_cases v : min V.most (2 ^ 54) < a 20; simp only [if_pos v]; /-> v : min V.most (2 ^ 54) < a 20  ⊢ Walks V.most (n + 1) (fun d => 0) (In s (Poor g D)) -/ exact .zero
  --> v : ¬min V.most (2 ^ 54) < a 20
  let f (j d) := let b := trim X s re q j; let u := leafMove X b key; let y := if spot / 2 ^ 27 = 1 ∧ b 20 ≤ 2 ^ 54 then bn b (radius X.T b) else 0
    if escaped a ∨ D < y then 1 else if u 20 ≤ 2 ^ 54 then K d u (D - y + t) (spot / 2 ^ 27 - t) else 0
  simp only [if_neg v]; rw [not_lt] at v
  --> v : a 20 ≤ min V.most (2 ^ 54)  ⊢ (long)
  have this (j) : Walks V.most n (f j) fun B k => (∃ F, Hs (trim X s re q j) 0 B k F ∧ ∀ z ∈ B, F z ∈ Poor g D) ∧ ∀ z ∈ B, ¬escaped a := by
    unfold f; extract_lets b u y
    --> b u : ℕ → ℕ;  y : ℕ
    --> ⊢ Walks V.most n (fun d => if escaped a ∨ D < y then 1 else if u 20 ≤ 2 ^ 54 then K d u (D - y + t) (spot / 2 ^ 27 - t) else 0) …
    have Y {B k F z} (h : Hs b 0 B k F) (i : z ∈ B) (p : F z ∈ Poor g D) : y ≤ g (F z) := by
      unfold y; split_ifs with c; /-> c : spot / 2 ^ 27 = 1 ∧ b 20 ≤ 2 ^ 54  ⊢ ↑(bn b (radius X.T b)) ≤ g (F z) -/ exacts [G.2 _ _ _ p.1 ((h.dist c.2 i).trans (le_reach H.1 ((le_n1 _).trans (le_length H.1 (h c.2).1.v)) ((le_n1 _).trans (le_length H.1 (h c.2).1.e)) c.2)), mod_cast G.1 _]
    split_ifs with c; rotate_right; /-> c : ¬(escaped a ∨ D < y);  h✝ : ¬u 20 ≤ 2 ^ 54  ⊢ Walks V.most n (fun d => 0) … -/ exact .zero
    --> c : escaped a ∨ D < y  ⊢ Walks V.most n (fun d => 1) …
    · exact .empty fun B k ⟨⟨F, h, p⟩, e⟩ z i => c.elim (e z i) (Poor.le (p z i) (Y h i (p z i))).not_gt
    --> c : ¬(escaped a ∨ D < y);  h✝ : u 20 ≤ 2 ^ 54  ⊢ Walks V.most n (fun d => …) …
    refine (W ..).imp fun _ => .imp_right fun c B k a b ⟨⟨F, h, p⟩, _⟩ => c B k a b ⟨_, h.leaf H key, fun z i => ?_⟩
    --> v : a✝ 20 ≤ min V.most (2 ^ 54)
    --> Y : ∀ {B : Set R2} {k : ℝ} {F : R2 → R2} {z : R2}, Hs b✝ 0 B k F → z ∈ B → F z ∈ Poor g D → ↑y ≤ g (F z)
    --> c✝ : ¬(escaped a✝ ∨ D < y);  x✝¹ : ℝ
    --> c : ∀ (A : Set R2) (k : ℝ), 0 < k → Narrow A (2 * spread V.most / k) → In u (Poor g (D - y + t)) A k → Cov A (2 * spread V.most / k * x✝¹)
    --> B : Set R2;  k : ℝ;  a : 0 < k;  b : Narrow B (2 * spread V.most / k)
    --> x✝ : (fun B k => (∃ F, Hs (trim X s re q j) 0 B k F ∧ ∀ z ∈ B, F z ∈ Poor g D) ∧ ∀ z ∈ B, ¬escaped a✝) B k
    --> F : R2 → R2;  h : Hs (trim X s re q j) 0 B k F;  p : ∀ z ∈ B, F z ∈ Poor g D
    --> right✝ : ∀ z ∈ B, ¬escaped a✝;  z : R2;  i : z ∈ B
    --> ⊢ (hen^[(rootAt X key).n] ∘ F) z ∈ Poor g (D - y + t)
    kexact Poor.step (p z i) G.1 (Y h i (p z i)) (X.root (key / 2 ^ 14) 3 / 2 ^ 14 % 2 ^ 16)
  choose p F C using this
  --> p : ℕ → ℝ;  F : ∀ (j : ℕ), Fails n (f j) (p j)
  --> C : ∀ (j : ℕ) (A : Set R2) (k : ℝ), 0 < k → Narrow A (2 * spread V.most / k) → (fun B k => (∃ F, Hs (trim X s re q j) 0 B k F ∧ ∀ z ∈ B, F z ∈ Poor g D) ∧ ∀ z ∈ B, ¬escaped a) A k → Cov A (2 * spread V.most / k * p j)
  --> ⊢ (long)
  obtain ⟨y, F, e⟩ := Fails.split (q := q) (p := p) (f := fun j => f (if q = 1 then 0 else j)) fun j l => by convert F j; /-> j : ℕ;  l : j < q  ⊢ (if q = 1 then 0 else j) = j -/ split_ifs <;> omega
  --> y : ℝ;  F : Fails (n + 1) (fun d => f (if q = 1 then 0 else randint d n q) d) y
  --> e : ∑ j ∈ range q, p j = ↑q * y  ⊢ (long)
  refine ⟨y, F, fun A k k0 _ ⟨F, h, m⟩ => ?_⟩
  --> A : Set R2;  k : ℝ;  k0 : 0 < k;  x✝¹ : Narrow A (2 * spread V.most / k);  x✝ : In s (Poor g D) A k
  --> F : R2 → R2;  h : Hs s (val (s 22)) A k F;  m : ∀ z ∈ A, F z ∈ Poor g D
  --> ⊢ Cov A (2 * spread V.most / k * y)
  replace h : Sharp a _ _ A k F := h.sharp H (by unfold re pick; /-> ⊢ ((fun a b => if x % 2 = 1 then a else b) = fun a x => a) ∨ (fun a b => if x % 2 = 1 then a else b) = fun x b => b -/ split_ifs <;> simp)
  --> h : Sharp a (slip X s re) (swell X s re) A k F
  obtain ⟨B, c, b⟩ := h.cut v k0 (x / 2 % 2 ^ 30)
  --> B : ℕ → Set R2;  c : ∀ z ∈ A, ∃ j < x / 2 % 2 ^ 30 + 1, z ∈ B j
  --> b : ∀ j < x / 2 % 2 ^ 30 + 1, B j ⊆ A ∧ Narrow (B j) (2 * spread V.most / (k * (↑(x / 2 % 2 ^ 30) + 1))) ∧ Hs (cutMove a (slip X s re) (swell X s re) (x / 2 % 2 ^ 30 + 1) j) 0 (B j) (k * (↑(x / 2 % 2 ^ 30) + 1)) F
  rw [← Nat.cast_add_one] at b; replace v := v.trans (min_le_right ..)
  --> b : ∀ j < x / 2 % 2 ^ 30 + 1, B j ⊆ A ∧ Narrow (B j) (2 * spread V.most / (k * ↑(x / 2 % 2 ^ 30 + 1))) ∧ Hs … 0 (B j) (k * ↑(x / 2 % 2 ^ 30 + 1)) F
  --> v : a 20 ≤ 2 ^ 54
  convert Cov.sum (fun j l => C j _ _ (by positivity) (b j l).2.1 ⟨⟨F, (b j l).2.2, fun z i => m z ((b j l).1 i)⟩, fun z i e => ?_⟩) c
  --> ⊢ 2 * spread V.most / k * y = ∑ i ∈ range (x / 2 % 2 ^ 30 + 1), 2 * spread V.most / (k * ↑(x / 2 % 2 ^ 30 + 1)) * p i
  · rw [← mul_sum, e]; unfold q; /-> ⊢ 2 * spread V.most / k * y = 2 * spread V.most / (k * ↑(x / 2 % 2 ^ 30 + 1)) * (↑(x / 2 % 2 ^ 30 + 1) * y) -/ field_simp
  --> j : ℕ;  l : j < x / 2 % 2 ^ 30 + 1;  z : R2;  i : z ∈ B j;  e : escaped a  ⊢ False
  replace i := (b j l).1 i
  --> i : z ∈ A
  replace h := (h v).2
  --> h : Hs a 0 A k F
  have w := (h v).1; have d := (max_le_iff.1 (h.dist v i)).2
  --> w : Tidy (centre a) (side a 8) (side a 14) (a 21)
  --> d : ‖(F z - mid (centre a)).2‖ ≤ ‖pt FV (side a 8)‖ + ↑(a 20) / 2 ^ 58 * ‖pt FV (side a 8)‖ + ↑(a 21) / 2 ^ 58 * ‖pt FV (side a 14)‖
  have N {v} (w : Wf2 FV v) : ‖pt FV v‖ ≤ (1 / 2 ^ 28 : ℚ) := (max_le (all2.1 w).1.ap.le (all2.1 w).2.ap.le).trans (Rat.cast_le.2 (by dk))
  grw [N w.v, N w.e, v, w.w] at d
  --> d : ‖(F z - mid (centre a)).2‖ ≤ ↑(1 / 2 ^ 28) + ↑(2 ^ 54) / 2 ^ 58 * ↑(1 / 2 ^ 28) + ↑(2 ^ 61) / 2 ^ 58 * ↑(1 / 2 ^ 28)
  have := (abs_le.1 (d +| (all2.1 w.c).2.head 1)).1
  --> this : -(↑(1 / 2 ^ 28) + ↑(2 ^ 54) / 2 ^ 58 * ↑(1 / 2 ^ 28) + ↑(2 ^ 61) / 2 ^ 58 * ↑(1 / 2 ^ 28) + 0.501 / (2 ^ 29) ^ 1) ≤ (F z - mid (centre a)).2 + (worth FC (centre a 1) - worth { lo := FC.lo, hi := 1 + 1, t := FC.t } (centre a 1))
  rw [show ∀ a, worth ⟨1, 2, 2 ^ 29⟩ a = (a 1 - 2 ^ 29) / 2 ^ 29 by digits []] at this
  --> this : … ≤ (F z - mid (centre a)).2 + (worth FC (centre a 1) - (↑(centre a 1 1) - 2 ^ 29) / 2 ^ 29)
  replace e : 644245120 < centre a 1 1 := e
  rify at e; simp only [mid, Prod.snd_sub] at this; push_cast at this; /-> e : 644245120 < ↑(centre a 1 1);  this : -(1 / 2 ^ 28 + 18014398509481984 / 2 ^ 58 * (1 / 2 ^ 28) + 2305843009213693952 / 2 ^ 58 * (1 / 2 ^ 28) + 0.501 / (2 ^ 29) ^ 1) ≤ (F z).2 - (worth FC (centre a 1) + 1 / 2) + … -/ linarith only [e, this, K2_le (m z i).1]
theorem walk_sound {V : ℕ → Advice} (e : ∀ D, (V D).most = L) (H : X.Ok) (G : Earns g bn) {W : ℕ → Draw → (ℕ → ℕ) → ℕ → ℕ → ℕ}
    (E : ∀ n d s D l, W n d s D l = walkStep X (V D) s D l (randint d (n + 1)) bn fun a b c => if n - 1 < n then W (n - 1) d a b c else 0) (n) : ∀ s D l, Walks L (n + 2) (W n · s D l) (In s (Poor g D)) := by
  induction n with (intro s D l; rw [funext (E _ · s D l), ← e D]; apply walk_step H G)
  --> s : ℕ → ℕ;  D l : ℕ
  --> ⊢ ∀ (u : ℕ → ℕ) (D_1 l : ℕ), Walks (V D).most 1 (fun x => if 0 - 1 < 0 then W (0 - 1) x u D_1 l else 0) (In u (Poor g D_1))
  | zero => simp [Walks.zero]
  --> h : ∀ (s : ℕ → ℕ) (D l : ℕ), Walks L (n + 2) (fun x => W n x s D l) (In s (Poor g D));  s : ℕ → ℕ
  --> D l : ℕ
  --> ⊢ ∀ (u : ℕ → ℕ) (D_1 l : ℕ), Walks (V D).most (n + 2) (fun x => if n + 1 - 1 < n + 1 then W (n + 1 - 1) x u D_1 l else 0) (In u (Poor g D_1))
  | succ n h => simpa [e] using h
theorem In.congr (h : In u P A k) (e : ∀ i < 23, s i = u i) : In s P A k := h.imp fun F => .imp_left fun h => by
  --> ⊢ Hs s (val (s 22)) A k F
  rw [Hs, e 20, e 21, e 22] <;> try decide
  --> ⊢ Holds (centre s) (side s 8) (side s 14) (u 20) (u 21) (val (u 22)) A k F
  apply Holds.same h; /-> ⊢ Same FC (centre s) (centre u) ∧ Same FV (side s 8) (side u 8) ∧ Same FV (side s 14) (side u 14) -/ and_intros <;> same <;> exact e _ (by decide)
theorem seek_sound (H : X.Ok) (k0 : 0 < k) {S : ℕ → (ℕ → ℕ) → (ℕ → ℕ) → ℕ → ℕ → ℕ → ℕ} {fin : ℕ → _} {Z : Prop}
    (E : ∀ n s u t g, ∀ i < 24, S n s u t g i = seekStep X V s u u t g i 0 (fin i) fun a b c e => if n - 1 < n then S (n - 1) a b c e i else 0)
    (F : ∀ a b c, (∀ i < 23, C i = fin i a c) → fin 23 b a = 1 → In b K2 A k → Z) {c t g} (w : ∀ i < 23, C i = S n s c t (g + 1) i) (h : S n s u t (g + 1) 23 = 1) (I : In u K2 A k) : Z := by
  have K {u} (w : ∀ i < 23, C i = fin i u c) (n s t) (h : S n s u t 0 23 = 1) (I : In s K2 A k) : Z := by
    induction n using Nat.strong_induction_on generalizing s t with | _ n ih
    --> ih : ∀ m < n, ∀ (s : ℕ → ℕ) (t : ℕ), S m s u t 0 23 = 1 → In s K2 A k → Z
    simp only [E n, Nat.reduceLT, seekStep, zero_mul, Nat.zero_div, Nat.zero_mod, if_true, true_or] at h
    --> h : (if t = 0 then fin 23 s u else if leafMove X (trim X s (pick (adviceOf X V s (V.spot s (t + 1)))) (0 + 1) 0) (V.spot s (t + 1) % 2 ^ 27) 20 ≤ 2 ^ 54 then if n - 1 < n then S (n - 1) (leafMove X (trim X s (pick (adviceOf X V s (V.spot s (t + 1)))) (0 + 1) 0) (V.spot s (t + 1) % 2 ^ 27)) u (t - (rootAt X (V.spot s (t + 1) % 2 ^ 27)).n) 0 23 else 0 else 0) = 1
    by_cases e : t = 0; /-> e : t = 0 -/ exact F _ _ _ w (by rwa [if_pos e] at h) I
    --> e : ¬t = 0
    rw [if_neg e, ite_one, ite_one] at h; obtain ⟨F, a, b⟩ := I
    --> I : In u✝ K2 A k;  h : … ∧ n - 1 < n ∧ … = 1;  F : R2 → R2;  a : Hs s (val (s 22)) A k F
    --> b : ∀ z ∈ A, F z ∈ K2
    have P (x) : pick x = (fun a _ => a) ∨ pick x = fun _ b => b := by unfold pick; split_ifs <;> simp
    --> P : ∀ (x : ℕ), (pick x = fun a x => a) ∨ pick x = fun x b => b
    have Q {s a b} (h : Sharp s a b A k F) : Hs (cutMove s a b 1 0) 0 A k F := fun g => by
      --> w✝ : ∀ i < 23, C i = S n✝ s✝¹ c t✝ (g✝ + 1) i;  h✝¹ : S n✝ s✝¹ u✝ t✝ (g✝ + 1) 23 = 1
      --> h✝ : leafMove X (trim X s✝ (pick (adviceOf X V s✝ (V.spot s✝ (t + 1)))) (0 + 1) 0) (V.spot s✝ (t + 1) % 2 ^ 27) 20 ≤ 2 ^ 54 ∧ n - 1 < n ∧ S (n - 1) (leafMove X (trim X s✝ (pick (adviceOf X V s✝ (V.spot s✝ (t + 1)))) (0 + 1) 0) (V.spot s✝ (t + 1) % 2 ^ 27)) u (t - (rootAt X (V.spot s✝ (t + 1) % 2 ^ 27)).n) 0 23 = 1
      --> a✝ : Hs s✝ (val (s✝ 22)) A k F;  a b : ℕ;  h : Sharp s a b A k F;  g : cutMove s a b 1 0 20 ≤ 2 ^ 54
      --> ⊢ (long)
      obtain ⟨B, c, b⟩ := h.cut (n := 2 ^ 54) (cut_le g) k0 0
      --> w✝ : ∀ i < 23, C i = S n✝ s✝¹ c✝ t✝ (g✝ + 1) i;  w : ∀ i < 23, C i = fin i u c✝
      --> h : Sharp s a b✝ A k F;  g : cutMove s a b✝ 1 0 20 ≤ 2 ^ 54;  B : ℕ → Set R2
      --> c : ∀ z ∈ A, ∃ j < 0 + 1, z ∈ B j
      --> b : ∀ j < 0 + 1, B j ⊆ A ∧ Narrow (B j) (2 * spread (2 ^ 54) / (k * (↑0 + 1))) ∧ Hs (cutMove s a b✝ (0 + 1) j) 0 (B j) (k * (↑0 + 1)) F
      --> ⊢ (long)
      obtain ⟨a, -, b⟩ := b 0 one_pos
      --> h : Sharp s a✝ b✝¹ A k F;  g : cutMove s a✝ b✝¹ 1 0 20 ≤ 2 ^ 54
      --> b✝ : ∀ j < 0 + 1, B j ⊆ A ∧ Narrow (B j) (2 * spread (2 ^ 54) / (k * (↑0 + 1))) ∧ Hs (cutMove s a✝ b✝¹ (0 + 1) j) 0 (B j) (k * (↑0 + 1)) F
      --> a : B 0 ⊆ A;  b : Hs (cutMove s a✝ b✝¹ (0 + 1) 0) 0 (B 0) (k * (↑0 + 1)) F  ⊢ (long)
      rw [a.antisymm fun z i => by simpa using c z i, Nat.cast_zero, zero_add (1 : ℝ), mul_one] at b; /-> b : Hs (cutMove s a✝ b✝¹ (0 + 1) 0) 0 A k F  ⊢ (long) -/ exact b g
    exact ih _ h.2.1 _ _ h.2.2 ⟨_, (Q (a.sharp H (P _))).leaf H _, fun z i => K2_iter (b z i) _⟩
  induction n using Nat.strong_induction_on generalizing s t with | _ n ih
  --> ih : ∀ m < n, ∀ {s : ℕ → ℕ} {t : ℕ}, (∀ i < 23, C i = S m s c t (g + 1) i) → S m s u t (g + 1) 23 = 1 → Z
  simp +contextual only [E n, Nat.reduceLT, @Nat.lt_add_one_of_lt _ 23, seekStep, Nat.add_one_ne_zero, if_false, if_true, false_or, lt_irrefl] at h w
  by_cases e : g + 1 - length X.T FV (side s 8) = 0 <;> simp only [e, if_true, if_false, ite_one] at h w
  --> e : g + 1 - length X.T FV (side s 8) = 0;  h : n - 1 < n ∧ S (n - 1) u s t 0 23 = 1
  --> w : ∀ i < 23, C i = fin i s c
  exacts [K w _ _ _ h.2 I, ih _ h.2.1 (by simpa only [h.1, h.2.1, if_true] using w) h.2.2]
theorem tidy_ok (s) : Tidy (centre (tidy s)) (side (tidy s) 8) (side (tidy s) 14) (tidy s 21) ∧ tidy s 20 ≤ 2 ^ 54 := by
  refine ⟨⟨?_, ?_, ?_, min_le_right ..⟩, min_le_right ..⟩ <;> same <;> exact (Nat.mod_lt _ (by decide)).le
theorem slack_pos {f l w} (h : 0 < slack C f l w) (S : R2 → ℝ) (e : ∀ v, f v = S (pt FV v)) (p : ∀ d, 0 ≤ S d) : let V := pt FV (side C 8); let E := pt FV (side C 14)
    cr V E ≠ 0 ∧ S E ≤ l * |cr V E| ∧ S V ≤ w * |cr V E| := by
  simp only [slack, e, lt_min_iff, sub_pos] at h; simp only [skew, cross, vec, worthOf_eq] at h
  --> h : S (pt FV (side C 14)) < l * |worth FV (side C 8 0) * worth FV (side C 14 1) - worth FV (side C 8 1) * worth FV (side C 14 0)| ∧ S (pt FV (side C 8)) < w * |worth FV (side C 8 0) * worth FV (side C 14 1) - worth FV (side C 8 1) * worth FV (side C 14 0)|
  exact ⟨fun z => by simpa [z] using show 0 < l * |cr (pt FV (side C 8)) (pt FV (side C 14))| from (p _).trans_lt h.1, h.1.le, h.2.le⟩
theorem In.fits (h : In s P A k) (e : fits s (tidy C) = 1) : In (tidy C) P A k := h.imp fun F => .imp_left fun h _ => by
  --> ⊢ Tidy (centre (tidy C)) (side (tidy C) 8) (side (tidy C) 14) (tidy C 21) ∧ (0 < val (tidy C 22) ∨ 0 < cr (pt FV (side (tidy C) 8)) (pt FV (side (tidy C) 14))) ∧ RH (mid (centre (tidy C))) (pt FV (side (tidy C) 8)) (supp (pt FV (side (tidy C) 8)) (pt FV (side (tidy C) 14)) (↑(tidy C 20) / 2 ^ 58) (↑(tidy C 21) / 2 ^ 58) (val (tidy C 22))) A k F
  replace e := un e
  --> e : s 20 ≤ 2 ^ 54 ∧ 0 < slack (tidy C) (fun d => apart (vec FC (centre s)) FC (centre (tidy C)) d + 3.7 * apart (vec FV (side s 8)) FV (side (tidy C) 8) d + ↑(s 20) / ↑(2 ^ 58) * skew FV (side s 8) d + ↑(s 21) / ↑(2 ^ 58) * skew FV (side s 14) d + power (s 22) * norm1 (vec FV d)) (↑(tidy C 20) / ↑(2 ^ 58)) (↑(tidy C 21) / ↑(2 ^ 58))
  refine ⟨(tidy_ok C).1, .inl (val_pos _), ?_⟩; generalize tidy C = C at *
  --> x✝ : C 20 ≤ 2 ^ 54
  --> e : s 20 ≤ 2 ^ 54 ∧ 0 < slack C (fun d => apart (vec FC (centre s)) FC (centre C) d + 3.7 * apart (vec FV (side s 8)) FV (side C 8) d + … + … + power (s 22) * norm1 (vec FV d)) (↑(C 20) / ↑(2 ^ 58)) (↑(C 21) / ↑(2 ^ 58))
  --> ⊢ RH (mid (centre C)) (pt FV (side C 8)) (supp (pt FV (side C 8)) (pt FV (side C 14)) (↑(C 20) / 2 ^ 58) (↑(C 21) / 2 ^ 58) (val (C 22))) A k F
  have ⟨a, b, c⟩ := slack_pos e.2 (fun d => |cr (mid (centre s) - mid (centre C)) d| + 3.7 * |cr (pt FV (side s 8) - pt FV (side C 8)) d| + supp (pt FV (side s 8)) (pt FV (side s 14)) (s 20 / 2 ^ 58) (s 21 / 2 ^ 58) (val (s 22)) d)
    (by norm_num [skew, apart, cross, vec, cr, mid, pt, supp, n1, norm1, power, val, add_assoc]) fun d => by unfold supp n1 val pw; /-> d : R2  ⊢ 0 ≤ |cr (mid (centre s) - mid (centre C)) d| + 3.7 * |cr (pt FV (side s 8) - pt FV (side C 8)) d| + (↑(s 20) / 2 ^ 58 * |cr (pt FV (side s 8)) d| + ↑(s 21) / 2 ^ 58 * |cr (pt FV (side s 14)) d| + Real.exp (Real.log 2 * ((↑(s 22) - 262144) / 1024)) * (|d.1| + |d.2|)) -/ positivity
  --> a : cr (pt FV (side C 8)) (pt FV (side C 14)) ≠ 0
  --> b : |cr (mid (centre s) - mid (centre C)) (pt FV (side C 14))| + 3.7 * |cr (pt FV (side s 8) - pt FV (side C 8)) (pt FV (side C 14))| + supp (pt FV (side s 8)) (pt FV (side s 14)) (↑(s 20) / 2 ^ 58) (↑(s 21) / 2 ^ 58) (val (s 22)) (pt FV (side C 14)) ≤ ↑(C 20) / ↑(2 ^ 58) * |cr (pt FV (side C 8)) (pt FV (side C 14))|
  --> c : |cr (mid (centre s) - mid (centre C)) (pt FV (side C 8))| + 3.7 * |cr (pt FV (side s 8) - pt FV (side C 8)) (pt FV (side C 8))| + supp (pt FV (side s 8)) (pt FV (side s 14)) (↑(s 20) / 2 ^ 58) (↑(s 21) / 2 ^ 58) (val (s 22)) (pt FV (side C 8)) ≤ ↑(C 21) / ↑(2 ^ 58) * |cr (pt FV (side C 8)) (pt FV (side C 14))|
  exact ((h e.1).2.2.mono fun _ => le_rfl).rebase a (b.trans_eq (by norm_num)) (c.trans_eq (by norm_num)) val_nn
theorem In.start {c v e} (w : Tidy c v e (4 * 2 ^ 58)) : In (frame c v e 0 (4 * 2 ^ 58) 0) P (pull (mid c) (pt FV v) (pt FV e) P) 1 := by
  have S {ε} (d) : 4 * |cr (pt FV e) d| ≤ supp (pt FV v) (pt FV e) ((0 : ℕ) / 2 ^ 58) ((4 * 2 ^ 58 : ℕ) / 2 ^ 58) (val ε) d := by norm_num [supp, val_pos, n1_nn]
  refine ⟨plane (mid c) (pt FV v) (pt FV e), Holds.hs fun _ => ⟨w, .inl (val_pos _), fun z i => ⟨_, (max_le_iff.1 i.1).1, fun d => ?_⟩, fun z _ y _ l m E d => ?_⟩, fun _ => And.right⟩ <;> grw [← S] <;> unfold plane
  --> x✝ : 0 ≤ 2 ^ 54;  z : R2;  i : z ∈ pull (mid c) (pt FV v) (pt FV e) P;  d : R2
  --> ⊢ |cr (mid c + (z.1 • pt FV v - z.2 • pt FV e) - mid c - z.1 • pt FV v) d| ≤ 4 * |cr (pt FV e) d|
  all_goals first | exact cr_by ((max_le_iff.1 i.1).2 *| ab (cr (pt FV e) d) |> (abp 0 -| ·)) (l := by linarith [abs_nonneg (cr (pt FV e) d)]) | (rw [← E, one_mul, div37]; exact cr_by (abp 0 -| l *| ab (cr (pt FV e) d)) (l := by linarith [show 0 ≤ |z.1 - y.1| * |cr (pt FV e) d| by positivity]))
theorem credit_debt {hop : ℕ → (ℕ → ℕ) → ℕ} {p : ℕ → ℝ} (a0 : 0 ≤ c) (H : ∀ x, 0 ≤ p x ∧ ∀ u A, hop x u = 1 → Narrow A (2 * spread L / 1) → In u K2 A 1 → Cov A (2 * spread L / 1 * p x)) (s x y f) :
    Debt (fun z b => ∃ u v r, ‖z - (u + 1 / 2, v + 1 / 2)‖ ≤ r ∧ b = creditOf s hop x y (fun i => sif (i = 0) u v) r c f) (c * (spread L * p x) * (spread L * p y)) := by
  have x0 := (H x).1; have y0 := (H y).1; have L1 := spread_ge L
  --> x0 : 0 ≤ p x;  y0 : 0 ≤ p y;  L1 : 1 ≤ spread L
  refine .when (by positivity) (fun z b p ⟨_, _, _, _, e⟩ => (ite_pos' p e).2.imp_left (lt_min_iff.1 · |>.1)) fun ⟨a, h, k⟩ => ?_
  --> x✝ : 0 < c - ↑(f (4 * skew FV (side (patch s 0) 8) (side (patch s 0) 14))) * (4 * skew FV (side (patch s 0) 8) (side (patch s 0) 14)) ∧ hop x (patch s 0) = 1 ∧ hop y (patch s 1) = 1
  --> a : 0 < c - ↑(f (4 * skew FV (side (patch s 0) 8) (side (patch s 0) 14))) * (4 * skew FV (side (patch s 0) 8) (side (patch s 0) 14))
  --> h : hop x (patch s 0) = 1;  k : hop y (patch s 1) = 1
  have w := (tidy_ok s).1; have E := @frame_same (centre (tidy s)) (side (tidy s) 8) (side (tidy s) 14) 0 (4 * 2 ^ 58) 0 (patch s 0) rfl
  --> w : Tidy (centre (tidy s)) (side (tidy s) 8) (side (tidy s) 14) (tidy s 21)
  --> E : Same FC (centre (patch s 0)) (centre (tidy s)) ∧ Same FV (side (patch s 0) 8) (side (tidy s) 8) ∧ Same FV (side (patch s 0) 14) (side (tidy s) 14)
  replace h := (H x).2 _ _ h (narrow_pull (by simp [spread_ge])) (.start ⟨w.c, w.v, w.e, by simp⟩)
  --> h : Cov (pull (mid (centre (tidy s))) (pt FV ((fun o i => sif (0 = 0) (side (tidy s) o i) (minus FV (side (tidy s) (22 - o) (1 - i)))) 8)) (pt FV ((fun o i => sif (0 = 0) (side (tidy s) o i) (minus FV (side (tidy s) (22 - o) (1 - i)))) 14)) K2) (2 * spread L / 1 * p x)
  replace k := (H y).2 _ _ k (narrow_pull (by simp [spread_ge])) (@In.start _ (fun i => centre (tidy s) (1 - i)) _ _ ⟨fun i _ => w.c _ (by omega), fun i _ => (w.e (1 - i) (by omega)).neg.1, fun i _ => (w.v (1 - i) (by omega)).neg.1, by simp⟩)
  --> k : Cov (pull (mid fun i => centre (tidy s) (1 - i)) (pt FV ((fun o i => sif (1 = 0) (side (tidy s) o i) (minus FV (side (tidy s) (22 - o) (1 - i)))) 8)) (pt FV ((fun o i => sif (1 = 0) (side (tidy s) o i) (minus FV (side (tidy s) (22 - o) (1 - i)))) 14)) K2) (2 * spread L / 1 * p y)
  refine .of (fun z i b p ⟨u, v, r, d, e⟩ => (ite_pos' p e).imp_right fun h => ?_) ((mul_le_mul_of_nonneg_right (@Cov.area _ _ _ _ (mid (centre (tidy s))) (pt FV (side (tidy s) 8)) (pt FV (side (tidy s) 14)) h k) (Nat.cast_nonneg _)).trans ?_)
  --> H : ∀ (x : ℕ), 0 ≤ p✝ x ∧ ∀ (u : ℕ → ℕ) (A : Set R2), hop x u = 1 → Narrow A (2 * spread L / 1) → In u K2 A 1 → Cov A (2 * spread L / 1 * p✝ x)
  --> x0 : 0 ≤ p✝ x;  y0 : 0 ≤ p✝ y
  --> h✝ : Cov (pull (mid (centre (tidy s))) (pt FV ((fun o i => sif (0 = 0) (side (tidy s) o i) (minus FV (side (tidy s) (22 - o) (1 - i)))) 8)) (pt FV ((fun o i => sif (0 = 0) (side (tidy s) o i) (minus FV (side (tidy s) (22 - o) (1 - i)))) 14)) K2) (2 * spread L / 1 * p✝ x)
  --> k : Cov … (2 * spread L / 1 * p✝ y);  z : R2;  i : z ∈ K2;  b : ℕ;  p : 0 < b
  --> x✝ : ∃ u v r, ‖z - (u + 1 / 2, v + 1 / 2)‖ ≤ r ∧ b = creditOf s hop x y (fun i => sif (i = 0) u v) r c f
  --> u v r : ℝ;  d : ‖z - (u + 1 / 2, v + 1 / 2)‖ ≤ r
  --> e : b = creditOf s hop x y (fun i => sif (i = 0) u v) r c f
  --> h : 0 < min (c - ↑(f (4 * skew FV (side (patch s 0) 8) (side (patch s 0) 14))) * (4 * skew FV (side (patch s 0) 8) (side (patch s 0) 14))) (slack (patch s 0) (fun d => apart (fun i => sif (i = 0) u v) FC (centre (patch s 0)) d + r * norm1 (vec FV d)) 1 1) ∧ hop x (patch s 0) = 1 ∧ hop y (patch s 1) = 1
  --> ⊢ (long)
  · have r0 := (norm_nonneg _).trans d
    --> r0 : 0 ≤ r  ⊢ (long)
    have ⟨n, p, q⟩ := slack_pos (lt_min_iff.1 h.1).2 (fun d => |cr ((u + 1 / 2, v + 1 / 2) - mid (centre (tidy s))) d| + r * n1 d) (by simp [skew, apart, cross, vec, cr, mid, pt, n1, norm1, E.1.eq]) fun d => by unfold n1; /-> d : R2  ⊢ 0 ≤ |cr ((u + 1 / 2, v + 1 / 2) - mid (centre (tidy s))) d| + r * (|d.1| + |d.2|) -/ positivity
    --> H : ∀ (x : ℕ), 0 ≤ p✝¹ x ∧ ∀ (u : ℕ → ℕ) (A : Set R2), hop x u = 1 → Narrow A (2 * spread L / 1) → In u K2 A 1 → Cov A (2 * spread L / 1 * p✝¹ x)
    --> x0 : 0 ≤ p✝¹ x;  y0 : 0 ≤ p✝¹ y;  h✝ : Cov … (2 * spread L / 1 * p✝¹ x)
    --> k : Cov … (2 * spread L / 1 * p✝¹ y)
    --> n : cr (pt FV (side (patch s 0) 8)) (pt FV (side (patch s 0) 14)) ≠ 0
    --> p : |cr ((u + 1 / 2, v + 1 / 2) - mid (centre (tidy s))) (pt FV (side (patch s 0) 14))| + r * n1 (pt FV (side (patch s 0) 14)) ≤ 1 * |cr (pt FV (side (patch s 0) 8)) (pt FV (side (patch s 0) 14))|
    --> q : |cr ((u + 1 / 2, v + 1 / 2) - mid (centre (tidy s))) (pt FV (side (patch s 0) 8))| + r * n1 (pt FV (side (patch s 0) 8)) ≤ 1 * |cr (pt FV (side (patch s 0) 8)) (pt FV (side (patch s 0) 14))|
    --> ⊢ (long)
    have K {v e} (h : Same FV v e) : pt FV v = pt FV e := by simp only [pt, h.eq]
    have N {v} (h : Wf2 FV v) : pt FV (fun i => minus FV (v (1 - i))) = -(pt FV v).swap := Prod.ext (all2.1 h).2.neg.2 (all2.1 h).1.neg.2
    rw [K E.2.1, K E.2.2] at n p q; simp only [sif_eq, if_true, one_ne_zero, if_false, Nat.reduceSub, N w.v, N w.e]
    --> n : cr (pt FV (side (tidy s) 8)) (pt FV (side (tidy s) 14)) ≠ 0
    --> p : |cr … (pt FV (side (tidy s) 14))| + r * n1 (pt FV (side (tidy s) 14)) ≤ 1 * |cr (pt FV (side (tidy s) 8)) (pt FV (side (tidy s) 14))|
    --> q : |cr … (pt FV (side (tidy s) 8))| + r * n1 (pt FV (side (tidy s) 8)) ≤ 1 * |cr (pt FV (side (tidy s) 8)) (pt FV (side (tidy s) 14))|
    --> ⊢ z ∈ plane (mid (centre (tidy s))) (pt FV (side (tidy s) 8)) (pt FV (side (tidy s) 14)) '' (pull (mid (centre (tidy s))) (pt FV fun i => side (tidy s) 8 i) (pt FV fun i => side (tidy s) 14 i) K2 ∩ Prod.swap ⁻¹' pull (mid fun i => centre (tidy s) (1 - i)) (-Prod.swap (pt FV (side (tidy s) 14))) (-Prod.swap (pt FV (side (tidy s) 8))) K2)
    rw [show mid (fun i => centre (tidy s) (1 - i)) = (mid (centre (tidy s))).swap from rfl]; eta_reduce
    --> ⊢ z ∈ … '' (pull (mid (centre (tidy s))) (pt FV (side (tidy s) 8)) (pt FV (side (tidy s) 14)) K2 ∩ Prod.swap ⁻¹' pull (Prod.swap (mid (centre (tidy s)))) … … K2)
    clear * - n p q d i; generalize mid _ = c, pt FV (side _ 8) = V, pt FV (side _ 14) = E, (u + _, _) = y at *
    --> c V E : R2;  y : ℝ × ℝ;  d : ‖z - y‖ ≤ r;  n : cr V E ≠ 0
    --> p : |cr (y - c) E| + r * n1 E ≤ 1 * |cr V E|;  q : |cr (y - c) V| + r * n1 V ≤ 1 * |cr V E|
    --> ⊢ z ∈ plane c V E '' (pull c V E K2 ∩ Prod.swap ⁻¹' pull (Prod.swap c) (-Prod.swap E) (-Prod.swap V) K2)
    have B {e} (h : |cr (y - c) e| + r * n1 e ≤ 1 * |cr V E|) : |cr (z - c) e / cr V E| ≤ 1 := by rw [abs_div]; /-> ⊢ |cr (z - c) e| / |cr V E| ≤ 1 -/ exact div_le_one_of_le₀ (cr_by (ab (cr (y - c) e) +| cr_le d e)) (abs_nonneg _)
    have e : plane c V E (cr (z - c) E / cr V E, cr (z - c) V / cr V E) = z := by ext <;> simp [plane] <;> field_simp <;> vring
    refine ⟨(cr (z - c) E / cr V E, cr (z - c) V / cr V E), ⟨⟨max_le (B p) (B q), e.symm ▸ i⟩, norm_swap.trans_le (max_le (B p) (B q)), ?_⟩, e⟩
    --> ⊢ plane (Prod.swap c) (-Prod.swap E) (-Prod.swap V) (cr (z - c) E / cr V E, cr (z - c) V / cr V E).swap ∈ K2
    convert K2_swap (e.symm ▸ i : plane .. ∈ K2); /-> ⊢ … = Prod.swap (plane c V E (cr (z - c) E / cr V E, cr (z - c) V / cr V E)) -/ ext <;> simp [plane] <;> ring
  --> ⊢ |cr (pt FV (side (tidy s) 8)) (pt FV (side (tidy s) 14))| * (2 * spread L / 1 * p x * (2 * spread L / 1 * p y)) * ↑(f (4 * skew FV (side (patch s 0) 8) (side (patch s 0) 14))) ≤ c * (spread L * p x) * (spread L * p y)
  generalize f _ = m at a ⊢
  --> m : ℕ;  a : 0 < c - ↑m * (4 * skew FV (side (patch s 0) 8) (side (patch s 0) 14))
  --> ⊢ |cr (pt FV (side (tidy s) 8)) (pt FV (side (tidy s) 14))| * (2 * spread L / 1 * p x * (2 * spread L / 1 * p y)) * ↑m ≤ c * (spread L * p x) * (spread L * p y)
  simp only [skew, cross, vec, worthOf_eq, E.2.1.eq, E.2.2.eq] at a; grw [← sub_pos.1 a]; simp only [cr, pt]; linarith
def Est (n f A) (c : ℝ) := ∃ p, Fails n f p ∧ vK.real A ≤ c * p
theorem Est.split {f : ℕ → _} {A : ℕ → _} (q) (h : ∀ j < q, Est n (f j) (A j) c) : Est (n + 1) (fun d => f (randint d n q) d) (⋃ j ∈ range q, A j) (c * q) := by
  choose! p F l using h
  --> p : ℕ → ℝ;  F : ∀ j < q, Fails n (f j) (p j);  l : ∀ j < q, vK.real (A j) ≤ c * p j
  refine (Fails.split F).imp fun x => .imp_right fun e => ?_
  --> x : ℝ;  e : ∑ j ∈ range q, p j = ↑q * x  ⊢ vK.real (⋃ j ∈ range q, A j) ≤ c * ↑q * x
  grw [measureReal_biUnion_finset_le, mul_assoc, ← e, mul_sum]; /-> ⊢ ∑ p ∈ range q, vK.real (A p) ≤ ∑ i ∈ range q, c * p i -/ exact sum_le_sum (by simpa)
def cell (g) (x y w : ℕ) := {z ∈ Poor g 0 | (x < 2 ^ 58 ∧ y < 2 ^ 58) ∧ ⌊(z.1 + 1 / 2) * 2 ^ 57⌋ = x ∧ ⌊(z.2 + 1 / 2) * 2 ^ 115⌋ = 2 ^ 58 * y + w}
theorem digitsOf_spec (a b) (h : a < 2 ^ 59 ∧ b < 2 ^ 59) : Wf FC (digitsOf a b) ∧ worth FC (digitsOf a b) = a / 2 ^ 58 + b / 2 ^ 116 - 1 := by
  have e : digitsOf a b 1 * 2 ^ 87 + digitsOf a b 2 * 2 ^ 58 + digitsOf a b 3 * 2 ^ 29 + digitsOf a b 4 = 2 ^ 86 + 2 ^ 57 + 2 ^ 28 + a * 2 ^ 58 + b := by
    simp only [digitsOf, twoDigits, sif_eq, Nat.reduceLT, Nat.reduceEqDiff, reduceIte]; /-> ⊢ (a + (b + (2 ^ 28 * 2 ^ 29 + 2 ^ 28)) / 2 ^ 58 + 2 ^ 28) / 2 ^ 29 * 2 ^ 87 + (a + (b + (2 ^ 28 * 2 ^ 29 + 2 ^ 28)) / 2 ^ 58 + 2 ^ 28) % 2 ^ 29 * 2 ^ 58 + (b + (2 ^ 28 * 2 ^ 29 + 2 ^ 28)) / 2 ^ 29 % 2 ^ 29 * 2 ^ 29 + (b + (2 ^ 28 * 2 ^ 29 + 2 ^ 28)) % 2 ^ 29 = … -/ omega
  refine ⟨fun p _ => by simp only [digitsOf, twoDigits, bias, sif_eq]; split_ifs <;> omega, ?_⟩
  --> ⊢ worth FC (digitsOf a b) = ↑a / 2 ^ 58 + ↑b / 2 ^ 116 - 1
  generalize digitsOf a b = d at *; rify at e; digits []; /-> d : ℕ → ℕ;  e : ↑(d 1) * 2 ^ 87 + ↑(d 2) * 2 ^ 58 + ↑(d 3) * 2 ^ 29 + ↑(d 4) = 2 ^ 86 + 2 ^ 57 + 2 ^ 28 + ↑a * 2 ^ 58 + ↑b  ⊢ (↑(d 1) - 536870912) / 536870912 + (↑(d 2) - 268435456) / 288230376151711744 + (↑(d 3) - 268435456) / 154742504910672534362390528 + (↑(d 4) - 268435456) / 83076749736557242056487941267521536 = ↑a / 288230376151711744 + ↑b / 83076749736557242056487941267521536 - 1 -/ linarith
theorem Walks.cell {x y w} (h : Walks L n f (In (cellFrame x y w) (Poor g 0))) (l : w < 2 ^ 58) : Est n f (cell g x y w) (spread L / 2 ^ 172) := by
  by_cases c : x < 2 ^ 58 ∧ y < 2 ^ 58; swap; /-> c : ¬(x < 2 ^ 58 ∧ y < 2 ^ 58) -/ exact ⟨0, .zero, by simp only [M.cell, c]; /-> ⊢ vK.real {z | z ∈ Poor g 0 ∧ False ∧ ⌊(z.1 + 1 / 2) * 2 ^ 57⌋ = ↑x ∧ ⌊(z.2 + 1 / 2) * 2 ^ 115⌋ = 2 ^ 58 * ↑y + ↑w} ≤ spread L / 2 ^ 172 * 0 -/ simp⟩
  --> c : x < 2 ^ 58 ∧ y < 2 ^ 58
  have a := digitsOf_spec (2 * x + 1) 0 (by omega); have b := digitsOf_spec (2 * y) (2 * w + 1) (by omega)
  --> a : Wf FC (digitsOf (2 * x + 1) 0) ∧ worth FC (digitsOf (2 * x + 1) 0) = ↑(2 * x + 1) / 2 ^ 58 + ↑0 / 2 ^ 116 - 1
  --> b : Wf FC (digitsOf (2 * y) (2 * w + 1)) ∧ worth FC (digitsOf (2 * y) (2 * w + 1)) = ↑(2 * y) / 2 ^ 58 + ↑(2 * w + 1) / 2 ^ 116 - 1
  refine h.imp fun p => .imp_right fun h => ?_
  --> p : ℝ
  --> h : ∀ (A : Set R2) (k : ℝ), 0 < k → Narrow A (2 * spread L / k) → In (cellFrame x y w) (Poor g 0) A k → Cov A (2 * spread L / k * p)
  --> ⊢ vK.real (M.cell g x y w) ≤ spread L / 2 ^ 172 * p
  replace h := h _ 1 one_pos (narrow_pull (by simp [spread_ge])) (.start ⟨all2.2 ⟨a.1, b.1⟩, by dk, by dk, by simp⟩)
  --> h : Cov (pull (mid (duo (digitsOf (2 * x + 1) 0) (digitsOf (2 * y) (2 * w + 1)))) (pt FV (unitAt 0 2)) (pt FV (unitAt 1 4)) (Poor g 0)) (2 * spread L / 1 * p)
  rw [show pt FV (unitAt 0 2) = (1 / 2 ^ 58, 0) by digits [pt, unitAt], show pt FV (unitAt 1 4) = (0, 1 / 2 ^ 116) by digits [pt, unitAt]] at h; rw [show ∀ a b, mid (duo a b) = (worth FC a + 1 / 2, worth FC b + 1 / 2) from fun _ _ => rfl, a.2, b.2] at h
  --> h : Cov (pull (↑(2 * x + 1) / 2 ^ 58 + ↑0 / 2 ^ 116 - 1 + 1 / 2, ↑(2 * y) / 2 ^ 58 + ↑(2 * w + 1) / 2 ^ 116 - 1 + 1 / 2) (1 / 2 ^ 58, 0) (0, 1 / 2 ^ 116) (Poor g 0)) (2 * spread L / 1 * p)
  have K {c v e x} (h : Cov (pull c v e (Poor g 0)) x) := @Cov.area _ (pull 0 0 0 .univ) x 2 c v e h (.base (narrow_pull le_rfl) (by simp))
  --> K : ∀ {c v e : R2} {x : ℝ}, Cov (pull c v e (Poor g 0)) x → vK.real (plane c v e '' (pull c v e (Poor g 0) ∩ Prod.swap ⁻¹' pull 0 0 0 Set.univ)) ≤ |cr v e| * (x * 2)
  refine le_trans (measureReal_mono fun z ⟨i, _, p, q⟩ => ?_) ((K h).trans (by norm_num [cr]; /-> ⊢ 1 / 23945242826029513411849172299223580994042798784118784 * (2 * spread L * p * 2) ≤ spread L / 5986310706507378352962293074805895248510699696029696 * p -/ linarith))
  --> h : Cov … (2 * spread L / 1 * p✝);  z : R2;  x✝ : z ∈ M.cell g x y w;  i : z ∈ Poor g 0
  --> p : ⌊(z.1 + 1 / 2) * 2 ^ 57⌋ = ↑x;  q : ⌊(z.2 + 1 / 2) * 2 ^ 115⌋ = 2 ^ 58 * ↑y + ↑w
  --> ⊢ z ∈ plane (↑(2 * x + 1) / 2 ^ 58 + ↑0 / 2 ^ 116 - 1 + 1 / 2, ↑(2 * y) / 2 ^ 58 + ↑(2 * w + 1) / 2 ^ 116 - 1 + 1 / 2) (1 / 2 ^ 58, 0) (0, 1 / 2 ^ 116) '' (pull (↑(2 * x + 1) / 2 ^ 58 + ↑0 / 2 ^ 116 - 1 + 1 / 2, ↑(2 * y) / 2 ^ 58 + ↑(2 * w + 1) / 2 ^ 116 - 1 + 1 / 2) (1 / 2 ^ 58, 0) (0, 1 / 2 ^ 116) (Poor g 0) ∩ Prod.swap ⁻¹' pull 0 0 0 Set.univ)
  rw [Int.floor_eq_iff] at p q; push_cast at p q
  --> p : ↑x ≤ (z.1 + 1 / 2) * 2 ^ 57 ∧ (z.1 + 1 / 2) * 2 ^ 57 < ↑x + 1
  --> q : 288230376151711744 * ↑y + ↑w ≤ (z.2 + 1 / 2) * 2 ^ 115 ∧ (z.2 + 1 / 2) * 2 ^ 115 < 288230376151711744 * ↑y + ↑w + 1
  refine (fun n (e : _ = z) => ⟨((z.1 + 1 / 2) * 2 ^ 58 - 2 * x - 1, 2 ^ 59 * y + 2 * w + 1 - (z.2 + 1 / 2) * 2 ^ 116), ⟨⟨n, e.symm ▸ i⟩, norm_swap.trans_le n, trivial⟩, e⟩) (max_le (abs_le.2 ⟨?_, ?_⟩) (abs_le.2 ⟨?_, ?_⟩)) (by unfold plane; push_cast; ext <;> vring) <;> dsimp only <;> linarith
theorem in_cell {D S} {n f : ℕ → ℕ} {z} (r : Row f) (C : ∀ k < 111412, above f (k + 1) (n k) ∧ columnOk D S k (under k (n k)) (n k) = 1) (G : ∀ i < D.n, ∀ b, 0 < b → Trap D i z b → b ≤ g z) (h : z ∈ Poor g 0) :
    ∃ i < S.n, ∃ a < 2 ^ 41, ∃ b < 2 ^ 41, ∃ w < 2 ^ 58, z ∈ cell g (S.x i * 2 ^ 41 + a) (S.y i * 2 ^ 41 + b) w := by
  have F {z} (h : z ∈ K2) : ∃ k : ℕ, k < 111412 ∧ k ≤ 65536 * (z.2 + 1) ∧ 65536 * (z.2 + 1) < (k + 1 : ℕ) := (K2_cell h).imp fun k ⟨a, e, b, _⟩ => ⟨a, b, e ▸ Nat.lt_succ_floor _⟩
  have w := K2_swap h.1
  --> w : Prod.swap z ∈ K2
  obtain ⟨k, l, p, q⟩ := F w; obtain ⟨j, -, u, v⟩ := F h.1; obtain ⟨a, c⟩ := C k l; replace c := un c
  --> k : ℕ;  l : k < 111412;  p : ↑k ≤ 65536 * ((Prod.swap z).2 + 1)
  --> q : 65536 * ((Prod.swap z).2 + 1) < ↑(k + 1);  j : ℕ;  u : ↑j ≤ 65536 * (z.2 + 1)
  --> v : 65536 * (z.2 + 1) < ↑(j + 1);  a : above f (k + 1) (n k)
  --> c : listed S (S.first k) k (under k (n k)) (S.a k) ∧ listed S (S.first k + (S.a k - under k (n k))) k (S.b k) (n k) ∧ (S.b k ≤ S.a k ∨ 0 < pays D (S.trap k) ((↑k - 32768) * ↑(2 ^ 30)) ((↑k - 32767) * ↑(2 ^ 30)) ((↑(S.a k) - 32768) * ↑(2 ^ 30)) ((↑(S.b k) - 32768) * ↑(2 ^ 30)))
  have lo := Nat.cast_lt.1 ((K2_under w p q.le (r.above a (K2_hen w) q.le)).trans v); have hi := Nat.cast_lt.1 (u.trans_lt (r.above a h.1 q.le))
  --> lo : under k (n k) < j + 1;  hi : j < n k
  generalize under _ _ = m at *; simp at p q v
  --> p : ↑k ≤ 65536 * (z.1 + 1);  m : ℕ
  --> c : listed S (S.first k) k m (S.a k) ∧ listed S (S.first k + (S.a k - m)) k (S.b k) (n k) ∧ …
  --> lo : m < j + 1;  q : 65536 * (z.1 + 1) < ↑k + 1;  v : 65536 * (z.2 + 1) < ↑j + 1
  obtain ⟨i, l, x, y, _⟩ : ∃ i < S.n, S.x i + 32768 = k ∧ S.y i + 32768 = j ∧ j < 163840 := by
    by_contra n
    --> C : ∀ k < 111412, above f (k + 1) (n✝ k) ∧ columnOk D S k (under k (n✝ k)) (n✝ k) = 1
    --> a : above f (k + 1) (n✝ k);  hi : j < n✝ k
    --> c : listed S (S.first k) k m (S.a k) ∧ listed S (S.first k + (S.a k - m)) k (S.b k) (n✝ k) ∧ …
    --> n : ¬∃ i < S.n, S.x i + 32768 = k ∧ S.y i + 32768 = j ∧ j < 163840  ⊢ False
    have L {i a b} (h : listed S i k a b) : j < a ∨ b ≤ j := by by_contra; /-> this : ¬(j < a ∨ b ≤ j)  ⊢ False -/ exact n ⟨i + (j - a), by have := h (j - a); /-> this : j - a < b - a → i + (j - a) < S.n ∧ S.x (i + (j - a)) + 32768 = k ∧ S.y (i + (j - a)) + 32768 = a + (j - a) ∧ a + (j - a) < 163840  ⊢ i + (j - a) < S.n ∧ S.x (i + (j - a)) + 32768 = k ∧ S.y (i + (j - a)) + 32768 = j ∧ j < 163840 -/ omega⟩
    have a := L c.1; have b := L c.2.1; have c := c.2.2.resolve_left (by omega)
    --> a : j < m ∨ S.a k ≤ j;  b : j < S.b k ∨ n✝ k ≤ j
    --> c : 0 < pays D (S.trap k) ((↑k - 32768) * ↑(2 ^ 30)) ((↑k - 32767) * ↑(2 ^ 30)) ((↑(S.a k) - 32768) * ↑(2 ^ 30)) ((↑(S.b k) - 32768) * ↑(2 ^ 30))
    have : S.a k ≤ j ∧ j + 1 ≤ S.b k := by omega
    rify at this
    --> this : ↑(S.a k) ≤ ↑j ∧ ↑j + 1 ≤ ↑(S.b k)
    exact c.not_ge (Poor.le h (G _ (ite_pos' c rfl).2.1 _ c ⟨_, _, _, _, rfl, by push_cast; /-> ⊢ (z.1 + 1 / 2) * 2 ^ 46 ∈ Set.Icc ((↑k - 32768) * 1073741824) ((↑k - 32767) * 1073741824) ∧ (z.2 + 1 / 2) * 2 ^ 46 ∈ Set.Icc ((↑(S.a k) - 32768) * 1073741824) ((↑(S.b k) - 32768) * 1073741824) -/ and_intros <;> linarith⟩))
  have X : 2 ^ 41 * (k - 32768) ≤ ⌊(z.1 + 1 / 2) * 2 ^ 57⌋ ∧ ⌊(z.1 + 1 / 2) * 2 ^ 57⌋ < 2 ^ 41 * (k - 32767) ∧ 2 ^ 99 * (j - 32768) ≤ ⌊(z.2 + 1 / 2) * 2 ^ 115⌋ ∧ ⌊(z.2 + 1 / 2) * 2 ^ 115⌋ < 2 ^ 99 * (j - 32767) := by
    simp only [Int.le_floor, Int.floor_lt]; push_cast; /-> ⊢ 2199023255552 * (↑k - 32768) ≤ (z.1 + 1 / 2) * 2 ^ 57 ∧ (z.1 + 1 / 2) * 2 ^ 57 < 2199023255552 * (↑k - 32767) ∧ 633825300114114700748351602688 * (↑j - 32768) ≤ (z.2 + 1 / 2) * 2 ^ 115 ∧ (z.2 + 1 / 2) * 2 ^ 115 < 633825300114114700748351602688 * (↑j - 32767) -/ and_intros <;> linarith
  simp only [cell, Set.mem_setOf_eq, h, true_and]; generalize ⌊(z.1 + _) * _⌋ = a, ⌊(z.2 + _) * _⌋ = b at *; clear c
  --> a b : ℤ
  --> X : 2 ^ 41 * (↑k - 32768) ≤ a ∧ a < 2 ^ 41 * (↑k - 32767) ∧ 2 ^ 99 * (↑j - 32768) ≤ b ∧ b < 2 ^ 99 * (↑j - 32767)
  --> ⊢ ∃ i < S.n, ∃ a_1 < 2 ^ 41, ∃ b_1 < 2 ^ 41, ∃ w < 2 ^ 58, (S.x i * 2 ^ 41 + a_1 < 2 ^ 58 ∧ S.y i * 2 ^ 41 + b_1 < 2 ^ 58) ∧ a = ↑(S.x i * 2 ^ 41 + a_1) ∧ b = 2 ^ 58 * ↑(S.y i * 2 ^ 41 + b_1) + ↑w
  exact ⟨i, l, (a % 2 ^ 41).toNat, by omega, (b / 2 ^ 58 % 2 ^ 41).toNat, by omega, (b % 2 ^ 58).toNat, by omega⟩

end M
end
end

section -- U.Main



noncomputable section
namespace M
open Numerics Chance Finset
set_option maxHeartbeats 300000
macro "fine " t:term : tactic => `(tactic| (intro h; refine @un _ inferInstance ?_; kexact (unf% $t).symm.trans h))
theorem row_fine {a b N v n} (p : 0 < N) : rowFine a b N v n = 1 → ∃ S, Row1 theRows v n N a (b - N) S := by
  kunfold rowFine; klets; intro h
  --> xP off : ℕ → ℕ → ℝ
  --> h : (if (∀ i_14 < 33, ∀ a_15 < n, off i_14 a_15 < 1) ∧ (n = 1 ∨ ∀ i_16 < 33, ∀ a_17 < 13, ∑ k ∈ range (33 - a_17), |xP i_16 (a_17 + k)| < dSig N i_16 a_17 * ↑N ^ i_16) then 1 else 0) = 1
  refine row_sound (P := xP) (fun i a => ?_) (@un _ inferInstance ?_) p; kexact eqdef% xP i a; /-> ⊢ (if rowOk theRows xP v n N then 1 else 0) = 1 -/ kexact h
theorem root_fine {r} (H : theBuild.Ok) (h : rootFine r = 1) : RootOk theBuild r (rootNo theBuild.A r) := by
  replace h := (body% rootFine r).symm.trans h; revert h; klets; intro h
  --> t_217 L t_219 n : ℕ
  --> xShape : ℕ → ℕ → ℕ → ℕ → ℕ → ℕ → ℕ → ℕ → ℕ → ℕ → ℕ → ℕ → ℕ → ℕ → ℕ → ℕ → ℕ → ℕ → ℕ → ℕ → ℕ → ℕ → ℕ → ℕ → ℕ → ℕ → ℕ → ℕ → ℕ → ℕ → ℕ → ℕ → ℕ → ℕ → ℕ → ℕ → ℕ → ℕ → ℕ → ℕ → ℕ → ℕ → ℕ → ℕ → ℕ → ℕ → ℕ → ℕ → ℕ → ℕ → ℕ → ℕ → ℕ → ℕ → ℕ → ℕ → ℕ → ℕ → ℕ → ℕ → ℕ → ℕ → ℕ → ℕ → ℕ → ℕ
  --> t_242 t_243 t_244 m_245 : ℕ
  --> xOwner : ℕ → ℕ → ℕ → ℕ → ℕ → ℕ → ℕ → ℕ → ℕ → ℕ → ℕ → ℕ → ℕ → ℕ → ℕ → ℕ → ℕ → ℕ → ℕ → ℕ → ℕ → ℕ → ℕ → ℕ → ℕ → ℕ → ℕ → ℕ → ℕ → ℕ → ℕ → ℕ → ℕ → ℕ → ℕ → ℕ → ℕ → ℕ → ℕ → ℕ → ℕ → ℕ → ℕ → ℕ → ℕ → ℕ → ℕ → ℕ → ℕ → ℕ → ℕ → ℕ → ℕ → ℕ → ℕ → ℕ → ℕ → ℕ → ℕ → ℕ → ℕ → ℕ → ℕ → ℕ → ℕ → ℕ
  --> loaded : ℕ → ℕ → ℕ → ℕ;  ok xMem : ℕ → ℕ;  t_676 : ℕ;  err : ℕ → ℕ;  Y : ℕ;  invFine : ℕ → ℕ → ℕ
  --> t_764 : ℕ;  nodeFine loadFine flat_ : ℕ → ℕ → ℕ;  size : ℕ → ℕ → ℝ
  --> Y_818 t_217_819 t_219_820 t_764_821 f_817 : ℕ
  refine @root_sound theBuild r (rep% 64 xOwner o_) (rep% 64 xShape o_) xMem err ok Y (dPar r 2) (dPar r 3) (fun i j p => dPar r (15 + 12 * i + 6 * j + p)) (fun n s t => gallopF (n / 6) s t (n % 6)) ?_ H
    (fun n s t h => n.mod_add_div 6 ▸ steps_of (gallop_eq · · t (n % 6)) (.inr rfl) (by simpa using steps_of (k := 0) (P := (pointEnd · t = 1)) (orbit_eq · · t) (.inl rfl) (fun _ => id) (n % 6)) (n / 6) s h)
    (fun p => ⟨_, loaded, quick_eq (rep% 150 (late_ 1 1 1) o_) xMem p, ?_⟩) (fun k => ?_) fun k h => ?_
  · kexact h
  --> p : ℕ  ⊢ (long)
  · kexact unguard% eqdef% xMem p
  --> k : ℕ  ⊢ (long)
  · kexact Eq.refl (err k)
  --> k : ℕ;  h : ok k = 1  ⊢ (long)
  · kexact unguard% h
theorem atlas_ok : Facts → theAtlas.Ok := by
  rintro ⟨t, n, r, l, o, -⟩
  --> t : tabFine = 1
  --> r : ∀ N < 129, ∀ k < N, dRowAt N = 0 ∨ rowFine 1 (2 * k + 1) N (dRowAt N + 12 * k) 12 = 1
  --> l : ∀ s < nSlots, leafFine s = 1;  o : ∀ r < nRoots, rootFine r = 1
  obtain ⟨n, c, k⟩ : nodesOk theRows tW ∧ codeOk dCode ∧ ∀ k < 72, rowFine 0 (dNode k) 65536 k 1 = 1 := by kexact n
  have H : theBuild.Ok := ⟨theTab_ok t, fun L j o a w b => by
      --> L j o : ℕ;  a : o < 2;  w : ℕ;  b : w < 2
      --> ⊢ theBuild.line L o j w = lineWord theBuild.A theBuild.B theBuild.C (theBuild.lineRoot L) L o j w
      have := line_eq (2 * L + o) (2 * j + w); simp only [Nat.mul_add_div two_pos, Nat.mul_add_mod, Nat.div_eq_of_lt, Nat.mod_eq_of_lt, a, b, add_zero] at this; /-> this : tLine (2 * L + o) (2 * j + w) = lineWord theAtlas theRows (fun q o j i w => tC ((q * 2 + o) * 33 + j) (2 * i + w)) (tLineRoot L) L o j w -/ kexact this,
    by ext a b c d e; kexact dot_eq a b c d e, ⟨_, n⟩, (row_fine (by simp) <| k · ·), fun N a k b => (r N a k b).imp_right (row_fine b.pos)⟩
  exact atlas_sound H (by ext a b c d; kexact lead_eq a b c d) (by kexact leaf_eq) c (fun s => (lt_or_ge s nSlots).elim (fun c => by have := l s c; revert this; fine leafFine s) fun c => .inl (if_pos c)) (root_fine H <| o · ·)
theorem a0_nn : 0 ≤ a0 := by unfold a0; generalize dN 15 = n; /-> n : ℕ  ⊢ 0 ≤ ↑n / 2 ^ 170 -/ positivity
theorem refs_sound (H : theAtlas.Ok) (n) : ∃ q, Fails (n + 3) (reference · n) q ∧
    Debt (fun z b => ∃ x < nLabels, ∃ y < nLabels, ∃ u v r, ‖z - (u + 1 / 2, v + 1 / 2)‖ ≤ r ∧ b = creditAt x y u v r) (a0 * (nLabels * spread (dN 31)) ^ 2 * q ^ 2) := by
  have K (x) : ∃ p, Fails (n + 2) (fun d => if safe x = 0 then 1 else walkF 0 n d (tidy (hopF x (fixed 0))) 0 0) p ∧ ∀ u A, (if safe x = 0 then 0 else hopF x u 23) = 1 → Narrow A (2 * spread (dN 31) / 1) → In u K2 A 1 → Cov A (2 * spread (dN 31) / 1 * p) := by
    obtain ⟨s, e⟩ := hop_eq x
    --> s : ℕ → ℕ
    --> e : ∀ (u : ℕ → ℕ) (i : ℕ), hopF x u i = if x < nLabels then seekF (dN 16) s u 0 (dN 19 + 1) i else 0
    have w := e (fixed 0); generalize hopF x (fixed 0) = C at w
    --> C : ℕ → ℕ;  w : ∀ (i : ℕ), C i = if x < nLabels then seekF (dN 16) s (fixed 0) 0 (dN 19 + 1) i else 0
    --> ⊢ ∃ p, Fails (n + 2) (fun d => if safe x = 0 then 1 else walkF 0 n d (tidy C) 0 0) p ∧ …
    have S {u A} (h : hopF x u 23 = 1) : In u K2 A 1 → In (tidy C) K2 A 1 := by
      rw [e, ite_one] at h
      --> h : x < nLabels ∧ seekF (dN 16) s u 0 (dN 19 + 1) 23 = 1
      refine seek_sound H one_pos seek_eq (fun a b c w h I => ?_) (fun i _ => (w i).trans (if_pos h.1)) h.2
      --> a b c : ℕ → ℕ;  w : ∀ i < 23, C i = finishF i a c;  h : finishF 23 b a = 1;  I : In b K2 A 1
      replace w (i l) := (finish_eq a c).elim fun _ e => (w i l).trans ((e i).trans (if_pos l))
      --> w : ∀ i < 23, C i = cellF a i
      obtain ⟨_, e⟩ := finish_eq b a
      --> e : ∀ (n : ℕ), finishF n b a = if n < 23 then cellF b n else if 23 < n then w✝ n else fits b (tidy (cellF a))
      rw [e, if_neg (by simp), if_neg (by simp)] at h
      --> h : fits b (tidy (cellF a)) = 1
      exact (I.fits h).congr fun i l => by generalize cellF a = D at w; /-> i : ℕ;  l : i < 23;  D : ℕ → ℕ;  w : ∀ i < 23, C i = D i  ⊢ tidy C i = tidy D i -/ simp only [tidy, w i l]
    by_cases c : safe x = 0; /-> c : safe x = 0 -/ exact ⟨0, .zero, by simp [c]⟩
    --> c : ¬safe x = 0
    simp only [if_neg c]
    --> ⊢ ∃ p, Fails (n + 2) (fun d => walkF 0 n d (tidy C) 0 0) p ∧ ∀ (u : ℕ → ℕ) (A : Set R2), hopF x u 23 = 1 → …
    exact (walk_sound (g := 0) (V := advice 0) (L := dN 31) (fun _ => rfl) H ⟨le_rfl, fun s h _ _ _ => by rw [bonus_eq]; simp⟩ (walk_eq 0) n _ 0 0).imp fun p => .imp_right fun c u A h N I => c A 1 one_pos N (Poor.zero ▸ S h I)
  choose p F C using K
  --> p : ℕ → ℝ
  --> F : ∀ (x : ℕ), Fails (n + 2) (fun d => if safe x = 0 then 1 else walkF 0 n d (tidy (hopF x (fixed 0))) 0 0) (p x)
  --> C : ∀ (x : ℕ) (u : ℕ → ℕ) (A : Set R2), (if safe x = 0 then 0 else hopF x u 23) = 1 → Narrow A (2 * spread (dN 31) / 1) → In u K2 A 1 → Cov A (2 * spread (dN 31) / 1 * p x)
  obtain ⟨q, G, e⟩ := Fails.split (q := nLabels) fun x _ => F x
  --> q : ℝ
  --> G : Fails (n + 2 + 1) (fun d => if safe (randint d (n + 2) nLabels) = 0 then 1 else walkF 0 n d (tidy (hopF (randint d (n + 2) nLabels) (fixed 0))) 0 0) q
  --> e : ∑ j ∈ range nLabels, p j = ↑nLabels * q
  refine ⟨q, by rw [funext (reference_eq n)]; exact G, ?_⟩
  --> ⊢ Debt (fun z b => ∃ x < nLabels, ∃ y < nLabels, ∃ u v r, ‖z - (u + 1 / 2, v + 1 / 2)‖ ≤ r ∧ b = creditAt x y u v r) (a0 * (↑nLabels * spread (dN 31)) ^ 2 * q ^ 2)
  rw [show a0 * _ * _ = ∑ x ∈ range nLabels, ∑ y ∈ range nLabels, a0 * (spread (dN 31) * p x) * (spread (dN 31) * p y) by simp only [← mul_sum, ← sum_mul, e]; /-> ⊢ … = a0 * (spread (dN 31) * (↑nLabels * q)) * (spread (dN 31) * (↑nLabels * q)) -/ ring]
  --> ⊢ Debt … (∑ x ∈ range nLabels, ∑ y ∈ range nLabels, a0 * (spread (dN 31) * p x) * (spread (dN 31) * p y))
  refine .sum _ fun x => .sum _ fun y => ?_
  --> x y : ℕ  ⊢ Debt (fun z b => …) (a0 * (spread (dN 31) * p x) * (spread (dN 31) * p y))
  obtain ⟨s, f, e⟩ := credit_eq x y
  --> s : ℕ → ℕ;  f : ℝ → ℕ
  --> e : ∀ (x_1 y_1 r : ℝ), creditAt x y x_1 y_1 r = creditOf s (fun x u => if safe x = 0 then 0 else hopF x u 23) x y (fun i => sif (i = 0) x_1 y_1) r a0 f
  simp only [e]; /-> ⊢ Debt (fun z b => ∃ u v r, ‖z - (u + 1 / 2, v + 1 / 2)‖ ≤ r ∧ b = creditOf s (fun x u => if safe x = 0 then 0 else hopF x u 23) x y (fun i => sif (i = 0) u v) r a0 f) … -/ exact credit_debt a0_nn (fun x => ⟨(F x).nn, C x⟩) ..
theorem credit_lt {x y u v r} (h : 0 < creditAt x y u v r) : x < nLabels ∧ y < nLabels := by
  obtain ⟨s, f, e⟩ := credit_eq x y
  --> s : ℕ → ℕ;  f : ℝ → ℕ
  --> e : ∀ (x_1 y_1 r : ℝ), creditAt x y x_1 y_1 r = creditOf s (fun x u => if safe x = 0 then 0 else hopF x u 23) x y (fun i => sif (i = 0) x_1 y_1) r a0 f
  have K {x u} (h : (if safe x = 0 then 0 else hopF x u 23) = 1) := (hop_eq x).elim fun _ e => (ite_one.1 (e .. ▸ (ite_one.1 ((ite_not ..).trans h)).2)).1
  --> K : ∀ {x : ℕ} {u : ℕ → ℕ}, (if safe x = 0 then 0 else hopF x u 23) = 1 → x < nLabels
  exact (ite_pos' h (e ..)).2.2.imp K K
theorem batch_eq (d a A b B) : batch d a A b B = (B + 1) * ∑ i ∈ range (A * dN 36), (1 - sample (part (part d 0) (a * dN 36 + i)) (dN 23)) + ∑ i ∈ range B, (1 - reference (part (part d 1) (b + i)) (dN 26)) := by
  have S (f : ℕ → ℕ) (n k) : ∑ i ∈ range (n * k), f i = ∑ i ∈ range n, ∑ j ∈ range k, f (i * k + j) := by induction n <;> simp [add_mul, sum_range_add, *]
  simp +contextual only [batch, S, add_lt_iff_neg_left, Nat.not_lt_zero, if_false, Nat.add_sub_cancel_left, sum_ite_of_true fun _ => mem_range.1]
theorem rounds_pass {n d a b f g} (h : rounds n d a b f g = 1) (u : ∑ i ∈ range (a * dN 36), (1 - sample (part (part d 0) i) (dN 23)) = f) (v : ∑ i ∈ range b, (1 - reference (part (part d 1) i) (dN 26)) = g) :
    Test.Pass ⟨fun k => dN (600 + k), dN 36, dN 22⟩ (sample · (dN 23)) (part d 0) ∧ Test.Pass ⟨fun k => dN (700 + k), 1, dN 25⟩ (reference · (dN 26)) (part d 1) := by
  have K (f : ℕ → ℕ) (n) : ∑ i ∈ range n, (1 - f i) < n + 1 := (sum_le_sum fun _ _ => Nat.sub_le ..).trans_lt (by simp)
  induction n using Nat.strong_induction_on generalizing a b f g with | _ n ih
  --> ih : ∀ m < n, ∀ {a b f g : ℕ}, rounds m d a b f g = 1 → ∑ i ∈ range (a * dN 36), (1 - sample (part (part d 0) i) (dN 23)) = f → ∑ i ∈ range b, (1 - reference (part (part d 1) i) (dN 26)) = g → { n := fun k => dN (600 + k), m := dN 36, k := dN 22 }.Pass (fun x => sample x (dN 23)) (part d 0) ∧ { n := fun k => dN (700 + k), m := 1, k := dN 25 }.Pass (fun x => reference x (dN 26)) (part d 1)
  rw [rounds] at h; split_ifs at h with z e c <;> try exact absurd h zero_ne_one
  --> z : ¬n = 0
  --> e : dN (600 + f) - a + (dN (700 + g) - b + 1) + batch d a (dN (600 + f) - a) b (dN (700 + g) - b) = 1
  --> c : ↑f < ↑(dN 22) ∧ ↑g < ↑(dN 25);  h : 1 = 1
  · exact ⟨⟨f, mod_cast c.1, u.le.trans' (sum_le_sum_of_subset (range_mono (Nat.mul_le_mul_right _ (by dsimp only; omega))))⟩, g, mod_cast c.2, v.le.trans' (sum_le_sum_of_subset (range_mono (by dsimp only [trialsFor]; /-> ⊢ dN (700 + g) * 1 ≤ b -/ omega)))⟩
  --> z : ¬n = 0
  --> e : ¬dN (600 + f) - a + (dN (700 + g) - b + 1) + batch d a (dN (600 + f) - a) b (dN (700 + g) - b) = 1
  --> h : rounds (n - 1) d (a + (dN (600 + f) - a)) (b + (dN (700 + g) - b)) (f + batch d a (dN (600 + f) - a) b (dN (700 + g) - b) / (dN (700 + g) - b + 1)) (g + batch d a (dN (600 + f) - a) b (dN (700 + g) - b) % (dN (700 + g) - b + 1)) = 1
  refine ih _ (by omega) h ?_ ?_
  --> ⊢ ∑ i ∈ range ((a + (dN (600 + f) - a)) * dN 36), (1 - sample (part (part d 0) i) (dN 23)) = f + batch d a (dN (600 + f) - a) b (dN (700 + g) - b) / (dN (700 + g) - b + 1)
  · rw [add_mul, sum_range_add, u, batch_eq, Nat.mul_add_div (Nat.succ_pos _), Nat.div_eq_of_lt (K ..), add_zero]
  --> ⊢ ∑ i ∈ range (b + (dN (700 + g) - b)), (1 - reference (part (part d 1) i) (dN 26)) = g + batch d a (dN (600 + f) - a) b (dN (700 + g) - b) % (dN (700 + g) - b + 1)
  · rw [sum_range_add, v, batch_eq, Nat.mul_add_mod, Nat.mod_eq_of_lt (K ..)]
end M
open M Numerics in
theorem main : Facts → Upper (0.749391305706) := by
  intro F; have H := atlas_ok F
  --> F : Facts;  H : theAtlas.Ok
  obtain ⟨-, -, -, -, -, e, c, s, l, -⟩ := F
  --> e : envFine = 1
  --> c : ∀ k < 111412, (colHi k = 111412 ∨ colHi k < 111412 ∧ k + 1 ≤ env 18 (colHi k)) ∧ columnFine k = 1
  --> l : 1 / 10 ^ 9 < Chance.law.real {d | Passes d}
  have r : Row (env 18) := env_sound (inv := envInv) (by revert e; /-> ⊢ envFine = 1 → envOk env envInv 18 -/ fine envFine)
  obtain ⟨q, R, D⟩ := refs_sound H (dN 26)
  --> q : ℝ;  R : Fails (dN 26 + 3) (fun x => reference x (dN 26)) q
  --> D : Debt (fun z b => ∃ x < nLabels, ∃ y < nLabels, ∃ u v r, ‖z - (u + 1 / 2, v + 1 / 2)‖ ≤ r ∧ b = creditAt x y u v r) (a0 * (↑nLabels * spread (dN 31)) ^ 2 * q ^ 2)
  obtain ⟨g, i, p, D, G⟩ := (Debt.sum theTraps.n (trap_debt theTraps)).add D
  --> g : R2 → ℝ;  i : MeasureTheory.Integrable g vK;  p : 0 ≤ g
  --> D : ∫ (z : R2), g z ∂vK ≤ ∑ i ∈ Finset.range theTraps.n, ↑(theTraps.P i) * ↑(width theTraps i) * ↑(theTraps.ht i + theTraps.ht (i + 1)) / 2 ^ 93 + … * q ^ 2
  --> G : ∀ z ∈ K2, ∀ (b : ℕ), 0 < b → (fun z b => (∃ i < theTraps.n, Trap theTraps i z b) ∨ ∃ x < nLabels, ∃ y < nLabels, ∃ u v r, ‖z - (u + 1 / 2, v + 1 / 2)‖ ≤ r ∧ b = creditAt x y u v r) z b → ↑b ≤ g z
  have E : Earns g (bonusF 1) := ⟨p, fun s h z m d => (Nat.eq_zero_or_pos _).elim (fun e => by rw [e, Nat.cast_zero]; exact p z) fun c => G z m _ c (by
    --> s : ℕ → ℕ;  h : ℕ;  z : R2;  m : z ∈ K2;  d : ‖z - mid (centre s)‖ ≤ val h;  c : bonusF 1 s h > 0
    --> ⊢ (fun z b => (∃ i < theTraps.n, Trap theTraps i z b) ∨ ∃ x < nLabels, ∃ y < nLabels, ∃ u v r, ‖z - (u + 1 / 2, v + 1 / 2)‖ ≤ r ∧ b = creditAt x y u v r) z (bonusF 1 s h)
    rw [bonus_eq, if_neg one_ne_zero, bonusAt_eq, vec, vec, worthOf_eq] at c ⊢; extract_lets b l at c ⊢
    --> b l : ℕ
    --> c : (if 0 < b then b else if l = 0 then 0 else creditAt (labelAt (worth FC (centre s 0)) (worth FC (centre s 1))) l (worth FC (centre s 0)) (worth FC (centre s 1)) (power h)) > 0
    --> ⊢ (long)
    by_cases a : 0 < b
    --> a : 0 < b  ⊢ (long)
    · have ⟨x, y⟩ := (max_le_iff.1 d).imp abs_le.1 abs_le.1; simp only [mid, Prod.fst_sub, Prod.snd_sub, show val h = power h from rfl] at x y
      --> x : -power h ≤ z.1 - (worth FC (centre s 0) + 1 / 2) ∧ z.1 - (worth FC (centre s 0) + 1 / 2) ≤ power h
      --> y : -power h ≤ z.2 - (worth FC (centre s 1) + 1 / 2) ∧ z.2 - (worth FC (centre s 1) + 1 / 2) ≤ power h
      --> ⊢ (long)
      exact .inl ⟨_, (ite_pos' a rfl).2.1, _, _, _, _, if_pos a, by push_cast; /-> ⊢ (z.1 + 1 / 2) * 2 ^ 46 ∈ Set.Icc ((worth FC (centre s 0) + 1 - power h) * 70368744177664) ((worth FC (centre s 0) + 1 + power h) * 70368744177664) ∧ (z.2 + 1 / 2) * 2 ^ 46 ∈ Set.Icc ((worth FC (centre s 1) + 1 - power h) * 70368744177664) ((worth FC (centre s 1) + 1 + power h) * 70368744177664) -/ and_intros <;> linarith only [x.1, x.2, y.1, y.2]⟩
    --> a : ¬0 < b  ⊢ (long)
    by_cases e : l = 0 <;> simp only [a, e, if_true, if_false, lt_irrefl] at c ⊢
    --> e : ¬l = 0
    --> c : creditAt (labelAt (worth FC (centre s 0)) (worth FC (centre s 1))) l (worth FC (centre s 0)) (worth FC (centre s 1)) (power h) > 0
    --> ⊢ (∃ i < nNodes - 1, Trap theTraps i z (creditAt (labelAt (worth FC (centre s 0)) (worth FC (centre s 1))) l (worth FC (centre s 0)) (worth FC (centre s 1)) (power h))) ∨ ∃ x < nLabels, ∃ y < nLabels, ∃ u v r, ‖z - (u + 1 / 2, v + 1 / 2)‖ ≤ r ∧ creditAt (labelAt (worth FC (centre s 0)) (worth FC (centre s 1))) l (worth FC (centre s 0)) (worth FC (centre s 1)) (power h) = creditAt x y u v r
    exact .inr ⟨_, (credit_lt c).1, _, (credit_lt c).2, _, _, _, d, rfl⟩)⟩
  obtain ⟨p, S, v⟩ := Est.split (colFirst 111412) fun i _ => Est.split (2 ^ 41) fun a _ => Est.split (2 ^ 41) fun b _ => Est.split (2 ^ 58) fun w =>
    let s := cellFrame (sqX i * 2 ^ 41 + a) (sqY i * 2 ^ 41 + b) w; (walk_sound (V := advice 1) (L := dN 32) (fun _ => rfl) H E (walk_eq 1) (dN 23) s 0 (forecast (s 0) (s 1) (s 4) (s 5) (dN 20) 0)).cell
  --> p : ℝ
  --> v : vK.real (⋃ j ∈ Finset.range (colFirst 111412), ⋃ j_1 ∈ Finset.range (2 ^ 41), ⋃ j_2 ∈ Finset.range (2 ^ 41), ⋃ j_3 ∈ Finset.range (2 ^ 58), cell g (sqX j * 2 ^ 41 + j_1) (sqY j * 2 ^ 41 + j_2) j_3) ≤ spread (dN 32) / 2 ^ 172 * ↑(2 ^ 58) * ↑(2 ^ 41) * ↑(2 ^ 41) * ↑(colFirst 111412) * p
  replace S : Fails (dN 23 + 6) (sample · (dN 23)) p := by rw [funext (sample_eq _)]; /-> ⊢ Fails (dN 23 + 6) (fun x => (fun i => (fun a => (fun b => (fun w => (fun s => walkF 1 (dN 23) x s 0 (forecast (s 0) (s 1) (s 4) (s 5) (dN 20) 0)) (cellFrame (sqX i * 2 ^ 41 + a) (sqY i * 2 ^ 41 + b) w)) (Chance.randint x (dN 23 + 2) (2 ^ 58))) (Chance.randint x (dN 23 + 3) (2 ^ 41))) (Chance.randint x (dN 23 + 4) (2 ^ 41))) (Chance.randint x (dN 23 + 5) (colFirst 111412))) p -/ kexact S
  replace v : vK.real (Poor g 0) ≤ _ := v.trans' (MeasureTheory.measureReal_mono (fun z h => by
    --> z : R2;  h : z ∈ Poor g 0
    --> ⊢ z ∈ ⋃ j ∈ Finset.range (colFirst 111412), ⋃ j_1 ∈ Finset.range (2 ^ 41), ⋃ j_2 ∈ Finset.range (2 ^ 41), ⋃ j_3 ∈ Finset.range (2 ^ 58), cell g (sqX j * 2 ^ 41 + j_1) (sqY j * 2 ^ 41 + j_2) j_3
    simp only [Set.mem_iUnion, Finset.mem_range, exists_prop]
    --> ⊢ ∃ i < colFirst 111412, ∃ i_1 < 2 ^ 41, ∃ i_2 < 2 ^ 41, ∃ i_3 < 2 ^ 58, z ∈ cell g (sqX i * 2 ^ 41 + i_1) (sqY i * 2 ^ 41 + i_2) i_3
    exact @in_cell g theTraps theSquares colHi _ z r (fun k l => ⟨by kexact (c k l).1, by kexact (unf% columnFine k).symm.trans (c k l).2⟩) (fun i l b c t => G z h.1 b c (.inl ⟨i, l, t⟩)) h) (MeasureTheory.measure_ne_top vK _))
  --> v : vK.real (Poor g 0) ≤ spread (dN 32) / 2 ^ 172 * ↑(2 ^ 58) * ↑(2 ^ 41) * ↑(2 ^ 41) * ↑(colFirst 111412) * p
  suffices ∀ B, stairsOk ⟨fun k => dN (600 + k), dN 36, dN 22⟩ ⟨fun k => dN (700 + k), 1, dN 25⟩ (dN 21) (fun i => dN (64 + i)) (fun i => dN (320 + i)) dPass (fun i k => dPass (256 + i) k) (colFirst 111412 / (2 ^ 32 : ℕ) * spread (dN 32)) (a0 * (nLabels * spread (dN 31)) ^ 2) (B / 6.25 - debt) → Upper B by apply this; kexact s
  intro B s
  --> B : ℝ
  --> s : stairsOk { n := fun k => dN (600 + k), m := dN 36, k := dN 22 } { n := fun k => dN (700 + k), m := 1, k := dN 25 } (dN 21) (fun i => dN (64 + i)) (fun i => dN (320 + i)) dPass (fun i k => dPass (256 + i) k) (↑(colFirst 111412) / ↑(2 ^ 32) * spread (dN 32)) (a0 * (↑nLabels * spread (dN 31)) ^ 2) (B / 6.25 - debt)
  have := stairs S R s (mul_nonneg (div_nonneg (Nat.cast_nonneg _) (Nat.cast_nonneg _)) (zero_le_one.trans (spread_ge _))) (mul_nonneg a0_nn (sq_nonneg _)) (lt_of_lt_of_le (by simpa only [Passes, and_true] using l) (MeasureTheory.measureReal_mono (s₁ := {d | rounds (dN 22) d 0 0 0 0 = 1}) fun d h => rounds_pass h (by rw [zero_mul, Finset.sum_range_zero]) (Finset.sum_range_zero _)))
  --> this : ↑(colFirst 111412) / ↑(2 ^ 32) * spread (dN 32) * p + a0 * (↑nLabels * spread (dN 31)) ^ 2 * q ^ 2 < B / 6.25 - debt
  rw [show debt = debtOf theTraps by kexact unf% debt, debtOf, Finset.sum_div] at this
  --> this : … < B / 6.25 - ∑ i ∈ Finset.range theTraps.n, ↑(theTraps.P i) * ↑(width theTraps i) * ↑(theTraps.ht i + theTraps.ht (i + 1)) / 2 ^ 93
  grw [Upper, value_le, garsia i E.1, v, D]
  --> ⊢ 6.25 * (spread (dN 32) / 2 ^ 172 * ↑(2 ^ 58) * ↑(2 ^ 41) * ↑(2 ^ 41) * ↑(colFirst 111412) * p + (∑ i ∈ Finset.range theTraps.n, ↑(theTraps.P i) * ↑(width theTraps i) * ↑(theTraps.ht i + theTraps.ht (i + 1)) / 2 ^ 93 + a0 * (↑nLabels * spread (dN 31)) ^ 2 * q ^ 2)) ≤ B
  generalize theTraps = T, colFirst 111412 = n at this ⊢; push_cast at this ⊢; clear * - this; rw [show (6.25 : ℝ) = 25 / 4 by norm_num] at *; /-> T : Traps;  n : ℕ;  this : ↑n / 4294967296 * spread (dN 32) * p + … < B / (25 / 4) - ∑ x ∈ Finset.range T.n, ↑(T.P x) * ↑(width T x) * (↑(T.ht x) + ↑(T.ht (x + 1))) / 2 ^ 93  ⊢ 25 / 4 * (spread (dN 32) / 2 ^ 172 * 288230376151711744 * 2199023255552 * 2199023255552 * ↑n * p + (∑ x ∈ Finset.range T.n, ↑(T.P x) * ↑(width T x) * (↑(T.ht x) + ↑(T.ht (x + 1))) / 2 ^ 93 + …)) ≤ B -/ linarith

end
end
```
